# Confined C₃H₄O₃: bounds proved in Lean

## Problem

I want rigorous lower and upper bounds on the ground-state energy of pyruvic acid (C₃H₄O₃) under confinement, in hartree. A hard wall, on which the wave function vanishes, keeps the electrons between the planes x = ±3 bohr. Otherwise the Hamiltonian is the nonrelativistic Coulomb one, with fixed point nuclei, and the energy includes their repulsion. The Lean file below gives their positions in bohr.

## Result

The exact value is between -350.9036 and -340.4092. The bounds differ by 3% of the size of the lower one.

## The claim in Lean 4

```lean
import Mathlib

open MeasureTheory

abbrev Space := EuclideanSpace ℝ (Fin 3)

/-- `N` quantum particles: their masses, their potential energy, and a condition on their wave function. -/
structure Particles (N : ℕ) where
  mass : Fin N → ℝ
  potential : (Fin N → Space) → ℝ
  Allowed : ((Fin N → Space) → ℝ) → Prop

def Particles.IsState {N : ℕ} (S : Particles N) (ψ : (Fin N → Space) → ℝ) : Prop :=
  ContDiff ℝ (⊤ : ℕ∞) ψ ∧ HasCompactSupport ψ ∧ S.Allowed ψ ∧ ∫ x, ψ x ^ 2 = 1

noncomputable def kinetic {N : ℕ} (mass : Fin N → ℝ) (ψ : (Fin N → Space) → ℝ)
    (x : Fin N → Space) : ℝ :=
  ∑ i, ∑ k, fderiv ℝ ψ x (Pi.single i (EuclideanSpace.single k 1)) ^ 2 / (2 * mass i)

noncomputable def Particles.energy {N : ℕ} (S : Particles N) (ψ : (Fin N → Space) → ℝ) : ℝ :=
  ∫ x, (kinetic S.mass ψ x + S.potential x * ψ x ^ 2)

noncomputable def Particles.groundEnergy {N : ℕ} (S : Particles N) : ℝ :=
  sInf (S.energy '' {ψ | S.IsState ψ})

/-- The Pauli principle for electrons, of which the first `up` have spin up and the rest spin down. -/
def Pauli {N : ℕ} (up : ℕ) (ψ : (Fin N → Space) → ℝ) : Prop :=
  ∀ i j : Fin N, i ≠ j → (i.val < up ↔ j.val < up) → ∀ x, ψ (x ∘ Equiv.swap i j) = -ψ x

/-- The Coulomb energy of electrons at `x`, among nuclei given as (charge, position). -/
noncomputable def coulomb {N : ℕ} (nuclei : List (ℝ × Space)) (x : Fin N → Space) : ℝ :=
  ∑ i, ((∑ j ∈ Finset.Iio i, 1 / ‖x i - x j‖) - (nuclei.map fun n => n.1 / ‖x i - n.2‖).sum)

/-- The Coulomb repulsion of the nuclei, with each pair counted once. -/
noncomputable def nuclearRepulsion : List (ℝ × Space) → ℝ
  | [] => 0
  | n :: rest => (rest.map fun m => n.1 * m.1 / ‖n.2 - m.2‖).sum + nuclearRepulsion rest

/-- `N` electrons, `up` of them with spin up, among fixed nuclei. -/
noncomputable def molecule (N up : ℕ) (nuclei : List (ℝ × Space)) : Particles N where
  mass _ := 1
  potential x := coulomb nuclei x + nuclearRepulsion nuclei
  Allowed := Pauli up

/-- The same particles, with a further condition on their wave function. -/
def Particles.restrict {N : ℕ} (S : Particles N) (P : ((Fin N → Space) → ℝ) → Prop) : Particles N :=
  { S with Allowed := fun ψ => S.Allowed ψ ∧ P ψ }

/-- The same particles, with `V` added to their potential energy. -/
def Particles.perturb {N : ℕ} (S : Particles N) (V : (Fin N → Space) → ℝ) : Particles N :=
  { S with potential := fun x => S.potential x + V x }

/-- The energy levels, by the min-max principle. They are counted from 0, with multiplicity. -/
noncomputable def Particles.level {N : ℕ} (S : Particles N) (k : ℕ) : ℝ :=
  sInf {E | ∃ ψ : Fin (k + 1) → (Fin N → Space) → ℝ, ∀ c : Fin (k + 1) → ℝ, ∑ a, c a ^ 2 = 1 →
    S.IsState (∑ a, c a • ψ a) ∧ S.energy (∑ a, c a • ψ a) ≤ E}

noncomputable def mean {N : ℕ} (f ψ : (Fin N → Space) → ℝ) : ℝ :=
  ∫ x, f x * ψ x ^ 2

/-- The value of `A` in the ground state, or its least value if there are several: the lower limit of
`A ψ` as the energy of `ψ` tends to the lowest. -/
noncomputable def Particles.groundValue {N : ℕ} (S : Particles N) (A : ((Fin N → Space) → ℝ) → ℝ) : ℝ :=
  sSup {a | ∃ ε > 0, ∀ ψ, S.IsState ψ → S.energy ψ ≤ S.groundEnergy + ε → a ≤ A ψ}

/-- The same particles, kept inside `region` by a hard wall. -/
def Particles.confine {N : ℕ} (S : Particles N) (region : Set Space) : Particles N :=
  S.restrict fun ψ => ∀ x, ψ x ≠ 0 → ∀ i, x i ∈ region

noncomputable def nuclei : List (ℝ × Space) :=
  [(6, !₂[0.006, -1.511, 3.256]), (6, !₂[-0.001, 0.576, 1.353]), (8, !₂[-0.008, 2.796, 1.817]),
   (6, !₂[0, -0.399, -1.398]), (8, !₂[-0.009, -2.604, -1.953]), (8, !₂[0.009, 1.471, -3.059]),
   (1, !₂[-1.621, -2.727, 2.934]), (1, !₂[-0.033, -0.749, 5.161]), (1, !₂[1.685, -2.668, 2.983]),
   (1, !₂[0.004, 0.84, -4.784])]

def region : Set Space :=
  {r | |r 0| < 3}

noncomputable def quantity : ℝ :=
  ((molecule 46 23 nuclei).confine region).groundEnergy

def Claim (bound : ℝ) : Prop :=
  bound ≤ quantity
```

## Numerical facts

These assertions were checked in ball arithmetic. The proof assumes them, as the proposition `Facts` about exact real numbers, with their definitions in the namespace `Numerics`. A body of `...` stands for an array in the certificate.

```python
# Left out here: 60 repetitive lines, which define qm_gauss_derivative, qm_gauss_coefficient, qm_boys_down, qm_hermite_coulomb, qm_cell, qm_below_gaussian, qm_below_shell, qm_below_soft, qm_below_power, qm_below_poles, qm_oscillator, fa and more.

def fn(i: Nat) -> Real: ...
def fd(i: Nat) -> Nat: ...
def fr(i: Nat, k: Nat) -> Real: ...
def pI(P: Nat) -> Nat: ...
def pJ(P: Nat) -> Nat: ...
def pl(P: Nat) -> Real: ...
def nH() -> Nat: ...
@table(nH())
def hp(P: Nat) -> Real:
    return fa(pI(P)) + fa(pJ(P))
@table(nH())
def hc(P: Nat) -> Real:
    return (fa(pI(P)) * fc(pI(P)) + fa(pJ(P)) * fc(pJ(P)) + pl(P) / 2) / hp(P)
@table(nH())
def hd(P: Nat) -> Nat:
    return fd(pI(P)) + fd(pJ(P))
def hk(P: Nat) -> Real:
    return fn(pI(P)) * fn(pJ(P)) * exp(hp(P) * hc(P) ** 2 - fa(pI(P)) * fc(pI(P)) ** 2 - fa(pJ(P)) * fc(pJ(P)) ** 2)
def hroot(P: Nat, k: Nat) -> Real:
    return fr(pI(P), k) if k < fd(pI(P)) else fr(pJ(P), k - fd(pI(P)))
@table(nH(), 11, 12)
def hE(P: Nat, k: Nat, t: Nat) -> Real:
    return 0 if k < t or hd(P) < k else hk(P) if k == 0 else (hc(P) - hroot(P, k - 1)) * hE(P, k - 1, t) + (0 if t == 0 else hE(P, k - 1, t - 1) / (2 * hp(P))) + (t + 1) * hE(P, k - 1, t + 1)
@table(nH(), 11)
def hC(P: Nat, t: Nat) -> Real:
    return hE(P, hd(P), t)
def hs1(P: Nat, n: Nat, t: Nat, s: Nat, m: Real, X: Real, d0: Real, d1: Real) -> Real:
    return hC(P, t) * d1 if n == 0 else hC(P, t) * d1 + hs1(P, n - 1, t + 1, s + 1, m, X, d1, m * (X * d1 + s * d0))
def hs2(P: Nat, Q: Nat, n: Nat, t: Nat, s: Nat, m: Real, X: Real, d0: Real, d1: Real) -> Real:
    return hC(Q, t) * hs1(P, hd(P), 0, s, m, X, d0, d1) if n == 0 else hC(Q, t) * hs1(P, hd(P), 0, s, m, X, d0, d1) - hs2(P, Q, n - 1, t + 1, s + 1, m, X, d1, m * (X * d1 + s * d0))
PI = pi
def hh(P: Nat, Q: Nat, a: Real, X: Real) -> Real:
    return hs2(P, Q, hd(Q), 0, 0, -(a + a), X, 1.0, 1.0)
def tri(P: Nat, c: Real, C: Real) -> Real:
    s = 1 / (hp(P) + c)
    a = hp(P) * c * s
    X = hc(P) - C
    return sqrt(PI * s) * exp(-(a * X * X)) * hs1(P, hd(P), 0, 0, -(a + a), X, 1.0, 1.0)
def ovl(P: Nat, Q: Nat) -> Real:
    a = hp(P) * hp(Q) / (hp(P) + hp(Q))
    X = hc(P) - hc(Q)
    return sqrt(PI / (hp(P) + hp(Q))) * (exp(-(a * X * X)) * hh(P, Q, a, X))
def slo(P: Nat, Q: Nat) -> Real:
    a = hp(P) * hp(Q) / (hp(P) + hp(Q))
    X = hc(P) - hc(Q)
    return -(sqrt(PI / (hp(P) + hp(Q))) * (exp(-(a * X * X)) * hs2(P, Q, hd(Q), 0, 2, -(a + a), X, qm_gauss_derivative(1, a, X), qm_gauss_derivative(2, a, X))))
def twoD(P: Nat, Q: Nat, g: Real) -> Real:
    return hp(P) * hp(Q) + g * (hp(P) + hp(Q))
def two(P: Nat, Q: Nat, g: Real) -> Real:
    D = twoD(P, Q, g)
    a = g * hp(P) * hp(Q) / D
    X = hc(P) - hc(Q)
    return PI / sqrt(D) * (exp(-(a * X * X)) * hh(P, Q, a, X))
def two3(P0: Nat, P1: Nat, P2: Nat, Q0: Nat, Q1: Nat, Q2: Nat, g: Real) -> Real:
    D0 = twoD(P0, Q0, g)
    D1 = twoD(P1, Q1, g)
    D2 = twoD(P2, Q2, g)
    a0 = g * hp(P0) * hp(Q0) / D0
    a1 = g * hp(P1) * hp(Q1) / D1
    a2 = g * hp(P2) * hp(Q2) / D2
    X0 = hc(P0) - hc(Q0)
    X1 = hc(P1) - hc(Q1)
    X2 = hc(P2) - hc(Q2)
    return PI * PI * PI / sqrt(D0 * D1 * D2) * exp(-(a0 * X0 * X0 + a1 * X1 * X1 + a2 * X2 * X2)) * hh(P0, Q0, a0, X0) * hh(P1, Q1, a1, X1) * hh(P2, Q2, a2, X2)
def oks(i: Nat) -> Nat:
    return 1 if 0 < hp(i) and pl(i) == 0 and fa(pJ(i)) == 0 and fd(pJ(i)) == 0 and fn(pJ(i)) == 1 else 0
def okp(P: Nat, i: Nat, j: Nat) -> Nat:
    return 1 if oks(i) == 1 and oks(j) == 1 and 0 < hp(P) and (pI(P) == pI(i) and pJ(P) == pI(j) or pI(P) == pI(j) and pJ(P) == pI(i)) else 0
def trin(i: Nat, j: Nat) -> Nat:
    return max(i, j) * (max(i, j) + 1) // 2 + min(i, j)

def nZ(A: Nat) -> Real:
    return real(6) if A == 0 else real(6) if A == 1 else real(8) if A == 2 else real(6) if A == 3 else real(8) if A == 4 else real(8) if A == 5 else real(1) if A == 6 else real(1) if A == 7 else real(1) if A == 8 else real(1)
@table(10, 3)
def nX(A: Nat, k: Nat) -> Real:
    return (real(0.006) if k == 0 else real(-1.511) if k == 1 else real(3.256)) if A == 0 else (real(-0.001) if k == 0 else real(0.576) if k == 1 else real(1.353)) if A == 1 else (real(-0.008) if k == 0 else real(2.796) if k == 1 else real(1.817)) if A == 2 else (real(0) if k == 0 else real(-0.399) if k == 1 else real(-1.398)) if A == 3 else (real(-0.009) if k == 0 else real(-2.604) if k == 1 else real(-1.953)) if A == 4 else (real(0.009) if k == 0 else real(1.471) if k == 1 else real(-3.059)) if A == 5 else (real(-1.621) if k == 0 else real(-2.727) if k == 1 else real(2.934)) if A == 6 else (real(-0.033) if k == 0 else real(-0.749) if k == 1 else real(5.161)) if A == 7 else (real(1.685) if k == 0 else real(-2.668) if k == 1 else real(2.983)) if A == 8 else (real(0.004) if k == 0 else real(0.84) if k == 1 else real(-4.784))
Enn = sum(nZ(a) * nZ(b) / sqrt(sum((nX(a, k) - nX(b, k)) ** 2 for k in range(3))) for a in range(10) for b in range(a))
def bgs(c: Real, a: Real, n: Nat, r: Real, R: Real, k: Nat) -> Real:
    return (c if k == 0 else 0) if a == 0 or c == 0 else qm_below_gaussian(c, a, n, r, R, k)
def meshn(w: Nat) -> Nat: ...
def meshd(w: Nat, i: Nat) -> Real: ...
def mesh(w: Nat, i: Nat) -> Real:
    return 0 if i == 0 or meshn(w) < i else meshd(w, i)

def uB() -> Nat: ...
def uO() -> Nat: ...
def uX1() -> Nat: ...
def uPair() -> Nat: ...
def ux(a: Nat, k: Nat) -> Nat: ...
def uso(k: Nat) -> Nat: ...
def upo(k: Nat) -> Nat: ...
def xA() -> Real: ...
def nIv() -> Nat: ...
def iva(j: Nat) -> Real: ...
def ivc(j: Nat) -> Real: ...
def ivB() -> Real: ...
def uC(p: Nat, a: Nat) -> Real: ...
def ui(a: Nat, k: Nat) -> Nat:
    return uso(k) + ux(a, k)
@table(uB(), uB(), 3)
def uq(a: Nat, b: Nat, k: Nat) -> Nat:
    return trin(ux(a, k), ux(b, k))
assert all(okp(upo(k) + uq(a, b, k), ui(a, k), ui(b, k)) == 1 and pl(upo(k) + uq(a, b, k)) == 0 for a in range(uB()) for b in range(uB()) for k in range(3))
assert all(oks(ui(a, k)) == 1 and fd(pI(ui(a, k))) <= 3 for a in range(uB()) for k in range(3))
assert 0 < xA() and xA() < 3 and all(0 <= nZ(A) and abs(nX(A, 0)) <= xA() for A in range(10)) and all(0 < iva(j) and 0 <= ivc(j) for j in range(nIv()))
def PIv(r: Real, R: Real, k: Nat) -> Real:
    return qm_below_poles(0, 1, 8, r, R, k) + sum(bgs(-ivc(j), iva(j), 8, r, R, k) for j in range(nIv()))
assert all(-ivB() <= PIv(mesh(14, i), mesh(14, i + 1), 0) + sum(min(0, PIv(mesh(14, i), mesh(14, i + 1), k + 1)) for k in range(8)) for i in range(meshn(14) + 1))
def cpc(i: Nat, al: Real, be: Real, k: Nat, j: Nat) -> Real:
    return (fn(i) * al if j == 0 else fn(i) * be if j == 1 else 0) if k == 0 else (0 if j == 0 else cpc(i, al, be, k - 1, j - 1)) - fr(i, k - 1) * cpc(i, al, be, k - 1, j)
def cend(r: Nat) -> Real:
    return -3 if r == 0 else -xA() if r == 1 else xA() if r == 2 else 3
def cal(r: Nat) -> Real:
    return 1 if r == 1 else 3 / (3 - xA())
def cbe(r: Nat) -> Real:
    return 1 / (3 - xA()) if r == 0 else 0 if r == 1 else -1 / (3 - xA())
def cp0(i: Nat, r: Nat, j: Nat) -> Real:
    return cpc(i, cal(r), cbe(r), fd(i), j)
def cp1(i: Nat, r: Nat, j: Nat) -> Real:
    return cp0(i, r, j + 1) * (j + 1) - 2 * fa(i) * ((0 if j == 0 else cp0(i, r, j - 1)) - fc(i) * cp0(i, r, j))
def cf(i: Nat) -> Nat:
    return pI(uso(0) + i)
@table(2, uX1(), 3, 6)
def cpp(w: Nat, i: Nat, r: Nat, j: Nat) -> Real:
    return cp0(cf(i), r, j) if w == 0 else cp1(cf(i), r, j)
def cP(i: Nat, j: Nat) -> Real:
    return fa(cf(i)) + fa(cf(j))
def cC(i: Nat, j: Nat) -> Real:
    return (fa(cf(i)) * fc(cf(i)) + fa(cf(j)) * fc(cf(j))) / cP(i, j)
def cE(i: Nat, j: Nat, x: Real) -> Real:
    return exp(-cP(i, j) * (x - cC(i, j)) ** 2)
@table(uX1(), uX1(), 3, 13)
def cmo(i: Nat, j: Nat, r: Nat, k: Nat) -> Real:
    return sqrt(pi) / (2 * sqrt(cP(i, j))) * (erf(sqrt(cP(i, j)) * (cend(r + 1) - cC(i, j))) - erf(sqrt(cP(i, j)) * (cend(r) - cC(i, j)))) if k == 0 else cC(i, j) * cmo(i, j, r, k - 1) + ((k - 1) * cmo(i, j, r, k - 2) - (cend(r + 1) ** (k - 1) * cE(i, j, cend(r + 1)) - cend(r) ** (k - 1) * cE(i, j, cend(r)))) / (2 * cP(i, j))
@table(3, 2, uX1(), uX1())
def cJ(e: Nat, w: Nat, i: Nat, j: Nat) -> Real:
    return sum(exp(-(fa(cf(i)) * fa(cf(j)) / cP(i, j)) * (fc(cf(i)) - fc(cf(j))) ** 2) * sum(cpp(w, i, r, k) * cpp(w, j, r, l) * cmo(i, j, r, k + l + e) for k in range(6) for l in range(6)) for r in range(3))
def cI(w: Nat, i: Nat, j: Nat) -> Real:
    return cJ(0, w, i, j)
def uov(a: Nat, b: Nat, k: Nat) -> Real:
    return ovl(ui(a, k), ui(b, k))
def usl(a: Nat, b: Nat, k: Nat) -> Real:
    return slo(ui(a, k), ui(b, k))
@table(uB(), uB())
def uSm(a: Nat, b: Nat) -> Real:
    return cI(0, ux(a, 0), ux(b, 0)) * uov(a, b, 1) * uov(a, b, 2)
def uTm(a: Nat, b: Nat) -> Real:
    return (cI(1, ux(a, 0), ux(b, 0)) * uov(a, b, 1) * uov(a, b, 2) + cI(0, ux(a, 0), ux(b, 0)) * usl(a, b, 1) * uov(a, b, 2) + cI(0, ux(a, 0), ux(b, 0)) * uov(a, b, 1) * usl(a, b, 2)) / 2
@table(3, uPair(), 10, nIv())
def uTV(k: Nat, i: Nat, A: Nat, j: Nat) -> Real:
    return tri(upo(k) + i, iva(j), nX(A, k))
@table(10, nIv())
def uw(A: Nat, j: Nat) -> Real:
    return exp(-iva(j) * (xA() - abs(nX(A, 0))) ** 2)
@table(uB(), uB())
def ulk(a: Nat, b: Nat) -> Real:
    return uov(a, b, 0) - cI(0, ux(a, 0), ux(b, 0))
def uVm(a: Nat, b: Nat) -> Real:
    return sum(nZ(A) * sum(ivc(j) * ((uTV(0, uq(a, b, 0), A, j) - uw(A, j) * ulk(a, b)) * uTV(1, uq(a, b, 1), A, j) * uTV(2, uq(a, b, 2), A, j)) for j in range(nIv())) for A in range(10))
@table(uB(), uB())
def uHm(a: Nat, b: Nat) -> Real:
    return uTm(a, b) - uVm(a, b)
@table(uO(), uB())
def uSC(i: Nat, p: Nat) -> Real:
    return sum(uSm(p, q) * uC(i, q) for q in range(uB()))
@table(uO(), uO())
def uWg(i: Nat, j: Nat) -> Real:
    return sum(uC(j, p) * uSC(i, p) for p in range(uB())) - sum(uWg(k, j) * uWg(k, i) / uWg(k, k) for k in range(i))
@table(uO(), uB())
def uU(i: Nat, p: Nat) -> Real:
    return (uC(i, p) - sum(uWg(k, i) / sqrt(uWg(k, k)) * uU(k, p) for k in range(i))) / sqrt(uWg(i, i))
assert all(0 < uWg(i, i) for i in range(uO()))
@table(uO())
def uh(p: Nat) -> Real:
    return sum(uU(p, a) * sum(uU(p, b) * uHm(a, b) for b in range(uB())) for a in range(uB())) + sum(nZ(A) for A in range(10)) * ivB()

def uS() -> Nat: ...
def ua(s: Nat) -> Real: ...
def uc(s: Nat, k: Nat) -> Real: ...
def uL(s: Nat) -> Nat: ...
def uoff(s: Nat) -> Nat: ...
def ucnt(s: Nat) -> Nat: ...
def uam(g: Nat, p: Nat) -> Real: ...
def uthr() -> Real: ...
def am(g: Nat, p: Nat) -> Real:
    return -abs(uam(g, p)) if p < uO() and p != g else 0
@table(23)
def c0(g: Nat) -> Real:
    return 1 / sqrt(1 + sum(am(g, p) ** 2 for p in range(uO())))
@table(23, uO())
def bm(g: Nat, p: Nat) -> Real:
    return c0(g) * am(g, p)
@table(23, uO())
def Am(g: Nat, p: Nat) -> Real:
    return (c0(g) if p == g and g < uO() else 0) + bm(g, p)
@table(uO())
def uocc(p: Nat) -> Real:
    return sum(Am(g, p) ** 2 for g in range(23))
@table(uB(), uB())
def uP(a: Nat, b: Nat) -> Real:
    return sum(uocc(p) * uU(p, a) * uU(p, b) for p in range(uO()))
def upp(s: Nat, t: Nat, i: Nat, j: Nat, k: Nat) -> Nat:
    return upo(k) + uq(uoff(s) + i, uoff(t) + j, k)
def hnum(P: Nat) -> Real:
    return fa(pI(P)) * fc(pI(P)) + fa(pJ(P)) * fc(pJ(P)) + pl(P) / 2
assert uoff(0) == 0 and uoff(uS()) == uB() and all(uoff(s + 1) == uoff(s) + ucnt(s) and uoff(s + 1) <= uB() and 0 < ua(s) for s in range(uS()))
assert all(hd(upp(s, t, i, j, 0)) + hd(upp(s, t, i, j, 1)) + hd(upp(s, t, i, j, 2)) <= uL(s) + uL(t) and all(hp(upp(s, t, i, j, k)) == ua(s) + ua(t) and hnum(upp(s, t, i, j, k)) == ua(s) * uc(s, k) + ua(t) * uc(t, k) for k in range(3)) for s in range(uS()) for t in range(uS()) for i in range(ucnt(s)) for j in range(ucnt(t)))
def dE0(s: Nat, t: Nat, x: Nat, y: Nat, z: Nat) -> Real:
    return 0 if s < t else (0.5 if s == t else 1) * sum((uP(uoff(s) + i, uoff(t) + j) + uP(uoff(t) + j, uoff(s) + i)) * (hC(upp(s, t, i, j, 0), x) * hC(upp(s, t, i, j, 1), y) * hC(upp(s, t, i, j, 2), z)) for i in range(ucnt(s)) for j in range(ucnt(t)))
@table(uS() * uS())
def dp(d: Nat) -> Real:
    return ua(d // uS()) + ua(d % uS())
@table(uS() * uS(), 3)
def dcn(d: Nat, k: Nat) -> Real:
    return (ua(d // uS()) * uc(d // uS(), k) + ua(d % uS()) * uc(d % uS(), k)) / (ua(d // uS()) + ua(d % uS()))
@table(uS() * uS())
def dL(d: Nat) -> Nat:
    return uL(d // uS()) + uL(d % uS())
@table(uS() * uS(), 5, 5, 5)
def dE(d: Nat, x: Nat, y: Nat, z: Nat) -> Real:
    return dE0(d // uS(), d % uS(), x, y, z)
def quart(d: Nat, e: Nat) -> Real:
    L = dL(d) + dL(e)
    a = dp(d) * dp(e) / (dp(d) + dp(e))
    s = a * ((dcn(d, 0) - dcn(e, 0)) ** 2 + (dcn(d, 1) - dcn(e, 1)) ** 2 + (dcn(d, 2) - dcn(e, 2)) ** 2)
    ex = exp(-s)
    top = boys(L, s)
    @table(L + 1)
    def F(n: Nat) -> Real:
        return (-2 * a) ** n * qm_boys_down(n, L - n, s, ex, top)
    @table(3, L + 1, L + 1)
    def C(k: Nat, t: Nat, i: Nat) -> Real:
        return qm_gauss_coefficient(t, i, dcn(d, k) - dcn(e, k))
    @table(L + 1, L + 1)
    def A1(v: Nat, n: Nat) -> Real:
        return sum(C(2, v, k) * F(n + k) for k in range(v + 1)) if n + v <= L else 0
    @table(L + 1, L + 1, L + 1)
    def A2(u: Nat, v: Nat, n: Nat) -> Real:
        return sum(C(1, u, j) * A1(v, n + j) for j in range(u + 1)) if n + u + v <= L else 0
    @table(L + 1, L + 1, L + 1)
    def A3(t: Nat, u: Nat, v: Nat) -> Real:
        return sum(C(0, t, i) * A2(u, v, i) for i in range(t + 1)) if t + u + v <= L else 0
    return 2 * PI ** 2 * sqrt(PI / (dp(d) + dp(e))) / (dp(d) * dp(e)) * sum(dE(e, x, y, z) * (-1) ** (x + y + z) * sum(dE(d, t, u, v) * A3(t + x, u + y, v + z) for t in range(dL(d) + 1) for u in range(dL(d) - t + 1) for v in range(dL(d) - t - u + 1)) for x in range(dL(e) + 1) for y in range(dL(e) - x + 1) for z in range(dL(e) - x - y + 1))
@table(uS() * uS())
def dnm(d: Nat) -> Real:
    return sqrt(quart(d, d))
@table(uS() * uS())
def Jrow(d: Nat) -> Real:
    return sum((1 if d == e else 2) * (dnm(d) * dnm(e) if dnm(d) * dnm(e) < uthr() else quart(d, e)) for e in range(d + 1))
Jup = show(sum(Jrow(d) for d in range(uS() * uS())))

def hmo(p: Real, P: Real, j: Nat, t: Nat) -> Real:
    return (sqrt(pi / p) if t == 0 else 0) if j == 0 else P * hmo(p, P, j - 1, t) + 1 / (2 * p) * hmo(p, P, j - 1, t + 1) + t * hmo(p, P, j - 1, t - 1)
def hm1(P: Nat, j: Nat) -> Real:
    return sum(hC(P, t) * hmo(hp(P), hc(P), j, t) for t in range(hd(P) + 1))
@table(3, uPair(), 3)
def um1(k: Nat, i: Nat, j: Nat) -> Real:
    return hm1(upo(k) + i, j)
def um3(c: Nat, a: Nat, b: Nat, i: Nat, j: Nat, k: Nat) -> Real:
    return (um1(0, uq(a, b, 0), i) if c == 0 else cJ(i, 0, ux(a, 0), ux(b, 0))) * um1(1, uq(a, b, 1), j) * um1(2, uq(a, b, 2), k)
@table(2, 5, uB(), uB())
def uMo(c: Nat, w: Nat, a: Nat, b: Nat) -> Real:
    return um3(c, a, b, 0, 0, 0) if w == 0 else um3(c, a, b, 1, 0, 0) if w == 1 else um3(c, a, b, 0, 1, 0) if w == 2 else um3(c, a, b, 0, 0, 1) if w == 3 else um3(c, a, b, 2, 0, 0) + um3(c, a, b, 0, 2, 0) + um3(c, a, b, 0, 0, 2)
@table(2, 5, 23, uB())
def uMh(c: Nat, w: Nat, q: Nat, a: Nat) -> Real:
    return sum(uU(q, b) * uMo(c, w, a, b) for b in range(uB()))
@table(2, 23, 23, 5)
def uMM(c: Nat, p: Nat, q: Nat, w: Nat) -> Real:
    return sum(uU(p, a) * uMh(c, w, q, a) for a in range(uB()))
def lkb(c: Nat, t: Real, p: Nat, q: Nat, r: Nat, s: Nat) -> Real:
    return 1.5 * t * (uMM(c, p, q, 0) * uMM(c, r, s, 0)) - t ** 3 / 2 * (uMM(c, p, q, 4) * uMM(c, r, s, 0) + uMM(c, p, q, 0) * uMM(c, r, s, 4) - 2 * (uMM(c, p, q, 1) * uMM(c, r, s, 1) + uMM(c, p, q, 2) * uMM(c, r, s, 2) + uMM(c, p, q, 3) * uMM(c, r, s, 3)))
def lkt(p: Nat, r: Nat) -> Real: ...
def lkp(c: Nat, p: Nat, r: Nat) -> Real:
    return lkb(c, abs(lkt(p, r)), p, p, r, r) + lkb(c, abs(lkt(p, r)), r, r, p, p) - lkb(c, abs(lkt(p, r)), r, p, r, p)

def xM() -> Nat: ...
def xa(m: Nat) -> Real: ...
def xce(m: Nat, k: Nat) -> Real: ...
def xuse(g: Nat, p: Nat) -> Nat: ...
def xfit(i: Nat, m: Nat) -> Real: ...
def xZ(g: Nat) -> Real: ...
assert 23 <= uO() and all(0 < xa(m) for m in range(xM())) and all(0 < xZ(g) and 0.5 < c0(g) ** 2 for g in range(23))
assert all(Am(g, p) * Am(h, p) == 0 for g in range(23) for h in range(g) for p in range(uO()))
assert all(xuse(g, p) == 0 or xfit(g, m) != 0 or xfit(xuse(g, p), m) == 0 for g in range(23) for p in range(uO()) for m in range(xM()))
def xGr(a: Real, b: Real, d: Real) -> Real:
    return sqrt(pi / (a + b)) ** 3 * ((6 * (a * b / (a + b)) - 4 * (a * b / (a + b)) ** 2 * d ** 2) * exp(-(a * b / (a + b)) * d ** 2)) / (4 * pi)
@table(xM(), xM())
def xG(m: Nat, n: Nat) -> Real:
    return xGr(xa(m), xa(n), sqrt(sum((xce(m, k) - xce(n, k)) ** 2 for k in range(3))))
def xself(i: Nat) -> Real:
    return sum(xfit(i, m) * sum(xfit(i, n) * xG(m, n) for n in range(xM())) for m in range(xM()))
def xww(p: Nat, r: Nat) -> Real:
    return uocc(p) * uocc(r) - sum(Am(g, p) ** 2 * Am(g, r) ** 2 for g in range(23))
def xk(g: Nat) -> Real:
    return c0(g) ** 2 * (2 * c0(g) ** 2 - 1)
def xt(g: Nat) -> Real:
    return 2 / (2 * c0(g) ** 2 - 1)
@table(23, uB(), uB())
def xPw(g: Nat, a: Nat, b: Nat) -> Real:
    return 0 if a < b else (1 if a == b else 2) * sum(0 if bm(g, p) == 0 else bm(g, p) ** 2 * uU(p, a) * uU(p, b) for p in range(uO()))
def xlow(dummy: Nat) -> Real:
    @table(xM(), 3, uPair())
    def T(m: Nat, k: Nat, i: Nat) -> Real:
        return tri(upo(k) + i, xa(m), xce(m, k))
    @table(xM(), uB(), uB())
    def T3(m: Nat, a: Nat, b: Nat) -> Real:
        return T(m, 0, uq(a, b, 0)) * T(m, 1, uq(a, b, 1)) * T(m, 2, uq(a, b, 2))
    @table(xM(), uB(), 23)
    def H3(m: Nat, a: Nat, g: Nat) -> Real:
        return 0 if xfit(g, m) == 0 else sum(uU(g, b) * T3(m, a, b) for b in range(uB()))
    @table(xM(), 23)
    def RW(m: Nat, g: Nat) -> Real:
        return 0 if xfit(g, m) == 0 else sum(xPw(g, a, b) * T3(m, a, b) for a in range(uB()) for b in range(a + 1))
    def mom(m: Nat, p: Nat, g: Nat) -> Real:
        return sum(uU(p, a) * H3(m, a, g) for a in range(uB()))
    def KL(p: Nat, g: Nat) -> Real:
        return 0 if xuse(g, p) == 0 else 2 * sum(xfit(xuse(g, p), m) * mom(m, p, g) for m in range(xM())) - xself(xuse(g, p))
    return sum(sum(xww(g, p) * KL(p, g) for p in range(23)) - 2 * c0(g) * sum(bm(g, p) * KL(p, g) for p in range(uO())) + xk(g) * (2 * sum(xfit(g, m) * (mom(m, g, g) + xt(g) * RW(m, g)) for m in range(xM())) - xself(g)) for g in range(23))
Xlow = show(xlow(0))
@table(2, uB(), uB())
def xO(w: Nat, a: Nat, b: Nat) -> Real:
    return prod(uov(a, b, k) for k in range(3)) if w == 0 else sum(prod(usl(a, b, k) if k == j else uov(a, b, k) for k in range(3)) / 2 for j in range(3))
@table(2, uO(), uB())
def xOU(w: Nat, q: Nat, a: Nat) -> Real:
    return sum(uU(q, b) * xO(w, a, b) for b in range(uB()))
@table(2, uO(), uO())
def xS(w: Nat, p: Nat, q: Nat) -> Real:
    return sum(uU(p, a) * xOU(w, q, a) for a in range(uB()))
def xB(g: Nat, p: Nat, q: Nat) -> Real:
    return (xS(1, p, q) + xZ(g) ** 2 / 2 * xS(0, p, q)) / xZ(g)
def xH(g: Nat) -> Real:
    return sum(bm(g, p) * bm(g, q) * (xB(g, p, q) * xS(0, p, q)) for p in range(uO()) for q in range(uO())) + xt(g) * sum(bm(g, p) ** 2 * bm(g, q) ** 2 * (xB(g, q, q) * xS(0, p, p)) for p in range(uO()) for q in range(uO()))
Lgain = show(sum(xww(p, r) * (lkp(0, p, r) - lkp(1, p, r) if p < 23 and r < 23 else 0) for p in range(uO()) for r in range(uO())))
Eup = show(Enn + 2 * sum(uocc(p) * uh(p) for p in range(uO())) + (2 * Jup - Xlow + sum(xH(g) for g in range(23)) - Lgain))

def nB() -> Nat: ...
def nPc() -> Nat: ...
def nS() -> Nat: ...
def nPair() -> Nat: ...
def bx(a: Nat, k: Nat) -> Nat: ...
def bso(k: Nat) -> Nat: ...
def bpo(k: Nat) -> Nat: ...
@table(nB(), nB(), 3)
def bq(a: Nat, b: Nat, k: Nat) -> Nat:
    return trin(bx(a, k) - bso(k), bx(b, k) - bso(k))
assert all(okp(bpo(k) + bq(a, b, k), bx(a, k), bx(b, k)) == 1 and pl(bpo(k) + bq(a, b, k)) == 0 for a in range(nB()) for b in range(nB()) for k in range(3))
assert all(oks(bx(g, k)) == 1 for g in range(nB() + nPc() + nS()) for k in range(3))
@table(nB() + nPc() + nS(), nB())
def SG(g: Nat, a: Nat) -> Real:
    return prod(ovl(bx(g, k), bx(a, k)) for k in range(3))

def nJV() -> Nat: ...
def nJO() -> Nat: ...
def nZM() -> Nat: ...
def va(A: Nat, j: Nat) -> Real: ...
def vu(A: Nat, j: Nat) -> Real: ...
def oa(A: Nat, j: Nat) -> Real: ...
def ou(A: Nat, j: Nat) -> Real: ...
def veta(A: Nat) -> Real: ...
def vB(A: Nat) -> Real: ...
def amin() -> Real: ...
def wE() -> Real: ...
def wR() -> Real: ...
def lam() -> Real: ...
def zn(A: Nat) -> Nat: ...
def zc(A: Nat, j: Nat, a: Nat) -> Real: ...
assert 0 < wE() and 0 < wR() and 0 < lam()
assert all(0 < va(A, j) and 0 <= vu(A, j) for A in range(10) for j in range(6 + nJV()))
assert all(0 < veta(A) for A in range(10))
assert all(0 <= va(A, i) + oa(A, j) for A in range(10) for i in range(6 + nJV()) for j in range(nJO()))
assert all(0 <= amin() + oa(A, j) for A in range(10) for j in range(nJO()))
assert all(amin() < hp(bpo(k) + bq(a, b, k)) for a in range(nB()) for b in range(nB()) for k in range(3))
def PV(A: Nat, r: Real, R: Real, k: Nat) -> Real:
    return qm_below_poles(veta(A), -nZ(A), 8, r, R, k) + qm_below_soft(nZ(A), 1 / sqrt(wE() + wR()), 8, r, R, k) + sum(bgs(vu(A, 6 + j), va(A, 6 + j), 8, r, R, k) for j in range(nJV()))
assert all(-vB(A) <= PV(A, mesh(0, i), mesh(0, i + 1), 0) + sum(min(0, PV(A, mesh(0, i), mesh(0, i + 1), k + 1)) for k in range(8)) for A in range(10) for i in range(meshn(0) + 1))
def PO(A: Nat, r: Real, R: Real, k: Nat) -> Real:
    return sum(bgs(vu(A, i) * ou(A, j), va(A, i) + oa(A, j), 15, r, R, k) for i in range(6 + nJV()) for j in range(nJO()))
assert all(1 <= PO(A, mesh(4 + A, i), mesh(4 + A, i + 1), 0) + sum(min(0, PO(A, mesh(4 + A, i), mesh(4 + A, i + 1), k + 1)) for k in range(15)) for A in range(10) for i in range(meshn(4 + A) + 1))
@table(3, nPair(), 10, 6 + nJV())
def TVt(k: Nat, i: Nat, A: Nat, j: Nat) -> Real:
    return 0 if vu(A, j) == 0 else tri(bpo(k) + i, va(A, j), nX(A, k))
@table(nB(), nB())
def Lm(a: Nat, b: Nat) -> Real:
    return 0 if a < b else (1 if a == b else 2) * sum(vu(A, j) * (TVt(0, bq(a, b, 0), A, j) * TVt(1, bq(a, b, 1), A, j) * TVt(2, bq(a, b, 2), A, j)) for A in range(10) for j in range(6 + nJV()))
@table(10, 3, nPair(), nJO())
def TOt(A: Nat, k: Nat, i: Nat, j: Nat) -> Real:
    return 0 if ou(A, j) == 0 else tri(bpo(k) + i, oa(A, j), nX(A, k))
@table(10, nB(), nB())
def Om(A: Nat, a: Nat, b: Nat) -> Real:
    return 0 if a < b else (1 if a == b else 2) * sum(ou(A, j) * (TOt(A, 0, bq(a, b, 0), j) * TOt(A, 1, bq(a, b, 1), j) * TOt(A, 2, bq(a, b, 2), j)) for j in range(nJO()))
@table(10, nZM(), nB())
def zO(A: Nat, j: Nat, a: Nat) -> Real:
    return sum(zc(A, j, b) * Om(A, a, b) for b in range(a + 1)) if j < zn(A) else 0
assert all(psd(zn(A), lambda j, l: (1.0 if j == l else 0) - sum(zc(A, j, a) * zO(A, l, a) for a in range(nB()))) for A in range(10))
@table(nB(), 10, nZM())
def zt(a: Nat, A: Nat, j: Nat) -> Real:
    return zc(A, j, a)
@table(nB(), nB())
def Zs0(a: Nat, b: Nat) -> Real:
    return 0 if a < b else sum(zt(a, A, j) * zt(b, A, j) for A in range(10) for j in range(zn(A)))
@table(nB(), nB())
def Zs(a: Nat, b: Nat) -> Real:
    return Zs0(max(a, b), min(a, b))
@table(nB(), nB())
def Jm(a: Nat, b: Nat) -> Real:
    return sum(Zs(a, g) * SG(b, g) for g in range(nB()))

def pwt(k: Nat) -> Real: ...
def lgc() -> Real: ...
def lga(k: Nat) -> Real: ...
def lgp(k: Nat) -> Real: ...
def tau() -> Real: ...
def kap2() -> Real: ...
def nCh() -> Nat: ...
def n7() -> Nat: ...
def gdep() -> Nat: ...
def trad(w: Nat, k: Nat) -> Real: ...
def gA(g: Nat, x: Nat) -> Real:
    return fa(pI(bx(g, x)))
def gC(g: Nat, x: Nat) -> Real:
    return fc(pI(bx(g, x)))
assert all(fd(pI(bx(nB() + k, x))) == 0 and fn(pI(bx(nB() + k, x))) == 1 and 0 < gA(nB() + k, x) for k in range(nPc() + nS()) for x in range(3))
assert all(0 <= pwt(k) and gA(nB() + k, x) == gA(nB() + k, 0) for k in range(nPc()) for x in range(3))
@table(nCh() * 16, 3)
def tA(k: Nat, x: Nat) -> Real:
    return gA(nB() + k, x) if k < nPc() else va((k - nPc()) // (6 + nJV()), (k - nPc()) % (6 + nJV())) if k - nPc() < 10 * (6 + nJV()) else lga(x)
@table(nCh() * 16, 3)
def tP(k: Nat, x: Nat) -> Real:
    return gC(nB() + k, x) if k < nPc() else nX((k - nPc()) // (6 + nJV()), x) if k - nPc() < 10 * (6 + nJV()) else lgp(x)
@table(2, nCh() * 16)
def tC(w: Nat, k: Nat) -> Real:
    return (-pwt(k) if w == 0 else pwt(k) * gA(nB() + k, 0)) if k < nPc() else 0 if w == 0 else -(1 + lam()) * vu((k - nPc()) // (6 + nJV()), (k - nPc()) % (6 + nJV())) if k - nPc() < 10 * (6 + nJV()) else -lgc() if k - nPc() == 10 * (6 + nJV()) else 0
def tny(w: Nat, k: Nat) -> Real:
    return min(tC(w, k), 0) * sum(exp(-tA(k, x) * trad(w, k) ** 2) for x in range(3))
@table(2)
def tc0(w: Nat) -> Real:
    return (tau() if w == 0 else kap2()) + sum(tny(w, k) for k in range(nCh() * 16))
assert nPc() + 10 * (6 + nJV()) < nCh() * 16 and 0 < lgc() and all(0 <= lga(x) for x in range(3))
assert all(0 <= tA(k, x) and 0 <= trad(w, k) and abs(tP(k, x)) + trad(w, k) <= 24 for w in range(2) for k in range(nCh() * 16) for x in range(3))
def nup(a: Real, dl: Real, d: Real) -> Real:
    return 1 if 1 < a * dl * dl else exp(a * (dl * dl / 4 - d * d))
def nlo(a: Real, dl: Real, d: Real) -> Real:
    s = a * dl * (2 * abs(d) + dl)
    return 0 if 1 < s else exp(-a * (d * d)) / (1 + max(0, s * s * (0.5 + s / 4) - a * dl * dl) / 4)
def node(w: Nat, k: Nat, x: Nat, o: Real, dl: Real, i: Nat) -> Real:
    return nup(tA(k, x), dl, o + i * dl - tP(k, x)) if tC(w, k) < 0 else nlo(tA(k, x), dl, o + i * dl - tP(k, x))
def isnear(w: Nat, k: Nat, x: Real, y: Real, z: Real, h: Real) -> Nat:
    r = trad(w, k) + h
    return 0 if r < abs(z - tP(k, 2)) or r < abs(y - tP(k, 1)) or r < abs(x - tP(k, 0)) else 1
def leaf(w: Nat, x: Real, y: Real, z: Real, dl: Real) -> Nat:
    h = 3 * dl
    xc = x + h
    yc = y + h
    zm = z + h
    @table(nCh() * 16)
    def near(k: Nat) -> Nat:
        return isnear(w, k, xc, yc, zm, h)
    @table(nCh())
    def act(c: Nat) -> Nat:
        return sum(near(c * 16 + t) for t in range(16))
    @table(nCh() + 1)
    def pre(c: Nat) -> Nat:
        return sum(act(t) for t in range(c))
    @table(nCh() * 16)
    def rank(k: Nat) -> Nat:
        return 0 if near(k) == 0 else pre(k // 16) + sum(near(k // 16 * 16 + t) for t in range(k % 16))
    cnt = pre(nCh())
    @table(cnt)
    def idx(q: Nat) -> Nat:
        return sum(sum(c * 16 + t if near(c * 16 + t) == 1 and rank(c * 16 + t) == q else 0 for t in range(16)) if pre(c) <= q and q < pre(c + 1) else 0 for c in range(nCh()))
    @table(7, cnt)
    def N0(i: Nat, q: Nat) -> Real:
        return tC(w, idx(q)) * node(w, idx(q), 0, x, dl, i)
    @table(7, cnt)
    def N1(i: Nat, q: Nat) -> Real:
        return node(w, idx(q), 1, y, dl, i)
    @table(7, cnt)
    def N2(i: Nat, q: Nat) -> Real:
        return node(w, idx(q), 2, z, dl, i)
    @table(7, 7, cnt)
    def N01(i: Nat, j: Nat, q: Nat) -> Real:
        return N0(i, q) * N1(j, q)
    return sum(0 if near(k) == 0 or rank(k) < cnt and idx(rank(k)) == k else 1 for k in range(nCh() * 16)) + sum(0 if idx(q) < nCh() * 16 and near(idx(q)) != 0 and rank(idx(q)) == q else 1 for q in range(cnt)) + sum(0 if 0 <= tc0(w) + sum(N01(i, j, q) * N2(l, q) for q in range(cnt)) else 1 for i in range(n7()) for j in range(n7()) for l in range(n7()))
def gogo(w: Nat, d: Nat, x: Real, y: Real, z: Real, dl: Real) -> Nat:
    return 0 if leaf(w, x, y, z, dl) == 0 else 1 if d == 0 else sum(gogo(w, d - 1, x + 3 * dl * i, y + 3 * dl * j, z + 3 * dl * l, dl / 2) for i in range(2) for j in range(2) for l in range(2))
assert all(0 <= tc0(w) and all(gogo(w, gdep(), real(q // 256) * 3 - 24, real(q // 16 % 16) * 3 - 24, real(q % 16) * 3 - 24, 0.5) == 0 for q in range(4096)) for w in range(2))
assert n7() == 7
@table(nPc())
def pF(k: Nat) -> Real:
    return pwt(k) * gA(nB() + k, 0) * sqrt(gA(nB() + k, 0) / pi) ** 3

def gM() -> Nat: ...
def gK() -> Nat: ...
def gr() -> Nat: ...
def gm() -> Nat: ...
def gv() -> Nat: ...
def gsp() -> Real: ...
def ga(m: Nat) -> Real: ...
def gc(m: Nat, k: Nat) -> Real: ...
def gF(m: Nat, f: Nat) -> Real: ...
def aon(a: Nat) -> Nat: ...
def aoi(a: Nat, t: Nat) -> Nat: ...
def aoc(a: Nat, t: Nat) -> Real: ...
def gU(i: Nat, a: Nat) -> Real: ...
def gu(f: Nat, k: Nat, i: Nat) -> Real: ...
def gw(f: Nat, k: Nat, a: Nat) -> Real: ...
def gth(f: Nat, k: Nat) -> Real: ...
def gq(f: Nat, k: Nat) -> Real: ...
def gg(f: Nat, k: Nat) -> Real: ...
def kff(a: Real, b: Real, d: Real) -> Real:
    return sqrt(pi) * sqrt(1 / a) ** 3 * sqrt(1 / b) ** 3 * (exp(-d ** 2 / (1 / a - wE() + (1 / b - wE()))) * (1.5 - d ** 2 / (1 / a - wE() + (1 / b - wE()))) / sqrt(1 / a - wE() + (1 / b - wE())) ** 5)
def kcf(a: Real, d: Real) -> Real:
    return sqrt(1 / a) ** 3 * exp(-d ** 2 / (wR() + (1 / a - wE()))) / sqrt(wR() + (1 / a - wE())) ** 3
def ndist(A: Nat, B: Nat) -> Real:
    return sqrt(sum((nX(A, k) - nX(B, k)) ** 2 for k in range(3)))
def gdist(m: Nat, n: Nat) -> Real:
    return sqrt(sum((gc(m, k) - gc(n, k)) ** 2 for k in range(3)))
Dsig = sum(nZ(A) * nZ(B) * (2 * (1 / sqrt(wR() + wR())) / sqrt(pi) * boys(0, (1 / sqrt(wR() + wR())) ** 2 * ndist(A, B) ** 2)) for A in range(10) for B in range(10)) - 2 * sum(nZ(A) * sum(vu(B, j) * kcf(va(B, j), ndist(A, B)) for B in range(10) for j in range(6)) for A in range(10)) + sum(vu(A, i) * sum(vu(B, j) * kff(va(A, i), va(B, j), ndist(A, B)) for B in range(10) for j in range(6)) for A in range(10) for i in range(6))
cOns = -Dsig / 2 - 46 * (1 / sqrt(wE() + wE())) / sqrt(pi)
assert all(0 < 1 / va(A, j) - wE() for A in range(10) for j in range(6))
assert 0 < gsp() and all(0 <= ga(m) and 0 < 1 / ga(m) - wE() and 0 < 1 / ga(m) - gsp() for m in range(gM()))
@table(gM(), gM())
def gGr(m: Nat, n: Nat) -> Real:
    return kff(ga(m), ga(n), gdist(m, n))
@table(gK(), gM())
def gGF(f: Nat, m: Nat) -> Real:
    return sum(gF(n, f) * gGr(m, n) for n in range(gM()))
assert psd(gK(), lambda i, j: (1.0 if i == j else 0) - sum(gF(m, i) * gGF(j, m) for m in range(gM())))
assert all(aoi(a, t) < nB() for a in range(gv()) for t in range(aon(a)))
@table(gK(), gr())
def gp(f: Nat, k: Nat) -> Real:
    return 1 + 2 * sum(gth(f, l) for l in range(gr())) - gq(f, k)
assert all(0 < gth(f, k) and 0 <= gg(f, k) and gg(f, k) <= gp(f, k) * gp(f, k) / gth(f, k) + gq(f, k) * gq(f, k) / gth(f, k) for f in range(gK()) for k in range(gr()))
assert all(0 < hp(bpo(k) + bq(aoi(a, t), aoi(b, s), k)) + -lga(k) for a in range(gv()) for t in range(aon(a)) for b in range(gv()) for s in range(aon(b)) for k in range(3))
@table(gv(), gv())
def aoS(a: Nat, b: Nat) -> Real:
    return sum(aoc(a, t) * sum(aoc(b, s) * SG(aoi(a, t), aoi(b, s)) for s in range(aon(b))) for t in range(aon(a)))
def trG(a: Nat, b: Nat, k: Nat) -> Real:
    return tri(bpo(k) + bq(a, b, k), -lga(k), lgp(k))
@table(gv(), gv())
def aoO(a: Nat, b: Nat) -> Real:
    return sum(aoc(a, t) * sum(aoc(b, s) * (trG(aoi(a, t), aoi(b, s), 0) * trG(aoi(a, t), aoi(b, s), 1) * trG(aoi(a, t), aoi(b, s), 2)) for s in range(aon(b))) for t in range(aon(a)))
@table(gK(), gr(), gv())
def gua(f: Nat, k: Nat, a: Nat) -> Real:
    return sum(gu(f, k, i) * gU(i, a) for i in range(gm()))
@table(gv(), gm())
def gSU(a: Nat, i: Nat) -> Real:
    return sum(gU(i, b) * aoS(a, b) for b in range(gv()))
@table(gK(), gr(), gv())
def gSu(f: Nat, k: Nat, a: Nat) -> Real:
    return sum(gu(f, k, i) * gSU(a, i) for i in range(gm()))
@table(gK(), gr(), gv())
def gSv(f: Nat, k: Nat, a: Nat) -> Real:
    return sum(gw(f, k, b) * aoS(a, b) for b in range(gv()))
def guu(f: Nat, k: Nat, l: Nat) -> Real:
    return sum(gua(f, k, a) * gSu(f, l, a) for a in range(gv()))
def guv(f: Nat, k: Nat, l: Nat) -> Real:
    return sum(gua(f, k, a) * gSv(f, l, a) for a in range(gv()))
def gvv(f: Nat, k: Nat, l: Nat) -> Real:
    return sum(gw(f, k, a) * gSv(f, l, a) for a in range(gv()))
@table(gK(), gr(), gr())
def Auu(f: Nat, k: Nat, l: Nat) -> Real:
    return ((gq(f, k) * gq(f, k) / gth(f, k) - gg(f, k) if k == l else 0) + (gp(f, k) - gq(f, k))) * gvv(f, k, l)
@table(gK(), gr(), gr())
def Avv(f: Nat, k: Nat, l: Nat) -> Real:
    return ((gp(f, k) * gp(f, k) / gth(f, k) - gg(f, k) if k == l else 0) - (gp(f, k) - gq(f, k))) * guu(f, k, l)
@table(gK(), gr(), gr())
def Auv(f: Nat, k: Nat, l: Nat) -> Real:
    return ((2 * (gg(f, k) - gp(f, k) * gq(f, k) / gth(f, k)) if k == l else 0) + (gp(f, l) - gq(f, l)) - (gp(f, k) - gq(f, k))) * guv(f, l, k)
cFlu = sum(2 * gg(f, k) * (guu(f, k, k) * gvv(f, k, k) - guv(f, k, k) * guv(f, k, k)) for f in range(gK()) for k in range(gr()))
@table(gv(), gK(), gr())
def gLu(b: Nat, f: Nat, k: Nat) -> Real:
    return sum(Auu(f, k, l) * gua(f, l, b) for l in range(gr())) + sum(Auv(f, k, l) * gw(f, l, b) for l in range(gr()))
@table(gv(), gK(), gr())
def gLv(b: Nat, f: Nat, k: Nat) -> Real:
    return sum(Avv(f, k, l) * gw(f, l, b) for l in range(gr()))
@table(gv(), gK(), gr())
def gwt(b: Nat, f: Nat, k: Nat) -> Real:
    return gw(f, k, b)
@table(gm(), gv())
def gWu(i: Nat, b: Nat) -> Real:
    return sum(gu(f, k, i) * gLu(b, f, k) for f in range(gK()) for k in range(gr()))
def WFa(a: Nat, b: Nat) -> Real:
    return sum(gU(i, a) * gWu(i, b) for i in range(gm())) + sum(gwt(a, f, k) * gLv(b, f, k) for f in range(gK()) for k in range(gr()))
@table(gm(), gv(), gK())
def gyk(i: Nat, a: Nat, f: Nat) -> Real:
    return sum(gu(f, k, i) * gw(f, k, a) for k in range(gr()))
@table(gM(), gm(), gv())
def gY(m: Nat, i: Nat, a: Nat) -> Real:
    return sum(gF(m, f) * gyk(i, a, f) for f in range(gK()))
@table(gv(), gm(), gM())
def gYt(a: Nat, i: Nat, m: Nat) -> Real:
    return gY(m, i, a)
@table(gM(), 3, nPair())
def TFt(m: Nat, k: Nat, i: Nat) -> Real:
    return tri(bpo(k) + i, ga(m), gc(m, k))
@table(gM(), nB(), gv())
def gT3(m: Nat, b: Nat, a: Nat) -> Real:
    return sum(aoc(a, t) * (TFt(m, 0, bq(b, aoi(a, t), 0)) * TFt(m, 1, bq(b, aoi(a, t), 1)) * TFt(m, 2, bq(b, aoi(a, t), 2))) for t in range(aon(a)))
@table(gM(), nB(), gm())
def gTy(m: Nat, b: Nat, i: Nat) -> Real:
    return sum(gY(m, i, a) * gT3(m, b, a) for a in range(gv()))
@table(nB(), gM(), gm())
def gTu(b: Nat, m: Nat, i: Nat) -> Real:
    return sum(gU(i, a) * gT3(m, b, a) for a in range(gv()))
@table(gm(), nB())
def gchi(i: Nat, b: Nat) -> Real:
    return sum(gTy(m, b, i) for m in range(gM()))
@table(gv(), gM(), gm())
def gYs(a: Nat, m: Nat, i: Nat) -> Real:
    return gY(m, i, a)
@table(nB(), gv())
def XFa(b: Nat, a: Nat) -> Real:
    return sum(gU(i, a) * gchi(i, b) for i in range(gm())) - sum(gYs(a, m, i) * gTu(b, m, i) for m in range(gM()) for i in range(gm()))
@table(gM(), gM())
def gG2(m: Nat, n: Nat) -> Real:
    return sqrt(1 / ga(m)) ** 3 * sqrt(1 / ga(n)) ** 3 * (exp(-gdist(m, n) ** 2 / (1 / ga(m) - gsp() + (1 / ga(n) - gsp()))) / sqrt(1 / ga(m) - gsp() + (1 / ga(n) - gsp())) ** 3) / sqrt(gsp() + gsp()) ** 3
@table(gv(), gM(), gm())
def gGY(a: Nat, m: Nat, i: Nat) -> Real:
    return sum(gG2(m, n) * gYt(a, i, n) for n in range(gM()))
@table(gv(), gM(), gm())
def gYO(b: Nat, m: Nat, i: Nat) -> Real:
    return sum(gY(m, i, a) * aoO(a, b) for a in range(gv()))
@table(gm(), gm())
def gCu(i: Nat, j: Nat) -> Real:
    return sum(gYO(b, m, i) * gGY(b, m, j) for b in range(gv()) for m in range(gM()))
@table(gm(), gv())
def gCU(i: Nat, b: Nat) -> Real:
    return sum(gCu(i, j) * gU(j, b) for j in range(gm()))
@table(gm(), gv())
def gUO(i: Nat, b: Nat) -> Real:
    return sum(gU(i, a) * aoO(a, b) for a in range(gv()))
@table(gm(), gm())
def gOu(i: Nat, j: Nat) -> Real:
    return sum(gUO(i, b) * gU(j, b) for b in range(gv()))
@table(gv(), gM(), gm())
def gOY(a: Nat, m: Nat, j: Nat) -> Real:
    return sum(gYs(a, m, i) * gOu(i, j) for i in range(gm()))
def WCa(a: Nat, b: Nat) -> Real:
    return 1 / (4 * 0.8 * lgc()) * sum(gU(i, a) * gCU(i, b) for i in range(gm())) + 1 / (4 * 0.2 * lgc()) * sum(gOY(a, m, j) * gGY(b, m, j) for m in range(gM()) for j in range(gm()))
@table(gv(), gv())
def WGa(a: Nat, b: Nat) -> Real:
    return 0.5 * WFa(a, b) + WCa(a, b)
@table(nB(), gv())
def aoD(b: Nat, a: Nat) -> Real:
    return sum(aoc(a, t) if aoi(a, t) == b else 0 for t in range(aon(a)))
@table(nB(), gv())
def WGh(b: Nat, a: Nat) -> Real:
    return sum(WGa(a, p) * aoD(b, p) for p in range(gv()))
def WG(a: Nat, b: Nat) -> Real:
    return sum(aoD(a, p) * WGh(b, p) for p in range(gv()))
@table(nB(), nB())
def XG(a: Nat, b: Nat) -> Real:
    return sum(aoD(a, p) * XFa(b, p) for p in range(gv()))

def eps0() -> Real: ...
def nW() -> Nat: ...
def nVg() -> Nat: ...
def wg(j: Nat) -> Real: ...
def wc(j: Nat) -> Real: ...
def vga(j: Nat) -> Real: ...
def vgc(j: Nat) -> Real: ...
def DV(B: Nat, k: Nat) -> Real: ...
def BV(B: Nat) -> Real: ...
assert all(0 <= vga(j) and 0 <= vgc(j) for j in range(nVg()))
assert 0 <= -wg(0) and all(0 <= wg(j) - wg(0) for j in range(nW()))
def PB1(r: Real, R: Real, k: Nat) -> Real:
    return qm_below_poles(0, 1, 8, r, R, k) + qm_below_soft(-1, 1 / sqrt(wE() + wE()), 8, r, R, k) + sum(bgs(-vgc(j), vga(j), 8, r, R, k) for j in range(nVg()))
assert all(-eps0() <= PB1(mesh(2, i), mesh(2, i + 1), 0) + sum(min(0, PB1(mesh(2, i), mesh(2, i + 1), k + 1)) for k in range(8)) for i in range(meshn(2) + 1))
def PB2(r: Real, R: Real, k: Nat) -> Real:
    return bgs(-1, -wg(0), 8, r, R, k) + sum(bgs(vgc(i) * wc(j), vga(i) + (wg(j) - wg(0)), 8, r, R, k) for i in range(nVg()) for j in range(nW()))
assert all(0 <= PB2(mesh(3, i), mesh(3, i + 1), 0) + sum(min(0, PB2(mesh(3, i), mesh(3, i + 1), k + 1)) for k in range(8)) for i in range(meshn(3) + 1))
def trp(P: Nat) -> Nat: ...
def trq(P: Nat) -> Nat: ...
def isMonom(i: Nat, c: Real) -> Nat:
    return 1 if fc(i) == c and fn(i) != 0 and sum(0 if fr(i, t) == c else 1 for t in range(fd(i))) == 0 else 0
def okq(P: Nat, i: Nat, j: Nat) -> Nat:
    return 1 if oks(i) == 1 and oks(j) == 1 and 0 < hp(P) and isMonom(pI(P), fc(pI(P))) == 1 and isMonom(pJ(P), fc(pI(P))) == 1 and isMonom(pI(i), fc(pI(P))) == 1 and isMonom(pI(j), fc(pI(P))) == 1 and fn(pI(P)) == 1 and fn(pJ(P)) == 1 and fa(pI(P)) + fa(pJ(P)) == fa(pI(i)) + fa(pI(j)) and fd(pI(P)) + fd(pJ(P)) == fd(pI(i)) + fd(pI(j)) else 0
def binv(a: Nat) -> Real:
    return prod(1 / fn(pI(bx(a, k))) for k in range(3))

def sN_C() -> Nat: ...
def sb_C() -> Nat: ...
def sm_C() -> Nat: ...
def se_C() -> Nat: ...
def sk_C() -> Nat: ...
def sk0_C() -> Nat: ...
def sq_C() -> Nat: ...
def s1n_C() -> Nat: ...
def s3n_C() -> Nat: ...
def sA_C(A: Nat) -> Nat: ...
def so_C(A: Nat) -> Nat: ...
def sP_C(A: Nat, B: Nat, k: Nat, u: Nat) -> Nat: ...
def s3_C(w: Nat, k: Nat) -> Nat: ...
def sid_C(a: Nat, b: Nat) -> Nat: ...
def sX_C(A: Nat, p: Nat, a: Nat) -> Real: ...
def sEx_C(A: Nat, p: Nat, b: Nat) -> Real: ...
def sS_C(A: Nat, i: Nat, b: Nat) -> Real: ...
def sxi_C(A: Nat, I: Nat, P: Nat) -> Real: ...
def sf_C(A: Nat, I: Nat, i: Nat, j: Nat) -> Real: ...
def sMd_C(A: Nat, I: Nat, J: Nat) -> Real: ...
def sMe_C(A: Nat) -> Real: ...
def sB1_C(A: Nat, p: Nat, a: Nat) -> Real: ...
def sB2_C(A: Nat, p: Nat, a: Nat) -> Real: ...
def sen_C(A: Nat, p: Nat) -> Real: ...
def sK_C(A: Nat, w: Nat, p: Nat, k: Nat) -> Real: ...
def sR_C(A: Nat, w: Nat, al: Nat, p: Nat) -> Real: ...
def sep_C(A: Nat, w: Nat, P: Nat) -> Real: ...
def sLa_C(A: Nat, al: Nat, P: Nat) -> Real: ...
def sZa_C(A: Nat, al: Nat, P: Nat) -> Real: ...
def sy_C(A: Nat, al: Nat, i: Nat) -> Real: ...
def sQ_C(A: Nat, w: Nat, al: Nat, i: Nat, j: Nat) -> Real: ...
def sa0_C(A: Nat, al: Nat) -> Real: ...
assert sb_C() <= se_C() and all(sA_C(A) < 6 and so_C(A) + sb_C() <= nB() and 0 <= sMe_C(A) for A in range(sN_C()))
def sPP_C(A: Nat, a: Nat, b: Nat, B: Nat, k: Nat) -> Nat:
    return sP_C(A, B, k, s3_C(sid_C(a, b), k))
assert all(okq(sPP_C(A, a, b, B, k), bx(so_C(A) + a, k), bx(so_C(A) + b, k)) == 1 and pl(sPP_C(A, a, b, B, k)) == DV(B, k) - DV(sA_C(A), k) and 0 < hp(sPP_C(A, a, b, B, k)) + 2 * wg(0) for A in range(sN_C()) for a in range(sb_C()) for b in range(sb_C()) for B in range(6) for k in range(3))
assert all(trp(p * (p + 1) // 2 + q) == p and trq(p * (p + 1) // 2 + q) == q for p in range(sb_C()) for q in range(p + 1))
def sg_C(I: Nat) -> Real:
    return 1 if I < sk0_C() else -1
def xi_C(A: Nat, I: Nat, p: Nat, q: Nat) -> Real:
    return sxi_C(A, I, trin(p, q)) if q <= p or I < sk0_C() else -sxi_C(A, I, trin(p, q))
@table(sN_C(), sk_C(), sb_C(), sb_C())
def xh_C(A: Nat, I: Nat, b: Nat, p: Nat) -> Real:
    return sum(xi_C(A, I, p, q) * sX_C(A, q, b) for q in range(sb_C()))
def xp_C(A: Nat, I: Nat, a: Nat, b: Nat) -> Real:
    return sum(sX_C(A, p, a) * xh_C(A, I, b, p) for p in range(sb_C()))
def xz_C(A: Nat, I: Nat, p: Nat, q: Nat) -> Real:
    return (0.5 if p == q else 1) * (xp_C(A, I, p, q) + sg_C(I) * xp_C(A, I, q, p)) / 2
def Merr_C(A: Nat) -> Real:
    @table(3, s1n_C(), s1n_C(), 6, nW())
    def T(k: Nat, u: Nat, v: Nat, B: Nat, j: Nat) -> Real:
        return (exp(2 * (BV(B) - BV(sA_C(A)))) * wc(j) if k == 0 else 1) * two(sP_C(A, B, k, u), sP_C(A, B, k, v), wg(j))
    @table(s3n_C(), s3n_C())
    def W(u: Nat, v: Nat) -> Real:
        return sum(T(0, s3_C(u, 0), s3_C(v, 0), B, j) * T(1, s3_C(u, 1), s3_C(v, 1), B, j) * T(2, s3_C(u, 2), s3_C(v, 2), B, j) for B in range(6) for j in range(nW()))
    @table(sb_C() * (sb_C() + 1) // 2, 2, sb_C() * (sb_C() + 1) // 2)
    def Mp(P: Nat, w: Nat, Q: Nat) -> Real:
        return 0 if trp(P) < trp(Q) else W(sid_C(trp(P), trp(Q)), sid_C(trq(P), trq(Q))) + (1 if w == 0 else -1) * W(sid_C(trp(P), trq(Q)), sid_C(trq(P), trp(Q)))
    @table(sk_C(), sb_C(), sb_C())
    def z(I: Nat, p: Nat, q: Nat) -> Real:
        return 0 if p < q else xz_C(A, I, p, q)
    def row(P: Nat, w: Nat, Q: Nat, J: Nat, r: Nat) -> Real:
        return sum(Mp(P, w, Q + s) * z(J, r, s) for s in range(r + 1))
    @table(sb_C(), sb_C(), sk_C())
    def Y(p: Nat, q: Nat, J: Nat) -> Real:
        return 0 if p < q else sum((0.5 if p == r else 1) * row(p * (p + 1) // 2 + q, 0 if J < sk0_C() else 1, r * (r + 1) // 2, J, r) for r in range(p + 1))
    return sum((2 * (1 + sg_C(I) * sg_C(J)) * sum(z(I, p, q) * Y(p, q, J) for p in range(sb_C()) for q in range(p + 1)) - sMd_C(A, I, J)) ** 2 for I in range(sk_C()) for J in range(sk_C()))
assert all(show(Merr_C(A)) <= sMe_C(A) ** 2 for A in range(sN_C()))
@table(sN_C(), sm_C(), nB())
def sSC_C(A: Nat, i: Nat, p: Nat) -> Real:
    return sum(SG(p, q) * sS_C(A, i, q) for q in range(nB()))
@table(sN_C(), sm_C(), sm_C())
def sWg_C(A: Nat, i: Nat, j: Nat) -> Real:
    return sum(sS_C(A, j, p) * sSC_C(A, i, p) for p in range(nB())) - sum(sWg_C(A, k, j) * sWg_C(A, k, i) / sWg_C(A, k, k) for k in range(i))
@table(sN_C(), sm_C(), nB())
def sU_C(A: Nat, i: Nat, p: Nat) -> Real:
    return (sS_C(A, i, p) - sum(sWg_C(A, k, i) / sqrt(sWg_C(A, k, k)) * sU_C(A, k, p) for k in range(i))) / sqrt(sWg_C(A, i, i))
assert all(0 < sWg_C(A, i, i) for A in range(sN_C()) for i in range(sm_C()))
@table(sN_C(), nB(), se_C())
def dco_C(A: Nat, b: Nat, p: Nat) -> Real:
    return sum(sX_C(A, p, a) * binv(so_C(A) + a) if so_C(A) + a == b else 0 for a in range(sb_C())) if p < sb_C() else sEx_C(A, p - sb_C(), b)
@table(sN_C(), 3, se_C(), nB())
def xco_C(A: Nat, w: Nat, p: Nat, b: Nat) -> Real:
    return dco_C(A, b, p) - sum(sK_C(A, w, p, k) * sU_C(A, k, b) for k in range(sm_C()))
@table(sN_C(), sk_C(), sm_C(), sm_C())
def sF_C(A: Nat, I: Nat, i: Nat, j: Nat) -> Real:
    return sf_C(A, I, i, j) + sg_C(I) * sf_C(A, I, j, i)
@table(sN_C(), sk_C(), se_C(), sb_C())
def ze1_C(A: Nat, I: Nat, q: Nat, a: Nat) -> Real:
    return sum(xi_C(A, I, a, b) * sB1_C(A, q, b) for b in range(sb_C()))
@table(sN_C(), sk_C(), se_C(), se_C())
def ze2_C(A: Nat, I: Nat, p: Nat, q: Nat) -> Real:
    return 0 if p <= q else (sen_C(A, p) - sen_C(A, q)) / (sen_C(A, p) + sen_C(A, q)) * sum(sB1_C(A, p, a) * ze1_C(A, I, q, a) for a in range(sb_C()))
@table(sN_C(), sk_C(), se_C(), se_C())
def ze3_C(A: Nat, I: Nat, b: Nat, p: Nat) -> Real:
    return sum(ze2_C(A, I, p, q) * sB2_C(A, b, q) for q in range(p))
@table(sN_C(), sk_C(), se_C(), se_C())
def ze_C(A: Nat, I: Nat, a: Nat, b: Nat) -> Real:
    return sum(sB2_C(A, a, p) * ze3_C(A, I, b, p) for p in range(se_C()))
@table(sN_C(), sk_C(), se_C(), se_C())
def xx_C(A: Nat, I: Nat, p: Nat, q: Nat) -> Real:
    return (xi_C(A, I, p, q) if p < sb_C() and q < sb_C() else 0) + (ze_C(A, I, p, q) - sg_C(I) * ze_C(A, I, q, p))
@table(sN_C(), sk_C(), se_C(), sm_C())
def xo_C(A: Nat, I: Nat, p: Nat, k: Nat) -> Real:
    return sum(xx_C(A, I, p, q) * sK_C(A, 2, q, k) for q in range(se_C()))
@table(sN_C(), sk_C(), se_C(), sm_C())
def eta_C(A: Nat, I: Nat, p: Nat, k: Nat) -> Real:
    return xo_C(A, I, p, k) + sg_C(I) * sum(sK_C(A, 0, q, k) * xx_C(A, I, q, p) for q in range(se_C()))
def sSS_C(A: Nat, I: Nat, l: Nat, k: Nat) -> Real:
    return sum(sK_C(A, 1, p, l) * eta_C(A, I, p, k) for p in range(se_C())) - sum(sK_C(A, 0, p, l) * xo_C(A, I, p, k) for p in range(se_C()))
assert all(psd(se_C() + se_C(), lambda i, j: (sep_C(A, w, trin(i, j)) if j < se_C() else 2.0 if i + se_C() == j else 0) if i < se_C() else 0 if j < se_C() else sum(sR_C(A, w, al, i - se_C()) * sR_C(A, w, al, j - se_C()) for al in range(se_C()))) for A in range(sN_C()) for w in range(2))
assert all(psd(sm_C() + sm_C(), lambda i, j: (sLa_C(A, al, trin(i, j)) if j < sm_C() else 2.0 if i + sm_C() == j else 0) if i < sm_C() else 0 if j < sm_C() else sZa_C(A, al, trin(i - sm_C(), j - sm_C()))) and sum(sLa_C(A, al, trin(j, j)) for j in range(sm_C())) <= 1 for A in range(sN_C()) for al in range(se_C()))
@table(sN_C(), 2, se_C(), se_C())
def sRh_C(A: Nat, w: Nat, al: Nat, p: Nat) -> Real:
    return sR_C(A, w, al, p) / 2
@table(sN_C(), se_C(), sk_C(), se_C())
def tI_C(A: Nat, al: Nat, I: Nat, q: Nat) -> Real:
    return sum(sRh_C(A, 0, al, p) * xx_C(A, I, p, q) for p in range(se_C()))
@table(sN_C(), se_C(), nB())
def eS_C(A: Nat, q: Nat, a: Nat) -> Real:
    return sum(xco_C(A, 2, q, b) * SG(a, b) for b in range(nB()))
@table(sN_C(), se_C(), se_C())
def gE_C(A: Nat, p: Nat, q: Nat) -> Real:
    return sum(xco_C(A, 2, p, a) * eS_C(A, q, a) for a in range(nB()))
@table(sN_C(), se_C(), sk_C(), se_C())
def tg_C(A: Nat, al: Nat, J: Nat, p: Nat) -> Real:
    return sum(tI_C(A, al, J, q) * gE_C(A, p, q) for q in range(se_C()))
@table(sN_C(), sk_C(), sk_C())
def sMt_C(A: Nat, I: Nat, J: Nat) -> Real:
    return 0.5 * (sMd_C(A, I, J) + (sMe_C(A) if I == J else 0)) + sum(tI_C(A, al, I, p) * tg_C(A, al, J, p) for al in range(se_C()) for p in range(se_C()))
@table(sN_C(), sk_C(), sm_C(), sm_C())
def sF1_C(A: Nat, I: Nat, i: Nat, l: Nat) -> Real:
    return 4 * sF_C(A, I, i, l) - 2 * sF_C(A, I, l, i)
@table(sN_C(), sk_C(), sm_C(), sm_C())
def sF2_C(A: Nat, I: Nat, j: Nat, l: Nat) -> Real:
    return 3 * sF_C(A, I, l, j) - 2 * sF_C(A, I, j, l)
@table(sN_C(), se_C(), sk_C(), sm_C(), sm_C())
def nF_C(A: Nat, al: Nat, I: Nat, i: Nat, j: Nat) -> Real:
    return sum(sZa_C(A, al, trin(l, j)) * sF1_C(A, I, i, l) for l in range(sm_C())) + sum(sZa_C(A, al, trin(l, i)) * sF2_C(A, I, j, l) for l in range(sm_C())) - 2 * sF_C(A, I, i, j) + sF_C(A, I, j, i)
@table(sN_C(), se_C(), sk_C(), sk_C())
def Nal_C(A: Nat, al: Nat, I: Nat, J: Nat) -> Real:
    return sum(nF_C(A, al, I, i, j) * sF_C(A, J, i, j) for i in range(sm_C()) for j in range(sm_C()))
@table(sN_C(), se_C(), se_C(), sk_C())
def Nt_C(A: Nat, q: Nat, al: Nat, I: Nat) -> Real:
    return sum(Nal_C(A, al, I, J) * tI_C(A, al, J, q) for J in range(sk_C()))
@table(sN_C(), 3, se_C(), se_C())
def se3_C(A: Nat, w: Nat, p: Nat, q: Nat) -> Real:
    return sum(tI_C(A, al, I, p) * Nt_C(A, q, al, I) for al in range(se_C()) for I in range(sk_C())) if w == 2 else sep_C(A, w, trin(p, q))
@table(sN_C(), se_C(), sm_C(), sk_C())
def uI_C(A: Nat, al: Nat, k: Nat, I: Nat) -> Real:
    return sum(sRh_C(A, 1, al, p) * eta_C(A, I, p, k) for p in range(se_C()))
@table(sN_C(), se_C(), sm_C(), sm_C(), sm_C())
def su_C(A: Nat, al: Nat, i: Nat, j: Nat, k: Nat) -> Real:
    return sum(sF_C(A, I, i, j) * uI_C(A, al, k, I) for I in range(sk_C()))
@table(sN_C(), sk_C(), sm_C(), sm_C())
def sLf_C(A: Nat, J: Nat, p: Nat, q: Nat) -> Real:
    return sSS_C(A, J, p, q) - sum(sMt_C(A, I, J) * sF_C(A, I, p, q) for I in range(sk_C()))
@table(sN_C(), sm_C(), sm_C(), sm_C(), sm_C())
def sW2_C(A: Nat, b: Nat, l: Nat, j: Nat, d: Nat) -> Real:
    return sum(sLf_C(A, J, b, l) * sF_C(A, J, j, d) for J in range(sk_C())) - sum(sum(su_C(A, al, b, l, i) * su_C(A, al, j, d, i) + 2 * su_C(A, al, i, j, b) * su_C(A, al, i, l, d) - su_C(A, al, d, i, b) * su_C(A, al, l, i, j) - su_C(A, al, i, j, b) * su_C(A, al, l, i, d) - su_C(A, al, j, i, b) * su_C(A, al, i, l, d) for i in range(sm_C())) - 2 * sy_C(A, al, b) * su_C(A, al, j, d, l) for al in range(se_C())) - sum(sQ_C(A, 0, al, b, l) * sQ_C(A, 0, al, j, d) + sQ_C(A, 1, al, j, b) * sQ_C(A, 1, al, l, d) - (sQ_C(A, 2, al, j, b) * sQ_C(A, 2, al, l, d) / 2 + sQ_C(A, 2, al, d, b) * sQ_C(A, 2, al, l, j)) for al in range(sq_C()))
assert all(psd(sm_C() * sm_C(), lambda i, j: sW2_C(A, i // sm_C(), i % sm_C(), j // sm_C(), j % sm_C()) + sW2_C(A, i % sm_C(), i // sm_C(), j % sm_C(), j // sm_C())) for A in range(sN_C()))
@table(sN_C(), sm_C(), sm_C())
def shs_C(A: Nat, b: Nat, d: Nat) -> Real:
    return sum(sum(2 * sQ_C(A, 0, al, i, d) * sQ_C(A, 0, al, i, b) + 2 * sQ_C(A, 0, al, d, i) * sQ_C(A, 0, al, b, i) - sQ_C(A, 0, al, i, d) * sQ_C(A, 0, al, b, i) - sQ_C(A, 0, al, d, i) * sQ_C(A, 0, al, i, b) for i in range(sm_C())) - (sum(sQ_C(A, 1, al, j, b) * sQ_C(A, 1, al, j, d) for j in range(sm_C())) + 2 * sa0_C(A, al) * sQ_C(A, 1, al, b, d)) - 1.5 * sum(sQ_C(A, 2, al, j, b) * sQ_C(A, 2, al, j, d) for j in range(sm_C())) for al in range(sq_C())) - sum(sum(su_C(A, al, i, j, b) * (2 * su_C(A, al, i, j, d) - su_C(A, al, j, i, d)) for i in range(sm_C()) for j in range(sm_C())) + sum(sy_C(A, al, i) * (4 * su_C(A, al, i, d, b) - 2 * su_C(A, al, d, i, b)) for i in range(sm_C())) - sy_C(A, al, b) * sy_C(A, al, d) for al in range(se_C()))
@table(sN_C())
def cS_C(A: Nat) -> Real:
    return -sum(2 * sum(sy_C(A, al, i) * sy_C(A, al, i) for i in range(sm_C())) for al in range(se_C())) - sum(sum(sQ_C(A, 0, al, p, q) * (4 * sQ_C(A, 0, al, p, q) - 2 * sQ_C(A, 0, al, q, p)) for p in range(sm_C()) for q in range(sm_C())) + sa0_C(A, al) * sa0_C(A, al) for al in range(sq_C()))
@table(sN_C(), 3, se_C(), nB())
def sl_C(A: Nat, w: Nat, p: Nat, b: Nat) -> Real:
    return sum(se3_C(A, w, p, q) * xco_C(A, w, q, b) for q in range(se_C()))
@table(sN_C(), nB(), se_C())
def sl1_C(A: Nat, b: Nat, p: Nat) -> Real:
    return sum(sl_C(A, w, p, b) for w in range(3))
@table(sN_C(), nB(), sm_C())
def sl2_C(A: Nat, b: Nat, k: Nat) -> Real:
    return sum(shs_C(A, k, l) * sU_C(A, l, b) for l in range(sm_C())) + sum(sK_C(A, w, p, k) * sl_C(A, w, p, b) for w in range(3) for p in range(se_C()))
def WS_C(A: Nat, a: Nat, b: Nat) -> Real:
    return sum(sU_C(A, k, a) * sl2_C(A, b, k) for k in range(sm_C())) - sum(dco_C(A, a, p) * sl1_C(A, b, p) for p in range(se_C()))

def sN_O() -> Nat: ...
def sb_O() -> Nat: ...
def sm_O() -> Nat: ...
def se_O() -> Nat: ...
def sk_O() -> Nat: ...
def sk0_O() -> Nat: ...
def sq_O() -> Nat: ...
def s1n_O() -> Nat: ...
def s3n_O() -> Nat: ...
def sA_O(A: Nat) -> Nat: ...
def so_O(A: Nat) -> Nat: ...
def sP_O(A: Nat, B: Nat, k: Nat, u: Nat) -> Nat: ...
def s3_O(w: Nat, k: Nat) -> Nat: ...
def sid_O(a: Nat, b: Nat) -> Nat: ...
def sX_O(A: Nat, p: Nat, a: Nat) -> Real: ...
def sEx_O(A: Nat, p: Nat, b: Nat) -> Real: ...
def sS_O(A: Nat, i: Nat, b: Nat) -> Real: ...
def sxi_O(A: Nat, I: Nat, P: Nat) -> Real: ...
def sf_O(A: Nat, I: Nat, i: Nat, j: Nat) -> Real: ...
def sMd_O(A: Nat, I: Nat, J: Nat) -> Real: ...
def sMe_O(A: Nat) -> Real: ...
def sB1_O(A: Nat, p: Nat, a: Nat) -> Real: ...
def sB2_O(A: Nat, p: Nat, a: Nat) -> Real: ...
def sen_O(A: Nat, p: Nat) -> Real: ...
def sK_O(A: Nat, w: Nat, p: Nat, k: Nat) -> Real: ...
def sR_O(A: Nat, w: Nat, al: Nat, p: Nat) -> Real: ...
def sep_O(A: Nat, w: Nat, P: Nat) -> Real: ...
def sLa_O(A: Nat, al: Nat, P: Nat) -> Real: ...
def sZa_O(A: Nat, al: Nat, P: Nat) -> Real: ...
def sy_O(A: Nat, al: Nat, i: Nat) -> Real: ...
def sQ_O(A: Nat, w: Nat, al: Nat, i: Nat, j: Nat) -> Real: ...
def sa0_O(A: Nat, al: Nat) -> Real: ...
assert sb_O() <= se_O() and all(sA_O(A) < 6 and so_O(A) + sb_O() <= nB() and 0 <= sMe_O(A) for A in range(sN_O()))
def sPP_O(A: Nat, a: Nat, b: Nat, B: Nat, k: Nat) -> Nat:
    return sP_O(A, B, k, s3_O(sid_O(a, b), k))
assert all(okq(sPP_O(A, a, b, B, k), bx(so_O(A) + a, k), bx(so_O(A) + b, k)) == 1 and pl(sPP_O(A, a, b, B, k)) == DV(B, k) - DV(sA_O(A), k) and 0 < hp(sPP_O(A, a, b, B, k)) + 2 * wg(0) for A in range(sN_O()) for a in range(sb_O()) for b in range(sb_O()) for B in range(6) for k in range(3))
assert all(trp(p * (p + 1) // 2 + q) == p and trq(p * (p + 1) // 2 + q) == q for p in range(sb_O()) for q in range(p + 1))
def sg_O(I: Nat) -> Real:
    return 1 if I < sk0_O() else -1
def xi_O(A: Nat, I: Nat, p: Nat, q: Nat) -> Real:
    return sxi_O(A, I, trin(p, q)) if q <= p or I < sk0_O() else -sxi_O(A, I, trin(p, q))
@table(sN_O(), sk_O(), sb_O(), sb_O())
def xh_O(A: Nat, I: Nat, b: Nat, p: Nat) -> Real:
    return sum(xi_O(A, I, p, q) * sX_O(A, q, b) for q in range(sb_O()))
def xp_O(A: Nat, I: Nat, a: Nat, b: Nat) -> Real:
    return sum(sX_O(A, p, a) * xh_O(A, I, b, p) for p in range(sb_O()))
def xz_O(A: Nat, I: Nat, p: Nat, q: Nat) -> Real:
    return (0.5 if p == q else 1) * (xp_O(A, I, p, q) + sg_O(I) * xp_O(A, I, q, p)) / 2
def Merr_O(A: Nat) -> Real:
    @table(3, s1n_O(), s1n_O(), 6, nW())
    def T(k: Nat, u: Nat, v: Nat, B: Nat, j: Nat) -> Real:
        return (exp(2 * (BV(B) - BV(sA_O(A)))) * wc(j) if k == 0 else 1) * two(sP_O(A, B, k, u), sP_O(A, B, k, v), wg(j))
    @table(s3n_O(), s3n_O())
    def W(u: Nat, v: Nat) -> Real:
        return sum(T(0, s3_O(u, 0), s3_O(v, 0), B, j) * T(1, s3_O(u, 1), s3_O(v, 1), B, j) * T(2, s3_O(u, 2), s3_O(v, 2), B, j) for B in range(6) for j in range(nW()))
    @table(sb_O() * (sb_O() + 1) // 2, 2, sb_O() * (sb_O() + 1) // 2)
    def Mp(P: Nat, w: Nat, Q: Nat) -> Real:
        return 0 if trp(P) < trp(Q) else W(sid_O(trp(P), trp(Q)), sid_O(trq(P), trq(Q))) + (1 if w == 0 else -1) * W(sid_O(trp(P), trq(Q)), sid_O(trq(P), trp(Q)))
    @table(sk_O(), sb_O(), sb_O())
    def z(I: Nat, p: Nat, q: Nat) -> Real:
        return 0 if p < q else xz_O(A, I, p, q)
    def row(P: Nat, w: Nat, Q: Nat, J: Nat, r: Nat) -> Real:
        return sum(Mp(P, w, Q + s) * z(J, r, s) for s in range(r + 1))
    @table(sb_O(), sb_O(), sk_O())
    def Y(p: Nat, q: Nat, J: Nat) -> Real:
        return 0 if p < q else sum((0.5 if p == r else 1) * row(p * (p + 1) // 2 + q, 0 if J < sk0_O() else 1, r * (r + 1) // 2, J, r) for r in range(p + 1))
    return sum((2 * (1 + sg_O(I) * sg_O(J)) * sum(z(I, p, q) * Y(p, q, J) for p in range(sb_O()) for q in range(p + 1)) - sMd_O(A, I, J)) ** 2 for I in range(sk_O()) for J in range(sk_O()))
assert all(show(Merr_O(A)) <= sMe_O(A) ** 2 for A in range(sN_O()))
@table(sN_O(), sm_O(), nB())
def sSC_O(A: Nat, i: Nat, p: Nat) -> Real:
    return sum(SG(p, q) * sS_O(A, i, q) for q in range(nB()))
@table(sN_O(), sm_O(), sm_O())
def sWg_O(A: Nat, i: Nat, j: Nat) -> Real:
    return sum(sS_O(A, j, p) * sSC_O(A, i, p) for p in range(nB())) - sum(sWg_O(A, k, j) * sWg_O(A, k, i) / sWg_O(A, k, k) for k in range(i))
@table(sN_O(), sm_O(), nB())
def sU_O(A: Nat, i: Nat, p: Nat) -> Real:
    return (sS_O(A, i, p) - sum(sWg_O(A, k, i) / sqrt(sWg_O(A, k, k)) * sU_O(A, k, p) for k in range(i))) / sqrt(sWg_O(A, i, i))
assert all(0 < sWg_O(A, i, i) for A in range(sN_O()) for i in range(sm_O()))
@table(sN_O(), nB(), se_O())
def dco_O(A: Nat, b: Nat, p: Nat) -> Real:
    return sum(sX_O(A, p, a) * binv(so_O(A) + a) if so_O(A) + a == b else 0 for a in range(sb_O())) if p < sb_O() else sEx_O(A, p - sb_O(), b)
@table(sN_O(), 3, se_O(), nB())
def xco_O(A: Nat, w: Nat, p: Nat, b: Nat) -> Real:
    return dco_O(A, b, p) - sum(sK_O(A, w, p, k) * sU_O(A, k, b) for k in range(sm_O()))
@table(sN_O(), sk_O(), sm_O(), sm_O())
def sF_O(A: Nat, I: Nat, i: Nat, j: Nat) -> Real:
    return sf_O(A, I, i, j) + sg_O(I) * sf_O(A, I, j, i)
@table(sN_O(), sk_O(), se_O(), sb_O())
def ze1_O(A: Nat, I: Nat, q: Nat, a: Nat) -> Real:
    return sum(xi_O(A, I, a, b) * sB1_O(A, q, b) for b in range(sb_O()))
@table(sN_O(), sk_O(), se_O(), se_O())
def ze2_O(A: Nat, I: Nat, p: Nat, q: Nat) -> Real:
    return 0 if p <= q else (sen_O(A, p) - sen_O(A, q)) / (sen_O(A, p) + sen_O(A, q)) * sum(sB1_O(A, p, a) * ze1_O(A, I, q, a) for a in range(sb_O()))
@table(sN_O(), sk_O(), se_O(), se_O())
def ze3_O(A: Nat, I: Nat, b: Nat, p: Nat) -> Real:
    return sum(ze2_O(A, I, p, q) * sB2_O(A, b, q) for q in range(p))
@table(sN_O(), sk_O(), se_O(), se_O())
def ze_O(A: Nat, I: Nat, a: Nat, b: Nat) -> Real:
    return sum(sB2_O(A, a, p) * ze3_O(A, I, b, p) for p in range(se_O()))
@table(sN_O(), sk_O(), se_O(), se_O())
def xx_O(A: Nat, I: Nat, p: Nat, q: Nat) -> Real:
    return (xi_O(A, I, p, q) if p < sb_O() and q < sb_O() else 0) + (ze_O(A, I, p, q) - sg_O(I) * ze_O(A, I, q, p))
@table(sN_O(), sk_O(), se_O(), sm_O())
def xo_O(A: Nat, I: Nat, p: Nat, k: Nat) -> Real:
    return sum(xx_O(A, I, p, q) * sK_O(A, 2, q, k) for q in range(se_O()))
@table(sN_O(), sk_O(), se_O(), sm_O())
def eta_O(A: Nat, I: Nat, p: Nat, k: Nat) -> Real:
    return xo_O(A, I, p, k) + sg_O(I) * sum(sK_O(A, 0, q, k) * xx_O(A, I, q, p) for q in range(se_O()))
def sSS_O(A: Nat, I: Nat, l: Nat, k: Nat) -> Real:
    return sum(sK_O(A, 1, p, l) * eta_O(A, I, p, k) for p in range(se_O())) - sum(sK_O(A, 0, p, l) * xo_O(A, I, p, k) for p in range(se_O()))
assert all(psd(se_O() + se_O(), lambda i, j: (sep_O(A, w, trin(i, j)) if j < se_O() else 2.0 if i + se_O() == j else 0) if i < se_O() else 0 if j < se_O() else sum(sR_O(A, w, al, i - se_O()) * sR_O(A, w, al, j - se_O()) for al in range(se_O()))) for A in range(sN_O()) for w in range(2))
assert all(psd(sm_O() + sm_O(), lambda i, j: (sLa_O(A, al, trin(i, j)) if j < sm_O() else 2.0 if i + sm_O() == j else 0) if i < sm_O() else 0 if j < sm_O() else sZa_O(A, al, trin(i - sm_O(), j - sm_O()))) and sum(sLa_O(A, al, trin(j, j)) for j in range(sm_O())) <= 1 for A in range(sN_O()) for al in range(se_O()))
@table(sN_O(), 2, se_O(), se_O())
def sRh_O(A: Nat, w: Nat, al: Nat, p: Nat) -> Real:
    return sR_O(A, w, al, p) / 2
@table(sN_O(), se_O(), sk_O(), se_O())
def tI_O(A: Nat, al: Nat, I: Nat, q: Nat) -> Real:
    return sum(sRh_O(A, 0, al, p) * xx_O(A, I, p, q) for p in range(se_O()))
@table(sN_O(), se_O(), nB())
def eS_O(A: Nat, q: Nat, a: Nat) -> Real:
    return sum(xco_O(A, 2, q, b) * SG(a, b) for b in range(nB()))
@table(sN_O(), se_O(), se_O())
def gE_O(A: Nat, p: Nat, q: Nat) -> Real:
    return sum(xco_O(A, 2, p, a) * eS_O(A, q, a) for a in range(nB()))
@table(sN_O(), se_O(), sk_O(), se_O())
def tg_O(A: Nat, al: Nat, J: Nat, p: Nat) -> Real:
    return sum(tI_O(A, al, J, q) * gE_O(A, p, q) for q in range(se_O()))
@table(sN_O(), sk_O(), sk_O())
def sMt_O(A: Nat, I: Nat, J: Nat) -> Real:
    return 0.5 * (sMd_O(A, I, J) + (sMe_O(A) if I == J else 0)) + sum(tI_O(A, al, I, p) * tg_O(A, al, J, p) for al in range(se_O()) for p in range(se_O()))
@table(sN_O(), sk_O(), sm_O(), sm_O())
def sF1_O(A: Nat, I: Nat, i: Nat, l: Nat) -> Real:
    return 4 * sF_O(A, I, i, l) - 2 * sF_O(A, I, l, i)
@table(sN_O(), sk_O(), sm_O(), sm_O())
def sF2_O(A: Nat, I: Nat, j: Nat, l: Nat) -> Real:
    return 3 * sF_O(A, I, l, j) - 2 * sF_O(A, I, j, l)
@table(sN_O(), se_O(), sk_O(), sm_O(), sm_O())
def nF_O(A: Nat, al: Nat, I: Nat, i: Nat, j: Nat) -> Real:
    return sum(sZa_O(A, al, trin(l, j)) * sF1_O(A, I, i, l) for l in range(sm_O())) + sum(sZa_O(A, al, trin(l, i)) * sF2_O(A, I, j, l) for l in range(sm_O())) - 2 * sF_O(A, I, i, j) + sF_O(A, I, j, i)
@table(sN_O(), se_O(), sk_O(), sk_O())
def Nal_O(A: Nat, al: Nat, I: Nat, J: Nat) -> Real:
    return sum(nF_O(A, al, I, i, j) * sF_O(A, J, i, j) for i in range(sm_O()) for j in range(sm_O()))
@table(sN_O(), se_O(), se_O(), sk_O())
def Nt_O(A: Nat, q: Nat, al: Nat, I: Nat) -> Real:
    return sum(Nal_O(A, al, I, J) * tI_O(A, al, J, q) for J in range(sk_O()))
@table(sN_O(), 3, se_O(), se_O())
def se3_O(A: Nat, w: Nat, p: Nat, q: Nat) -> Real:
    return sum(tI_O(A, al, I, p) * Nt_O(A, q, al, I) for al in range(se_O()) for I in range(sk_O())) if w == 2 else sep_O(A, w, trin(p, q))
@table(sN_O(), se_O(), sm_O(), sk_O())
def uI_O(A: Nat, al: Nat, k: Nat, I: Nat) -> Real:
    return sum(sRh_O(A, 1, al, p) * eta_O(A, I, p, k) for p in range(se_O()))
@table(sN_O(), se_O(), sm_O(), sm_O(), sm_O())
def su_O(A: Nat, al: Nat, i: Nat, j: Nat, k: Nat) -> Real:
    return sum(sF_O(A, I, i, j) * uI_O(A, al, k, I) for I in range(sk_O()))
@table(sN_O(), sk_O(), sm_O(), sm_O())
def sLf_O(A: Nat, J: Nat, p: Nat, q: Nat) -> Real:
    return sSS_O(A, J, p, q) - sum(sMt_O(A, I, J) * sF_O(A, I, p, q) for I in range(sk_O()))
@table(sN_O(), sm_O(), sm_O(), sm_O(), sm_O())
def sW2_O(A: Nat, b: Nat, l: Nat, j: Nat, d: Nat) -> Real:
    return sum(sLf_O(A, J, b, l) * sF_O(A, J, j, d) for J in range(sk_O())) - sum(sum(su_O(A, al, b, l, i) * su_O(A, al, j, d, i) + 2 * su_O(A, al, i, j, b) * su_O(A, al, i, l, d) - su_O(A, al, d, i, b) * su_O(A, al, l, i, j) - su_O(A, al, i, j, b) * su_O(A, al, l, i, d) - su_O(A, al, j, i, b) * su_O(A, al, i, l, d) for i in range(sm_O())) - 2 * sy_O(A, al, b) * su_O(A, al, j, d, l) for al in range(se_O())) - sum(sQ_O(A, 0, al, b, l) * sQ_O(A, 0, al, j, d) + sQ_O(A, 1, al, j, b) * sQ_O(A, 1, al, l, d) - (sQ_O(A, 2, al, j, b) * sQ_O(A, 2, al, l, d) / 2 + sQ_O(A, 2, al, d, b) * sQ_O(A, 2, al, l, j)) for al in range(sq_O()))
assert all(psd(sm_O() * sm_O(), lambda i, j: sW2_O(A, i // sm_O(), i % sm_O(), j // sm_O(), j % sm_O()) + sW2_O(A, i % sm_O(), i // sm_O(), j % sm_O(), j // sm_O())) for A in range(sN_O()))
@table(sN_O(), sm_O(), sm_O())
def shs_O(A: Nat, b: Nat, d: Nat) -> Real:
    return sum(sum(2 * sQ_O(A, 0, al, i, d) * sQ_O(A, 0, al, i, b) + 2 * sQ_O(A, 0, al, d, i) * sQ_O(A, 0, al, b, i) - sQ_O(A, 0, al, i, d) * sQ_O(A, 0, al, b, i) - sQ_O(A, 0, al, d, i) * sQ_O(A, 0, al, i, b) for i in range(sm_O())) - (sum(sQ_O(A, 1, al, j, b) * sQ_O(A, 1, al, j, d) for j in range(sm_O())) + 2 * sa0_O(A, al) * sQ_O(A, 1, al, b, d)) - 1.5 * sum(sQ_O(A, 2, al, j, b) * sQ_O(A, 2, al, j, d) for j in range(sm_O())) for al in range(sq_O())) - sum(sum(su_O(A, al, i, j, b) * (2 * su_O(A, al, i, j, d) - su_O(A, al, j, i, d)) for i in range(sm_O()) for j in range(sm_O())) + sum(sy_O(A, al, i) * (4 * su_O(A, al, i, d, b) - 2 * su_O(A, al, d, i, b)) for i in range(sm_O())) - sy_O(A, al, b) * sy_O(A, al, d) for al in range(se_O()))
@table(sN_O())
def cS_O(A: Nat) -> Real:
    return -sum(2 * sum(sy_O(A, al, i) * sy_O(A, al, i) for i in range(sm_O())) for al in range(se_O())) - sum(sum(sQ_O(A, 0, al, p, q) * (4 * sQ_O(A, 0, al, p, q) - 2 * sQ_O(A, 0, al, q, p)) for p in range(sm_O()) for q in range(sm_O())) + sa0_O(A, al) * sa0_O(A, al) for al in range(sq_O()))
@table(sN_O(), 3, se_O(), nB())
def sl_O(A: Nat, w: Nat, p: Nat, b: Nat) -> Real:
    return sum(se3_O(A, w, p, q) * xco_O(A, w, q, b) for q in range(se_O()))
@table(sN_O(), nB(), se_O())
def sl1_O(A: Nat, b: Nat, p: Nat) -> Real:
    return sum(sl_O(A, w, p, b) for w in range(3))
@table(sN_O(), nB(), sm_O())
def sl2_O(A: Nat, b: Nat, k: Nat) -> Real:
    return sum(shs_O(A, k, l) * sU_O(A, l, b) for l in range(sm_O())) + sum(sK_O(A, w, p, k) * sl_O(A, w, p, b) for w in range(3) for p in range(se_O()))
def WS_O(A: Nat, a: Nat, b: Nat) -> Real:
    return sum(sU_O(A, k, a) * sl2_O(A, b, k) for k in range(sm_O())) - sum(dco_O(A, a, p) * sl1_O(A, b, p) for p in range(se_O()))

def kap() -> Real: ...
def dn() -> Nat: ...
def dcf(j: Nat) -> Real: ...
def dsj(j: Nat) -> Real: ...
def deps() -> Real: ...
def phi(j: Nat, a: Nat) -> Real: ...
def nY() -> Nat: ...
def yv(a: Nat, k: Nat) -> Real: ...
def Yv(j: Nat, a: Nat) -> Real: ...
def shR(j: Nat, s: Nat) -> Real: ...
def usc(i: Nat) -> Real: ...
def nOne() -> Nat: ...
nG = nB() + nPc() + nS()
nT = nB() + (nB() + nPc())
kin = 1 - 8 * sum(veta(A) for A in range(10))
theta = kin - tau()
muc = -(kap() + kap2() + sum(vB(A) for A in range(10)) + 0.00000001)
assert 0 < kap() and 0 <= deps() and 0 < theta and 0 <= tau() and kin <= 1 and nS() <= 1000 and all(0 < dsj(j) for j in range(dn()))
def PD(r: Real, R: Real, k: Nat) -> Real:
    return qm_below_power(-1, 2, 8, r, R, k) + sum(bgs(dcf(j), dsj(j), 8, r, R, k) for j in range(dn()))
assert 0 < meshd(1, 0) and meshd(1, 0) ** 2 <= kap() and meshd(1, meshn(1) + 1) == 0 and all(-deps() <= PD(meshd(1, i), meshd(1, i + 1), 0) + sum(min(0, PD(meshd(1, i), meshd(1, i + 1), k + 1)) for k in range(8)) for i in range(meshn(1) + 1))
assert all(3 <= abs(gC(nB() + (nPc() + s), 0)) and exp(-gA(nB() + (nPc() + s), 0) * (abs(gC(nB() + (nPc() + s), 0)) - 3) ** 2) <= 1 / real(10) ** 36 for s in range(nS()))
assert all(0 < pF(k) for k in range(nPc())) and all(0 < Yv(j, j) for j in range(nB()))
def mass(g: Nat) -> Real:
    return tri(bx(g, 0), 0, 0) * tri(bx(g, 1), 0, 0) * tri(bx(g, 2), 0, 0)
leak = sum(mass(nB() + (nPc() + s)) * sum(shR(j, s) ** 2 for j in range(nS())) for s in range(nS())) / real(10) ** 24
@table(nB(), nB())
def Tb(a: Nat, b: Nat) -> Real:
    return sum(prod(slo(bx(a, k), bx(b, k)) if k == j else ovl(bx(a, k), bx(b, k)) for k in range(3)) for j in range(3)) / 2 + kap() * SG(a, b)
@table(nB(), nB())
def phT(j: Nat, a: Nat) -> Real:
    return 0 if j < a else sum(phi(j, b) * Tb(a, b) for b in range(j + 1))
assert psd(nB(), lambda i, j: (1.0 if i == j else 0) - sum(phi(min(i, j), a) * phT(max(i, j), a) for a in range(min(i, j) + 1)))
@table(nG, nB())
def Sp(g: Nat, j: Nat) -> Real:
    return sum(phi(j, a) * SG(g, a) for a in range(j + 1))
@table(dn())
def dw(j: Nat) -> Real:
    return dcf(j) * exp(-dsj(j) * kap()) * sqrt(1 / (2 * pi * dsj(j))) ** 3
@table(dn())
def dg(j: Nat) -> Real:
    return 1 / (2 * dsj(j))
@table(nPc() + nS(), 3, nOne(), dn())
def GT(h: Nat, k: Nat, u: Nat, j: Nat) -> Real:
    return two(bso(k) + u, bx(nB() + h, k), dg(j))
@table(nG)
def isoF(g: Nat) -> Nat:
    return 1 if hd(bx(g, 0)) == 0 and hd(bx(g, 1)) == 0 and hd(bx(g, 2)) == 0 and hp(bx(g, 1)) == hp(bx(g, 0)) and hp(bx(g, 2)) == hp(bx(g, 0)) else 0
def iso1(m: Real, s: Real, x: Real, g: Real) -> Real:
    D = 1 / (m + g * s)
    return D * sqrt(D) * exp(x * g * D)
def iso2(m: Real, s: Real, x: Real) -> Real:
    return sum(dw(j) * iso1(m, s, x, dg(j)) for j in range(dn()))
def Csum(h: Nat, g: Nat) -> Real:
    return PI ** 3 * prod(hC(bx(g, k), 0) * hC(bx(h, k), 0) for k in range(3)) * iso2(hp(bx(h, 0)) * hp(bx(g, 0)), hp(bx(h, 0)) + hp(bx(g, 0)), -(hp(bx(h, 0)) * hp(bx(g, 0)) * sum((hc(bx(h, k)) - hc(bx(g, k))) ** 2 for k in range(3)))) if isoF(h) == 1 and isoF(g) == 1 else sum(dw(j) * (GT(g - nB(), 0, bx(h, 0) - bso(0), j) * GT(g - nB(), 1, bx(h, 1) - bso(1), j) * GT(g - nB(), 2, bx(h, 2) - bso(2), j)) for j in range(dn())) if h < nB() and nB() <= g and bso(0) <= bx(h, 0) and bso(1) <= bx(h, 1) and bso(2) <= bx(h, 2) else sum(dw(j) * two3(bx(h, 0), bx(h, 1), bx(h, 2), bx(g, 0), bx(g, 1), bx(g, 2), dg(j)) for j in range(dn()))
@table(nG, nG)
def CG0(g: Nat, h: Nat) -> Real:
    return 0 if g < h else deps() * prod(ovl(bx(h, k), bx(g, k)) for k in range(3)) + Csum(h, g)
def CG(g: Nat, h: Nat) -> Real:
    return CG0(max(g, h), min(g, h))
@table(nG, nS())
def CS(g: Nat, s: Nat) -> Real:
    return CG(g, nB() + (nPc() + s)) - sum(Sp(g, j) * Sp(nB() + (nPc() + s), j) for j in range(nB()))
@table(nG, nS())
def CR(g: Nat, j: Nat) -> Real:
    return sum(shR(j, s) * CS(g, s) for s in range(nS()))
assert psd(nS(), lambda i, j: (1 - theta * leak if i == j else 0) - sum(shR(i, s) * CR(nB() + (nPc() + s), j) for s in range(nS())))
@table(nB(), nB())
def Wt(a: Nat, b: Nat) -> Real:
    return sum(WS_C(A, a, b) for A in range(sN_C())) + sum(WS_O(A, a, b) for A in range(sN_O())) + sum(yv(a, k) * yv(b, k) for k in range(nY())) - WG(a, b)
@table(nB(), nB())
def Ws(a: Nat, b: Nat) -> Real:
    return 0.5 * (Wt(a, b) + Wt(b, a))
@table(nB(), nB())
def WSm(b: Nat, a: Nat) -> Real:
    return sum(Ws(a, g) * SG(b, g) for g in range(nB()))
@table(nB(), nB())
def XW(b: Nat, a: Nat) -> Real:
    return XG(a, b) + WSm(b, a) + 1 / lam() * Jm(a, b)
@table(nB(), nB())
def Acc(a: Nat, b: Nat) -> Real:
    return kin * Tb(a, b) - (1 + 1 / lam()) * Lm(a, b) + kap2() * SG(a, b) + sum(SG(a, g) * XW(b, g) for g in range(nB()))
@table(nB(), nB())
def Jt(b: Nat, g: Nat) -> Real:
    return (kap2() if g == b else 0) - Jm(g, b) + 0.5 * XG(g, b) + WSm(b, g)
@table(nB(), nB())
def YW(j: Nat, a: Nat) -> Real:
    return 0 if j < a else sum(Yv(j, b) * Ws(a, b) for b in range(j + 1))
assert psd(nB(), lambda i, j: (1.0 if i == j else 0) + sum(Yv(min(i, j), a) * YW(max(i, j), a) for a in range(min(i, j) + 1)))
@table(nB() + nB(), nB())
def YU(i: Nat, j: Nat) -> Real:
    return sum(Yv(j, g) * Jt(i, g) for g in range(j + 1)) if i < nB() else Yv(j, i - nB()) if i - nB() <= j else 0
@table(nT, nB() + nS())
def UU(i: Nat, k: Nat) -> Real:
    return (0 if i < nB() else Sp(i - nB(), k)) if k < nB() else theta * sum(shR(k - nB(), s) * SG(nB() + (nPc() + s), i) for s in range(nS())) if i < nB() else CR(i - nB(), k - nB())
def bsr(x: Real, b: Nat, w: Nat, m: Nat) -> Nat:
    return m if b == 0 else bsr(x, b - 1, w // 2, m + w if real(m + w) <= x else m)
@table(nT, nB() + nS())
def UN(i: Nat, k: Nat) -> Nat:
    return bsr((UU(i, k) / usc(i) + 1) * 2251799813685248 + 0.5, n7() + 45, 2251799813685248, 0)
assert all(0 < usc(i) and all(abs(UU(i, k) / usc(i)) <= 0.999 and abs((UU(i, k) / usc(i) + 1) * 2251799813685248 - UN(i, k)) <= 1 for k in range(nB() + nS())) for i in range(nT))
@table(nT)
def UNs(i: Nat) -> Nat:
    return sum(UN(i, k) for k in range(nB() + nS()))
def mulhi(a: Nat, b: Nat) -> Nat:
    return a // 67108864 * (b // 67108864) + (a // 67108864 * (b % 67108864) + a % 67108864 * (b // 67108864)) // 67108864
def Gap(i: Nat, j: Nat) -> Real:
    return usc(i) * usc(j) * ((2 * real(sum(mulhi(UN(i, k), UN(j, k)) for k in range(nB() + nS()))) - UNs(i) - UNs(j)) / 2251799813685248 + (nB() + nS()))
@table(nT, nT)
def GG(i: Nat, j: Nat) -> Real:
    return 0 if i < j else 1 / theta * Gap(i, j) + (sum(YU(i, i - nB() + k) * YU(j, i - nB() + k) for k in range(nB() - (i - nB()))) if i < nB() + nB() else 0)
def uwt(i: Nat) -> Real:
    return 1 if i < nB() + nB() else 1000
uerr = real(nB() + nS()) * (6 / 2251799813685248) * sum(1 / uwt(i) for i in range(nT))
def Qm(i: Nat, j: Nat) -> Real:
    return (Acc(i, j) if j < nB() else 0) if i < nB() else 0 if j < nB() else -(1 / theta) * CG(i - nB(), j - nB())
def Qd(i: Nat) -> Real:
    return (0 if i < nB() + nB() else 1 / pF(i - (nB() + nB()))) - 1 / theta * uerr * (uwt(i) * usc(i) ** 2)
assert psd(nT, lambda i, j: Qm(i, j) + (Qd(i) if i == j else 0) + GG(max(i, j), min(i, j)))

assert all(sum(1 if sA_C(A) == B else 0 for A in range(sN_C())) + sum(1 if sA_O(A) == B else 0 for A in range(sN_O())) == 1 for B in range(6))
Elow = show(Enn + cOns - 1035 * eps0() - cFlu / 2 + (sum(cS_C(A) for A in range(sN_C())) + sum(cS_O(A) for A in range(sN_O()))) + 46 * muc - 2 * sum(yv(g, k) * sum(yv(a, k) * SG(g, a) for a in range(nB())) for k in range(nY()) for g in range(nB())))

assert -350.9036 <= Elow
assert Eup < -340.4092
```

The certificate's arrays, by value or by size: uB = 356; uO = 115; uX1 = 167; uPair = 15051; ux: 356 × 3; uso = [0, 167, 340]; upo = [513, 14541, 29592]; xA = 2.75; nIv = 26; iva: 26; ivc: 26; ivB = 1e-07; uC: 115 × 356; uS = 113; ua: 113; uc: 113 × 3; uL: 113; uoff: 114; ucnt: 113; uam: 23 × 115; uthr = 6e-09; xM = 656; xa: 656; xce: 656 × 3; xuse: 23 × 115; xfit: 621 × 656; xZ: 23; lkt: 23 × 23; gM = 126; gK = 220; gr = 7; gm = 22; gv = 225; gsp = 0.8; ga: 126; gc: 126 × 3; gF: 126 × 220; aon: 225; aoi: 225 × 14; aoc: 225 × 14; gU: 22 × 225; gu: 220 × 7 × 22; gw: 220 × 7 × 225; gth: 220 × 7; gq: 220 × 7; gg: 220 × 7; nB = 888; nPc = 1753; nS = 186; nPair = 41905; bx: 2827 × 3; bso = [44643, 44917, 45206]; bpo = [51308, 88983, 130888]; sb_C = 79; sm_C = 14; se_C = 89; sk_C = 34; sk0_C = 25; sq_C = 197; sN_C = 3; s1n_C = 87; s3n_C = 895; s3_C: 895 × 3; sid_C: 79 × 79; sA_C = [0, 1, 3]; so_C = [0, 79, 257]; sX_C: 3 × 79 × 79; sEx_C: 3 × 10 × 888; sS_C: 3 × 14 × 888; sxi_C: 3 × 34 × 3160; sf_C: 3 × 34 × 14 × 14; sMd_C: 3 × 34 × 34; sMe_C = [3e-06, 3e-06, 3e-06]; sB1_C: 3 × 89 × 79; sB2_C: 3 × 89 × 89; sen_C: 3 × 89; sK_C: 3 × 3 × 89 × 14; sR_C: 3 × 2 × 89 × 89; sep_C: 3 × 2 × 4005; sLa_C: 3 × 89 × 105; ….

The calls to `show` printed:

```text
[198.6744435540344280427931 +/- 4.57e-23]
[42.92969951349566861799299 +/- 2.63e-24]
[0.1614522598444745520840463 +/- 2.05e-26]
[-340.4092068970647029132547 +/- 2.43e-23]
[7.290780417991227570311086e-22 +/- 3.97e-42]
[8.145746759203778558360727e-23 +/- 5.24e-43]
[2.446231112982607778050164e-23 +/- 2.62e-43]
[3.792107220364763674297114e-22 +/- 5.20e-42]
[1.995772737719519951554139e-22 +/- 3.37e-42]
[5.881842817685057854743042e-22 +/- 6.32e-42]
[-350.8874827587209008298973 +/- 8.96e-24]
```

## Proof

Comments that start with `-->` or `/->` are Lean's own output: what is new in the first goal and its hypotheses before the next tactic, apart from very long entries. In them, … is a subterm that hasn't changed since that goal or hypothesis was last shown.

```lean
-- Left out here: 1235 repetitive declarations (quad, quad_add, quad_sub, …, gaussian_poincare).
section
open Finset

open Lean Elab Tactic in
/-- Reorders the nested sums on the left side: new position `k` gets the old index `p[k]`. -/
elab "sum_perm" "[" ps:num,* "]" : tactic => do
  let p := ps.getElems.map (·.getNat)
  let mut cur := Array.range p.size
  for k in [0:p.size] do
    let j := cur.idxOf p[k]!
    for d in [0:j - k] do
      let pos := j - 1 - d
      let mut t ← `(Finset.sum_comm)
      for _ in [0:pos] do
        t ← `(Finset.sum_congr rfl fun _ _ => $t)
      evalTactic (← `(tactic| refine Eq.trans $t ?_))
      cur := cur.swapIfInBounds pos (pos + 1)

macro "sum_in" : tactic => `(tactic| repeat (with_reducible_and_instances apply Finset.sum_congr rfl; intro _ _))
macro "sums" "[" ps:num,* "]" : tactic => `(tactic| (sum_perm [$ps,*]; sum_in; (try ring1)))

namespace U
variable {V W : Type*} [AddCommGroup V] [Module ℝ V] [AddCommGroup W] [Module ℝ W]

def lc (n : ℕ) (c : ℕ → ℝ) (u : ℕ → V) : V := ∑ i ∈ range n, c i • u i
abbrev Bi (V : Type*) [AddCommGroup V] [Module ℝ V] := V →ₗ[ℝ] V →ₗ[ℝ] ℝ
def tr (β : Bi V) (n m : ℕ) (M : ℕ → ℕ → ℝ) (u v : ℕ → V) : ℝ :=
  ∑ a ∈ range n, ∑ b ∈ range m, M a b * β (u a) (v b)

variable (β : Bi V) {n m k : ℕ} {c d : ℕ → ℝ} {u v : ℕ → V} {M N C : ℕ → ℕ → ℝ} {x : V}

theorem lc_map (f : V →ₗ[ℝ] W) : f (lc n c u) = lc n c fun i => f (u i) := by simp [lc]
theorem lc_r : β x (lc n c u) = ∑ i ∈ range n, c i * β x (u i) := by simp [lc]
theorem lc_l : β (lc n c u) x = ∑ i ∈ range n, c i * β (u i) x := by simp [lc]
theorem lc_congr (h : ∀ i < n, c i = d i) : lc n c u = lc n d u :=
  sum_congr rfl fun i hi => by rw [h i (mem_range.1 hi)]
theorem lc_lc : lc m d (fun p => lc n (C p) u) = lc n (fun a => ∑ p ∈ range m, d p * C p a) u := by
  simp only [lc, smul_sum, sum_smul, smul_smul]; /-> ⊢ ∑ i ∈ range m, ∑ x ∈ range n, (d i * C i x) • u x = ∑ x ∈ range n, ∑ i ∈ range m, (d i * C i x) • u x -/ exact sum_comm
theorem lc_add : lc n (fun i => c i + d i) u = lc n c u + lc n d u := by simp [lc, add_smul, sum_add_distrib]
theorem lc_sub : lc n (fun i => c i - d i) u = lc n c u - lc n d u := by simp [lc, sub_smul]
theorem lc_mul (t : ℝ) : lc n (fun i => t * c i) u = t • lc n c u := by simp [lc, mul_smul, smul_sum]
theorem lc_lr : β (lc n c u) (lc m d v) = tr β n m (fun a b => c a * d b) u v := by
  rw [lc_l]; /-> ⊢ ∑ i ∈ range n, c i * (β (u i)) (lc m d v) = tr β n m (fun a b => c a * d b) u v -/ simp only [lc_r, tr, mul_sum, mul_assoc]
theorem tr_add : tr β n m (fun a b => M a b + N a b) u v = tr β n m M u v + tr β n m N u v := by
  simp only [tr, add_mul, sum_add_distrib]
theorem tr_sub : tr β n m (fun a b => M a b - N a b) u v = tr β n m M u v - tr β n m N u v := by
  simp only [tr, sub_mul, sum_sub_distrib]
theorem tr_mul (t : ℝ) : tr β n m (fun a b => t * M a b) u v = t * tr β n m M u v := by
  simp only [tr, mul_sum, mul_assoc]
theorem tr_div (t : ℝ) : tr β n m (fun a b => M a b / t) u v = tr β n m M u v / t := by
  simp only [div_eq_inv_mul, tr_mul]
theorem tr_sum (M : ℕ → ℕ → ℕ → ℝ) :
    tr β n m (fun a b => ∑ i ∈ range k, M i a b) u v = ∑ i ∈ range k, tr β n m (M i) u v := by
  simp only [tr, sum_mul]; /-> ⊢ ∑ x ∈ range n, ∑ x_1 ∈ range m, ∑ i ∈ range k, M i x x_1 * (β (u x)) (v x_1) = ∑ i ∈ range k, ∑ a ∈ range n, ∑ b ∈ range m, M i a b * (β (u a)) (v b) -/ sums [2, 0, 1]
theorem tr_row : tr β n m M u v = ∑ a ∈ range n, β (u a) (lc m (M a) v) := by simp only [tr, lc_r]
theorem tr_outer : tr β n m (fun a b => ∑ i ∈ range k, M i a * N i b) u v =
    ∑ i ∈ range k, β (lc n (M i) u) (lc m (N i) v) := by
  simp only [tr_sum, lc_lr]
theorem tr_l : tr β k m M (fun p => lc n (C p) u) v =
    tr β n m (fun a b => ∑ p ∈ range k, C p a * M p b) u v := by rw [tr_outer, tr_row]
theorem tr_r : tr β n k M u (fun p => lc m (C p) v) =
    tr β n m (fun a b => ∑ p ∈ range k, M a p * C p b) u v := by simp only [tr_row, lc_lc]

theorem sum_lt {M : Type*} [AddCommMonoid M] {f g : ℕ → M} (h : ∀ i < n, f i = g i) :
    ∑ i ∈ range n, f i = ∑ i ∈ range n, g i := sum_congr rfl fun i hi => h i (mem_range.1 hi)

theorem sum_tri (f : ℕ → ℕ → ℝ) : ∑ p ∈ range n, ∑ q ∈ range n, f p q =
    ∑ p ∈ range n, ∑ q ∈ range (p + 1), (if p = q then 0.5 else 1) * (f p q + f q p) := by
  induction n with
  | zero => simp
  | succ n ih =>
    rw [sum_range_succ _ n, sum_range_succ (fun p => ∑ q ∈ range (p + 1), _) n, ← ih]
    simp only [sum_range_succ, sum_add_distrib, if_true]
    rw [sum_lt (f := fun q => (if n = q then (0.5 : ℝ) else 1) * (f n q + f q n)) (g := fun q => f n q + f q n)
      fun i hi => by simp [hi.ne'], sum_add_distrib]
    ring

theorem sum_flat {M : Type*} [AddCommMonoid M] (f : ℕ → M) :
    ∑ p ∈ range (n * m), f p = ∑ i ∈ range n, ∑ j ∈ range m, f (i * m + j) := by
  rw [← QM.sum_range_div_mod n m fun i j => f (i * m + j)]
  --> ⊢ ∑ p ∈ range (n * m), f p = ∑ p ∈ range (n * m), f (p / m * m + p % m)
  simp only [Nat.div_add_mod']

section
variable {F : Type*} [SeminormedAddCommGroup F] [InnerProductSpace ℝ F]
theorem inner_lc_l {u : ℕ → F} {x : F} : inner ℝ (lc n c u) x = ∑ i ∈ range n, c i * inner ℝ (u i) x := by
  simp only [lc, sum_inner, real_inner_smul_left]
theorem inner_lc_r {u : ℕ → F} {x : F} : inner ℝ x (lc n c u) = ∑ i ∈ range n, c i * inner ℝ x (u i) := by
  simp only [lc, inner_sum, real_inner_smul_right]

theorem psd_inner (h : Numerics.psd n M) (u : ℕ → F) :
    0 ≤ ∑ i ∈ range n, ∑ j ∈ range n, M i j * inner ℝ (u i) (u j) := by
  refine QM.psd_trace h (fun x => (real_inner_self_nonneg (x := lc n x u)).trans_eq ?_) fun _ _ _ _ => real_inner_comm ..
  --> x : ℕ → ℝ
  --> ⊢ inner ℝ (lc n x u) (lc n x u) = ∑ i ∈ range n, ∑ j ∈ range n, x i * inner ℝ (u i) (u j) * x j
  rw [inner_lc_l]; simp only [inner_lc_r, mul_sum]; /-> ⊢ ∑ x_1 ∈ range n, ∑ i ∈ range n, x x_1 * (x i * inner ℝ (u x_1) (u i)) = … -/ sums []

def Inv (n : ℕ) (M N : ℕ → ℕ → ℝ) : Prop :=
  Numerics.psd (n + n) fun i j => if i < n then (if j < n then M i j else if i + n = j then 2.0 else 0)
    else if j < n then 0 else N (i - n) (j - n)

theorem Inv.le (h : Inv n M N) (x y : ℕ → F) :
    0 ≤ ∑ i ∈ range n, ∑ j ∈ range n, M i j * inner ℝ (x i) (x j) + 2 * ∑ i ∈ range n, inner ℝ (x i) (y i) +
      ∑ i ∈ range n, ∑ j ∈ range n, N i j * inner ℝ (y i) (y j) := by
  refine (psd_inner h fun i => if i < n then x i else y (i - n)).trans_eq ?_
  --> ⊢ ∑ i ∈ range (n + n), ∑ j ∈ range (n + n), (if i < n then if j < n then M i j else if i + n = j then 2.0 else 0 else if j < n then 0 else N (i - n) (j - n)) * inner ℝ (if i < n then x i else y (i - n)) (if j < n then x j else y (j - n)) = …
  simp only [sum_range_add, sum_add_distrib, mul_sum]
  simp [Finset.sum_range, add_comm _ n]
  --> ⊢ ∑ x_1, ∑ x_2, M ↑x_1 ↑x_2 * inner ℝ (x ↑x_1) (x ↑x_2) + (∑ x_1, 2.0 * inner ℝ (x ↑x_1) (y ↑x_1) + ∑ i, ∑ i_1, N ↑i ↑i_1 * inner ℝ (y ↑i) (y ↑i_1)) = ∑ x_1, ∑ x_2, M ↑x_1 ↑x_2 * inner ℝ (x ↑x_1) (x ↑x_2) + ∑ i, 2 * inner ℝ (x ↑i) (y ↑i) + ∑ i, ∑ i_1, N ↑i ↑i_1 * inner ℝ (y ↑i) (y ↑i_1)
  norm_num [add_assoc]
end

end U
end

-- Module Herm
section
open Finset U QM QM.HermiteGaussian Real
noncomputable section
namespace G
open Numerics (fa fc fn fd fr pI pJ pl hp hc hd hk hroot hE hC hs1 hs2 PI hh tri ovl slo twoD two two3 oks okp qm_gauss_derivative)

def Dec (p : ℝ) (f : ℝ → ℝ) : Prop := Continuous f ∧ ∀ q < p, ∃ C, ∀ x, |f x| ≤ C * exp (-q * x ^ 2)

variable {p q : ℝ} {f g : ℝ → ℝ} {P Q : ℕ}

theorem Dec.mul (a : Dec p f) (b : Dec q g) : Dec (p + q) fun x => f x * g x := by
  refine ⟨a.1.mul b.1, fun r hr => ?_⟩
  --> r : ℝ;  hr : r < p + q  ⊢ ∃ C, ∀ (x : ℝ), |(fun x => f x * g x) x| ≤ C * rexp (-r * x ^ 2)
  obtain ⟨A, hA⟩ := a.2 (p - (p + q - r) / 2) (by linarith)
  --> A : ℝ;  hA : ∀ (x : ℝ), |f x| ≤ A * rexp (-(p - (p + q - r) / 2) * x ^ 2)
  obtain ⟨B, hB⟩ := b.2 (q - (p + q - r) / 2) (by linarith)
  --> B : ℝ;  hB : ∀ (x : ℝ), |g x| ≤ B * rexp (-(q - (p + q - r) / 2) * x ^ 2)
  refine ⟨A * B, fun x => ?_⟩
  --> x : ℝ  ⊢ |(fun x => f x * g x) x| ≤ A * B * rexp (-r * x ^ 2)
  rw [abs_mul]
  --> ⊢ |f x| * |g x| ≤ A * B * rexp (-r * x ^ 2)
  refine (mul_le_mul (hA x) (hB x) (abs_nonneg _) ((abs_nonneg _).trans (hA x))).trans_eq ?_
  --> ⊢ A * rexp (-(p - (p + q - r) / 2) * x ^ 2) * (B * rexp (-(q - (p + q - r) / 2) * x ^ 2)) = A * B * rexp (-r * x ^ 2)
  rw [mul_mul_mul_comm, ← exp_add]; congr 2; /-> ⊢ -(p - (p + q - r) / 2) * x ^ 2 + -(q - (p + q - r) / 2) * x ^ 2 = -r * x ^ 2 -/ ring

theorem Dec.add (a : Dec p f) (b : Dec p g) : Dec p fun x => f x + g x := by
  refine ⟨a.1.add b.1, fun r hr => ?_⟩
  --> r : ℝ;  hr : r < p  ⊢ ∃ C, ∀ (x : ℝ), |(fun x => f x + g x) x| ≤ C * rexp (-r * x ^ 2)
  obtain ⟨A, hA⟩ := a.2 r hr
  --> A : ℝ;  hA : ∀ (x : ℝ), |f x| ≤ A * rexp (-r * x ^ 2)
  obtain ⟨B, hB⟩ := b.2 r hr
  --> B : ℝ;  hB : ∀ (x : ℝ), |g x| ≤ B * rexp (-r * x ^ 2)
  exact ⟨A + B, fun x => by linarith [abs_add_le (f x) (g x), hA x, hB x]⟩

theorem Dec.cmul (a : Dec p f) (c : ℝ) : Dec p fun x => c * f x := by
  refine ⟨continuous_const.mul a.1, fun r hr => ?_⟩
  --> r : ℝ;  hr : r < p  ⊢ ∃ C, ∀ (x : ℝ), |(fun x => c * f x) x| ≤ C * rexp (-r * x ^ 2)
  obtain ⟨A, hA⟩ := a.2 r hr
  --> A : ℝ;  hA : ∀ (x : ℝ), |f x| ≤ A * rexp (-r * x ^ 2)
  exact ⟨|c| * A, fun x => by rw [abs_mul, mul_assoc]; gcongr; /-> x : ℝ  ⊢ |f x| ≤ A * rexp (-r * x ^ 2) -/ exact hA x⟩

theorem Dec.sum {f : ℕ → ℝ → ℝ} (a : ∀ i, Dec p (f i)) (n : ℕ) : Dec p fun x => ∑ i ∈ range n, f i x := by
  induction n with
  --> ⊢ Dec p fun x => ∑ i ∈ range 0, f i x
  | zero => simpa using (a 0).cmul 0
  --> ih : Dec p fun x => ∑ i ∈ range n, f i x  ⊢ Dec p fun x => ∑ i ∈ range (n + 1), f i x
  | succ n ih => simpa only [sum_range_succ] using ih.add (a n)

theorem dec_gauss (p A : ℝ) : Dec p fun x => exp (-p * (x - A) ^ 2) := by
  refine ⟨by fun_prop, fun q hq => ⟨exp ((p * A) ^ 2 / (p - q) - p * A ^ 2), fun x => ?_⟩⟩
  --> q : ℝ;  hq : q < p;  x : ℝ
  --> ⊢ |(fun x => rexp (-p * (x - A) ^ 2)) x| ≤ rexp ((p * A) ^ 2 / (p - q) - p * A ^ 2) * rexp (-q * x ^ 2)
  rw [abs_exp, ← exp_add, exp_le_exp]
  --> ⊢ -p * (x - A) ^ 2 ≤ (p * A) ^ 2 / (p - q) - p * A ^ 2 + -q * x ^ 2
  have : 2 * p * A * x - (p - q) * x ^ 2 ≤ (p * A) ^ 2 / (p - q) := by
    rw [le_div_iff₀ (by linarith)]; /-> ⊢ (2 * p * A * x - (p - q) * x ^ 2) * (p - q) ≤ (p * A) ^ 2 -/ nlinarith [sq_nonneg ((p - q) * x - p * A)]
  nlinarith

theorem dec_lin (A : ℝ) : Dec 0 fun x => x - A := by
  have : Dec 0 fun x => x := by
    refine ⟨by fun_prop, fun q hq => ⟨1 + (-q)⁻¹, fun x => ?_⟩⟩
    --> q : ℝ;  hq : q < 0;  x : ℝ  ⊢ |(fun x => x) x| ≤ (1 + (-q)⁻¹) * rexp (-q * x ^ 2)
    have h : 0 < -q := by linarith
    generalize -q = r at h
    --> r : ℝ;  h : 0 < r  ⊢ |(fun x => x) x| ≤ (1 + r⁻¹) * rexp (r * x ^ 2)
    have e := mul_inv_cancel₀ h.ne'
    --> e : r * r⁻¹ = 1
    have := inv_pos.2 h
    --> this : 0 < r⁻¹
    calc |x| ≤ (1 + r⁻¹) * (r * x ^ 2 + 1) := by
          nlinarith [sq_nonneg (|x| - 1), sq_abs x, abs_nonneg x, mul_nonneg h.le (sq_nonneg x)]
      _ ≤ _ := by gcongr; /-> ⊢ r * x ^ 2 + 1 ≤ rexp (r * x ^ 2) -/ exact add_one_le_exp _
  simpa [sub_eq_add_neg] using this.add ((dec_gauss 0 0).cmul (-A))

theorem dec_D (t : ℕ) (p A : ℝ) : Dec p fun x => D t p (x - A) := by
  induction t using two_steps with
  --> ⊢ Dec p fun x => D 0 p (x - A)
  | zero => simpa only [D_zero] using dec_gauss p A
  | succ t h h' =>
    --> h : Dec p fun x => D t p (x - A);  h' : Dec p fun x => D (t - 1) p (x - A)
    --> ⊢ Dec p fun x => D (t + 1) p (x - A)
    have := (dec_lin A).mul h
    --> this : Dec (0 + p) fun x => (x - A) * D t p (x - A)
    rw [zero_add] at this
    --> this : Dec p fun x => (x - A) * D t p (x - A)
    simpa only [D_succ] using (this.add (h'.cmul t)).cmul (-2 * p)

theorem D_flip (t : ℕ) (p A x : ℝ) : D t p (A - x) = (-1) ^ t * D t p (x - A) := by rw [← D_neg, neg_sub]

theorem dec_D' (t : ℕ) (p A : ℝ) : Dec p fun x => D t p (A - x) := by
  simpa only [D_flip t p A] using (dec_D t p A).cmul ((-1) ^ t)

theorem Dec.int (a : Dec p f) (h : 0 < p) : Integrable f := by
  obtain ⟨A, hA⟩ := a.2 (p / 2) (by linarith)
  --> A : ℝ;  hA : ∀ (x : ℝ), |f x| ≤ A * rexp (-(p / 2) * x ^ 2)
  exact ((integrable_exp_neg_mul_sq (half_pos h)).const_mul A).mono' a.1.aestronglyMeasurable (.of_forall hA)

theorem int_DD (hpq : 0 < p + q) (t s : ℕ) (P C : ℝ) :
    ∫ x, D t p (P - x) * D s q (x - C) = √(π / (p + q)) * D (t + s) (p * q / (p + q)) (P - C) := …  -- left out, as it's much like another proof

def Hd (o P : ℕ) (x : ℝ) : ℝ := ∑ t ∈ range (hd P + 1), hC P t * D (t + o) (hp P) (hc P - x)
def H (P : ℕ) : ℝ → ℝ := Hd 0 P

theorem dec_H (P : ℕ) : Dec (hp P) (H P) := Dec.sum (fun _ => (dec_D' _ _ _).cmul _) _

theorem H_deriv (P : ℕ) (x : ℝ) : HasDerivAt (H P) (-Hd 1 P x) x := by
  refine (HasDerivAt.fun_sum (u := range (hd P + 1)) fun t _ => ((hasDerivAt_D (t + 0) (hp P) _).comp_const_sub (hc P) x).const_mul (hC P t)).congr_deriv ?_
  --> ⊢ ∑ i ∈ range (hd P + 1), hC P i * -D (i + 0 + 1) (hp P) (hc P - x) = -Hd 1 P x
  simp [Hd]

theorem trial_H (h : 0 < hp P) : Trial (H P) := by
  have this (t : ℕ) : Trial fun x => D t (hp P) (hc P - x) := (trial_D h t).comp (Proper.id.const_sub _)
  unfold H Hd
  --> ⊢ Trial fun x => ∑ t ∈ range (hd P + 1), hC P t * D (t + 0) (hp P) (hc P - x)
  generalize hd P + 1 = n
  --> n : ℕ  ⊢ Trial fun x => ∑ t ∈ range n, hC P t * D (t + 0) (hp P) (hc P - x)
  induction n with
  --> ⊢ Trial fun x => ∑ t ∈ range 0, hC P t * D (t + 0) (hp P) (hc P - x)
  | zero => simpa using Trial.zero
  --> ih : Trial fun x => ∑ t ∈ range n, hC P t * D (t + 0) (hp P) (hc P - x)
  --> ⊢ Trial fun x => ∑ t ∈ range (n + 1), hC P t * D (t + 0) (hp P) (hc P - x)
  | succ n ih => simp only [sum_range_succ]; /-> ⊢ Trial fun x => ∑ t ∈ range n, hC P t * D (t + 0) (hp P) (hc P - x) + hC P n * D (n + 0) (hp P) (hc P - x) -/ exact ih.add ((this _).const_mul _)

theorem hE_zero {k t : ℕ} (h : k < t) : hE P k t = 0 := by rw [hE, if_pos (.inl h)]

theorem hE_sum (h : 0 < hp P) (x : ℝ) (k : ℕ) (hk' : k ≤ hd P) : ∑ t ∈ range (k + 1), hE P k t * D t (hp P) (hc P - x) =
    (∏ j ∈ range k, (x - hroot P j)) * (hk P * exp (-hp P * (hc P - x) ^ 2)) := by
  induction k with
  --> hk' : 0 ≤ hd P
  --> ⊢ ∑ t ∈ range (0 + 1), hE P 0 t * D t (hp P) (hc P - x) = (∏ j ∈ range 0, (x - hroot P j)) * …
  | zero => rw [sum_range_one, hE]; /-> ⊢ (if 0 < 0 ∨ hd P < 0 then 0 else if 0 = 0 then hk P else ((hc P - hroot P (0 - 1)) * hE P (0 - 1) 0 + if 0 = 0 then 0 else hE P (0 - 1) (0 - 1) / (2 * hp P)) + ↑(0 + 1) * hE P (0 - 1) (0 + 1)) * D 0 (hp P) (hc P - x) = … -/ simp [D_zero]
  | succ k ih =>
    --> ih : k ≤ hd P → ∑ t ∈ range (k + 1), hE P k t * D t (hp P) (hc P - x) = (∏ j ∈ range k, (x - hroot P j)) * (hk P * rexp (-hp P * (hc P - x) ^ 2))
    --> hk' : k + 1 ≤ hd P
    --> ⊢ ∑ t ∈ range (k + 1 + 1), hE P (k + 1) t * D t (hp P) (hc P - x) = (∏ j ∈ range (k + 1), (x - hroot P j)) * …
    rw [prod_range_succ, mul_right_comm, ← ih (by omega)]
    --> ⊢ … = (∑ t ∈ range (k + 1), hE P k t * D t (hp P) (hc P - x)) * (x - hroot P k)
    rw [sum_lt fun t ht => by rw [hE, if_neg (by omega), if_neg (by omega)]]
    --> ⊢ ∑ i ∈ range (k + 1 + 1), (((hc P - hroot P (k + 1 - 1)) * hE P (k + 1 - 1) i + if i = 0 then 0 else hE P (k + 1 - 1) (i - 1) / (2 * hp P)) + ↑(i + 1) * hE P (k + 1 - 1) (i + 1)) * D i (hp P) (hc P - x) = …
    simp only [Nat.add_sub_cancel, add_mul, sum_add_distrib]
    --> ⊢ ∑ x_1 ∈ range (k + 1 + 1), (hc P - hroot P k) * hE P k x_1 * D x_1 (hp P) (hc P - x) + ∑ x_1 ∈ range (k + 1 + 1), (if x_1 = 0 then 0 else hE P k (x_1 - 1) / (2 * hp P)) * D x_1 (hp P) (hc P - x) + ∑ x_1 ∈ range (k + 1 + 1), ↑(x_1 + 1) * hE P k (x_1 + 1) * D x_1 (hp P) (hc P - x) = …
    rw [sum_range_succ _ (k + 1), sum_range_succ' _ (k + 1), sum_range_succ _ (k + 1),
      sum_range_succ (fun t => ((t + 1 : ℕ) : ℝ) * hE P k (t + 1) * _) k]
    have e : ∑ t ∈ range k, ((t + 1 : ℕ) : ℝ) * hE P k (t + 1) * D t (hp P) (hc P - x) =
      ∑ t ∈ range (k + 1), t * hE P k t * D (t - 1) (hp P) (hc P - x) := by simp [sum_range_succ' _ k]
    simp (disch := omega) only [e, hE_zero, mul_zero, zero_mul, add_zero, if_true, sum_mul, ← sum_add_distrib]
    --> ⊢ ∑ x_1 ∈ range (k + 1), (… + (if x_1 + 1 = 0 then 0 else hE P k (x_1 + 1 - 1) / (2 * hp P)) * D (x_1 + 1) (hp P) (hc P - x) + ↑x_1 * hE P k x_1 * D (x_1 - 1) (hp P) (hc P - x)) = ∑ i ∈ range (k + 1), hE P k i * D i (hp P) (hc P - x) * (x - hroot P k)
    sum_in
    --> a✝ : x✝ ∈ range (k + 1)
    --> ⊢ (hc P - hroot P k) * hE P k x✝ * D x✝ (hp P) (hc P - x) + (if x✝ + 1 = 0 then 0 else hE P k (x✝ + 1 - 1) / (2 * hp P)) * D (x✝ + 1) (hp P) (hc P - x) + ↑x✝ * hE P k x✝ * D (x✝ - 1) (hp P) (hc P - x) = hE P k x✝ * D x✝ (hp P) (hc P - x) * (x - hroot P k)
    simp [D_succ]; field_simp; /-> ⊢ hE P k x✝ * ((hc P - hroot P k) * D x✝ (hp P) (hc P - x) + -((hc P - x) * D x✝ (hp P) (hc P - x) + ↑x✝ * D (x✝ - 1) (hp P) (hc P - x)) + ↑x✝ * D (x✝ - 1) (hp P) (hc P - x)) = … -/ ring

def g1 (i : ℕ) (x : ℝ) : ℝ := fn i * (∏ k ∈ range (fd i), (x - fr i k)) * exp (-fa i * (x - fc i) ^ 2)

theorem H_eq (h : 0 < hp P) (x : ℝ) : H P x = g1 (pI P) x * g1 (pJ P) x * exp (pl P * x) := by
  refine (hE_sum h x (hd P) le_rfl).trans ?_
  --> ⊢ (∏ j ∈ range (hd P), (x - hroot P j)) * (hk P * rexp (-hp P * (hc P - x) ^ 2)) = …
  have e : exp (hp P * hc P ^ 2 - fa (pI P) * fc (pI P) ^ 2 - fa (pJ P) * fc (pJ P) ^ 2) * exp (-hp P * (hc P - x) ^ 2) =
      exp (-fa (pI P) * (x - fc (pI P)) ^ 2) * exp (-fa (pJ P) * (x - fc (pJ P)) ^ 2) * exp (pl P * x) := by
    have a : hp P * hc P = fa (pI P) * fc (pI P) + fa (pJ P) * fc (pJ P) + pl P / 2 := by rw [hc]; /-> ⊢ hp P * ((… + pl P / 2) / hp P) = fa (pI P) * fc (pI P) + fa (pJ P) * fc (pJ P) + pl P / 2 -/ field_simp
    have b : hp P = fa (pI P) + fa (pJ P) := rfl
    simp only [← exp_add]; congr 1; /-> ⊢ … - fa (pJ P) * fc (pJ P) ^ 2 + -hp P * (hc P - x) ^ 2 = -fa (pI P) * (x - fc (pI P)) ^ 2 + -fa (pJ P) * (x - fc (pJ P)) ^ 2 + pl P * x -/ linear_combination 2 * x * a - x ^ 2 * b
  have e2 : ∏ j ∈ range (hd P), (x - hroot P j) =
      (∏ k ∈ range (fd (pI P)), (x - fr (pI P) k)) * ∏ k ∈ range (fd (pJ P)), (x - fr (pJ P) k) := by
    rw [hd, prod_range_add]; /-> ⊢ (∏ x_1 ∈ range (fd (pI P)), (x - hroot P x_1)) * ∏ x_1 ∈ range (fd (pJ P)), (x - hroot P (fd (pI P) + x_1)) = … -/ simp [Finset.prod_range, hroot]
  rw [hk, mul_assoc _ (exp _), e, e2, g1, g1]; ring

theorem oks_H {i : ℕ} (h : oks i = 1) : 0 < hp i ∧ ∀ x, H i x = g1 (pI i) x := by
  simp only [oks, ite_eq_left_iff, zero_ne_one, imp_false, not_not] at h
  --> h : 0 < hp i ∧ pl i = 0 ∧ fa (pJ i) = 0 ∧ fd (pJ i) = 0 ∧ fn (pJ i) = 1
  exact ⟨h.1, fun x => by rw [H_eq h.1]; /-> x : ℝ  ⊢ g1 (pI i) x * g1 (pJ i) x * rexp (pl i * x) = g1 (pI i) x -/ simp [g1, h]⟩

theorem okp_H {i j : ℕ} (h : okp P i j = 1) : 0 < hp P ∧ 0 < hp i ∧ ∀ x, H P x = H i x * H j x * exp (pl P * x) := by
  simp only [okp, ite_eq_left_iff, zero_ne_one, imp_false, not_not] at h
  --> h : oks i = 1 ∧ oks j = 1 ∧ 0 < hp P ∧ (pI P = pI i ∧ pJ P = pI j ∨ pI P = pI j ∧ pJ P = pI i)
  obtain ⟨a, b, c, d⟩ := h
  --> a : oks i = 1;  b : oks j = 1;  c : 0 < hp P
  --> d : pI P = pI i ∧ pJ P = pI j ∨ pI P = pI j ∧ pJ P = pI i
  refine ⟨c, (oks_H a).1, fun x => ?_⟩
  --> x : ℝ
  rw [H_eq c, (oks_H a).2, (oks_H b).2]
  --> ⊢ g1 (pI P) x * g1 (pJ P) x * rexp (pl P * x) = g1 (pI i) x * g1 (pI j) x * rexp (pl P * x)
  rcases d with d | d <;> rw [d.1, d.2]; /-> d : pI P = pI j ∧ pJ P = pI i  ⊢ g1 (pI j) x * g1 (pI i) x * rexp (pl P * x) = g1 (pI i) x * g1 (pI j) x * rexp (pl P * x) -/ ring

theorem gd_succ (s : ℕ) (a X : ℝ) : -(a + a) * (X * qm_gauss_derivative s a X + s * qm_gauss_derivative (s - 1) a X) =
    qm_gauss_derivative (s + 1) a X := by
  have := D_succ s a X
  --> this : D (s + 1) a X = -2 * a * (X * D s a X + ↑s * D (s - 1) a X)
  unfold D at this
  --> this : qm_gauss_derivative (s + 1) a X * rexp (-a * X ^ 2) = -2 * a * (X * (qm_gauss_derivative s a X * rexp (-a * X ^ 2)) + ↑s * (qm_gauss_derivative (s - 1) a X * rexp (-a * X ^ 2)))
  apply mul_right_cancel₀ (exp_ne_zero (-a * X ^ 2)); rw [this]; /-> ⊢ … * rexp (-a * X ^ 2) = -2 * a * (X * (qm_gauss_derivative s a X * rexp (-a * X ^ 2)) + ↑s * (qm_gauss_derivative (s - 1) a X * rexp (-a * X ^ 2))) -/ ring

theorem gd_zero (a X : ℝ) : (1.0 : ℝ) = qm_gauss_derivative 0 a X := by rw [qm_gauss_derivative]; /-> ⊢ 1.0 = if 0 = 0 then 1 else -2 * a * if 0 = 1 then X else X * qm_gauss_derivative (0 - 1) a X + ↑(0 - 1) * qm_gauss_derivative (0 - 2) a X -/ norm_num

theorem hs1_eq (a X : ℝ) (n t s : ℕ) : exp (-(a * X * X)) *
    hs1 P n t s (-(a + a)) X (qm_gauss_derivative (s - 1) a X) (qm_gauss_derivative s a X) =
    ∑ j ∈ range (n + 1), hC P (j + t) * D (j + s) a X := by
  have e : -(a * X * X) = -a * X ^ 2 := by ring
  induction n generalizing t s with
  --> ⊢ rexp (-(a * X * X)) * hs1 P 0 t s (-(a + a)) X (qm_gauss_derivative (s - 1) a X) (qm_gauss_derivative s a X) = ∑ j ∈ range (0 + 1), hC P (j + t) * D (j + s) a X
  | zero => rw [hs1, e]; simp [D]; /-> ⊢ rexp (-(a * X ^ 2)) * (hC P t * qm_gauss_derivative s a X) = hC P t * (qm_gauss_derivative s a X * rexp (-(a * X ^ 2))) -/ ring
  | succ n ih =>
    --> ih : ∀ (t s : ℕ), rexp (-(a * X * X)) * hs1 P n t s (-(a + a)) X (qm_gauss_derivative (s - 1) a X) (qm_gauss_derivative s a X) = ∑ j ∈ range (n + 1), hC P (j + t) * D (j + s) a X
    --> ⊢ rexp (-(a * X * X)) * hs1 P (n + 1) t s (-(a + a)) X (qm_gauss_derivative (s - 1) a X) (qm_gauss_derivative s a X) = ∑ j ∈ range (n + 1 + 1), hC P (j + t) * D (j + s) a X
    have := ih (t + 1) (s + 1)
    --> this : rexp (-(a * X * X)) * hs1 P n (t + 1) (s + 1) (-(a + a)) X (qm_gauss_derivative (s + 1 - 1) a X) (qm_gauss_derivative (s + 1) a X) = ∑ j ∈ range (n + 1), hC P (j + (t + 1)) * D (j + (s + 1)) a X
    rw [Nat.add_sub_cancel] at this
    --> this : rexp (-(a * X * X)) * hs1 P n (t + 1) (s + 1) (-(a + a)) X (qm_gauss_derivative s a X) (qm_gauss_derivative (s + 1) a X) = …
    rw [hs1, if_neg (by omega), gd_succ, mul_add, Nat.add_sub_cancel, this, sum_range_succ' _ (n + 1), add_comm, e]
    --> ⊢ ∑ j ∈ range (n + 1), hC P (j + (t + 1)) * D (j + (s + 1)) a X + rexp (-a * X ^ 2) * (hC P t * qm_gauss_derivative s a X) = ∑ k ∈ range (n + 1), hC P (k + 1 + t) * D (k + 1 + s) a X + hC P (0 + t) * D (0 + s) a X
    congr 1
    --> ⊢ ∑ j ∈ range (n + 1), hC P (j + (t + 1)) * D (j + (s + 1)) a X = ∑ k ∈ range (n + 1), hC P (k + 1 + t) * D (k + 1 + s) a X
    · simp only [add_assoc, add_comm 1]
    --> ⊢ rexp (-a * X ^ 2) * (hC P t * qm_gauss_derivative s a X) = hC P (0 + t) * D (0 + s) a X
    · simp [D]; /-> ⊢ rexp (-(a * X ^ 2)) * … = hC P t * (qm_gauss_derivative s a X * rexp (-(a * X ^ 2))) -/ ring

theorem hs2_eq (a X : ℝ) (n t s : ℕ) : exp (-(a * X * X)) *
    hs2 P Q n t s (-(a + a)) X (qm_gauss_derivative (s - 1) a X) (qm_gauss_derivative s a X) =
    ∑ i ∈ range (n + 1), hC Q (i + t) * (-1) ^ i * ∑ j ∈ range (hd P + 1), hC P j * D (j + (i + s)) a X := by
  induction n generalizing t s with
  --> ⊢ rexp (-(a * X * X)) * hs2 P Q 0 t s (-(a + a)) X (qm_gauss_derivative (s - 1) a X) (qm_gauss_derivative s a X) = ∑ i ∈ range (0 + 1), …
  | zero => rw [hs2, if_pos rfl, mul_left_comm, hs1_eq]; /-> ⊢ hC Q t * ∑ j ∈ range (hd P + 1), hC P (j + 0) * D (j + s) a X = … -/ simp
  | succ n ih =>
    --> ih : ∀ (t s : ℕ), rexp (-(a * X * X)) * hs2 P Q n t s (-(a + a)) X (qm_gauss_derivative (s - 1) a X) (qm_gauss_derivative s a X) = ∑ i ∈ range (n + 1), hC Q (i + t) * (-1) ^ i * ∑ j ∈ range (hd P + 1), hC P j * D (j + (i + s)) a X
    --> ⊢ rexp (-(a * X * X)) * hs2 P Q (n + 1) t s (-(a + a)) X (qm_gauss_derivative (s - 1) a X) (qm_gauss_derivative s a X) = ∑ i ∈ range (n + 1 + 1), …
    have := ih (t + 1) (s + 1)
    --> this : rexp (-(a * X * X)) * hs2 P Q n (t + 1) (s + 1) (-(a + a)) X (qm_gauss_derivative (s + 1 - 1) a X) (qm_gauss_derivative (s + 1) a X) = ∑ i ∈ range (n + 1), hC Q (i + (t + 1)) * (-1) ^ i * ∑ j ∈ range (hd P + 1), hC P j * D (j + (i + (s + 1))) a X
    rw [Nat.add_sub_cancel] at this
    --> this : rexp (-(a * X * X)) * hs2 P Q n (t + 1) (s + 1) (-(a + a)) X (qm_gauss_derivative s a X) (qm_gauss_derivative (s + 1) a X) = …
    rw [hs2, if_neg (by omega), gd_succ, mul_sub, Nat.add_sub_cancel, this, sum_range_succ' _ (n + 1), mul_left_comm,
      hs1_eq, sub_eq_neg_add, ← sum_neg_distrib]
    --> ⊢ ∑ x ∈ range (n + 1), -(hC Q (x + (t + 1)) * (-1) ^ x * ∑ j ∈ range (hd P + 1), hC P j * D (j + (x + (s + 1))) a X) + hC Q t * ∑ j ∈ range (hd P + 1), hC P (j + 0) * D (j + s) a X = ∑ k ∈ range (n + 1), hC Q (k + 1 + t) * (-1) ^ (k + 1) * ∑ j ∈ range (hd P + 1), hC P j * D (j + (k + 1 + s)) a X + hC Q (0 + t) * (-1) ^ 0 * ∑ j ∈ range (hd P + 1), hC P j * D (j + (0 + s)) a X
    congr 1
    --> ⊢ ∑ x ∈ range (n + 1), -(hC Q (x + (t + 1)) * (-1) ^ x * ∑ j ∈ range (hd P + 1), hC P j * D (j + (x + (s + 1))) a X) = ∑ k ∈ range (n + 1), hC Q (k + 1 + t) * (-1) ^ (k + 1) * ∑ j ∈ range (hd P + 1), hC P j * D (j + (k + 1 + s)) a X
    · simp only [add_assoc, add_comm 1]; /-> ⊢ … = ∑ x ∈ range (n + 1), hC Q (x + (t + 1)) * (-1) ^ (x + 1) * ∑ x_1 ∈ range (hd P + 1), hC P x_1 * D (x_1 + (x + (s + 1))) a X -/ sums []
    --> ⊢ hC Q t * ∑ j ∈ range (hd P + 1), hC P (j + 0) * D (j + s) a X = hC Q (0 + t) * (-1) ^ 0 * ∑ j ∈ range (hd P + 1), hC P j * D (j + (0 + s)) a X
    · simp

theorem hh_eq (a X : ℝ) : exp (-(a * X * X)) * hh P Q a X =
    ∑ i ∈ range (hd Q + 1), hC Q i * (-1) ^ i * ∑ j ∈ range (hd P + 1), hC P j * D (j + i) a X := by
  rw [hh, gd_zero a X]; /-> ⊢ rexp (-(a * X * X)) * hs2 P Q (hd Q) 0 0 (-(a + a)) X (qm_gauss_derivative 0 a X) (qm_gauss_derivative 0 a X) = … -/ exact hs2_eq a X _ 0 0

theorem int_HD (o s : ℕ) (C : ℝ) (h : 0 < hp P + q) : ∫ x, Hd o P x * D s q (x - C) =
    √(π / (hp P + q)) * ∑ j ∈ range (hd P + 1), hC P j * D (j + o + s) (hp P * q / (hp P + q)) (hc P - C) := by
  simp only [Hd, sum_mul, mul_assoc, mul_sum]
  --> ⊢ ∫ (x : ℝ), ∑ x_1 ∈ range (hd P + 1), hC P x_1 * (D (x_1 + o) (hp P) (hc P - x) * D s q (x - C)) = ∑ i ∈ range (hd P + 1), √(π / (hp P + q)) * (hC P i * D (i + o + s) (hp P * q / (hp P + q)) (hc P - C))
  rw [integral_finsetSum _ fun _ _ => (((dec_D' _ _ _).mul (dec_D _ _ _)).int h).const_mul _]
  --> ⊢ ∑ i ∈ range (hd P + 1), ∫ (a : ℝ), hC P i * (D (i + o) (hp P) (hc P - a) * D s q (a - C)) = …
  simp only [integral_const_mul, int_DD h]; /-> ⊢ ∑ x ∈ range (hd P + 1), hC P x * (√(π / (hp P + q)) * D (x + o + s) (hp P * q / (hp P + q)) (hc P - C)) = … -/ sums []

theorem int_HS (o o' : ℕ) (h : 0 < hp P + q) : ∫ x, Hd o P x * ∑ i ∈ range (hd Q + 1), hC Q i * D (i + o') q (hc Q - x) =
    √(π / (hp P + q)) * ∑ i ∈ range (hd Q + 1), hC Q i * (-1) ^ (i + o') *
      ∑ j ∈ range (hd P + 1), hC P j * D (j + o + (i + o')) (hp P * q / (hp P + q)) (hc P - hc Q) := by
  have d : Dec (hp P) (Hd o P) := Dec.sum (fun _ => (dec_D' _ _ _).cmul _) _
  conv_lhs => simp only [mul_sum, D_flip _ q (hc Q), mul_left_comm (Hd o P _)]
  --> ⊢ ∫ (x : ℝ), ∑ x_1 ∈ range (hd Q + 1), hC Q x_1 * ((-1) ^ (x_1 + o') * (Hd o P x * D (x_1 + o') q (x - hc Q))) = …
  rw [integral_finsetSum _ fun _ _ => (((d.mul (dec_D _ _ _)).int h).const_mul _).const_mul _, mul_sum]
  --> ⊢ ∑ i ∈ range (hd Q + 1), ∫ (a : ℝ), hC Q i * ((-1) ^ (i + o') * (Hd o P a * D (i + o') q (a - hc Q))) = ∑ i ∈ range (hd Q + 1), √(π / (hp P + q)) * (hC Q i * (-1) ^ (i + o') * …)
  simp only [integral_const_mul, int_HD _ _ _ h]; /-> ⊢ ∑ x ∈ range (hd Q + 1), hC Q x * ((-1) ^ (x + o') * (√(π / (hp P + q)) * ∑ j ∈ range (hd P + 1), hC P j * D (j + o + (x + o')) (hp P * q / (hp P + q)) (hc P - hc Q))) = … -/ sums []

theorem tri_eq {c : ℝ} (C : ℝ) (h : 0 < hp P + c) : ∫ x, H P x * exp (-c * (x - C) ^ 2) = tri P c C := by
  simp only [← D_zero, H, int_HD _ _ _ h, tri, mul_one_div, PI]
  --> ⊢ √(π / (hp P + c)) * ∑ j ∈ range (hd P + 1), hC P j * D (j + 0 + 0) (hp P * c / (hp P + c)) (hc P - C) = √(π / (hp P + c)) * rexp (-(hp P * c / (hp P + c) * (hc P - C) * (hc P - C))) * hs1 P (hd P) 0 0 (-(hp P * c / (hp P + c) + hp P * c / (hp P + c))) (hc P - C) 1.0 1.0
  rw [mul_assoc _ (exp _), gd_zero (hp P * c / (hp P + c)) (hc P - C)]
  --> ⊢ … = √(π / (hp P + c)) * (… * hs1 P (hd P) 0 0 … (hc P - C) (qm_gauss_derivative 0 (hp P * c / (hp P + c)) (hc P - C)) (qm_gauss_derivative 0 (hp P * c / (hp P + c)) (hc P - C)))
  exact congrArg _ (hs1_eq _ _ _ 0 0).symm

theorem ovl_eq (h : 0 < hp P + hp Q) : ∫ x, H P x * H Q x = ovl P Q := by
  simp only [ovl, hh_eq]; /-> ⊢ ∫ (x : ℝ), H P x * H Q x = √(PI / (hp P + hp Q)) * ∑ i ∈ range (hd Q + 1), hC Q i * (-1) ^ i * ∑ j ∈ range (hd P + 1), hC P j * D (j + i) (hp P * hp Q / (hp P + hp Q)) (hc P - hc Q) -/ exact int_HS 0 0 h

theorem slo_eq (h : 0 < hp P + hp Q) : ∫ x, Hd 1 P x * Hd 1 Q x = slo P Q := by
  refine (int_HS 1 1 h).trans ?_
  --> ⊢ √(π / (hp P + hp Q)) * ∑ i ∈ range (hd Q + 1), hC Q i * (-1) ^ (i + 1) * ∑ j ∈ range (hd P + 1), hC P j * D (j + 1 + (i + 1)) (hp P * hp Q / (hp P + hp Q)) (hc P - hc Q) = slo P Q
  simp only [slo, PI]
  --> ⊢ … = -(√(π / (hp P + hp Q)) * (rexp (-(hp P * hp Q / (hp P + hp Q) * (hc P - hc Q) * (hc P - hc Q))) * hs2 P Q (hd Q) 0 2 (-(hp P * hp Q / (hp P + hp Q) + hp P * hp Q / (hp P + hp Q))) (hc P - hc Q) (qm_gauss_derivative 1 (hp P * hp Q / (hp P + hp Q)) (hc P - hc Q)) (qm_gauss_derivative 2 (hp P * hp Q / (hp P + hp Q)) (hc P - hc Q))))
  rw [hs2_eq _ _ _ 0 2, ← mul_neg, ← sum_neg_distrib]
  --> ⊢ … = √(π / (hp P + hp Q)) * ∑ x ∈ range (hd Q + 1), -(hC Q (x + 0) * (-1) ^ x * ∑ j ∈ range (hd P + 1), hC P j * D (j + (x + 2)) (hp P * hp Q / (hp P + hp Q)) (hc P - hc Q))
  congr 1; sum_in
  --> a✝ : x✝ ∈ range (hd Q + 1)
  --> ⊢ hC Q x✝ * (-1) ^ (x✝ + 1) * ∑ j ∈ range (hd P + 1), hC P j * D (j + 1 + (x✝ + 1)) (hp P * hp Q / (hp P + hp Q)) (hc P - hc Q) = -(hC Q (x✝ + 0) * (-1) ^ x✝ * ∑ j ∈ range (hd P + 1), hC P j * D (j + (x✝ + 2)) (hp P * hp Q / (hp P + hp Q)) (hc P - hc Q))
  simp only [show ∀ j i : ℕ, j + 1 + (i + 1) = j + (i + 2) by omega, add_zero]; /-> ⊢ hC Q x✝ * (-1) ^ (x✝ + 1) * ∑ x ∈ range (hd P + 1), hC P x * D (x + (x✝ + 2)) (hp P * hp Q / (hp P + hp Q)) (hc P - hc Q) = -(hC Q x✝ * (-1) ^ x✝ * ∑ x ∈ range (hd P + 1), hC P x * D (x + (x✝ + 2)) (hp P * hp Q / (hp P + hp Q)) (hc P - hc Q)) -/ ring

def Good (P : ℕ) (γ : ℝ) : Prop := 0 < hp P ∧ 0 < hp P + 2 * γ

theorem twoD_pos {γ : ℝ} (a : Good P γ) (b : Good Q γ) : 0 < twoD P Q γ := by
  unfold twoD; /-> ⊢ 0 < hp P * hp Q + γ * (hp P + hp Q) -/ nlinarith [mul_pos a.1 b.2, mul_pos a.2 b.1]

theorem two_eq {γ : ℝ} (a : Good P γ) (b : Good Q γ) :
    ∫ x, ∫ y, H P x * (H Q y * exp (-γ * (y - x) ^ 2)) = two P Q γ := by
  have h : 0 < hp Q + γ := by linarith [b.1, b.2]
  have d := twoD_pos a b
  --> d : 0 < twoD P Q γ
  have e : hp P + hp Q * γ / (hp Q + γ) = twoD P Q γ / (hp Q + γ) := by unfold twoD; field_simp; /-> ⊢ hp P * (hp Q + γ) + hp Q * γ = hp P * hp Q + γ * (hp P + hp Q) -/ ring
  simp only [integral_const_mul, ← D_zero, H, int_HD _ _ _ h]
  --> ⊢ ∫ (x : ℝ), Hd 0 P x * (√(π / (hp Q + γ)) * ∑ j ∈ range (hd Q + 1), hC Q j * D (j + 0 + 0) (hp Q * γ / (hp Q + γ)) (hc Q - x)) = two P Q γ
  simp only [mul_left_comm (Hd 0 P _), integral_const_mul]
  --> ⊢ √(π / (hp Q + γ)) * ∫ (a : ℝ), Hd 0 P a * ∑ j ∈ range (hd Q + 1), hC Q j * D (j + 0 + 0) (hp Q * γ / (hp Q + γ)) (hc Q - a) = two P Q γ
  rw [int_HS 0 0 (by rw [e]; positivity), e, ← mul_assoc]
  --> ⊢ √(π / (hp Q + γ)) * √(π / (twoD P Q γ / (hp Q + γ))) * ∑ i ∈ range (hd Q + 1), hC Q i * (-1) ^ (i + 0) * ∑ j ∈ range (hd P + 1), hC P j * D (j + 0 + (i + 0)) (hp P * (hp Q * γ / (hp Q + γ)) / (twoD P Q γ / (hp Q + γ))) (hc P - hc Q) = two P Q γ
  simp only [two, hh_eq, PI, add_zero]
  --> ⊢ … * ∑ x ∈ range (hd Q + 1), hC Q x * (-1) ^ x * ∑ x_1 ∈ range (hd P + 1), hC P x_1 * D (x_1 + x) … (hc P - hc Q) = π / √(twoD P Q γ) * ∑ i ∈ range (hd Q + 1), hC Q i * (-1) ^ i * ∑ j ∈ range (hd P + 1), hC P j * D (j + i) (γ * hp P * hp Q / twoD P Q γ) (hc P - hc Q)
  congr 1
  --> ⊢ √(π / (hp Q + γ)) * √(π / (twoD P Q γ / (hp Q + γ))) = π / √(twoD P Q γ)
  · rw [← sqrt_mul (by positivity), show π / (hp Q + γ) * (π / (twoD P Q γ / (hp Q + γ))) = π ^ 2 / twoD P Q γ by field_simp,
      sqrt_div (by positivity), sqrt_sq pi_pos.le]
  --> ⊢ ∑ x ∈ range (hd Q + 1), hC Q x * (-1) ^ x * ∑ x_1 ∈ range (hd P + 1), hC P x_1 * D (x_1 + x) (hp P * (hp Q * γ / (hp Q + γ)) / (twoD P Q γ / (hp Q + γ))) (hc P - hc Q) = ∑ i ∈ range (hd Q + 1), hC Q i * (-1) ^ i * ∑ j ∈ range (hd P + 1), hC P j * D (j + i) (γ * hp P * hp Q / twoD P Q γ) (hc P - hc Q)
  · rw [show hp P * (hp Q * γ / (hp Q + γ)) / (twoD P Q γ / (hp Q + γ)) = γ * hp P * hp Q / twoD P Q γ by field_simp]

/-! Three dimensions -/

def S3 (f : ℕ → ℕ) (x : Space) : ℝ := ∏ k : Fin 3, H (f k) (x k)
def G3 (c C : ℕ → ℝ) (x : Space) : ℝ := ∏ k : Fin 3, exp (-c k * (x k - C k) ^ 2)
def pt (C : ℕ → ℝ) : Space := !₂[C 0, C 1, C 2]

theorem pt_apply (C : ℕ → ℝ) (k : Fin 3) : pt C k = C k := by fin_cases k <;> rfl
theorem G3_iso (c : ℝ) (C : ℕ → ℝ) (x : Space) : G3 (fun _ => c) C x = exp (-c * ‖x - pt C‖ ^ 2) := by
  rw [exp_norm_sq]; /-> ⊢ G3 (fun x => c) C x = ∏ k, rexp (-c * (x - pt C).ofLp k ^ 2) -/ simp [G3, pt_apply]
theorem pt_dist (C E : ℕ → ℝ) : ‖pt C - pt E‖ = √(∑ k ∈ range 3, (C k - E k) ^ 2) := by
  simp [EuclideanSpace.norm_eq, Finset.sum_range, pt_apply]

theorem int_prod {f : Fin 3 → ℝ → ℝ} (h : ∀ k, Integrable (f k)) : Integrable fun x : Space => ∏ k, f k (x k) :=
  ((PiLp.volume_preserving_toLp (Fin 3)).integrable_comp_emb (MeasurableEquiv.toLp 2 _).measurableEmbedding).1
    (Integrable.fintype_prod h)

variable {u v w : ℕ → ℕ}

theorem trial_S3 (h : ∀ k < 3, 0 < hp (u k)) : Trial (S3 u) :=
  (Trial.prod (u := fun k : Fin 3 => H (u k)) fun k => trial_H (h k k.2)).comp
    (Proper.equiv (EuclideanSpace.equiv (Fin 3) ℝ))

theorem S3_mul (h : ∀ k < 3, okp (w k) (u k) (v k) = 1) (x : Space) :
    S3 w x = S3 u x * S3 v x * ∏ k : Fin 3, exp (pl (w k) * x k) := by
  simp only [S3, ← prod_mul_distrib]
  --> ⊢ ∏ x_1, H (w ↑x_1) (x.ofLp x_1) = ∏ x_1, H (u ↑x_1) (x.ofLp x_1) * H (v ↑x_1) (x.ofLp x_1) * rexp (pl (w ↑x_1) * x.ofLp x_1)
  exact prod_congr rfl fun k _ => (okp_H (h k k.2)).2.2 _

theorem S3_mul0 (h : ∀ k < 3, okp (w k) (u k) (v k) = 1 ∧ pl (w k) = 0) (x : Space) : S3 u x * S3 v x = S3 w x := by
  rw [S3_mul (fun k hk => (h k hk).1) x]; /-> ⊢ S3 u x * S3 v x = S3 u x * S3 v x * ∏ k, rexp (pl (w ↑k) * x.ofLp k) -/ simp [fun k : Fin 3 => (h k k.2).2]

theorem int_tri {c : ℕ → ℝ} (C : ℕ → ℝ) (h : ∀ k < 3, 0 < hp (u k) + c k) : Integrable (fun x => G3 c C x * S3 u x) ∧
    ∫ x, G3 c C x * S3 u x = tri (u 0) (c 0) (C 0) * tri (u 1) (c 1) (C 1) * tri (u 2) (c 2) (C 2) := by
  simp only [mul_comm (G3 _ _ _)]
  --> ⊢ Integrable (fun x => S3 u x * G3 c C x) volume ∧ ∫ (x : Space), S3 u x * G3 c C x = …
  simp only [G3, S3, ← prod_mul_distrib]
  --> ⊢ Integrable (fun x => ∏ x_1, H (u ↑x_1) (x.ofLp x_1) * rexp (-c ↑x_1 * (x.ofLp x_1 - C ↑x_1) ^ 2)) volume ∧ ∫ (x : Space), ∏ x_1, H (u ↑x_1) (x.ofLp x_1) * rexp (-c ↑x_1 * (x.ofLp x_1 - C ↑x_1) ^ 2) = …
  refine ⟨int_prod fun k => ((dec_H _).mul (dec_gauss _ _)).int (h k k.2), ?_⟩
  --> ⊢ ∫ (x : Space), ∏ x_1, H (u ↑x_1) (x.ofLp x_1) * rexp (-c ↑x_1 * (x.ofLp x_1 - C ↑x_1) ^ 2) = tri (u 0) (c 0) (C 0) * tri (u 1) (c 1) (C 1) * tri (u 2) (c 2) (C 2)
  rw [integral_prod_coord fun k x => H (u k) x * exp (-c k * (x - C k) ^ 2),
    prod_congr rfl fun (k : Fin 3) _ => tri_eq _ (h k k.2), Fin.prod_univ_three]; /-> ⊢ tri (u ↑0) (c ↑0) (C ↑0) * tri (u ↑1) (c ↑1) (C ↑1) * tri (u ↑2) (c ↑2) (C ↑2) = … -/ rfl

theorem int_ovl (a : ∀ k < 3, 0 < hp (u k)) (b : ∀ k < 3, 0 < hp (v k)) :
    ∫ x, S3 u x * S3 v x = ∏ k ∈ range 3, ovl (u k) (v k) := by
  simp only [S3, ← prod_mul_distrib, Finset.prod_range]
  --> ⊢ ∫ (x : Space), ∏ x_1, H (u ↑x_1) (x.ofLp x_1) * H (v ↑x_1) (x.ofLp x_1) = ∏ i, ovl (u ↑i) (v ↑i)
  rw [integral_prod_coord fun k x => H (u k) x * H (v k) x]
  --> ⊢ ∏ k, ∫ (x : ℝ), H (u ↑k) x * H (v ↑k) x = ∏ i, ovl (u ↑i) (v ↑i)
  exact prod_congr rfl fun k _ => ovl_eq (add_pos (a k k.2) (b k k.2))

theorem int_slo (a : ∀ k < 3, 0 < hp (u k)) (b : ∀ k < 3, 0 < hp (v k)) (j : Fin 3) :
    ∫ x, pd (unit j) (S3 u) x * pd (unit j) (S3 v) x =
      ∏ k ∈ range 3, if k = j then slo (u k) (v k) else ovl (u k) (v k) := by
  unfold S3
  --> ⊢ ∫ (x : Space), pd (unit j) (fun x => ∏ k, H (u ↑k) (x.ofLp k)) x * pd (unit j) (fun x => ∏ k, H (v ↑k) (x.ofLp k)) x = …
  simp only [pd_prod_coord fun k x => H_deriv (u k) x, pd_prod_coord fun k x => H_deriv (v k) x, ← prod_mul_distrib,
    Finset.prod_range, Fin.val_inj]
  --> ⊢ (∫ (x : Space), ∏ x_1, (if x_1 = j then -Hd 1 (u ↑x_1) (x.ofLp x_1) else H (u ↑x_1) (x.ofLp x_1)) * if x_1 = j then -Hd 1 (v ↑x_1) (x.ofLp x_1) else H (v ↑x_1) (x.ofLp x_1)) = ∏ x, if x = j then slo (u ↑x) (v ↑x) else ovl (u ↑x) (v ↑x)
  rw [integral_prod_coord fun k x => (if k = j then -Hd 1 (u k) x else H (u k) x) * if k = j then -Hd 1 (v k) x else H (v k) x]
  --> ⊢ (∏ k, ∫ (x : ℝ), (if k = j then -Hd 1 (u ↑k) x else H (u ↑k) x) * if k = j then -Hd 1 (v ↑k) x else H (v ↑k) x) = …
  refine prod_congr rfl fun k _ => ?_
  --> k : Fin 3;  x✝ : k ∈ univ  ⊢ (∫ (x : ℝ), …) = if k = j then slo (u ↑k) (v ↑k) else ovl (u ↑k) (v ↑k)
  have := add_pos (a k k.2) (b k k.2)
  --> this : 0 < hp (u ↑k) + hp (v ↑k)
  split_ifs
  --> h✝ : k = j  ⊢ ∫ (x : ℝ), -Hd 1 (u ↑k) x * -Hd 1 (v ↑k) x = slo (u ↑k) (v ↑k)
  · simpa using slo_eq this
  --> h✝ : ¬k = j  ⊢ ∫ (x : ℝ), H (u ↑k) x * H (v ↑k) x = ovl (u ↑k) (v ↑k)
  · exact ovl_eq this

theorem int_two {γ : ℝ} (a : ∀ k < 3, Good (u k) γ) (b : ∀ k < 3, Good (v k) γ) :
    Integrable (fun z : Space × Space => S3 u z.1 * S3 v z.2 * exp (-γ * ‖z.1 - z.2‖ ^ 2)) ∧
    ∫ z : Space × Space, S3 u z.1 * S3 v z.2 * exp (-γ * ‖z.1 - z.2‖ ^ 2) =
      two (u 0) (v 0) γ * two (u 1) (v 1) γ * two (u 2) (v 2) γ := by
  have dom {u : ℕ → ℕ} (a : ∀ k < 3, Good (u k) γ) : Integrable fun x => exp (-(2 * min γ 0) * ‖x‖ ^ 2) * S3 u x := by
    have := (int_tri (u := u) (c := fun _ => 2 * min γ 0) (fun _ => 0) fun k hk => by
      --> k : ℕ;  hk : k < 3  ⊢ 0 < hp (u k) + 2 * min γ 0
      rcases min_choice γ 0 with h | h <;> rw [h] <;> linarith [(a k hk).1, (a k hk).2]).1
    --> this : Integrable (fun x => G3 (fun x => 2 * min γ 0) (fun x => 0) x * S3 u x) volume
    simpa only [G3, sub_zero, ← exp_norm_sq] using this
  have i : Integrable (fun z : Space × Space => S3 u z.1 * S3 v z.2 * exp (-γ * ‖z.1 - z.2‖ ^ 2)) := by
    have c1 := (trial_S3 fun k hk => (a k hk).1).continuous
    --> c1 : Continuous (S3 u)
    have c2 := (trial_S3 fun k hk => (b k hk).1).continuous
    --> c2 : Continuous (S3 v)
    refine ((dom a).mul_prod (dom b)).mono (Continuous.aestronglyMeasurable (by fun_prop)) (.of_forall fun z => ?_)
    --> z : Space × Space
    --> ⊢ ‖…‖ ≤ ‖rexp (-(2 * min γ 0) * ‖z.1‖ ^ 2) * S3 u z.1 * (rexp (-(2 * min γ 0) * ‖z.2‖ ^ 2) * S3 v z.2)‖
    rw [mul_mul_mul_comm, mul_comm (exp _ * _), norm_mul _ (exp _), norm_mul _ (exp _ * _), ← exp_add]
    --> ⊢ ‖S3 u z.1 * S3 v z.2‖ * ‖rexp (-γ * ‖z.1 - z.2‖ ^ 2)‖ ≤ ‖S3 u z.1 * S3 v z.2‖ * ‖rexp (-(2 * min γ 0) * ‖z.1‖ ^ 2 + -(2 * min γ 0) * ‖z.2‖ ^ 2)‖
    gcongr
    --> ⊢ ‖rexp (-γ * ‖z.1 - z.2‖ ^ 2)‖ ≤ ‖rexp (-(2 * min γ 0) * ‖z.1‖ ^ 2 + -(2 * min γ 0) * ‖z.2‖ ^ 2)‖
    simp only [norm_eq_abs, abs_exp, exp_le_exp]
    --> ⊢ -γ * ‖z.1 - z.2‖ ^ 2 ≤ -(2 * min γ 0) * ‖z.1‖ ^ 2 + -(2 * min γ 0) * ‖z.2‖ ^ 2
    rcases le_total γ 0 with h | h
    --> h : γ ≤ 0
    · rw [min_eq_left h]
      --> ⊢ -γ * ‖z.1 - z.2‖ ^ 2 ≤ -(2 * γ) * ‖z.1‖ ^ 2 + -(2 * γ) * ‖z.2‖ ^ 2
      have := parallelogram_law_with_norm ℝ z.1 z.2
      --> this : ‖z.1 + z.2‖ ^ 2 + ‖z.1 - z.2‖ ^ 2 = 2 * (‖z.1‖ ^ 2 + ‖z.2‖ ^ 2)
      nlinarith [mul_nonneg (neg_nonneg.2 h) (sq_nonneg ‖z.1 + z.2‖)]
    --> h : 0 ≤ γ
    · rw [min_eq_right h]; /-> ⊢ -γ * ‖z.1 - z.2‖ ^ 2 ≤ -(2 * 0) * ‖z.1‖ ^ 2 + -(2 * 0) * ‖z.2‖ ^ 2 -/ nlinarith [sq_nonneg ‖z.1 - z.2‖]
  refine ⟨i, (integral_prod _ i).trans ?_⟩
  --> ⊢ ∫ (x : Space) (y : Space), S3 u (x, y).1 * S3 v (x, y).2 * rexp (-γ * ‖(x, y).1 - (x, y).2‖ ^ 2) = …
  have e (x y : Space) : S3 u x * S3 v y * exp (-γ * ‖x - y‖ ^ 2) =
      ∏ k : Fin 3, H (u k) (x k) * (H (v k) (y k) * exp (-γ * (y k - x k) ^ 2)) := by
    rw [norm_sub_rev, exp_norm_sq]; /-> ⊢ S3 u x * S3 v y * ∏ k, rexp (-γ * (y - x).ofLp k ^ 2) = … -/ simp [S3, prod_mul_distrib, mul_assoc]
  have e2 (x : Space) := integral_prod_coord fun k y => H (u k) (x k) * (H (v k) y * exp (-γ * (y - x k) ^ 2))
  --> e2 : ∀ (x : Space), ∫ (x_1 : Space), ∏ k, H (u ↑k) (x.ofLp k) * (H (v ↑k) (x_1.ofLp k) * rexp (-γ * (x_1.ofLp k - x.ofLp k) ^ 2)) = ∏ k, ∫ (x_1 : ℝ), H (u ↑k) (x.ofLp k) * (H (v ↑k) x_1 * rexp (-γ * (x_1 - x.ofLp k) ^ 2))
  simp only [e, e2]
  --> ⊢ ∫ (x : Space), ∏ x_1, ∫ (x_2 : ℝ), H (u ↑x_1) (x.ofLp x_1) * (H (v ↑x_1) x_2 * rexp (-γ * (x_2 - x.ofLp x_1) ^ 2)) = …
  rw [integral_prod_coord fun k x => ∫ y, H (u k) x * (H (v k) y * exp (-γ * (y - x) ^ 2)),
    prod_congr rfl fun (k : Fin 3) _ => two_eq (a k k.2) (b k k.2), Fin.prod_univ_three]; /-> ⊢ two (u ↑0) (v ↑0) γ * two (u ↑1) (v ↑1) γ * two (u ↑2) (v ↑2) γ = … -/ rfl

theorem two3_eq {γ : ℝ} (a : ∀ k < 3, Good (u k) γ) (b : ∀ k < 3, Good (v k) γ) :
    two (u 0) (v 0) γ * two (u 1) (v 1) γ * two (u 2) (v 2) γ = two3 (u 0) (u 1) (u 2) (v 0) (v 1) (v 2) γ := by
  have d (k) (hk : k < 3) := (twoD_pos (a k hk) (b k hk)).le
  --> d : ∀ k < 3, 0 ≤ twoD (u k) (v k) γ
  simp only [two, two3]
  rw [sqrt_mul' _ (d 2 (by omega)), sqrt_mul (d 0 (by omega))]
  simp only [neg_add, exp_add]; ring

end G
end
end

-- Module Nuc
section
open Finset U QM Real G
noncomputable section
namespace G
open Numerics (nZ nX Enn bgs mesh meshn)

def Rn (A : ℕ) : Space := pt (nX A)
theorem nuclei_eq : nuclei = nucleiOf 10 nZ nX := rfl
theorem enn_eq : nuclearRepulsion nuclei = Enn := by rw [nuclei_eq, nuclearRepulsion_nucleiOf]; /-> ⊢ ∑ a ∈ range 10, ∑ b ∈ range a, nZ a * nZ b / √(∑ k ∈ range 3, (nX a k - nX b k) ^ 2) = Enn -/ rfl
theorem attr_eq (x : Space) : (nuclei.map fun n => n.1 / ‖x - n.2‖).sum = ∑ A ∈ range 10, nZ A / ‖x - Rn A‖ := by
  rw [nuclei_eq, sum_nucleiOf]; /-> ⊢ ∑ a ∈ range 10, (nZ a, !₂[nX a 0, nX a 1, nX a 2]).1 / ‖x - (nZ a, !₂[nX a 0, nX a 1, nX a 2]).2‖ = ∑ A ∈ range 10, nZ A / ‖x - Rn A‖ -/ rfl

theorem min_bgs {r₀ a : ℝ} {n : ℕ} (c : ℝ) (ha : 0 ≤ a) : Minorant r₀ n (fun x => c * exp (-a * x ^ 2)) (bgs c a n) := by
  unfold bgs
  by_cases h : a = 0 ∨ c = 0
  · intro r R x _ _ _ _ _; rcases h with h | h <;> simp [h]
  · simpa only [h, if_false] using minorant_gaussian c ha

theorem on_mesh {n w : ℕ} {f : ℝ → ℝ} {P : ℝ → ℝ → ℕ → ℝ} {B x : ℝ} (h : Minorant (mesh w 0) n f P)
    (check : ∀ i < meshn w + 1, B ≤ P (mesh w i) (mesh w (i + 1)) 0 +
      ∑ k ∈ .range n, min 0 (P (mesh w i) (mesh w (i + 1)) (k + 1))) (hx : 0 < x) : B ≤ f x :=
  h.le check (by omega) (by simp [mesh]) hx (by simpa [mesh] using hx.le) (.inl (by simp [mesh]))

theorem ae_off (c : Space) : ∀ᵐ x : Space, 0 < ‖x - c‖ := by
  filter_upwards [volume.ae_ne c] with x hx using norm_pos_iff.2 (sub_ne_zero.2 hx)

theorem tempered_G3 {c : ℕ → ℝ} (C : ℕ → ℝ) (h : ∀ k < 3, 0 ≤ c k) : Tempered (G3 c C) := by
  have t (k : Fin 3) : Tempered fun x : Space => exp (-c k * (x k - C k) ^ 2) :=
    Tempered.exp (by fun_prop) 0 fun x => by have := h k k.2; rw [neg_mul, neg_nonpos]; /-> k : Fin 3;  x : Space;  this : 0 ≤ c ↑k  ⊢ 0 ≤ c ↑k * (x.ofLp k - C ↑k) ^ 2 -/ positivity
  unfold G3; simp only [Fin.prod_univ_three]; /-> ⊢ Tempered fun x => rexp (-c ↑0 * (x.ofLp 0 - C ↑0) ^ 2) * rexp (-c ↑1 * (x.ofLp 1 - C ↑1) ^ 2) * rexp (-c ↑2 * (x.ofLp 2 - C ↑2) ^ 2) -/ exact ((t 0).mul (t 1)).mul (t 2)

theorem G3_pos (c C x) : 0 < G3 c C x := prod_pos fun _ _ => exp_pos _

theorem G3_le {c : ℕ → ℝ} (C : ℕ → ℝ) (h : ∀ k < 3, 0 ≤ c k) (x : Space) (j : Fin 3) :
    G3 c C x ≤ exp (-c j * (x j - C j) ^ 2) := by
  rw [G3, ← mul_prod_erase _ _ (mem_univ j)]
  --> ⊢ … * ∏ x_1 ∈ univ.erase j, rexp (-c ↑x_1 * (x.ofLp x_1 - C ↑x_1) ^ 2) ≤ rexp (-c ↑j * (x.ofLp j - C ↑j) ^ 2)
  exact mul_le_of_le_one_right (exp_pos _).le (prod_le_one (fun _ _ => (exp_pos _).le) fun k _ =>
    exp_le_one_iff.2 (by have := h k k.2; rw [neg_mul, neg_nonpos]; /-> k : Fin 3;  x✝ : k ∈ univ.erase j;  this : 0 ≤ c ↑k  ⊢ 0 ≤ c ↑k * (x.ofLp k - C ↑k) ^ 2 -/ positivity))

/-- An integrable function with a known integral. -/
def HI {X : Type} [MeasureSpace X] (f : X → ℝ) (v : ℝ) : Prop := Integrable f ∧ ∫ x, f x = v
section
variable {X : Type} [MeasureSpace X] {f g : X → ℝ} {a b : ℝ}
theorem HI.of (h : Integrable f) : HI f (∫ x, f x) := ⟨h, rfl⟩
theorem HI.add (h : HI f a) (k : HI g b) : HI (fun x => f x + g x) (a + b) := ⟨h.1.add k.1, by rw [integral_add h.1 k.1, h.2, k.2]⟩
theorem HI.sub (h : HI f a) (k : HI g b) : HI (fun x => f x - g x) (a - b) := ⟨h.1.sub k.1, by rw [integral_sub h.1 k.1, h.2, k.2]⟩
theorem HI.mul (h : HI f a) (c : ℝ) : HI (fun x => c * f x) (c * a) := ⟨h.1.const_mul c, by rw [integral_const_mul, h.2]⟩
theorem HI.fsum {ι : Type} {s : Finset ι} {f : ι → X → ℝ} {a : ι → ℝ} (h : ∀ i ∈ s, HI (f i) (a i)) :
    HI (fun x => ∑ i ∈ s, f i x) (∑ i ∈ s, a i) := …  -- left out, as it's much like another proof
theorem HI.sum {n : ℕ} {f : ℕ → X → ℝ} {a : ℕ → ℝ} (h : ∀ i < n, HI (f i) (a i)) :
    HI (fun x => ∑ i ∈ range n, f i x) (∑ i ∈ range n, a i) := HI.fsum fun i hi => h i (mem_range.1 hi)
theorem HI.congr (h : HI f a) (e : ∀ x, f x = g x) (e' : a = b) : HI g b := funext e ▸ e' ▸ h
theorem HI.le (h : HI f a) (k : HI g b) (e : ∀ᵐ x, f x ≤ g x) : a ≤ b := h.2 ▸ k.2 ▸ integral_mono_ae h.1 k.1 e
theorem HI.le' (h : HI f a) (k : HI g b) (e : ∀ x, f x ≤ g x) : a ≤ b := h.le k (.of_forall e)
theorem HI.bil {n m : ℕ} {w : X → ℝ} {f g : ℕ → X → ℝ} {M : ℕ → ℕ → ℝ}
    (h : ∀ i < n, ∀ j < m, HI (fun x => w x * (f i x * g j x)) (M i j)) (c d : ℕ → ℝ) :
    HI (fun x => w x * ((∑ i ∈ range n, c i * f i x) * ∑ j ∈ range m, d j * g j x))
      (∑ i ∈ range n, c i * ∑ j ∈ range m, d j * M i j) :=
  (HI.sum fun i hi => (HI.sum fun j hj => (h i hi j hj).mul (d j)).mul (c i)).congr
    (fun x => by rw [sum_mul_sum]; simp only [mul_sum]; sums []) rfl
end
end G
end
end

-- Module Car
section
open Finset U

structure CAR (V F : Type) [AddCommGroup V] [Module ℝ V] [SeminormedAddCommGroup F] [InnerProductSpace ℝ F]
    (ov : Bi V) where
  a : Fin 2 → V →ₗ[ℝ] F →ₗ[ℝ] F
  c : Fin 2 → V →ₗ[ℝ] F →ₗ[ℝ] F
  Ψ : F
  symm : ∀ f g, ov f g = ov g f
  normal : inner ℝ Ψ Ψ = 1
  adj : ∀ σ f x y, inner ℝ (c σ f x) y = inner ℝ x (a σ f y)
  aa : ∀ σ τ f g x, a σ f (a τ g x) = -a τ g (a σ f x)
  ac : ∀ σ τ f g x, a σ f (c τ g x) = (if σ = τ then ov f g else 0) • x - c τ g (a σ f x)

namespace CAR
variable {V F : Type} [AddCommGroup V] [Module ℝ V] [SeminormedAddCommGroup F] [InnerProductSpace ℝ F]
  {ov : Bi V} (C : CAR V F ov)

local notation "⟪" x ", " y "⟫" => inner ℝ x y

noncomputable def γ : Bi V := LinearMap.mk₂ ℝ (fun f g => ∑ σ, ⟪C.a σ f C.Ψ, C.a σ g C.Ψ⟫)
  (by intros; /-> m₁✝ m₂✝ n✝ : V  ⊢ ∑ σ, ⟪((C.a σ) (m₁✝ + m₂✝)) C.Ψ, ((C.a σ) n✝) C.Ψ⟫ = ∑ σ, ⟪((C.a σ) m₁✝) C.Ψ, ((C.a σ) n✝) C.Ψ⟫ + ∑ σ, ⟪((C.a σ) m₂✝) C.Ψ, ((C.a σ) n✝) C.Ψ⟫ -/ simp only [map_add, LinearMap.add_apply, inner_add_left, sum_add_distrib])
  (by intros; /-> c✝ : ℝ;  m✝ n✝ : V  ⊢ ∑ σ, ⟪((C.a σ) (c✝ • m✝)) C.Ψ, ((C.a σ) n✝) C.Ψ⟫ = c✝ • ∑ σ, ⟪((C.a σ) m✝) C.Ψ, ((C.a σ) n✝) C.Ψ⟫ -/ simp only [map_smul, LinearMap.smul_apply, real_inner_smul_left, mul_sum, smul_eq_mul])
  (by intros; /-> m✝ n₁✝ n₂✝ : V  ⊢ ∑ σ, ⟪((C.a σ) m✝) C.Ψ, ((C.a σ) (n₁✝ + n₂✝)) C.Ψ⟫ = ∑ σ, ⟪((C.a σ) m✝) C.Ψ, ((C.a σ) n₁✝) C.Ψ⟫ + ∑ σ, ⟪((C.a σ) m✝) C.Ψ, ((C.a σ) n₂✝) C.Ψ⟫ -/ simp only [map_add, LinearMap.add_apply, inner_add_right, sum_add_distrib])
  (by intros; /-> c✝ : ℝ;  m✝ n✝ : V  ⊢ ∑ σ, ⟪((C.a σ) m✝) C.Ψ, ((C.a σ) (c✝ • n✝)) C.Ψ⟫ = c✝ • ∑ σ, ⟪((C.a σ) m✝) C.Ψ, ((C.a σ) n✝) C.Ψ⟫ -/ simp only [map_smul, LinearMap.smul_apply, real_inner_smul_right, mul_sum, smul_eq_mul])

noncomputable def Γ' (f g : V) : Bi V :=
  LinearMap.mk₂ ℝ (fun h k => ∑ σ, ∑ τ, ⟪C.a τ g (C.a σ f C.Ψ), C.a τ k (C.a σ h C.Ψ)⟫)
  (by intros; /-> ⊢ ∑ σ, ∑ τ, ⟪((C.a τ) g) (((C.a σ) f) C.Ψ), ((C.a τ) n✝) (((C.a σ) (m₁✝ + m₂✝)) C.Ψ)⟫ = ∑ σ, ∑ τ, ⟪((C.a τ) g) (((C.a σ) f) C.Ψ), ((C.a τ) n✝) (((C.a σ) m₁✝) C.Ψ)⟫ + ∑ σ, ∑ τ, ⟪((C.a τ) g) (((C.a σ) f) C.Ψ), ((C.a τ) n✝) (((C.a σ) m₂✝) C.Ψ)⟫ -/ simp only [map_add, LinearMap.add_apply, inner_add_right, sum_add_distrib])
  (by intros; /-> c✝ : ℝ  ⊢ ∑ σ, ∑ τ, ⟪((C.a τ) g) (((C.a σ) f) C.Ψ), ((C.a τ) n✝) (((C.a σ) (c✝ • m✝)) C.Ψ)⟫ = c✝ • ∑ σ, ∑ τ, ⟪((C.a τ) g) (((C.a σ) f) C.Ψ), ((C.a τ) n✝) (((C.a σ) m✝) C.Ψ)⟫ -/ simp only [map_smul, LinearMap.smul_apply, real_inner_smul_right, mul_sum, smul_eq_mul])
  (by intros; /-> ⊢ ∑ σ, ∑ τ, ⟪((C.a τ) g) (((C.a σ) f) C.Ψ), ((C.a τ) (n₁✝ + n₂✝)) (((C.a σ) m✝) C.Ψ)⟫ = ∑ σ, ∑ τ, ⟪((C.a τ) g) (((C.a σ) f) C.Ψ), ((C.a τ) n₁✝) (((C.a σ) m✝) C.Ψ)⟫ + ∑ σ, ∑ τ, ⟪((C.a τ) g) (((C.a σ) f) C.Ψ), ((C.a τ) n₂✝) (((C.a σ) m✝) C.Ψ)⟫ -/ simp only [map_add, LinearMap.add_apply, inner_add_right, sum_add_distrib])
  (by intros; /-> c✝ : ℝ  ⊢ ∑ σ, ∑ τ, ⟪((C.a τ) g) (((C.a σ) f) C.Ψ), ((C.a τ) (c✝ • n✝)) (((C.a σ) m✝) C.Ψ)⟫ = c✝ • ∑ σ, ∑ τ, ⟪((C.a τ) g) (((C.a σ) f) C.Ψ), ((C.a τ) n✝) (((C.a σ) m✝) C.Ψ)⟫ -/ simp only [map_smul, LinearMap.smul_apply, real_inner_smul_right, mul_sum, smul_eq_mul])

noncomputable def Γ : V →ₗ[ℝ] V →ₗ[ℝ] Bi V := LinearMap.mk₂ ℝ C.Γ'
  (by intros; ext; /-> m₁✝ m₂✝ n✝ x✝ y✝ : V  ⊢ ((C.Γ' (m₁✝ + m₂✝) n✝) x✝) y✝ = ((C.Γ' m₁✝ n✝ + C.Γ' m₂✝ n✝) x✝) y✝ -/ simp only [Γ', LinearMap.mk₂_apply, map_add, LinearMap.add_apply, inner_add_left, sum_add_distrib])
  (by intros; ext; /-> c✝ : ℝ;  m✝ n✝ x✝ y✝ : V  ⊢ ((C.Γ' (c✝ • m✝) n✝) x✝) y✝ = ((c✝ • C.Γ' m✝ n✝) x✝) y✝ -/ simp only [Γ', LinearMap.mk₂_apply, map_smul, LinearMap.smul_apply, real_inner_smul_left, mul_sum, smul_eq_mul])
  (by intros; ext; /-> m✝ n₁✝ n₂✝ x✝ y✝ : V  ⊢ ((C.Γ' m✝ (n₁✝ + n₂✝)) x✝) y✝ = ((C.Γ' m✝ n₁✝ + C.Γ' m✝ n₂✝) x✝) y✝ -/ simp only [Γ', LinearMap.mk₂_apply, map_add, LinearMap.add_apply, inner_add_left, sum_add_distrib])
  (by intros; ext; /-> c✝ : ℝ;  m✝ n✝ x✝ y✝ : V  ⊢ ((C.Γ' m✝ (c✝ • n✝)) x✝) y✝ = ((c✝ • C.Γ' m✝ n✝) x✝) y✝ -/ simp only [Γ', LinearMap.mk₂_apply, map_smul, LinearMap.smul_apply, real_inner_smul_left, mul_sum, smul_eq_mul])

theorem γ_eq (f g) : C.γ f g = ∑ σ, ⟪C.a σ f C.Ψ, C.a σ g C.Ψ⟫ := rfl
theorem Γ_eq (f g h k) : C.Γ f g h k = ∑ σ, ∑ τ, ⟪C.a τ g (C.a σ f C.Ψ), C.a τ k (C.a σ h C.Ψ)⟫ := rfl
theorem γ_comm (f g) : C.γ f g = C.γ g f := by
  rw [γ_eq, γ_eq]; /-> ⊢ ∑ σ, ⟪((C.a σ) f) C.Ψ, ((C.a σ) g) C.Ψ⟫ = ∑ σ, ⟪((C.a σ) g) C.Ψ, ((C.a σ) f) C.Ψ⟫ -/ exact sum_congr rfl fun _ _ => real_inner_comm ..
theorem Γ_comm (f g h k) : C.Γ f g h k = C.Γ h k f g := by
  rw [Γ_eq, Γ_eq]; /-> ⊢ ∑ σ, ∑ τ, ⟪((C.a τ) g) (((C.a σ) f) C.Ψ), ((C.a τ) k) (((C.a σ) h) C.Ψ)⟫ = ∑ σ, ∑ τ, ⟪((C.a τ) k) (((C.a σ) h) C.Ψ), ((C.a τ) g) (((C.a σ) f) C.Ψ)⟫ -/ exact sum_congr rfl fun _ _ => sum_congr rfl fun _ _ => real_inner_comm ..
theorem Γ_swap (f g h k) : C.Γ f g h k = C.Γ g f k h := by
  rw [Γ_eq, Γ_eq, sum_comm]
  --> ⊢ ∑ y, ∑ x, ⟪((C.a y) g) (((C.a x) f) C.Ψ), ((C.a y) k) (((C.a x) h) C.Ψ)⟫ = ∑ σ, ∑ τ, ⟪((C.a τ) f) (((C.a σ) g) C.Ψ), ((C.a τ) h) (((C.a σ) k) C.Ψ)⟫
  refine sum_congr rfl fun σ _ => sum_congr rfl fun τ _ => ?_
  --> σ : Fin 2;  x✝¹ : σ ∈ univ;  τ : Fin 2;  x✝ : τ ∈ univ
  --> ⊢ ⟪((C.a σ) g) (((C.a τ) f) C.Ψ), ((C.a σ) k) (((C.a τ) h) C.Ψ)⟫ = …
  rw [C.aa σ τ g, C.aa σ τ k, inner_neg_neg]

theorem adj' (σ f x y) : ⟪y, C.c σ f x⟫ = ⟪C.a σ f y, x⟫ := by
  rw [real_inner_comm, C.adj, real_inner_comm]

theorem cc (σ τ f g x y) : ⟪C.c σ f x, C.c τ g y⟫ =
    (if σ = τ then ov f g else 0) * ⟪x, y⟫ - ⟪C.a τ g x, C.a σ f y⟫ := by
  rw [C.adj, C.ac, inner_sub_right, real_inner_smul_right, adj']

theorem a_self (σ f x y) : ⟪C.a σ f (C.a σ f x), y⟫ = 0 := by
  have := congrArg (⟪·, y⟫) (C.aa σ σ f f x)
  --> this : ⟪((C.a σ) f) (((C.a σ) f) x), y⟫ = ⟪-((C.a σ) f) (((C.a σ) f) x), y⟫
  simp only [inner_neg_left] at this; /-> this : ⟪((C.a σ) f) (((C.a σ) f) x), y⟫ = -⟪((C.a σ) f) (((C.a σ) f) x), y⟫ -/ linarith

theorem γ_le (f) : C.γ f f ≤ 2 * ov f f := by
  have h (σ) := real_inner_self_nonneg (x := C.c σ f C.Ψ)
  --> h : ∀ (σ : Fin 2), 0 ≤ ⟪((C.c σ) f) C.Ψ, ((C.c σ) f) C.Ψ⟫
  simp only [cc, C.normal, if_true] at h
  --> h : ∀ (σ : Fin 2), 0 ≤ (ov f) f * 1 - ⟪((C.a σ) f) C.Ψ, ((C.a σ) f) C.Ψ⟫
  rw [γ_eq, Fin.sum_univ_two]; /-> ⊢ ⟪((C.a 0) f) C.Ψ, ((C.a 0) f) C.Ψ⟫ + ⟪((C.a 1) f) C.Ψ, ((C.a 1) f) C.Ψ⟫ ≤ 2 * (ov f) f -/ linarith [h 0, h 1]

theorem ph (σ τ ρ υ p q r s) : ⟪C.c σ p (C.a τ q C.Ψ), C.c ρ r (C.a υ s C.Ψ)⟫ =
    (if σ = ρ then ov p r else 0) * ⟪C.a τ q C.Ψ, C.a υ s C.Ψ⟫ +
      ⟪C.a ρ r (C.a τ q C.Ψ), C.a υ s (C.a σ p C.Ψ)⟫ := by
  rw [cc, C.aa σ υ p s, inner_neg_right, sub_neg_eq_add]

theorem singlet (p q r s) : ∑ σ, ∑ τ, ⟪C.c σ p (C.a σ q C.Ψ), C.c τ r (C.a τ s C.Ψ)⟫ =
    ov p r * C.γ q s + C.Γ q r p s := by
  simp [ph, γ_eq, Γ_eq]; ring

theorem allG (p q r s) : ∑ σ, ∑ τ, ⟪C.c σ p (C.a τ q C.Ψ), C.c σ r (C.a τ s C.Ψ)⟫ =
    2 * ov p r * C.γ q s - C.Γ q r s p := by
  simp [cc, γ_eq, Γ_eq]; ring

theorem hh (σ τ ρ υ p q r s x y) : ⟪C.c σ p (C.c τ q x), C.c ρ r (C.c υ s y)⟫ =
    ((if σ = ρ then ov p r else 0) * (if τ = υ then ov q s else 0) -
      (if σ = υ then ov p s else 0) * (if τ = ρ then ov q r else 0)) * ⟪x, y⟫
    - (if σ = ρ then ov p r else 0) * ⟪C.a υ s x, C.a τ q y⟫ - (if τ = υ then ov q s else 0) * ⟪C.a ρ r x, C.a σ p y⟫
    + (if σ = υ then ov p s else 0) * ⟪C.a ρ r x, C.a τ q y⟫ + (if τ = ρ then ov q r else 0) * ⟪C.a υ s x, C.a σ p y⟫
    + ⟪C.a υ s (C.a ρ r x), C.a τ q (C.a σ p y)⟫ := by
  simp only [C.adj, C.ac, map_sub, map_smul, inner_sub_right, real_inner_smul_right]
  simp only [adj']; ring

theorem holes (p q r s) : ∑ σ, ∑ τ, ⟪C.c σ p (C.c τ q C.Ψ), C.c σ r (C.c τ s C.Ψ)⟫ =
    C.Γ p q r s + 4 * ov p r * ov q s - 2 * ov p s * ov q r - 2 * ov p r * C.γ s q - 2 * ov q s * C.γ r p
      + ov p s * C.γ r q + ov q r * C.γ s p := by
  rw [Γ_comm]
  --> ⊢ … = (((C.Γ r) s) p) q + 4 * (ov p) r * (ov q) s - 2 * (ov p) s * (ov q) r - 2 * (ov p) r * (C.γ s) q - 2 * (ov q) s * (C.γ r) p + (ov p) s * (C.γ r) q + (ov q) r * (C.γ s) p
  simp only [hh, C.normal]
  simp [γ_eq, Γ_eq]; ring

def t (σ : Fin 2) (g i j : V) : F := ∑ τ, C.c τ g (C.a τ j (C.a σ i C.Ψ))
def t' (σ : Fin 2) (g i j : V) : F := ∑ τ, C.c σ i (C.c τ j (C.a τ g C.Ψ))

theorem t_a (x g i j) : ∑ σ, ⟪C.a σ x C.Ψ, C.t σ g i j⟫ = C.Γ x g i j := by
  simp only [t, inner_sum, adj', Γ_eq]

theorem t_c (y g i j) : ∑ σ, ⟪C.t' σ g i j, C.c σ y C.Ψ⟫ =
    2 * ov i y * C.γ g j - ov j y * C.γ g i - C.Γ y g i j := by
  simp only [t', sum_inner, C.adj, C.ac, map_sub, map_smul, inner_sub_right, real_inner_smul_right]
  --> ⊢ ∑ σ, ∑ x, ((if True then (ov i) y else 0) * ⟪((C.a x) g) C.Ψ, ((C.a x) j) C.Ψ⟫ - ((if x = σ then (ov j) y else 0) * ⟪((C.a x) g) C.Ψ, ((C.a σ) i) C.Ψ⟫ - ⟪((C.a x) g) C.Ψ, ((C.c σ) y) (((C.a x) j) (((C.a σ) i) C.Ψ))⟫)) = …
  simp only [adj', C.aa _ _ y g]
  --> ⊢ ∑ x, ∑ x_1, ((if True then (ov i) y else 0) * ⟪((C.a x_1) g) C.Ψ, ((C.a x_1) j) C.Ψ⟫ - ((if x_1 = x then (ov j) y else 0) * ⟪((C.a x_1) g) C.Ψ, ((C.a x) i) C.Ψ⟫ - ⟪-((C.a x_1) g) (((C.a x) y) C.Ψ), ((C.a x_1) j) (((C.a x) i) C.Ψ)⟫)) = …
  simp [γ_eq, Γ_eq]; ring

theorem t_t (g i j h k l) : ∑ σ, (⟪C.t σ g i j, C.t σ h k l⟫ + ⟪C.t' σ g i j, C.t' σ h k l⟫) =
    ov g h * C.Γ i j k l + (2 * ov i k * ov j l - ov i l * ov j k) * C.γ g h + 2 * ov i k * C.Γ g l j h
      - ov j l * C.Γ g k h i - ov i l * C.Γ g k j h - ov j k * C.Γ g l i h := by
  have e (σ τ υ) : ⟪C.a υ l (C.a σ k (C.a τ g C.Ψ)), C.a τ j (C.a σ i (C.a υ h C.Ψ))⟫ =
      ⟪C.a υ h (C.a τ j (C.a σ i C.Ψ)), C.a τ g (C.a υ l (C.a σ k C.Ψ))⟫ := by
    rw [real_inner_comm, C.aa σ τ k g, C.aa σ υ i h, map_neg, map_neg, C.aa υ τ l g, C.aa τ υ j h, neg_neg, neg_neg]
  simp only [t, t', sum_inner, inner_sum, hh, e]
  simp only [cc, Γ_eq, γ_eq, C.aa _ _ j h, C.aa _ _ i h]
  simp; ring

variable {m : ℕ} {S : ℕ → V}

def Orth (ov : Bi V) (m : ℕ) (S : ℕ → V) : Prop := ∀ i j : Fin m, ov (S i) (S j) = if i = j then 1 else 0

def T (m : ℕ) (S : ℕ → V) (σ : Fin 2) (g : ℕ → ℕ → V) : F := ∑ i ∈ range m, ∑ j ∈ range m, C.t σ (g i j) (S i) (S j)

theorem T_a (x g) : ∑ σ, ⟪C.a σ x C.Ψ, C.T m S σ g⟫ = ∑ i ∈ range m, ∑ j ∈ range m, C.Γ x (g i j) (S i) (S j) := by
  simp only [T, inner_sum, ← t_a]; /-> ⊢ ∑ σ, ∑ x_1 ∈ range m, ∑ i ∈ range m, ⟪((C.a σ) x) C.Ψ, C.t σ (g x_1 i) (S x_1) (S i)⟫ = ∑ x_1 ∈ range m, ∑ x_2 ∈ range m, ∑ σ, ⟪((C.a σ) x) C.Ψ, C.t σ (g x_1 x_2) (S x_1) (S x_2)⟫ -/ sums [1, 2, 0]

theorem T_lc (σ n c) (g : ℕ → ℕ → ℕ → V) :
    lc n c (fun a => C.T m S σ (g a)) = C.T m S σ fun i j => lc n c fun a => g a i j := by
  simp only [T, t, lc, map_sum, map_smul, LinearMap.sum_apply, LinearMap.smul_apply, smul_sum]
  --> ⊢ ∑ i ∈ range n, ∑ x ∈ range m, ∑ x_1 ∈ range m, ∑ x_2, c i • ((C.c x_2) (g i x x_1)) (((C.a x_2) (S x_1)) (((C.a σ) (S x)) C.Ψ)) = ∑ x ∈ range m, ∑ j ∈ range m, ∑ x_1, ∑ x_2 ∈ range n, c x_2 • ((C.c x_1) (g x_2 x j)) (((C.a x_1) (S j)) (((C.a σ) (S x)) C.Ψ))
  sum_perm [1, 2, 3, 0]; /-> ⊢ ∑ x ∈ range m, ∑ x_1 ∈ range m, ∑ y, ∑ x_2 ∈ range n, c x_2 • ((C.c y) (g x_2 x x_1)) (((C.a y) (S x_1)) (((C.a σ) (S x)) C.Ψ)) = … -/ rfl

noncomputable def rem (m : ℕ) (S : ℕ → V) (A B : ℕ → V) : ℝ :=
  ∑ j ∈ range m, (2 * C.γ (A j) (A j) - C.γ (A j) (B j)) + ∑ j ∈ range m, ∑ l ∈ range m,
    (2 * C.Γ (A j) (S l) (S j) (A l) - C.Γ (B j) (S l) (B l) (S j) - C.Γ (A j) (S l) (S j) (B l)
      - C.Γ (B j) (S l) (S j) (A l))

theorem master (hS : Orth ov m S) (g : ℕ → ℕ → V) (y : V) : ∑ σ, ⟪C.T m S σ g, C.T m S σ g⟫ ≤
    2 * ov y y - C.γ y y + 2 * ∑ i ∈ range m, ∑ j ∈ range m, (2 * ov (S i) y * C.γ (g i j) (S j)
      - ov (S j) y * C.γ (g i j) (S i) - C.Γ y (g i j) (S i) (S j))
    + (∑ i ∈ range m, ∑ j ∈ range m, ∑ k ∈ range m, ∑ l ∈ range m, ov (g i j) (g k l) * C.Γ (S i) (S j) (S k) (S l)
    + ∑ i ∈ range m, C.rem m S (g i) fun j => g j i) := by
  let T' (σ) : F := ∑ i ∈ range m, ∑ j ∈ range m, C.t' σ (g i j) (S i) (S j)
  have h0 : 0 ≤ ∑ σ, ⟪T' σ + C.c σ y C.Ψ, T' σ + C.c σ y C.Ψ⟫ := sum_nonneg fun _ _ => real_inner_self_nonneg
  simp only [real_inner_add_add_self, sum_add_distrib, ← mul_sum] at h0
  --> h0 : 0 ≤ ∑ x, ⟪T' x, T' x⟫ + 2 * ∑ i, ⟪T' i, ((C.c i) y) C.Ψ⟫ + ∑ x, ⟪((C.c x) y) C.Ψ, ((C.c x) y) C.Ψ⟫
  have h1 : ∑ σ, ⟪C.c σ y C.Ψ, C.c σ y C.Ψ⟫ = 2 * ov y y - C.γ y y := by
    simp only [cc, C.normal, if_true, γ_eq, Fin.sum_univ_two]; /-> ⊢ (ov y) y * 1 - ⟪((C.a 0) y) C.Ψ, ((C.a 0) y) C.Ψ⟫ + ((ov y) y * 1 - ⟪((C.a 1) y) C.Ψ, ((C.a 1) y) C.Ψ⟫) = 2 * (ov y) y - (⟪((C.a 0) y) C.Ψ, ((C.a 0) y) C.Ψ⟫ + ⟪((C.a 1) y) C.Ψ, ((C.a 1) y) C.Ψ⟫) -/ ring
  have h2 : ∑ σ, ⟪T' σ, C.c σ y C.Ψ⟫ = ∑ i ∈ range m, ∑ j ∈ range m, (2 * ov (S i) y * C.γ (g i j) (S j)
      - ov (S j) y * C.γ (g i j) (S i) - C.Γ y (g i j) (S i) (S j)) := by
    simp only [T', sum_inner, ← t_c]; /-> ⊢ ∑ x, ∑ x_1 ∈ range m, ∑ i ∈ range m, ⟪C.t' x (g x_1 i) (S x_1) (S i), ((C.c x) y) C.Ψ⟫ = ∑ x ∈ range m, ∑ x_1 ∈ range m, ∑ σ, ⟪C.t' σ (g x x_1) (S x) (S x_1), ((C.c σ) y) C.Ψ⟫ -/ sums [1, 2, 0]
  have h3 : ∑ σ, ⟪C.T m S σ g, C.T m S σ g⟫ + ∑ σ, ⟪T' σ, T' σ⟫ = ∑ i ∈ range m, ∑ j ∈ range m, ∑ k ∈ range m,
      ∑ l ∈ range m, ∑ σ, (⟪C.t σ (g i j) (S i) (S j), C.t σ (g k l) (S k) (S l)⟫ +
        ⟪C.t' σ (g i j) (S i) (S j), C.t' σ (g k l) (S k) (S l)⟫) := by
    simp only [T, T', sum_inner]; simp only [inner_sum, ← sum_add_distrib]; /-> ⊢ ∑ x, ∑ x_1 ∈ range m, ∑ x_2 ∈ range m, ∑ x_3 ∈ range m, ∑ x_4 ∈ range m, (⟪C.t x (g x_1 x_2) (S x_1) (S x_2), C.t x (g x_3 x_4) (S x_3) (S x_4)⟫ + ⟪C.t' x (g x_1 x_2) (S x_1) (S x_2), C.t' x (g x_3 x_4) (S x_3) (S x_4)⟫) = … -/ sums [1, 2, 3, 4, 0]
  suffices h4 : ∑ σ, ⟪C.T m S σ g, C.T m S σ g⟫ + ∑ σ, ⟪T' σ, T' σ⟫ = ∑ i ∈ range m, ∑ j ∈ range m, ∑ k ∈ range m,
      ∑ l ∈ range m, ov (g i j) (g k l) * C.Γ (S i) (S j) (S k) (S l) + ∑ i ∈ range m, C.rem m S (g i) fun j => g j i by
    --> h4 : ∑ σ, ⟪C.T m S σ g, C.T m S σ g⟫ + ∑ σ, ⟪T' σ, T' σ⟫ = ∑ i ∈ range m, ∑ j ∈ range m, ∑ k ∈ range m, ∑ l ∈ range m, (ov (g i j)) (g k l) * (((C.Γ (S i)) (S j)) (S k)) (S l) + ∑ i ∈ range m, C.rem m S (g i) fun j => g j i
    linarith
  rw [h3]
  --> ⊢ ∑ i ∈ range m, ∑ j ∈ range m, ∑ k ∈ range m, ∑ l ∈ range m, ∑ σ, (⟪C.t σ (g i j) (S i) (S j), C.t σ (g k l) (S k) (S l)⟫ + ⟪C.t' σ (g i j) (S i) (S j), C.t' σ (g k l) (S k) (S l)⟫) = …
  simp only [t_t]
  simp only [rem, Finset.sum_range, hS _ _, sub_mul, sum_add_distrib, sum_sub_distrib]
  simp
  rw [sum_comm (f := fun i j : Fin m => ∑ l : Fin m, C.Γ (g i j) (S l) (g l j) (S i)),
    sum_comm (f := fun i j : Fin m => ∑ l : Fin m, C.Γ (g i j) (S l) (S i) (g j l))]
  ring

def X (m : ℕ) (S : ℕ → V) (σ τ : Fin 2) (A : ℕ → V) : F := ∑ j ∈ range m, C.c σ (S j) (C.a τ (A j) C.Ψ)

theorem X_singlet (hS : Orth ov m S) (A B : ℕ → V) : ∑ σ, ∑ τ, ⟪C.X m S σ σ A, C.X m S τ τ B⟫ =
    ∑ j ∈ range m, C.γ (A j) (B j) + ∑ j ∈ range m, ∑ l ∈ range m, C.Γ (A j) (S l) (S j) (B l) := by
  simp only [X, sum_inner]; simp only [inner_sum]; sum_perm [2, 3, 0, 1]
  --> ⊢ ∑ x ∈ range m, ∑ y ∈ range m, ∑ x_1, ∑ x_2, ⟪((C.c x_1) (S x)) (((C.a x_1) (A x)) C.Ψ), ((C.c x_2) (S y)) (((C.a x_2) (B y)) C.Ψ)⟫ = …
  simp only [singlet, Finset.sum_range, hS _ _, sum_add_distrib]; /-> ⊢ ∑ x, ∑ x_1, (if x = x_1 then 1 else 0) * (C.γ (A ↑x)) (B ↑x_1) + ∑ i, ∑ i_1, (((C.Γ (A ↑i)) (S ↑i_1)) (S ↑i)) (B ↑i_1) = ∑ i, (C.γ (A ↑i)) (B ↑i) + ∑ i, ∑ i_1, (((C.Γ (A ↑i)) (S ↑i_1)) (S ↑i)) (B ↑i_1) -/ simp

theorem X_all (hS : Orth ov m S) (A B : ℕ → V) : ∑ σ, ∑ τ, ⟪C.X m S σ τ A, C.X m S σ τ B⟫ =
    2 * ∑ j ∈ range m, C.γ (A j) (B j) - ∑ j ∈ range m, ∑ l ∈ range m, C.Γ (A j) (S l) (B l) (S j) := by
  simp only [X, sum_inner]; simp only [inner_sum]; sum_perm [2, 3, 0, 1]
  --> ⊢ ∑ x ∈ range m, ∑ y ∈ range m, ∑ x_1, ∑ x_2, ⟪((C.c x_1) (S x)) (((C.a x_2) (A x)) C.Ψ), ((C.c x_1) (S y)) (((C.a x_2) (B y)) C.Ψ)⟫ = …
  simp only [allG, Finset.sum_range, hS _ _, sum_sub_distrib]; /-> ⊢ ∑ x, ∑ x_1, (2 * if x = x_1 then 1 else 0) * (C.γ (A ↑x)) (B ↑x_1) - ∑ i, ∑ i_1, (((C.Γ (A ↑i)) (S ↑i_1)) (B ↑i_1)) (S ↑i) = 2 * ∑ i, (C.γ (A ↑i)) (B ↑i) - ∑ i, ∑ i_1, (((C.Γ (A ↑i)) (S ↑i_1)) (B ↑i_1)) (S ↑i) -/ simp [mul_sum]

theorem X_le (hS : Orth ov m S) {Λ Z : ℕ → ℕ → ℝ} (h : U.Inv m Λ Z) (h1 : ∑ j ∈ range m, Λ j j ≤ 1) (σ τ A) :
    ⟪C.X m S σ τ A, C.X m S σ τ A⟫ ≤ ∑ l ∈ range m, ∑ j ∈ range m, Z l j * ⟪C.a τ (A l) C.Ψ, C.a τ (A j) C.Ψ⟫ := by
  set Φ := C.X m S σ τ A with hΦ
  --> ⊢ ⟪Φ, Φ⟫ ≤ ∑ l ∈ range m, ∑ j ∈ range m, Z l j * ⟪((C.a τ) (A l)) C.Ψ, ((C.a τ) (A j)) C.Ψ⟫
  have a := h.le (fun j => -C.a σ (S j) Φ) fun j => C.a τ (A j) C.Ψ
  --> a : 0 ≤ ∑ i ∈ range m, ∑ j ∈ range m, Λ i j * ⟪-((C.a σ) (S i)) Φ, -((C.a σ) (S j)) Φ⟫ + 2 * ∑ i ∈ range m, ⟪-((C.a σ) (S i)) Φ, ((C.a τ) (A i)) C.Ψ⟫ + ∑ i ∈ range m, ∑ j ∈ range m, Z i j * ⟪((C.a τ) (A i)) C.Ψ, ((C.a τ) (A j)) C.Ψ⟫
  have b := h.le (fun j => C.c σ (S j) Φ) fun _ => 0
  --> b : 0 ≤ ∑ i ∈ range m, ∑ j ∈ range m, Λ i j * ⟪((C.c σ) (S i)) Φ, ((C.c σ) (S j)) Φ⟫ + 2 * ∑ i ∈ range m, ⟪((C.c σ) (S i)) Φ, 0⟫ + ∑ i ∈ range m, ∑ j ∈ range m, Z i j * ⟪0, 0⟫
  have e : ∑ j ∈ range m, ⟪C.a σ (S j) Φ, C.a τ (A j) C.Ψ⟫ = ⟪Φ, Φ⟫ := by
    simp only [← adj', ← inner_sum]; /-> ⊢ ⟪Φ, ∑ i ∈ range m, ((C.c σ) (S i)) (((C.a τ) (A i)) C.Ψ)⟫ = ⟪Φ, Φ⟫ -/ rfl
  have e2 : ∑ i ∈ range m, ∑ j ∈ range m, Λ i j * ⟪C.c σ (S i) Φ, C.c σ (S j) Φ⟫ =
      (∑ j ∈ range m, Λ j j) * ⟪Φ, Φ⟫ - ∑ i ∈ range m, ∑ j ∈ range m, Λ i j * ⟪C.a σ (S i) Φ, C.a σ (S j) Φ⟫ := by
    simp only [cc, if_true, Finset.sum_range, hS _ _, mul_sub, sum_sub_distrib]
    --> ⊢ ∑ x, ∑ x_1, Λ ↑x ↑x_1 * ((if x = x_1 then 1 else 0) * ⟪Φ, Φ⟫) - ∑ i, ∑ i_1, Λ ↑i ↑i_1 * ⟪((C.a σ) (S ↑i_1)) Φ, ((C.a σ) (S ↑i)) Φ⟫ = (∑ i, Λ ↑i ↑i) * ⟪Φ, Φ⟫ - ∑ i, ∑ i_1, Λ ↑i ↑i_1 * ⟪((C.a σ) (S ↑i)) Φ, ((C.a σ) (S ↑i_1)) Φ⟫
    congr 1
    --> ⊢ ∑ x, ∑ x_1, Λ ↑x ↑x_1 * ((if x = x_1 then 1 else 0) * ⟪Φ, Φ⟫) = (∑ i, Λ ↑i ↑i) * ⟪Φ, Φ⟫
    · simp [sum_mul]
    --> ⊢ ∑ i, ∑ i_1, Λ ↑i ↑i_1 * ⟪((C.a σ) (S ↑i_1)) Φ, ((C.a σ) (S ↑i)) Φ⟫ = ∑ i, ∑ i_1, Λ ↑i ↑i_1 * ⟪((C.a σ) (S ↑i)) Φ, ((C.a σ) (S ↑i_1)) Φ⟫
    · sum_in; /-> x✝¹ : Fin m;  a✝¹ : x✝¹ ∈ univ;  x✝ : Fin m;  a✝ : x✝ ∈ univ  ⊢ Λ ↑x✝¹ ↑x✝ * ⟪((C.a σ) (S ↑x✝)) Φ, ((C.a σ) (S ↑x✝¹)) Φ⟫ = Λ ↑x✝¹ ↑x✝ * ⟪((C.a σ) (S ↑x✝¹)) Φ, ((C.a σ) (S ↑x✝)) Φ⟫ -/ rw [real_inner_comm]
  simp only [inner_neg_neg] at a
  --> a : 0 ≤ ∑ x ∈ range m, ∑ x_1 ∈ range m, Λ x x_1 * ⟪((C.a σ) (S x)) Φ, ((C.a σ) (S x_1)) Φ⟫ + … + …
  simp only [inner_neg_left, sum_neg_distrib, e] at a
  --> a : 0 ≤ … + 2 * -⟪Φ, Φ⟫ + …
  simp only [inner_zero_right, mul_zero, sum_const_zero, add_zero, e2] at b
  --> b : 0 ≤ (∑ j ∈ range m, Λ j j) * ⟪Φ, Φ⟫ - ∑ i ∈ range m, ∑ j ∈ range m, Λ i j * ⟪((C.a σ) (S i)) Φ, ((C.a σ) (S j)) Φ⟫
  nlinarith [real_inner_self_nonneg (x := Φ)]

theorem rem_le (hS : Orth ov m S) {Λ Z : ℕ → ℕ → ℝ} (h : U.Inv m Λ Z) (h1 : ∑ j ∈ range m, Λ j j ≤ 1) (A B) :
    C.rem m S A B ≤ ∑ l ∈ range m, ∑ j ∈ range m, Z l j * C.γ ((4 : ℝ) • A l - (2 : ℝ) • B l) (A j) +
      ∑ l ∈ range m, ∑ j ∈ range m, Z l j * C.γ ((3 : ℝ) • B l - (2 : ℝ) • A l) (B j)
      - 2 * ∑ j ∈ range m, C.γ (B j) (B j) + ∑ j ∈ range m, C.γ (B j) (A j) := by
  have x := C.X_le hS h h1
  --> x : ∀ (σ τ : Fin 2) (A : ℕ → V), ⟪C.X m S σ τ A, C.X m S σ τ A⟫ ≤ ∑ l ∈ range m, ∑ j ∈ range m, Z l j * ⟪((C.a τ) (A l)) C.Ψ, ((C.a τ) (A j)) C.Ψ⟫
  have lin (σ τ) : C.X m S σ τ (fun j => (2 : ℝ) • A j - B j) = (2 : ℝ) • C.X m S σ τ A - C.X m S σ τ B := by
    simp [X, smul_sum]
  have x1 (σ) := x σ σ fun j => (2 : ℝ) • A j - B j
  --> x1 : ∀ (σ : Fin 2), ⟪C.X m S σ σ fun j => 2 • A j - B j, C.X m S σ σ fun j => 2 • A j - B j⟫ ≤ ∑ l ∈ range m, ∑ j ∈ range m, Z l j * ⟪((C.a σ) (2 • A l - B l)) C.Ψ, ((C.a σ) (2 • A j - B j)) C.Ψ⟫
  have two (D : ℕ → V) : ∑ l ∈ range m, ∑ j ∈ range m, Z l j * C.γ (D l) (D j) =
      ∑ l ∈ range m, ∑ j ∈ range m, Z l j * ⟪C.a 0 (D l) C.Ψ, C.a 0 (D j) C.Ψ⟫ +
      ∑ l ∈ range m, ∑ j ∈ range m, Z l j * ⟪C.a 1 (D l) C.Ψ, C.a 1 (D j) C.Ψ⟫ := by
    simp only [γ_eq, Fin.sum_univ_two, mul_add, sum_add_distrib]
  have e : ∑ l ∈ range m, ∑ j ∈ range m, Z l j * C.γ ((4 : ℝ) • A l - (2 : ℝ) • B l) (A j) +
      ∑ l ∈ range m, ∑ j ∈ range m, Z l j * C.γ ((3 : ℝ) • B l - (2 : ℝ) • A l) (B j) =
      ∑ l ∈ range m, ∑ j ∈ range m, Z l j * C.γ ((2 : ℝ) • A l - B l) ((2 : ℝ) • A j - B j) +
      2 * ∑ l ∈ range m, ∑ j ∈ range m, Z l j * C.γ (B l) (B j) := by
    simp only [mul_sum, ← sum_add_distrib]; sum_in; simp; /-> a✝¹ : x✝¹ ∈ range m;  a✝ : x✝ ∈ range m  ⊢ Z x✝¹ x✝ * (4 * (C.γ (A x✝¹)) (A x✝) - 2 * (C.γ (B x✝¹)) (A x✝)) + Z x✝¹ x✝ * (3 * (C.γ (B x✝¹)) (B x✝) - 2 * (C.γ (A x✝¹)) (B x✝)) = Z x✝¹ x✝ * (2 * (2 * (C.γ (A x✝¹)) (A x✝) - (C.γ (A x✝¹)) (B x✝)) - (2 * (C.γ (B x✝¹)) (A x✝) - (C.γ (B x✝¹)) (B x✝))) + 2 * (Z x✝¹ x✝ * (C.γ (B x✝¹)) (B x✝)) -/ ring
  have a1 := C.X_singlet hS A A
  --> a1 : ∑ σ, ∑ τ, ⟪C.X m S σ σ A, C.X m S τ τ A⟫ = ∑ j ∈ range m, (C.γ (A j)) (A j) + ∑ j ∈ range m, ∑ l ∈ range m, (((C.Γ (A j)) (S l)) (S j)) (A l)
  have a2 := C.X_singlet hS A B
  --> a2 : ∑ σ, ∑ τ, ⟪C.X m S σ σ A, C.X m S τ τ B⟫ = ∑ j ∈ range m, (C.γ (A j)) (B j) + ∑ j ∈ range m, ∑ l ∈ range m, (((C.Γ (A j)) (S l)) (S j)) (B l)
  have a3 := C.X_singlet hS B A
  --> a3 : ∑ σ, ∑ τ, ⟪C.X m S σ σ B, C.X m S τ τ A⟫ = ∑ j ∈ range m, (C.γ (B j)) (A j) + ∑ j ∈ range m, ∑ l ∈ range m, (((C.Γ (B j)) (S l)) (S j)) (A l)
  have a4 := C.X_all hS B B
  --> a4 : ∑ σ, ∑ τ, ⟪C.X m S σ τ B, C.X m S σ τ B⟫ = 2 * ∑ j ∈ range m, (C.γ (B j)) (B j) - ∑ j ∈ range m, ∑ l ∈ range m, (((C.Γ (B j)) (S l)) (B l)) (S j)
  have s1 := real_inner_self_nonneg (x := C.X m S 0 0 (fun j => (2 : ℝ) • A j - B j) - C.X m S 1 1 fun j => (2 : ℝ) • A j - B j)
  --> s1 : 0 ≤ ⟪(C.X m S 0 0 fun j => 2 • A j - B j) - C.X m S 1 1 fun j => 2 • A j - B j, (C.X m S 0 0 fun j => 2 • A j - B j) - C.X m S 1 1 fun j => 2 • A j - B j⟫
  have s2 := real_inner_self_nonneg (x := C.X m S 0 0 B + C.X m S 1 1 B)
  --> s2 : 0 ≤ ⟪C.X m S 0 0 B + C.X m S 1 1 B, C.X m S 0 0 B + C.X m S 1 1 B⟫
  have s3 := add_le_add (x1 0) (x1 1)
  --> s3 : ⟪C.X m S 0 0 fun j => 2 • A j - B j, C.X m S 0 0 fun j => 2 • A j - B j⟫ + ⟪C.X m S 1 1 fun j => 2 • A j - B j, C.X m S 1 1 fun j => 2 • A j - B j⟫ ≤ ∑ l ∈ range m, ∑ j ∈ range m, Z l j * ⟪((C.a 0) (2 • A l - B l)) C.Ψ, ((C.a 0) (2 • A j - B j)) C.Ψ⟫ + ∑ l ∈ range m, ∑ j ∈ range m, Z l j * ⟪((C.a 1) (2 • A l - B l)) C.Ψ, ((C.a 1) (2 • A j - B j)) C.Ψ⟫
  rw [← two fun j => (2 : ℝ) • A j - B j] at s3
  --> s3 : … ≤ ∑ l ∈ range m, ∑ j ∈ range m, Z l j * (C.γ (2 • A l - B l)) (2 • A j - B j)
  rw [e, rem]
  --> ⊢ ∑ j ∈ range m, (2 * (C.γ (A j)) (A j) - (C.γ (A j)) (B j)) + ∑ j ∈ range m, ∑ l ∈ range m, (2 * (((C.Γ (A j)) (S l)) (S j)) (A l) - (((C.Γ (B j)) (S l)) (B l)) (S j) - (((C.Γ (A j)) (S l)) (S j)) (B l) - (((C.Γ (B j)) (S l)) (S j)) (A l)) ≤ ∑ l ∈ range m, ∑ j ∈ range m, Z l j * (C.γ (2 • A l - B l)) (2 • A j - B j) + 2 * ∑ l ∈ range m, ∑ j ∈ range m, Z l j * (C.γ (B l)) (B j) - … + ∑ j ∈ range m, (C.γ (B j)) (A j)
  simp only [Fin.sum_univ_two] at a1 a2 a3 a4
  --> a1 : ⟪C.X m S 0 0 A, C.X m S 0 0 A⟫ + ⟪C.X m S 0 0 A, C.X m S 1 1 A⟫ + (⟪C.X m S 1 1 A, C.X m S 0 0 A⟫ + ⟪C.X m S 1 1 A, C.X m S 1 1 A⟫) = …
  --> a2 : ⟪C.X m S 0 0 A, C.X m S 0 0 B⟫ + ⟪C.X m S 0 0 A, C.X m S 1 1 B⟫ + (⟪C.X m S 1 1 A, C.X m S 0 0 B⟫ + ⟪C.X m S 1 1 A, C.X m S 1 1 B⟫) = …
  --> a3 : ⟪C.X m S 0 0 B, C.X m S 0 0 A⟫ + ⟪C.X m S 0 0 B, C.X m S 1 1 A⟫ + (⟪C.X m S 1 1 B, C.X m S 0 0 A⟫ + ⟪C.X m S 1 1 B, C.X m S 1 1 A⟫) = …
  --> a4 : ⟪C.X m S 0 0 B, C.X m S 0 0 B⟫ + ⟪C.X m S 0 1 B, C.X m S 0 1 B⟫ + (⟪C.X m S 1 0 B, C.X m S 1 0 B⟫ + ⟪C.X m S 1 1 B, C.X m S 1 1 B⟫) = …
  simp only [lin, inner_sub_left, inner_sub_right, inner_add_left, inner_add_right, real_inner_smul_left,
    real_inner_smul_right] at s1 s2 s3
  --> s2 : 0 ≤ ⟪C.X m S 0 0 B, C.X m S 0 0 B⟫ + ⟪C.X m S 1 1 B, C.X m S 0 0 B⟫ + (⟪C.X m S 0 0 B, C.X m S 1 1 B⟫ + ⟪C.X m S 1 1 B, C.X m S 1 1 B⟫)
  --> s3 : 2 * (2 * ⟪C.X m S 0 0 A, C.X m S 0 0 A⟫) - 2 * ⟪C.X m S 0 0 B, C.X m S 0 0 A⟫ - (2 * ⟪C.X m S 0 0 A, C.X m S 0 0 B⟫ - ⟪C.X m S 0 0 B, C.X m S 0 0 B⟫) + (2 * (2 * ⟪C.X m S 1 1 A, C.X m S 1 1 A⟫) - 2 * ⟪C.X m S 1 1 B, C.X m S 1 1 A⟫ - (2 * ⟪C.X m S 1 1 A, C.X m S 1 1 B⟫ - ⟪C.X m S 1 1 B, C.X m S 1 1 B⟫)) ≤ …
  simp only [sum_sub_distrib, ← mul_sum]
  --> ⊢ 2 * ∑ i ∈ range m, (C.γ (A i)) (A i) - ∑ x ∈ range m, (C.γ (A x)) (B x) + (2 * ∑ i ∈ range m, ∑ i_1 ∈ range m, (((C.Γ (A i)) (S i_1)) (S i)) (A i_1) - ∑ x ∈ range m, ∑ x_1 ∈ range m, (((C.Γ (B x)) (S x_1)) (B x_1)) (S x) - ∑ x ∈ range m, ∑ x_1 ∈ range m, (((C.Γ (A x)) (S x_1)) (S x)) (B x_1) - ∑ x ∈ range m, ∑ x_1 ∈ range m, (((C.Γ (B x)) (S x_1)) (S x)) (A x_1)) ≤ …
  linarith [two B, x 0 0 B, x 0 1 B, x 1 0 B, x 1 1 B]

theorem T_le (hS : Orth ov m S) {Λ Z : ℕ → ℕ → ℝ} (h : U.Inv m Λ Z) (h1 : ∑ j ∈ range m, Λ j j ≤ 1) (g : ℕ → ℕ → V) :
    ∑ σ, ⟪C.T m S σ g, C.T m S σ g⟫ ≤
    ∑ i ∈ range m, ∑ j ∈ range m, ∑ k ∈ range m, ∑ l ∈ range m, ov (g i j) (g k l) * C.Γ (S i) (S j) (S k) (S l)
    + ∑ i ∈ range m, ∑ j ∈ range m, C.γ (lc m (fun l => Z l j) (fun l => (4 : ℝ) • g i l - (2 : ℝ) • g l i) +
      lc m (fun l => Z l i) (fun l => (3 : ℝ) • g l j - (2 : ℝ) • g j l) - (2 : ℝ) • g i j + g j i) (g i j) := by
  refine (C.master hS g 0).trans ?_
  --> ⊢ 2 * (ov 0) 0 - (C.γ 0) 0 + 2 * ∑ i ∈ range m, ∑ j ∈ range m, (2 * (ov (S i)) 0 * (C.γ (g i j)) (S j) - (ov (S j)) 0 * (C.γ (g i j)) (S i) - (((C.Γ 0) (g i j)) (S i)) (S j)) + (… + ∑ i ∈ range m, C.rem m S (g i) fun j => g j i) ≤ ∑ i ∈ range m, ∑ j ∈ range m, ∑ k ∈ range m, ∑ l ∈ range m, (ov (g i j)) (g k l) * (((C.Γ (S i)) (S j)) (S k)) (S l) + …
  simp only [map_zero, LinearMap.zero_apply, mul_zero, zero_mul, sub_zero, sum_const_zero, zero_add]
  gcongr 1
  --> ⊢ (∑ i ∈ range m, C.rem m S (g i) fun j => g j i) ≤ …
  refine (sum_le_sum fun i _ => C.rem_le hS h h1 _ _).trans_eq ?_
  --> ⊢ ∑ i ∈ range m, (∑ l ∈ range m, ∑ j ∈ range m, Z l j * (C.γ (4 • g i l - 2 • g l i)) (g i j) + ∑ l ∈ range m, ∑ j ∈ range m, Z l j * (C.γ (3 • g l i - 2 • g i l)) (g j i) - 2 * ∑ j ∈ range m, (C.γ (g j i)) (g j i) + ∑ j ∈ range m, (C.γ (g j i)) (g i j)) = …
  conv_rhs => simp only [map_add, LinearMap.add_apply]; rw [sum_lt fun i _ => sum_lt fun j _ => by
    --> i : ℕ;  x✝¹ : i < m;  j : ℕ;  x✝ : j < m
    --> ⊢ (C.γ (… - 2 • g i j)) (g i j) + (C.γ (g j i)) (g i j) = ?m.262 i j
    rw [map_sub, map_add, map_smul, LinearMap.sub_apply, LinearMap.add_apply, LinearMap.smul_apply, lc_l, lc_l]]
  --> ⊢ … = ∑ i ∈ range m, ∑ i_1 ∈ range m, (∑ i_2 ∈ range m, Z i_2 i_1 * (C.γ (4 • g i i_2 - 2 • g i_2 i)) (g i i_1) + ∑ i_2 ∈ range m, Z i_2 i * (C.γ (3 • g i_2 i_1 - 2 • g i_1 i_2)) (g i i_1) - 2 • (C.γ (g i i_1)) (g i i_1) + (C.γ (g i_1 i)) (g i i_1))
  simp only [sum_add_distrib, sum_sub_distrib, mul_sum, smul_eq_mul]
  congr 2
  --> ⊢ ∑ x ∈ range m, ∑ l ∈ range m, ∑ j ∈ range m, Z l j * (C.γ (4 • g x l - 2 • g l x)) (g x j) + ∑ x ∈ range m, ∑ l ∈ range m, ∑ j ∈ range m, Z l j * (C.γ (3 • g l x - 2 • g x l)) (g j x) = ∑ x ∈ range m, ∑ x_1 ∈ range m, ∑ i ∈ range m, Z i x_1 * (C.γ (4 • g x i - 2 • g i x)) (g x x_1) + ∑ x ∈ range m, ∑ x_1 ∈ range m, ∑ i ∈ range m, Z i x * (C.γ (3 • g i x_1 - 2 • g x_1 i)) (g x x_1)
  · congr 1
    --> ⊢ ∑ x ∈ range m, ∑ l ∈ range m, ∑ j ∈ range m, Z l j * (C.γ (4 • g x l - 2 • g l x)) (g x j) = ∑ x ∈ range m, ∑ x_1 ∈ range m, ∑ i ∈ range m, Z i x_1 * (C.γ (4 • g x i - 2 • g i x)) (g x x_1)
    · sums [0, 2, 1]
    --> ⊢ ∑ x ∈ range m, ∑ l ∈ range m, ∑ j ∈ range m, Z l j * (C.γ (3 • g l x - 2 • g x l)) (g j x) = ∑ x ∈ range m, ∑ x_1 ∈ range m, ∑ i ∈ range m, Z i x * (C.γ (3 • g i x_1 - 2 • g x_1 i)) (g x x_1)
    · sums [2, 0, 1]
  --> ⊢ ∑ x ∈ range m, ∑ i ∈ range m, 2 * (C.γ (g i x)) (g i x) = ∑ x ∈ range m, ∑ x_1 ∈ range m, 2 * (C.γ (g x x_1)) (g x x_1)
  · sums [1, 0]

theorem square {n : ℕ} {ε R : ℕ → ℕ → ℝ} (h : U.Inv n ε fun a b => ∑ α ∈ range n, R α a * R α b) (x : ℕ → V)
    (g : ℕ → ℕ → ℕ → V) : 0 ≤ tr C.γ n n ε x x + ∑ a ∈ range n, ∑ i ∈ range m, ∑ j ∈ range m, C.Γ (x a) (g a i j) (S i) (S j)
      + ∑ α ∈ range n, ∑ σ, ⟪C.T m S σ fun i j => lc n (fun a => R α a / 2) fun a => g a i j,
        C.T m S σ fun i j => lc n (fun a => R α a / 2) fun a => g a i j⟫ := by
  refine (sum_nonneg fun σ (_ : σ ∈ univ) => h.le (fun a => C.a σ (x a) C.Ψ) fun a => (2⁻¹ : ℝ) • C.T m S σ (g a)).trans_eq ?_
  --> ⊢ ∑ i, (∑ i_1 ∈ range n, ∑ j ∈ range n, ε i_1 j * ⟪((C.a i) (x i_1)) C.Ψ, ((C.a i) (x j)) C.Ψ⟫ + 2 * ∑ i_1 ∈ range n, ⟪((C.a i) (x i_1)) C.Ψ, 2⁻¹ • C.T m S i (g i_1)⟫ + ∑ i_1 ∈ range n, ∑ j ∈ range n, (∑ α ∈ range n, R α i_1 * R α j) * ⟪2⁻¹ • C.T m S i (g i_1), 2⁻¹ • C.T m S i (g j)⟫) = …
  simp only [sum_add_distrib, ← T_lc, ← T_a, tr, γ_eq, inner_lc_l, real_inner_smul_left, real_inner_smul_right]
  simp only [inner_lc_r, mul_sum, sum_mul]
  congr 1
  --> ⊢ ∑ x_1, ∑ i ∈ range n, ∑ j ∈ range n, ε i j * ⟪((C.a x_1) (x i)) C.Ψ, ((C.a x_1) (x j)) C.Ψ⟫ + ∑ x_1, ∑ i ∈ range n, 2 * (2⁻¹ * ⟪((C.a x_1) (x i)) C.Ψ, C.T m S x_1 (g i)⟫) = ∑ x_1 ∈ range n, ∑ x_2 ∈ range n, ∑ i, ε x_1 x_2 * ⟪((C.a i) (x x_1)) C.Ψ, ((C.a i) (x x_2)) C.Ψ⟫ + ∑ x_1 ∈ range n, ∑ σ, ⟪((C.a σ) (x x_1)) C.Ψ, C.T m S σ (g x_1)⟫
  · congr 1
    --> ⊢ ∑ x_1, ∑ i ∈ range n, ∑ j ∈ range n, ε i j * ⟪((C.a x_1) (x i)) C.Ψ, ((C.a x_1) (x j)) C.Ψ⟫ = ∑ x_1 ∈ range n, ∑ x_2 ∈ range n, ∑ i, ε x_1 x_2 * ⟪((C.a i) (x x_1)) C.Ψ, ((C.a i) (x x_2)) C.Ψ⟫
    · sums [1, 2, 0]
    --> ⊢ ∑ x_1, ∑ i ∈ range n, 2 * (2⁻¹ * ⟪((C.a x_1) (x i)) C.Ψ, C.T m S x_1 (g i)⟫) = ∑ x_1 ∈ range n, ∑ σ, ⟪((C.a σ) (x x_1)) C.Ψ, C.T m S σ (g x_1)⟫
    · sums [1, 0]
  --> ⊢ ∑ x, ∑ x_1 ∈ range n, ∑ x_2 ∈ range n, ∑ i ∈ range n, R i x_1 * R i x_2 * (2⁻¹ * (2⁻¹ * ⟪C.T m S x (g x_1), C.T m S x (g x_2)⟫)) = ∑ x ∈ range n, ∑ x_1, ∑ x_2 ∈ range n, ∑ i ∈ range n, R x x_2 / 2 * (R x i / 2 * ⟪C.T m S x_1 (g x_2), C.T m S x_1 (g i)⟫)
  · sums [3, 0, 1, 2]

noncomputable def G2 (m : ℕ) (S : ℕ → V) (W : ℕ → ℕ → ℕ → ℕ → ℝ) : ℝ :=
  ∑ p ∈ range m, ∑ q ∈ range m, ∑ r ∈ range m, ∑ s ∈ range m, W p q r s * C.Γ (S p) (S q) (S r) (S s)

theorem G2_add (A B : ℕ → ℕ → ℕ → ℕ → ℝ) : C.G2 m S (fun p q r s => A p q r s + B p q r s) = C.G2 m S A + C.G2 m S B := by
  simp only [G2, add_mul, sum_add_distrib]
theorem G2_sub (A B : ℕ → ℕ → ℕ → ℕ → ℝ) : C.G2 m S (fun p q r s => A p q r s - B p q r s) = C.G2 m S A - C.G2 m S B := by
  simp only [G2, sub_mul, sum_sub_distrib]
theorem G2_sum (n) (A : ℕ → ℕ → ℕ → ℕ → ℕ → ℝ) :
    C.G2 m S (fun p q r s => ∑ α ∈ range n, A α p q r s) = ∑ α ∈ range n, C.G2 m S (A α) := by
  simp only [G2, sum_mul]; /-> ⊢ ∑ x ∈ range m, ∑ x_1 ∈ range m, ∑ x_2 ∈ range m, ∑ x_3 ∈ range m, ∑ i ∈ range n, A i x x_1 x_2 x_3 * (((C.Γ (S x)) (S x_1)) (S x_2)) (S x_3) = ∑ α ∈ range n, ∑ p ∈ range m, ∑ q ∈ range m, ∑ r ∈ range m, ∑ s ∈ range m, A α p q r s * (((C.Γ (S p)) (S q)) (S r)) (S s) -/ sums [4, 0, 1, 2, 3]

theorem Orth.lc (hS : Orth ov m S) (c : ℕ → ℝ) {i} (hi : i < m) : ov (S i) (lc m c S) = c i := by
  have := hS ⟨i, hi⟩
  --> this : ∀ (j : Fin m), (ov (S ↑⟨i, hi⟩)) (S ↑j) = if ⟨i, hi⟩ = j then 1 else 0
  simp only at this
  --> this : ∀ (j : Fin m), (ov (S i)) (S ↑j) = if ⟨i, hi⟩ = j then 1 else 0
  simp [lc_r, Finset.sum_range, this]

theorem Orth.lclc (hS : Orth ov m S) (c d : ℕ → ℝ) : ov (U.lc m c S) (U.lc m d S) = ∑ i ∈ range m, c i * d i := by
  rw [lc_l]; /-> ⊢ ∑ i ∈ range m, c i * (ov (S i)) (U.lc m d S) = ∑ i ∈ range m, c i * d i -/ exact sum_lt fun i hi => by rw [hS.lc d hi]

theorem Γ1 (n c) (u : ℕ → V) (f g h) : C.Γ (lc n c u) f g h = ∑ i ∈ range n, c i * C.Γ (u i) f g h := by simp [lc]
theorem Γ2 (n c) (u : ℕ → V) (f g h) : C.Γ f (lc n c u) g h = ∑ i ∈ range n, c i * C.Γ f (u i) g h := by simp [lc]

theorem TS_le (hS : Orth ov m S) (u : ℕ → ℕ → ℕ → ℝ) (y : ℕ → ℝ) :
    ∑ σ, ⟪C.T m S σ fun i j => lc m (u i j) S, C.T m S σ fun i j => lc m (u i j) S⟫ ≤
    2 * ∑ i ∈ range m, y i * y i
    + tr C.γ m m (fun b d => ∑ i ∈ range m, ∑ j ∈ range m, u i j b * (2 * u i j d - u j i d)
      + ∑ i ∈ range m, y i * (4 * u i d b - 2 * u d i b) - y b * y d) S S
    + C.G2 m S (fun b l j d => ∑ i ∈ range m, (u b l i * u j d i + 2 * u i j b * u i l d - u d i b * u l i j
      - u i j b * u l i d - u j i b * u i l d) - 2 * y b * u j d l) := by
  refine (C.master hS _ (lc m y S)).trans_eq ?_
  rw [sum_lt fun i hi => sum_lt fun j hj => by rw [hS.lc y hi, hS.lc y hj]]
  have e1 : ∑ i ∈ range m, ∑ j ∈ range m, (2 * C.γ (lc m (u i j) S) (lc m (u i j) S) - C.γ (lc m (u i j) S) (lc m (u j i) S))
      = tr C.γ m m (fun b d => ∑ i ∈ range m, ∑ j ∈ range m, u i j b * (2 * u i j d - u j i d)) S S := by
    simp only [tr_sum, ← lc_lr, lc_sub, lc_mul, map_sub, map_smul, smul_eq_mul]
  have e2 : 2 * ∑ i ∈ range m, ∑ j ∈ range m, 2 * y i * C.γ (lc m (u i j) S) (S j)
      - 2 * ∑ i ∈ range m, ∑ j ∈ range m, y j * C.γ (lc m (u i j) S) (S i)
      = tr C.γ m m (fun b d => ∑ i ∈ range m, y i * (4 * u i d b - 2 * u d i b)) S S := by
    simp only [tr, lc_l, mul_sum, sum_mul, mul_sub, sub_mul, sum_sub_distrib]
    --> ⊢ ∑ x ∈ range m, ∑ x_1 ∈ range m, ∑ i ∈ range m, 2 * (2 * y x * (u x x_1 i * (C.γ (S i)) (S x_1))) - ∑ x ∈ range m, ∑ x_1 ∈ range m, ∑ i ∈ range m, 2 * (y x_1 * (u x x_1 i * (C.γ (S i)) (S x))) = ∑ x ∈ range m, ∑ x_1 ∈ range m, ∑ i ∈ range m, y i * (4 * u i x_1 x) * (C.γ (S x)) (S x_1) - ∑ x ∈ range m, ∑ x_1 ∈ range m, ∑ i ∈ range m, y i * (2 * u x_1 i x) * (C.γ (S x)) (S x_1)
    congr 1
    --> ⊢ ∑ x ∈ range m, ∑ x_1 ∈ range m, ∑ i ∈ range m, 2 * (2 * y x * (u x x_1 i * (C.γ (S i)) (S x_1))) = ∑ x ∈ range m, ∑ x_1 ∈ range m, ∑ i ∈ range m, y i * (4 * u i x_1 x) * (C.γ (S x)) (S x_1)
    · sums [2, 1, 0]
    --> ⊢ ∑ x ∈ range m, ∑ x_1 ∈ range m, ∑ i ∈ range m, 2 * (y x_1 * (u x x_1 i * (C.γ (S i)) (S x))) = ∑ x ∈ range m, ∑ x_1 ∈ range m, ∑ i ∈ range m, y i * (2 * u x_1 i x) * (C.γ (S x)) (S x_1)
    · sums [2, 0, 1]
  have e3 : 2 * ∑ i ∈ range m, ∑ j ∈ range m, C.Γ (lc m y S) (lc m (u i j) S) (S i) (S j) =
      C.G2 m S fun b l j d => 2 * y b * u j d l := by
    simp only [Γ1]; simp only [G2, Γ2, mul_sum]; /-> ⊢ ∑ x ∈ range m, ∑ x_1 ∈ range m, ∑ x_2 ∈ range m, ∑ i ∈ range m, 2 * (y x_2 * (u x x_1 i * (((C.Γ (S x_2)) (S i)) (S x)) (S x_1))) = ∑ x ∈ range m, ∑ x_1 ∈ range m, ∑ x_2 ∈ range m, ∑ x_3 ∈ range m, 2 * y x * u x_2 x_3 x_1 * (((C.Γ (S x)) (S x_1)) (S x_2)) (S x_3) -/ sums [2, 3, 0, 1]
  have e4 (v w : ℕ → ℕ → ℕ → ℝ) (t : ℝ) : ∑ i ∈ range m, ∑ j ∈ range m, ∑ l ∈ range m,
      t * C.Γ (lc m (v i j) S) (S l) (S j) (lc m (w i l) S) = C.G2 m S fun b l j d => ∑ i ∈ range m, t * v i j b * w i l d := by
    simp only [Γ1]; simp only [G2, lc_r, mul_sum, sum_mul]; /-> ⊢ ∑ x ∈ range m, ∑ x_1 ∈ range m, ∑ x_2 ∈ range m, ∑ x_3 ∈ range m, ∑ i ∈ range m, t * (v x x_1 x_3 * (w x x_2 i * (((C.Γ (S x_3)) (S x_2)) (S x_1)) (S i))) = ∑ x ∈ range m, ∑ x_1 ∈ range m, ∑ x_2 ∈ range m, ∑ x_3 ∈ range m, ∑ i ∈ range m, t * v i x_2 x * w i x_1 x_3 * (((C.Γ (S x)) (S x_1)) (S x_2)) (S x_3) -/ sums [3, 2, 1, 4, 0]
  have e5 : ∑ i ∈ range m, ∑ j ∈ range m, ∑ l ∈ range m,
      C.Γ (lc m (u j i) S) (S l) (lc m (u l i) S) (S j) = C.G2 m S fun b l j d => ∑ i ∈ range m, u d i b * u l i j := by
    simp only [Γ1]; simp only [G2, lc_l, mul_sum, sum_mul]; /-> ⊢ ∑ x ∈ range m, ∑ x_1 ∈ range m, ∑ x_2 ∈ range m, ∑ x_3 ∈ range m, ∑ i ∈ range m, u x_1 x x_3 * (u x_2 x i * (((C.Γ (S x_3)) (S x_2)) (S i)) (S x_1)) = ∑ x ∈ range m, ∑ x_1 ∈ range m, ∑ x_2 ∈ range m, ∑ x_3 ∈ range m, ∑ i ∈ range m, u x_3 i x * u x_1 i x_2 * (((C.Γ (S x)) (S x_1)) (S x_2)) (S x_3) -/ sums [3, 2, 4, 1, 0]
  have e6 : ∑ i ∈ range m, ∑ j ∈ range m, ∑ k ∈ range m, ∑ l ∈ range m,
    (∑ b ∈ range m, u i j b * u k l b) * C.Γ (S i) (S j) (S k) (S l) = C.G2 m S fun b l j d => ∑ i ∈ range m, u b l i * u j d i := rfl
  have e7 := e4 u u 2
  --> e7 : ∑ i ∈ range m, ∑ j ∈ range m, ∑ l ∈ range m, 2 * (((C.Γ (lc m (u i j) S)) (S l)) (S j)) (lc m (u i l) S) = C.G2 m S fun b l j d => ∑ i ∈ range m, 2 * u i j b * u i l d
  --> ⊢ (long)
  have e8 := e4 u (fun i j => u j i) 1
  --> e8 : ∑ i ∈ range m, ∑ j ∈ range m, ∑ l ∈ range m, 1 * (((C.Γ (lc m (u i j) S)) (S l)) (S j)) (lc m (u l i) S) = C.G2 m S fun b l j d => ∑ i ∈ range m, 1 * u i j b * u l i d
  --> ⊢ (long)
  have e9 := e4 (fun i j => u j i) u 1
  --> e9 : ∑ i ∈ range m, ∑ j ∈ range m, ∑ l ∈ range m, 1 * (((C.Γ (lc m (u j i) S)) (S l)) (S j)) (lc m (u i l) S) = C.G2 m S fun b l j d => ∑ i ∈ range m, 1 * u j i b * u i l d
  --> ⊢ (long)
  simp only [one_mul] at e8 e9
  --> e8 : ∑ x ∈ range m, ∑ x_1 ∈ range m, ∑ x_2 ∈ range m, (((C.Γ (lc m (u x x_1) S)) (S x_2)) (S x_1)) (lc m (u x_2 x) S) = C.G2 m S fun b l j d => ∑ x ∈ range m, u x j b * u l x d
  --> e9 : ∑ x ∈ range m, ∑ x_1 ∈ range m, ∑ x_2 ∈ range m, (((C.Γ (lc m (u x_1 x) S)) (S x_2)) (S x_1)) (lc m (u x x_2) S) = C.G2 m S fun b l j d => ∑ x ∈ range m, u j x b * u x l d
  --> ⊢ (long)
  rw [tr_sub, tr_add, ← e1, ← e2, ← lc_lr]
  simp only [hS.lclc, rem, sum_add_distrib, sum_sub_distrib, G2_add, G2_sub]
  linarith

theorem G_le (hS : Orth ov m S) (A : ℕ → ℕ → ℝ) (t : ℝ) :
    0 ≤ t * t + tr C.γ m m (fun b d => ∑ j ∈ range m, A j b * A j d + 2 * t * A b d) S S
      + C.G2 m S fun b l j d => A j b * A l d := by
  have a := C.X_singlet hS (fun j => lc m (A j) S) fun j => lc m (A j) S
  --> a : ∑ σ, ∑ τ, ⟪C.X m S σ σ fun j => lc m (A j) S, C.X m S τ τ fun j => lc m (A j) S⟫ = ∑ j ∈ range m, (C.γ (lc m (A j) S)) (lc m (A j) S) + ∑ j ∈ range m, ∑ l ∈ range m, (((C.Γ (lc m (A j) S)) (S l)) (S j)) (lc m (A l) S)
  have b := real_inner_self_nonneg (x := t • C.Ψ + ∑ σ, C.X m S σ σ fun j => lc m (A j) S)
  --> b : 0 ≤ ⟪t • C.Ψ + ∑ σ, C.X m S σ σ fun j => lc m (A j) S, t • C.Ψ + ∑ σ, C.X m S σ σ fun j => lc m (A j) S⟫
  have e : ∑ σ, ⟪C.Ψ, C.X m S σ σ fun j => lc m (A j) S⟫ = tr C.γ m m A S S := by
    simp only [X, inner_sum, adj', tr_row, γ_eq]; /-> ⊢ ∑ x, ∑ x_1 ∈ range m, ⟪((C.a x) (S x_1)) C.Ψ, ((C.a x) (lc m (A x_1) S)) C.Ψ⟫ = ∑ a ∈ range m, ∑ σ, ⟪((C.a σ) (S a)) C.Ψ, ((C.a σ) (lc m (A a) S)) C.Ψ⟫ -/ exact sum_comm
  have e2 : ∑ j ∈ range m, ∑ l ∈ range m, C.Γ (lc m (A j) S) (S l) (S j) (lc m (A l) S) =
      C.G2 m S fun b l j d => A j b * A l d := by
    simp only [Γ1]; simp only [G2, lc_r, mul_sum]; /-> ⊢ ∑ x ∈ range m, ∑ x_1 ∈ range m, ∑ x_2 ∈ range m, ∑ i ∈ range m, A x x_2 * (A x_1 i * (((C.Γ (S x_2)) (S x_1)) (S x)) (S i)) = ∑ x ∈ range m, ∑ x_1 ∈ range m, ∑ x_2 ∈ range m, ∑ x_3 ∈ range m, A x_2 x * A x_1 x_3 * (((C.Γ (S x)) (S x_1)) (S x_2)) (S x_3) -/ sums [2, 1, 0, 3]
  rw [real_inner_add_add_self, sum_inner] at b
  --> b : 0 ≤ ⟪t • C.Ψ, t • C.Ψ⟫ + 2 * ⟪t • C.Ψ, …⟫ + ∑ i, ⟪C.X m S i i fun j => lc m (A j) S, …⟫
  simp only [real_inner_smul_left] at b
  --> b : 0 ≤ t * ⟪C.Ψ, t • C.Ψ⟫ + 2 * (t * ⟪C.Ψ, …⟫) + …
  simp only [inner_sum, real_inner_smul_right, C.normal, e, a] at b
  --> b : 0 ≤ t * (t * 1) + 2 * (t * tr C.γ m m A S S) + (∑ j ∈ range m, (C.γ (lc m (A j) S)) (lc m (A j) S) + ∑ j ∈ range m, ∑ l ∈ range m, (((C.Γ (lc m (A j) S)) (S l)) (S j)) (lc m (A l) S))
  rw [tr_add, tr_outer, tr_mul]; /-> ⊢ 0 ≤ t * t + (∑ i ∈ range m, (C.γ (lc m (A i) S)) (lc m (A i) S) + 2 * t * tr C.γ m m A S S) + … -/ linarith

theorem Gt_le (hS : Orth ov m S) (A : ℕ → ℕ → ℝ) :
    0 ≤ tr C.γ m m (fun b d => 1.5 * ∑ j ∈ range m, A j b * A j d) S S
      - C.G2 m S fun b l j d => A j b * A l d / 2 + A d b * A l j := by
  have a := C.X_singlet hS (fun j => lc m (A j) S) fun j => lc m (A j) S
  --> a : ∑ σ, ∑ τ, ⟪C.X m S σ σ fun j => lc m (A j) S, C.X m S τ τ fun j => lc m (A j) S⟫ = ∑ j ∈ range m, (C.γ (lc m (A j) S)) (lc m (A j) S) + ∑ j ∈ range m, ∑ l ∈ range m, (((C.Γ (lc m (A j) S)) (S l)) (S j)) (lc m (A l) S)
  have a' := C.X_all hS (fun j => lc m (A j) S) fun j => lc m (A j) S
  --> a' : ∑ σ, ∑ τ, ⟪C.X m S σ τ fun j => lc m (A j) S, C.X m S σ τ fun j => lc m (A j) S⟫ = 2 * ∑ j ∈ range m, (C.γ (lc m (A j) S)) (lc m (A j) S) - ∑ j ∈ range m, ∑ l ∈ range m, (((C.Γ (lc m (A j) S)) (S l)) (lc m (A l) S)) (S j)
  have b := real_inner_self_nonneg (x := C.X m S 0 0 (fun j => lc m (A j) S) - C.X m S 1 1 fun j => lc m (A j) S)
  --> b : 0 ≤ ⟪(C.X m S 0 0 fun j => lc m (A j) S) - C.X m S 1 1 fun j => lc m (A j) S, (C.X m S 0 0 fun j => lc m (A j) S) - C.X m S 1 1 fun j => lc m (A j) S⟫
  have b' (σ τ) := real_inner_self_nonneg (x := C.X m S σ τ fun j => lc m (A j) S)
  --> b' : ∀ (σ τ : Fin 2), 0 ≤ ⟪C.X m S σ τ fun j => lc m (A j) S, C.X m S σ τ fun j => lc m (A j) S⟫
  have e2 : (∑ j ∈ range m, ∑ l ∈ range m, C.Γ (lc m (A j) S) (S l) (S j) (lc m (A l) S)) / 2 =
      C.G2 m S fun b l j d => A j b * A l d / 2 := by
    simp only [Γ1]; simp only [G2, lc_r, mul_sum, sum_div]; /-> ⊢ ∑ x ∈ range m, ∑ x_1 ∈ range m, ∑ x_2 ∈ range m, ∑ i ∈ range m, A x x_2 * (A x_1 i * (((C.Γ (S x_2)) (S x_1)) (S x)) (S i)) / 2 = ∑ x ∈ range m, ∑ x_1 ∈ range m, ∑ x_2 ∈ range m, ∑ x_3 ∈ range m, A x_2 x * A x_1 x_3 / 2 * (((C.Γ (S x)) (S x_1)) (S x_2)) (S x_3) -/ sums [2, 1, 0, 3]
  have e3 : ∑ j ∈ range m, ∑ l ∈ range m, C.Γ (lc m (A j) S) (S l) (lc m (A l) S) (S j) =
      C.G2 m S fun b l j d => A d b * A l j := by
    simp only [Γ1]; simp only [G2, lc_l, mul_sum]; /-> ⊢ ∑ x ∈ range m, ∑ x_1 ∈ range m, ∑ x_2 ∈ range m, ∑ i ∈ range m, A x x_2 * (A x_1 i * (((C.Γ (S x_2)) (S x_1)) (S i)) (S x)) = ∑ x ∈ range m, ∑ x_1 ∈ range m, ∑ x_2 ∈ range m, ∑ x_3 ∈ range m, A x_3 x * A x_1 x_2 * (((C.Γ (S x)) (S x_1)) (S x_2)) (S x_3) -/ sums [2, 1, 3, 0]
  simp only [Fin.sum_univ_two] at a a'
  --> a : ⟪C.X m S 0 0 fun j => lc m (A j) S, C.X m S 0 0 fun j => lc m (A j) S⟫ + ⟪C.X m S 0 0 fun j => lc m (A j) S, C.X m S 1 1 fun j => lc m (A j) S⟫ + (⟪C.X m S 1 1 fun j => lc m (A j) S, C.X m S 0 0 fun j => lc m (A j) S⟫ + ⟪C.X m S 1 1 fun j => lc m (A j) S, C.X m S 1 1 fun j => lc m (A j) S⟫) = …
  --> a' : ⟪C.X m S 0 0 fun j => lc m (A j) S, C.X m S 0 0 fun j => lc m (A j) S⟫ + ⟪C.X m S 0 1 fun j => lc m (A j) S, C.X m S 0 1 fun j => lc m (A j) S⟫ + (⟪C.X m S 1 0 fun j => lc m (A j) S, C.X m S 1 0 fun j => lc m (A j) S⟫ + ⟪C.X m S 1 1 fun j => lc m (A j) S, C.X m S 1 1 fun j => lc m (A j) S⟫) = …
  simp only [inner_sub_left, inner_sub_right] at b
  --> b : 0 ≤ ⟪C.X m S 0 0 fun j => lc m (A j) S, C.X m S 0 0 fun j => lc m (A j) S⟫ - ⟪C.X m S 1 1 fun j => lc m (A j) S, C.X m S 0 0 fun j => lc m (A j) S⟫ - (⟪C.X m S 0 0 fun j => lc m (A j) S, C.X m S 1 1 fun j => lc m (A j) S⟫ - ⟪C.X m S 1 1 fun j => lc m (A j) S, C.X m S 1 1 fun j => lc m (A j) S⟫)
  rw [tr_mul, tr_outer, G2_add]; /-> ⊢ 0 ≤ 1.5 * ∑ i ∈ range m, (C.γ (lc m (A i) S)) (lc m (A i) S) - ((C.G2 m S fun b l j d => A j b * A l d / 2) + C.G2 m S fun b l j d => A d b * A l j) -/ linarith [b' 0 1, b' 1 0]

theorem Q_le (hS : Orth ov m S) (A : ℕ → ℕ → ℝ) :
    0 ≤ ∑ p ∈ range m, ∑ q ∈ range m, A p q * (4 * A p q - 2 * A q p)
      - tr C.γ m m (fun b d => ∑ i ∈ range m, (2 * A i d * A i b + 2 * A d i * A b i - A i d * A b i - A d i * A i b)) S S
      + C.G2 m S fun p q r s => A p q * A r s := by
  have h : 0 ≤ ∑ p ∈ range m, ∑ q ∈ range m, ∑ r ∈ range m, ∑ s ∈ range m, A p q * A r s *
      ∑ σ, ∑ τ, ⟪C.c σ (S p) (C.c τ (S q) C.Ψ), C.c σ (S r) (C.c τ (S s) C.Ψ)⟫ := by
    refine (sum_nonneg fun σ (_ : σ ∈ univ) => sum_nonneg fun τ (_ : τ ∈ univ) => real_inner_self_nonneg
      (x := ∑ p ∈ range m, ∑ q ∈ range m, A p q • C.c σ (S p) (C.c τ (S q) C.Ψ))).trans_eq ?_
    --> ⊢ ∑ i, ∑ i_1, ⟪∑ p ∈ range m, ∑ q ∈ range m, A p q • ((C.c i) (S p)) (((C.c i_1) (S q)) C.Ψ), ∑ p ∈ range m, ∑ q ∈ range m, A p q • ((C.c i) (S p)) (((C.c i_1) (S q)) C.Ψ)⟫ = …
    simp only [sum_inner]; simp only [inner_sum, real_inner_smul_left, real_inner_smul_right, mul_sum]
    --> ⊢ ∑ x, ∑ x_1, ∑ x_2 ∈ range m, ∑ x_3 ∈ range m, ∑ x_4 ∈ range m, ∑ x_5 ∈ range m, A x_4 x_5 * (A x_2 x_3 * ⟪((C.c x) (S x_2)) (((C.c x_1) (S x_3)) C.Ψ), ((C.c x) (S x_4)) (((C.c x_1) (S x_5)) C.Ψ)⟫) = ∑ x ∈ range m, ∑ x_1 ∈ range m, ∑ x_2 ∈ range m, ∑ x_3 ∈ range m, ∑ x_4, ∑ i, A x x_1 * A x_2 x_3 * ⟪((C.c x_4) (S x)) (((C.c i) (S x_1)) C.Ψ), ((C.c x_4) (S x_2)) (((C.c i) (S x_3)) C.Ψ)⟫
    sums [2, 3, 4, 5, 0, 1]
  refine h.trans_eq ?_
  --> ⊢ ∑ p ∈ range m, ∑ q ∈ range m, ∑ r ∈ range m, ∑ s ∈ range m, A p q * A r s * ∑ σ, ∑ τ, ⟪((C.c σ) (S p)) (((C.c τ) (S q)) C.Ψ), ((C.c σ) (S r)) (((C.c τ) (S s)) C.Ψ)⟫ = …
  simp only [holes, G2, tr, Finset.sum_range, hS _ _, mul_add, mul_sub, add_mul, sub_mul, sum_mul, sum_add_distrib, sum_sub_distrib]
  simp
  have e1 : ∑ p : Fin m, ∑ q : Fin m, ∑ s : Fin m, A p q * A p s * (2 * C.γ (S s) (S q)) =
    ∑ b : Fin m, ∑ d : Fin m, ∑ i : Fin m, 2 * A i d * A i b * C.γ (S b) (S d) := by sums [2, 1, 0]
  have e2 : ∑ p : Fin m, ∑ q : Fin m, ∑ r : Fin m, A p q * A r q * (2 * C.γ (S r) (S p)) =
    ∑ b : Fin m, ∑ d : Fin m, ∑ i : Fin m, 2 * A d i * A b i * C.γ (S b) (S d) := by sums [2, 0, 1]
  have e3 : ∑ p : Fin m, ∑ q : Fin m, ∑ r : Fin m, A p q * A r p * C.γ (S r) (S q) =
    ∑ b : Fin m, ∑ d : Fin m, ∑ i : Fin m, A i d * A b i * C.γ (S b) (S d) := by sums [2, 1, 0]
  have e4 : ∑ p : Fin m, ∑ q : Fin m, ∑ s : Fin m, A p q * A q s * C.γ (S s) (S p) =
    ∑ b : Fin m, ∑ d : Fin m, ∑ i : Fin m, A d i * A i b * C.γ (S b) (S d) := by sums [2, 0, 1]
  have e5 : ∑ p : Fin m, ∑ q : Fin m, A p q * A p q * 4 = ∑ p : Fin m, ∑ q : Fin m, A p q * (4 * A p q) := by sums []
  have e6 : ∑ p : Fin m, ∑ q : Fin m, A p q * A q p * 2 = ∑ p : Fin m, ∑ q : Fin m, A p q * (2 * A q p) := by sums []
  linarith

theorem D_le {W : ℕ → ℕ → ℕ → ℕ → ℝ}
    (h : Numerics.psd (m * m) fun i j => W (i / m) (i % m) (j / m) (j % m) + W (i % m) (i / m) (j % m) (j / m)) :
    0 ≤ C.G2 m S W := by
  have a : 0 ≤ C.G2 m S fun p q r s => W p q r s + W q p s r := by
    refine (sum_nonneg fun σ (_ : σ ∈ univ) => sum_nonneg fun τ (_ : τ ∈ univ) =>
      psd_inner h fun i => C.a τ (S (i % m)) (C.a σ (S (i / m)) C.Ψ)).trans_eq ?_
    --> ⊢ ∑ i, ∑ i_1, ∑ i_2 ∈ range (m * m), ∑ j ∈ range (m * m), (W (i_2 / m) (i_2 % m) (j / m) (j % m) + W (i_2 % m) (i_2 / m) (j % m) (j / m)) * ⟪((C.a i_1) (S (i_2 % m))) (((C.a i) (S (i_2 / m))) C.Ψ), ((C.a i_1) (S (j % m))) (((C.a i) (S (j / m))) C.Ψ)⟫ = …
    rw [G2, ← QM.sum_range_div_mod]
    --> ⊢ … = ∑ p ∈ range (m * m), ∑ r ∈ range m, ∑ s ∈ range m, (W (p / m) (p % m) r s + W (p % m) (p / m) s r) * (((C.Γ (S (p / m))) (S (p % m))) (S r)) (S s)
    conv_rhs => enter [2, i]; rw [← QM.sum_range_div_mod]
    --> ⊢ … = ∑ i ∈ range (m * m), ∑ p ∈ range (m * m), (W (i / m) (i % m) (p / m) (p % m) + W (i % m) (i / m) (p % m) (p / m)) * (((C.Γ (S (i / m))) (S (i % m))) (S (p / m))) (S (p % m))
    simp only [Γ_eq, mul_sum]; /-> ⊢ … = ∑ x ∈ range (m * m), ∑ p ∈ range (m * m), ∑ x_1, ∑ i, (W (x / m) (x % m) (p / m) (p % m) + W (x % m) (x / m) (p % m) (p / m)) * ⟪((C.a i) (S (x % m))) (((C.a x_1) (S (x / m))) C.Ψ), ((C.a i) (S (p % m))) (((C.a x_1) (S (p / m))) C.Ψ)⟫ -/ sums [2, 3, 0, 1]
  have e : (C.G2 m S fun p q r s => W q p s r) = C.G2 m S W := by
    unfold G2; sum_perm [1, 0, 3, 2]; sum_in; /-> a✝³ : x✝³ ∈ range m;  a✝² : x✝² ∈ range m;  a✝¹ : x✝¹ ∈ range m;  a✝ : x✝ ∈ range m  ⊢ (fun p q r s => W q p s r) x✝² x✝³ x✝ x✝¹ * (((C.Γ (S x✝²)) (S x✝³)) (S x✝)) (S x✝¹) = W x✝³ x✝² x✝¹ x✝ * (((C.Γ (S x✝³)) (S x✝²)) (S x✝¹)) (S x✝) -/ rw [Γ_swap]
  rw [G2_add, e] at a; /-> a : 0 ≤ C.G2 m S W + C.G2 m S W -/ linarith

/-! Fluctuations -/

def s (σ : Fin 2) (u v : V) : F := C.c σ u (C.a σ v C.Ψ)
def Y (r : ℕ) (u v : ℕ → V) : F := ∑ k ∈ range r, ∑ σ, (C.s σ (u k) (v k) - C.s σ (v k) (u k))

theorem comm_s (p q u v : V) : ∑ σ, ∑ τ, ⟪C.s σ p q - C.s σ q p, C.s τ u v + C.s τ v u⟫ =
    ov u p * C.γ v q - ov u q * C.γ p v + ov p v * C.γ u q - ov v q * C.γ u p := by
  simp only [s, inner_sub_left, inner_add_right, sum_add_distrib, sum_sub_distrib, singlet]
  --> ⊢ (ov p) u * (C.γ q) v + (((C.Γ q) u) p) v - ((ov q) u * (C.γ p) v + (((C.Γ p) u) q) v) + ((ov p) v * (C.γ q) u + (((C.Γ q) v) p) u - ((ov q) v * (C.γ p) u + (((C.Γ p) v) q) u)) = …
  rw [C.Γ_comm q u p v, C.Γ_comm q v p u, C.γ_comm v q, C.γ_comm u q, C.γ_comm u p, C.symm u p, C.symm u q, C.symm v q]
  --> ⊢ (ov p) u * (C.γ q) v + (((C.Γ p) v) q) u - … + ((ov p) v * (C.γ q) u + (((C.Γ p) u) q) v - …) = (ov p) u * (C.γ q) v - (ov q) u * (C.γ p) v + (ov p) v * (C.γ q) u - (ov q) v * (C.γ p) u
  ring

theorem pair_le (Φ : F) (u v : V) {θ p q g : ℝ} (hθ : 0 < θ) (hg : 0 ≤ g) (hg' : g ≤ p * p / θ + q * q / θ) :
    0 ≤ 2 * θ * ⟪Φ, Φ⟫ - (p + q) * ∑ σ, ⟪Φ, C.s σ u v - C.s σ v u⟫ - (p - q) * ∑ σ, ⟪Φ, C.s σ u v + C.s σ v u⟫
      + (p * p / θ - g) * ov u u * C.γ v v + (q * q / θ - g) * ov v v * C.γ u u
      + 2 * (g - p * q / θ) * ov u v * C.γ u v + 2 * g * (ov u u * ov v v - ov u v * ov u v) := by
  obtain ⟨α, rfl⟩ : ∃ α, p = θ * α := ⟨p / θ, by field_simp⟩
  --> ⊢ 0 ≤ 2 * θ * ⟪Φ, Φ⟫ - (θ * α + q) * ∑ σ, ⟪Φ, C.s σ u v - C.s σ v u⟫ - (θ * α - q) * ∑ σ, ⟪Φ, C.s σ u v + C.s σ v u⟫ + (θ * α * (θ * α) / θ - g) * (ov u) u * (C.γ v) v + … + 2 * (g - θ * α * q / θ) * (ov u) v * (C.γ u) v + …
  obtain ⟨β, rfl⟩ : ∃ β, q = θ * β := ⟨q / θ, by field_simp⟩
  --> ⊢ 0 ≤ 2 * θ * ⟪Φ, Φ⟫ - (θ * α + θ * β) * ∑ σ, ⟪Φ, C.s σ u v - C.s σ v u⟫ - (θ * α - θ * β) * ∑ σ, ⟪Φ, C.s σ u v + C.s σ v u⟫ + … + (θ * β * (θ * β) / θ - g) * (ov v) v * (C.γ u) u + 2 * (g - θ * α * (θ * β) / θ) * (ov u) v * (C.γ u) v + …
  have e (x y : ℝ) : θ * x * (θ * y) / θ = θ * x * y := by field_simp
  simp only [e] at hg' ⊢
  --> hg' : g ≤ θ * α * α + θ * β * β
  --> ⊢ 0 ≤ … + (θ * α * α - g) * (ov u) u * (C.γ v) v + (θ * β * β - g) * (ov v) v * (C.γ u) u + 2 * (g - θ * α * β) * (ov u) v * (C.γ u) v + …
  have h (σ) := mul_nonneg hθ.le (real_inner_self_nonneg (x := Φ - (α • C.s σ u v - β • C.s σ v u)))
  --> h : ∀ (σ : Fin 2), 0 ≤ θ * ⟪Φ - (α • C.s σ u v - β • C.s σ v u), Φ - (α • C.s σ u v - β • C.s σ v u)⟫
  have hD (σ) := mul_nonneg (sub_nonneg.2 hg') (real_inner_self_nonneg (x := C.a σ v (C.a σ u C.Ψ)))
  --> hD : ∀ (σ : Fin 2), 0 ≤ (θ * α * α + θ * β * β - g) * ⟪((C.a σ) v) (((C.a σ) u) C.Ψ), ((C.a σ) v) (((C.a σ) u) C.Ψ)⟫
  have hQ (σ) := mul_nonneg hg (real_inner_self_nonneg (x := C.c σ u (C.c σ v C.Ψ)))
  --> hQ : ∀ (σ : Fin 2), 0 ≤ g * ⟪((C.c σ) u) (((C.c σ) v) C.Ψ), ((C.c σ) u) (((C.c σ) v) C.Ψ)⟫
  have k (σ) : ⟪C.a σ v C.Ψ, C.a σ u C.Ψ⟫ = ⟪C.a σ u C.Ψ, C.a σ v C.Ψ⟫ := real_inner_comm ..
  simp only [hh, if_true, C.normal, C.symm v u, k] at hQ
  --> hQ : ∀ (σ : Fin 2), 0 ≤ g * (((ov u) u * (ov v) v - (ov u) v * (ov u) v) * 1 - (ov u) u * ⟪((C.a σ) v) C.Ψ, ((C.a σ) v) C.Ψ⟫ - (ov v) v * ⟪((C.a σ) u) C.Ψ, ((C.a σ) u) C.Ψ⟫ + (ov u) v * ⟪((C.a σ) u) C.Ψ, ((C.a σ) v) C.Ψ⟫ + (ov u) v * ⟪((C.a σ) u) C.Ψ, ((C.a σ) v) C.Ψ⟫ + ⟪((C.a σ) v) (((C.a σ) u) C.Ψ), ((C.a σ) v) (((C.a σ) u) C.Ψ)⟫)
  simp only [real_inner_sub_sub_self] at h
  --> h : ∀ (σ : Fin 2), 0 ≤ θ * (⟪Φ, Φ⟫ - 2 * ⟪Φ, α • C.s σ u v - β • C.s σ v u⟫ + (⟪α • C.s σ u v, α • C.s σ u v⟫ - 2 * ⟪α • C.s σ u v, β • C.s σ v u⟫ + ⟪β • C.s σ v u, β • C.s σ v u⟫))
  simp only [inner_sub_right, real_inner_smul_left, real_inner_smul_right, s, cc, if_true, a_self, k,
    C.aa _ _ u v, inner_neg_neg] at h
  simp only [inner_sub_right, inner_add_right, s, γ_eq, Fin.sum_univ_two]
  linarith [h 0, h 1, hD 0, hD 1, hQ 0, hQ 1]

theorem Y_le (r : ℕ) (u v : ℕ → V) (θ p q g : ℕ → ℝ) (hp : ∀ k, p k = 1 + 2 * ∑ l ∈ range r, θ l - q k)
    (h : ∀ k < r, 0 < θ k ∧ 0 ≤ g k ∧ g k ≤ p k * p k / θ k + q k * q k / θ k) :
    ⟪C.Y r u v, C.Y r u v⟫ ≤ ∑ k ∈ range r, 2 * g k * (ov (u k) (u k) * ov (v k) (v k) - ov (u k) (v k) * ov (u k) (v k))
      + tr C.γ r r (fun k l => ((if k = l then q k * q k / θ k - g k else 0) + (p k - q k)) * ov (v k) (v l)) u u
      + tr C.γ r r (fun k l => ((if k = l then p k * p k / θ k - g k else 0) - (p k - q k)) * ov (u k) (u l)) v v
      + tr C.γ r r (fun k l => ((if k = l then 2 * (g k - p k * q k / θ k) else 0) + (p l - q l) - (p k - q k))
        * ov (u l) (v k)) u v := by
  have a := sum_nonneg fun k (hk : k ∈ range r) => have := h k (mem_range.1 hk)
    C.pair_le (C.Y r u v) (u k) (v k) this.1 this.2.1 this.2.2
  have e (k) : p k + q k = 1 + 2 * ∑ l ∈ range r, θ l := by rw [hp]; /-> ⊢ 1 + 2 * ∑ l ∈ range r, θ l - q k + q k = 1 + 2 * ∑ l ∈ range r, θ l -/ ring
  have e1 : ∑ k ∈ range r, ∑ σ, ⟪C.Y r u v, C.s σ (u k) (v k) - C.s σ (v k) (u k)⟫ = ⟪C.Y r u v, C.Y r u v⟫ := by
    simp only [← inner_sum]; /-> ⊢ ⟪C.Y r u v, ∑ i ∈ range r, ∑ i_1, (C.s i_1 (u i) (v i) - C.s i_1 (v i) (u i))⟫ = ⟪C.Y r u v, C.Y r u v⟫ -/ rfl
  have e2 (k) : ∑ σ, ⟪C.Y r u v, C.s σ (u k) (v k) + C.s σ (v k) (u k)⟫ = ∑ l ∈ range r,
      (ov (u k) (u l) * C.γ (v k) (v l) - ov (u k) (v l) * C.γ (u l) (v k) + ov (u l) (v k) * C.γ (u k) (v l)
        - ov (v k) (v l) * C.γ (u k) (u l)) := by
    simp only [← comm_s, Y, sum_inner]; /-> ⊢ ∑ σ, ∑ x ∈ range r, ∑ i, ⟪C.s i (u x) (v x) - C.s i (v x) (u x), …⟫ = ∑ x ∈ range r, ∑ σ, ∑ τ, ⟪C.s σ (u x) (v x) - C.s σ (v x) (u x), C.s τ (u k) (v k) + C.s τ (v k) (u k)⟫ -/ sums [1, 2, 0]
  obtain ⟨d, hd⟩ : ∃ d : ℕ → ℝ, ∀ k, p k - q k = d k := ⟨_, fun _ => rfl⟩
  simp only [e, e2, hd] at a
  simp only [sum_add_distrib, sum_sub_distrib, ← mul_sum, ← sum_mul, e1, mul_add (d _), mul_sub (d _)] at a
  have e3 : ∑ k ∈ range r, d k * ∑ l ∈ range r, ov (u k) (v l) * C.γ (u l) (v k) =
      ∑ k ∈ range r, ∑ l ∈ range r, d l * ov (u l) (v k) * C.γ (u k) (v l) := by
    simp only [mul_sum]; /-> ⊢ ∑ x ∈ range r, ∑ i ∈ range r, d x * ((ov (u x)) (v i) * (C.γ (u i)) (v x)) = … -/ sums [1, 0]
  have dg (f : ℕ → ℝ) (x y : ℕ → ℕ → ℝ) : ∑ k ∈ range r, ∑ l ∈ range r, (if k = l then f k else 0) * x k l * y k l =
      ∑ k ∈ range r, f k * x k k * y k k := sum_lt fun k hk => by simp [hk]
  have mm (x y : ℕ → ℕ → ℝ) : ∑ k ∈ range r, ∑ l ∈ range r, d k * x k l * y k l =
      ∑ k ∈ range r, d k * ∑ l ∈ range r, x k l * y k l := by simp only [mul_sum, mul_assoc]
  simp only [hd, tr, add_mul, sub_mul, sum_add_distrib, sum_sub_distrib]
  simp only [dg, mm]
  linarith

theorem XY (r : ℕ) (u v : ℕ → V) (Φ : F) (mul : V → V) (X : F → F) (hX : ∀ x y, ⟪X x, y⟫ = ⟪x, X y⟫)
    (h : ∀ σ f, C.a σ f Φ = X (C.a σ f C.Ψ) + C.a σ (mul f) C.Ψ) (t : ℝ) :
    2 * ∑ k ∈ range r, (C.γ (u k) (mul (v k)) - C.γ (v k) (mul (u k))) - ⟪C.Y r u v, C.Y r u v⟫ ≤
      ⟪Φ - t • C.Ψ, Φ - t • C.Ψ⟫ := by
  have a := real_inner_self_nonneg (x := Φ - t • C.Ψ + C.Y r u v)
  --> a : 0 ≤ ⟪Φ - t • C.Ψ + C.Y r u v, Φ - t • C.Ψ + C.Y r u v⟫
  have e : ⟪Φ - t • C.Ψ, C.Y r u v⟫ = -∑ k ∈ range r, (C.γ (u k) (mul (v k)) - C.γ (v k) (mul (u k))) := by
    simp only [Y, inner_sum, γ_eq, ← sum_sub_distrib, ← sum_neg_distrib]
    --> ⊢ ∑ x ∈ range r, ∑ i, ⟪Φ - t • C.Ψ, C.s i (u x) (v x) - C.s i (v x) (u x)⟫ = ∑ x ∈ range r, ∑ x_1, -(⟪((C.a x_1) (u x)) C.Ψ, ((C.a x_1) (mul (v x))) C.Ψ⟫ - ⟪((C.a x_1) (v x)) C.Ψ, ((C.a x_1) (mul (u x))) C.Ψ⟫)
    refine sum_congr rfl fun k _ => sum_congr rfl fun σ _ => ?_
    --> k : ℕ;  x✝¹ : k ∈ range r;  σ : Fin 2;  x✝ : σ ∈ univ
    --> ⊢ ⟪Φ - t • C.Ψ, C.s σ (u k) (v k) - C.s σ (v k) (u k)⟫ = -(⟪((C.a σ) (u k)) C.Ψ, ((C.a σ) (mul (v k))) C.Ψ⟫ - ⟪((C.a σ) (v k)) C.Ψ, ((C.a σ) (mul (u k))) C.Ψ⟫)
    simp only [s, inner_sub_right, adj', map_sub, map_smul, h, inner_sub_left, inner_add_left, real_inner_smul_left]
    --> ⊢ ⟪X (((C.a σ) (u k)) C.Ψ), ((C.a σ) (v k)) C.Ψ⟫ + ⟪((C.a σ) (mul (u k))) C.Ψ, ((C.a σ) (v k)) C.Ψ⟫ - t * ⟪((C.a σ) (u k)) C.Ψ, ((C.a σ) (v k)) C.Ψ⟫ - (⟪X (((C.a σ) (v k)) C.Ψ), ((C.a σ) (u k)) C.Ψ⟫ + ⟪((C.a σ) (mul (v k))) C.Ψ, ((C.a σ) (u k)) C.Ψ⟫ - t * ⟪((C.a σ) (v k)) C.Ψ, ((C.a σ) (u k)) C.Ψ⟫) = …
    rw [hX, real_inner_comm (X _), real_inner_comm (C.a σ (u k) C.Ψ) (C.a σ (v k) C.Ψ),
      real_inner_comm (C.a σ (mul (u k)) C.Ψ), real_inner_comm (C.a σ (mul (v k)) C.Ψ)]
    --> ⊢ … + ⟪((C.a σ) (mul (u k))) C.Ψ, ((C.a σ) (v k)) C.Ψ⟫ - t * ⟪((C.a σ) (u k)) C.Ψ, ((C.a σ) (v k)) C.Ψ⟫ - (⟪X (((C.a σ) (v k)) C.Ψ), ((C.a σ) (u k)) C.Ψ⟫ + … - t * ⟪((C.a σ) (u k)) C.Ψ, ((C.a σ) (v k)) C.Ψ⟫) = -(⟪((C.a σ) (mul (v k))) C.Ψ, ((C.a σ) (u k)) C.Ψ⟫ - ⟪((C.a σ) (mul (u k))) C.Ψ, ((C.a σ) (v k)) C.Ψ⟫)
    ring
  rw [real_inner_add_add_self, e] at a; /-> a : 0 ≤ ⟪Φ - t • C.Ψ, Φ - t • C.Ψ⟫ + 2 * -∑ k ∈ range r, ((C.γ (u k)) (mul (v k)) - (C.γ (v k)) (mul (u k))) + ⟪C.Y r u v, C.Y r u v⟫ -/ linarith

end CAR
end

-- Module Lift
section
open Finset U QM
noncomputable section

def TV (E : Type) [NormedAddCommGroup E] [NormedSpace ℝ E] : Submodule ℝ (E → ℝ) where
  carrier := {f | Trial f}
  add_mem' a b := Trial.add a b
  zero_mem' := Trial.zero
  smul_mem' c _ a := Trial.const_mul a c

namespace L
section
variable {E F : Type} [NormedAddCommGroup E] [NormedSpace ℝ E]

def ev (f : TV E) (x : E) : ℝ := f.1 x
@[fun_prop] theorem trial_ev (f : TV E) : Trial (ev f) := f.2
@[simp] theorem ev_add (f g : TV E) (x) : ev (f + g) x = ev f x + ev g x := rfl
@[simp] theorem ev_sub (f g : TV E) (x) : ev (f - g) x = ev f x - ev g x := rfl
@[simp] theorem ev_smul (c : ℝ) (f : TV E) (x) : ev (c • f) x = c * ev f x := rfl
theorem ev_sum (s : Finset ℕ) (f : ℕ → TV E) (x) : ev (∑ i ∈ s, f i) x = ∑ i ∈ s, ev (f i) x := by simp [ev]
theorem ev_lc (n c) (f : ℕ → TV E) (x) : ev (lc n c f) x = ∑ i ∈ range n, c i * ev (f i) x := by simp [lc, ev_sum]
theorem ev_ext {f g : TV E} (h : ∀ x, ev f x = ev g x) : f = g := Subtype.ext (funext h)
open Classical in
def toV (f : E → ℝ) : TV E := if h : Trial f then ⟨f, h⟩ else 0
theorem ev_toV {f : E → ℝ} (h : Trial f) : ev (toV f) = f := by rw [toV, dif_pos h]; /-> ⊢ ev ⟨f, h⟩ = f -/ rfl

variable [FiniteDimensional ℝ E] [MeasureSpace E] [BorelSpace E] [(volume : Measure E).IsAddHaarMeasure]

def pot (w : E → ℝ) (hw : Weight w) : Bi (TV E) := LinearMap.mk₂ ℝ (fun f g => ∫ x, w x * (ev f x * ev g x))
  (by intros; /-> m₁✝ m₂✝ n✝ : ↥(TV E)  ⊢ ∫ (x : E), w x * (ev (m₁✝ + m₂✝) x * ev n✝ x) = (∫ (x : E), w x * (ev m₁✝ x * ev n✝ x)) + ∫ (x : E), w x * (ev m₂✝ x * ev n✝ x) -/ simp (disch := fun_prop) only [ev_add, add_mul, mul_add, integral_add])
  (by intros; rw [smul_eq_mul, ← integral_const_mul]; simp only [ev_smul]; congr 1; ext; /-> c✝ : ℝ;  m✝ n✝ : ↥(TV E);  x✝ : E  ⊢ w x✝ * (c✝ * ev m✝ x✝ * ev n✝ x✝) = c✝ * (w x✝ * (ev m✝ x✝ * ev n✝ x✝)) -/ ring)
  (by intros; /-> m✝ n₁✝ n₂✝ : ↥(TV E)  ⊢ ∫ (x : E), w x * (ev m✝ x * ev (n₁✝ + n₂✝) x) = (∫ (x : E), w x * (ev m✝ x * ev n₁✝ x)) + ∫ (x : E), w x * (ev m✝ x * ev n₂✝ x) -/ simp (disch := fun_prop) only [ev_add, add_mul, mul_add, integral_add])
  (by intros; rw [smul_eq_mul, ← integral_const_mul]; simp only [ev_smul]; congr 1; ext; /-> c✝ : ℝ;  m✝ n✝ : ↥(TV E);  x✝ : E  ⊢ w x✝ * (ev m✝ x✝ * (c✝ * ev n✝ x✝)) = c✝ * (w x✝ * (ev m✝ x✝ * ev n✝ x✝)) -/ ring)
theorem pot_eq {w : E → ℝ} (hw : Weight w) (f g) : pot w hw f g = ∫ x, w x * (ev f x * ev g x) := rfl

def ov : Bi (TV E) := pot (fun _ => 1) (by fun_prop)
theorem ov_eq (f g : TV E) : ov f g = ∫ x, ev f x * ev g x := by simp [ov, pot_eq]
theorem ov_comm (f g : TV E) : ov f g = ov g f := by simp [ov_eq, mul_comm]
theorem ov_self (f : TV E) : ov f f = ∫ x, ev f x ^ 2 := by simp [ov_eq, sq]
theorem ov_nonneg (f : TV E) : 0 ≤ ov f f := by rw [ov_self]; /-> ⊢ 0 ≤ ∫ (x : E), ev f x ^ 2 -/ positivity

def bu (u : TV E) : Bi (TV E) := (LinearMap.mul ℝ ℝ).compl₁₂ (ov.flip u) (ov.flip u)
theorem bu_eq (u f g : TV E) : bu u f g = ov f u * ov g u := rfl

variable [NormedAddCommGroup F] [NormedSpace ℝ F] [MeasureSpace F] [BorelSpace F] [FiniteDimensional ℝ F]
  [(volume : Measure F).IsAddHaarMeasure] (s : Slice E F) {ψ : F → ℝ}

theorem rdm_lin (hψ : Rapid ψ) (a b : ℝ) (f g h : TV E) :
    s.rdm ψ (ev (a • f + b • g)) (ev h) = a * s.rdm ψ (ev f) (ev h) + b * s.rdm ψ (ev g) (ev h) := by
  have := s.rdm_sum (t := univ) (f := fun i => ev (![f, g] i)) (g := ev h) hψ (fun _ _ => by fun_prop) (by fun_prop) ![a, b]
  --> this : s.rdm ψ (fun y => ∑ a_1, ![a, b] a_1 * ev (![f, g] a_1) y) (ev h) = ∑ a_1, ![a, b] a_1 * s.rdm ψ (ev (![f, g] a_1)) (ev h)
  simp at this; /-> this : s.rdm ψ (fun y => a * ev f y + b * ev g y) (ev h) = a * s.rdm ψ (ev f) (ev h) + b * s.rdm ψ (ev g) (ev h) -/ exact this

theorem rdm_sy (hψ : Rapid ψ) (f g : TV E) : s.rdm ψ (ev f) (ev g) = s.rdm ψ (ev g) (ev f) :=
  s.rdm_comm hψ (by fun_prop) (by fun_prop)

def R (hψ : Rapid ψ) : Bi (TV E) := LinearMap.mk₂ ℝ (fun f g => s.rdm ψ (ev f) (ev g))
  (fun f g h => by simpa using rdm_lin s hψ 1 1 f g h)
  (fun c f h => by simpa using rdm_lin s hψ c 0 f f h)
  (fun h f g => by simpa [rdm_sy s hψ h] using rdm_lin s hψ 1 1 f g h)
  (fun c h f => by simpa [rdm_sy s hψ h] using rdm_lin s hψ c 0 f f h)

/-- A finite sum of values of a form. -/
inductive Fr {V : Type} [AddCommGroup V] [Module ℝ V] : (Bi V → ℝ) → Prop
  | one (f g) : Fr fun β => β f g
  | add {A B} : Fr A → Fr B → Fr fun β => A β + B β
  | mul {A} (c : ℝ) : Fr A → Fr fun β => c * A β

section
variable {V : Type} [AddCommGroup V] [Module ℝ V]
theorem Fr.sum {A : ℕ → Bi V → ℝ} (h : ∀ i, Fr (A i)) (n : ℕ) : Fr fun β => ∑ i ∈ range n, A i β := by
  induction n with
  --> ⊢ Fr fun β => ∑ i ∈ range 0, A i β
  | zero => simpa using (h 0).mul 0
  --> ih : Fr fun β => ∑ i ∈ range n, A i β  ⊢ Fr fun β => ∑ i ∈ range (n + 1), A i β
  | succ n ih => simpa only [sum_range_succ] using ih.add (h n)
theorem Fr.sub {A B : Bi V → ℝ} (a : Fr A) (b : Fr B) : Fr fun β => A β - B β := by
  simpa [sub_eq_add_neg] using a.add (b.mul (-1))
theorem Fr.tr (n m M) (u v : ℕ → V) : Fr fun β => tr β n m M u v :=
  Fr.sum (fun _ => Fr.sum (fun _ => (Fr.one _ _).mul _) _) _
end

theorem Fr.lifts {A : Bi (TV E) → ℝ} (h : Fr A) (hψ : Test ψ) :
    s.Lifts ψ (fun u => A (bu (toV u))) (A (R s hψ.rapid)) := by
  induction h with
  | one f g =>
    --> f g : ↥(TV E)  ⊢ s.Lifts ψ (fun u => (fun β => (β f) g) (bu (toV u))) ((fun β => (β f) g) (R s ⋯))
    have := s.lifts_overlaps (f := ev f) (g := ev g) hψ.rapid (by fun_prop) (by fun_prop)
    --> this : s.Lifts ψ (fun u => (∫ (y : E), ev f y * u y) * ∫ (y : E), ev g y * u y) (s.rdm ψ (ev f) (ev g))
    simp only [Slice.Lifts, bu_eq, ov_eq, fun x => ev_toV (s.test hψ x).trial]; /-> ⊢ Integrable (fun x => (∫ (x_1 : E), ev f x_1 * ψ (s.put x x_1)) * ∫ (x_1 : E), ev g x_1 * ψ (s.put x x_1)) s.rest ∧ ∫ (x : F), (∫ (x_1 : E), ev f x_1 * ψ (s.put x x_1)) * ∫ (x_1 : E), ev g x_1 * ψ (s.put x x_1) ∂s.rest = ((R s ⋯) f) g -/ exact this
  --> a✝¹ : Fr A✝;  a✝ : Fr B✝;  a : s.Lifts ψ (fun u => A✝ (bu (toV u))) (A✝ (R s ⋯))
  --> b : s.Lifts ψ (fun u => B✝ (bu (toV u))) (B✝ (R s ⋯))
  --> ⊢ s.Lifts ψ (fun u => (fun β => A✝ β + B✝ β) (bu (toV u))) ((fun β => A✝ β + B✝ β) (R s ⋯))
  | add _ _ a b => exact a.add b
  --> c : ℝ;  a✝ : Fr A✝;  a : s.Lifts ψ (fun u => A✝ (bu (toV u))) (A✝ (R s ⋯))
  --> ⊢ s.Lifts ψ (fun u => (fun β => c * A✝ β) (bu (toV u))) ((fun β => c * A✝ β) (R s ⋯))
  | mul c _ a => exact a.const_mul c

theorem Fr.map_sum {V ι : Type} [AddCommGroup V] [Module ℝ V] {A : Bi V → ℝ} (h : Fr A) (t : Finset ι) (β : ι → Bi V) :
    A (∑ i ∈ t, β i) = ∑ i ∈ t, A (β i) := by
  induction h with
  --> f g : V  ⊢ (fun β => (β f) g) (∑ i ∈ t, β i) = ∑ i ∈ t, (fun β => (β f) g) (β i)
  | one f g => simp
  --> a✝¹ : Fr A✝;  a✝ : Fr B✝;  a : A✝ (∑ i ∈ t, β i) = ∑ i ∈ t, A✝ (β i)
  --> b : B✝ (∑ i ∈ t, β i) = ∑ i ∈ t, B✝ (β i)
  --> ⊢ (fun β => A✝ β + B✝ β) (∑ i ∈ t, β i) = ∑ i ∈ t, (fun β => A✝ β + B✝ β) (β i)
  | add _ _ a b => simp only [a, b, sum_add_distrib]
  --> c : ℝ;  a✝ : Fr A✝;  a : A✝ (∑ i ∈ t, β i) = ∑ i ∈ t, A✝ (β i)
  --> ⊢ (fun β => c * A✝ β) (∑ i ∈ t, β i) = ∑ i ∈ t, (fun β => c * A✝ β) (β i)
  | mul c _ a => simp only [a, mul_sum]
end

abbrev V := TV Space

open Fock
theorem op_lin (op : (Space → ℝ) → Module.End ℝ Fock)
    (h : ∀ (F : Fin 2 → Space → ℝ), (∀ a ∈ univ, Rapid (F a)) → ∀ (c : Fin 2 → ℝ) Φ,
      op (fun y => ∑ a, c a * F a y) Φ = ∑ a, c a • op (F a) Φ) : IsLinearMap ℝ fun f : V => op (ev f) := by
  have k (a b : ℝ) (f g : V) : op (ev (a • f + b • g)) = a • op (ev f) + b • op (ev g) := by
    refine LinearMap.ext fun Φ => ?_
    --> Φ : Fock  ⊢ (op (ev (a • f + b • g))) Φ = (a • op (ev f) + b • op (ev g)) Φ
    have := h (fun i => ev (![f, g] i)) (fun _ _ => by fun_prop) ![a, b] Φ
    --> this : (op fun y => ∑ a_1, ![a, b] a_1 * ev (![f, g] a_1) y) Φ = ∑ a_1, ![a, b] a_1 • (op (ev (![f, g] a_1))) Φ
    simp at this; /-> this : (op fun y => a * ev f y + b * ev g y) Φ = a • (op (ev f)) Φ + b • (op (ev g)) Φ -/ exact this
  exact ⟨fun f g => by simpa using k 1 1 f g, fun c f => by simpa using k c 0 f f⟩

structure St where
  ψ : Config 46 → ℝ
  test : Test ψ
  pauli : Pauli 23 ψ
  norm : ∫ x, ψ x ^ 2 = 1
  inside : ∀ x, ψ x ≠ 0 → ∀ i, x i ∈ region

def St.C (s : St) : CAR V Fock ov where
  a σ := (op_lin (destroy σ) fun _ h c Φ => destroy_sum σ Φ h c).mk' _
  c σ := (op_lin (create σ) fun _ h c Φ => create_sum σ Φ h c).mk' _
  Ψ := embed 23 s.ψ
  symm := ov_comm
  normal := by rw [inner_embed s.pauli s.test.rapid s.test.rapid, ← s.norm]; /-> ⊢ ∫ (x : Config 46), s.ψ x * s.ψ x = ∫ (x : Config 46), s.ψ x ^ 2 -/ simp [sq]
  adj σ f x y := inner_create σ x y
  aa σ τ f g x := destroy_destroy σ τ x
  ac σ τ f g x := by
    --> ⊢ ((IsLinearMap.mk' (fun f => destroy (↑σ) (ev f)) ⋯) f) (((IsLinearMap.mk' (fun f => create (↑τ) (ev f)) ⋯) g) x) = (if σ = τ then (ov f) g else 0) • x - ((IsLinearMap.mk' (fun f => create (↑τ) (ev f)) ⋯) g) (((IsLinearMap.mk' (fun f => destroy (↑σ) (ev f)) ⋯) f) x)
    have := destroy_create σ τ x (trial_ev f).rapid (trial_ev g).rapid
    --> this : (destroy (↑σ) (ev f)) ((create (↑τ) (ev g)) x) = (if ↑σ = ↑τ then ∫ (y : Space), ev f y * ev g y else 0) • x - (create (↑τ) (ev g)) ((destroy (↑σ) (ev f)) x)
    simpa only [Fin.val_inj, ov_eq, IsLinearMap.mk'_apply] using this

variable (s : St)

theorem St.γ_eq : s.C.γ = ∑ i, R (Slice.one i) s.test.rapid := by
  refine LinearMap.ext₂ fun f g => ?_
  --> f g : ↥V  ⊢ (s.C.γ f) g = ((∑ i, R (Slice.one i) ⋯) f) g
  simp only [LinearMap.sum_apply]
  --> ⊢ (s.C.γ f) g = ∑ d, ((R (Slice.one d) ⋯) f) g
  rw [CAR.γ_eq, sum_by_spin 23 (N := 46), Finset.sum_range]
  --> ⊢ ∑ σ, inner ℝ (((s.C.a σ) f) s.C.Ψ) (((s.C.a σ) g) s.C.Ψ) = ∑ i, ∑ i with spin 23 i = ↑i, ((R (Slice.one i) ⋯) f) g
  refine sum_congr rfl fun σ _ => (inner_destroy₁ σ s.pauli s.test.rapid (trial_ev f).rapid (trial_ev g).rapid).trans ?_
  --> σ : Fin 2;  x✝ : σ ∈ univ
  --> ⊢ spinRdm₁ 23 s.ψ (↑σ) (ev f) (ev g) = ∑ i with spin 23 i = ↑σ, ((R (Slice.one i) ⋯) f) g
  simp [spinRdm₁, R]

theorem St.one {A : Bi V → ℝ} (hA : Fr A) {v : Space → ℝ} (hv : Weight v)
    (h : ∀ u : V, Test (ev u) → (∀ x, ev u x ≠ 0 → x ∈ region) → 0 ≤ form₁ v (ev u) (ev u) + A (bu u)) :
    0 ≤ ∑ i, ((∫ x, gradSqOf i s.ψ x) / 2 + ∫ x, v (x i) * s.ψ x ^ 2) + A s.C.γ := by
  rw [s.γ_eq, hA.map_sum, ← sum_add_distrib]
  --> ⊢ 0 ≤ ∑ x, (((∫ (x_1 : Config 46), gradSqOf x s.ψ x_1) / 2 + ∫ (x_1 : Config 46), v (x_1 x) * s.ψ x_1 ^ 2) + A (R (Slice.one x) ⋯))
  refine sum_nonneg fun i _ => ?_
  --> i : Fin 46;  x✝ : i ∈ univ
  --> ⊢ 0 ≤ ((∫ (x : Config 46), gradSqOf i s.ψ x) / 2 + ∫ (x : Config 46), v (x i) * s.ψ x ^ 2) + A (R (Slice.one i) ⋯)
  have a := lifts_gradSq (w := fun _ => 1) s.test i (by fun_prop)
  --> a : (Slice.one i).Lifts s.ψ (fun u => ∫ (y : Space), 1 * gradSq u y) (∫ (x : Config 46), 1 * gradSqOf i s.ψ x)
  simp only [one_mul] at a
  --> a : (Slice.one i).Lifts s.ψ (fun u => ∫ (y : Space), gradSq u y) (∫ (x : Config 46), gradSqOf i s.ψ x)
  refine Slice.Lifts.le .zero (((a.div_const 2).add ((Slice.one i).lifts_mean s.test.rapid hv)).add (hA.lifts _ s.test)) fun x => ?_
  --> x : Config 46
  --> ⊢ 0 ≤ ((∫ (y : Space), gradSq (fun y => s.ψ ((Slice.one i).put x y)) y) / 2 + ∫ (y : Space), v y * (fun y => s.ψ ((Slice.one i).put x y)) y ^ 2) + A (bu (toV fun y => s.ψ ((Slice.one i).put x y)))
  have t := (Slice.one i).test s.test x
  --> t : Test fun y => s.ψ ((Slice.one i).put x y)
  have := h (toV fun y => s.ψ ((Slice.one i).put x y))
  --> this : Test (ev (toV fun y => s.ψ ((Slice.one i).put x y))) → (∀ (x_1 : Space), ev (toV fun y => s.ψ ((Slice.one i).put x y)) x_1 ≠ 0 → x_1 ∈ region) → 0 ≤ form₁ v (ev (toV fun y => s.ψ ((Slice.one i).put x y))) (ev (toV fun y => s.ψ ((Slice.one i).put x y))) + A (bu (toV fun y => s.ψ ((Slice.one i).put x y)))
  rw [ev_toV t.trial, form₁_self hv t.trial] at this
  --> this : (Test …) → (∀ (x_1 : Space), (fun y => s.ψ ((Slice.one i).put x y)) x_1 ≠ 0 → x_1 ∈ region) → 0 ≤ ((∫ (x_1 : Space), gradSq (fun y => s.ψ ((Slice.one i).put x y)) x_1) / 2 + ∫ (x_1 : Space), v x_1 * s.ψ ((Slice.one i).put x x_1) ^ 2) + …
  exact this t fun y hy => by simpa using s.inside _ hy i

def ten : V →ₗ[ℝ] V →ₗ[ℝ] TV (Config 2) :=
  LinearMap.mk₂ ℝ (fun f g => ⟨fun y => ev f (y 0) * ev g (y 1), (trial_ev f).pair (trial_ev g)⟩)
  (by intros; ext; simp [add_mul]) (by intros; ext; /-> c✝ : ℝ;  m✝ n✝ : ↥V;  x✝ : Config 2  ⊢ ↑⟨fun y => ev (c✝ • m✝) (y 0) * ev n✝ (y 1), ⋯⟩ x✝ = ↑(c✝ • ⟨fun y => ev m✝ (y 0) * ev n✝ (y 1), ⋯⟩) x✝ -/ simp [mul_assoc])
  (by intros; ext; simp [mul_add]) (by intros; ext; simp; /-> c✝ : ℝ;  m✝ n✝ : ↥V;  x✝ : Config 2  ⊢ ev m✝ (x✝ 0) * (c✝ * ev n✝ (x✝ 1)) = c✝ * (ev m✝ (x✝ 0) * ev n✝ (x✝ 1)) -/ ring)
theorem ev_ten (f g y) : ev (ten f g) y = ev f (y 0) * ev g (y 1) := rfl

def St.R2 (i j : Fin 46) : Bi (TV (Config 2)) :=
  if h : i = j then 0 else R (Slice.several ![i, j] (Slice.injective_pair h)) s.test.rapid
def St.Γ2 : Bi (TV (Config 2)) := ∑ i, ∑ j ∈ Iio i, (s.R2 i j + s.R2 j i)

theorem St.Γ_eq (f g h k : V) : s.Γ2 (ten f g) (ten h k) = s.C.Γ f g h k := by
  simp only [St.Γ2, LinearMap.sum_apply, LinearMap.add_apply]
  --> ⊢ ∑ x, ∑ x_1 < x, (((s.R2 x x_1) ((ten f) g)) ((ten h) k) + ((s.R2 x_1 x) ((ten f) g)) ((ten h) k)) = (((s.C.Γ f) g) h) k
  rw [sum_pairs_by_spin 23 fun i j => s.R2 i j (ten f g) (ten h k), CAR.Γ_eq]
  --> ⊢ ∑ s_1 ∈ range 2, ∑ t ∈ range 2, ∑ i with spin 23 i = s_1, ∑ j with spin 23 j = t ∧ j ≠ i, ((s.R2 i j) ((ten f) g)) ((ten h) k) = ∑ σ, ∑ τ, inner ℝ (((s.C.a τ) g) (((s.C.a σ) f) s.C.Ψ)) (((s.C.a τ) k) (((s.C.a σ) h) s.C.Ψ))
  simp only [Finset.sum_range]
  --> ⊢ ∑ i, ∑ i_1, ∑ i with spin 23 i = ↑i, ∑ j with spin 23 j = ↑i_1 ∧ j ≠ i, … = …
  refine sum_congr rfl fun σ _ => sum_congr rfl fun τ _ => Eq.trans ?_ (inner_destroy₂ σ τ s.pauli s.test.rapid
    (trial_ev f).rapid (trial_ev g).rapid (trial_ev h).rapid (trial_ev k).rapid).symm
  --> σ : Fin 2;  x✝¹ : σ ∈ univ;  τ : Fin 2;  x✝ : τ ∈ univ
  --> ⊢ ∑ i with spin 23 i = ↑σ, ∑ j with spin 23 j = ↑τ ∧ j ≠ i, … = spinRdm₂ 23 s.ψ (↑σ) (↑τ) (ev f) (ev g) (ev h) (ev k)
  refine sum_congr rfl fun i _ => sum_congr rfl fun j hj => ?_
  --> i : Fin 46;  x✝ : i ∈ {i | spin 23 i = ↑σ};  j : Fin 46;  hj : j ∈ {j | spin 23 j = ↑τ ∧ j ≠ i}
  --> ⊢ … = rdm₂ s.ψ i j (fun y => ev f (y 0) * ev g (y 1)) fun y => ev h (y 0) * ev k (y 1)
  rw [St.R2, dif_neg (mem_filter.1 hj).2.2.symm]
  --> ⊢ ((R (Slice.several ![i, j] ⋯) ⋯) ((ten f) g)) ((ten h) k) = …
  exact Slice.pair_rdm _ _ _

theorem St.two {A : Bi (TV (Config 2)) → ℝ} (hA : Fr A) {w : ℝ → ℝ} (hw : Weight fun y : Config 2 => w ‖y 0 - y 1‖)
    (h : ∀ u, A (bu u) ≤ ∫ y, w ‖y 0 - y 1‖ * ev u y ^ 2) :
    A s.Γ2 ≤ 2 * ∑ i, ∑ j ∈ Iio i, ∫ x, w ‖x i - x j‖ * s.ψ x ^ 2 := by
  have k (i j) (hij : i ≠ j) : A (s.R2 i j) ≤ ∫ x, w ‖x i - x j‖ * s.ψ x ^ 2 := by
    rw [St.R2, dif_neg hij]
    --> ⊢ A (R (Slice.several ![i, j] ⋯) ⋯) ≤ ∫ (x : Config 46), w ‖x i - x j‖ * s.ψ x ^ 2
    refine Slice.Lifts.le (hA.lifts _ s.test) (Slice.lifts_mean _ s.test.rapid hw) fun x => (h _).trans_eq ?_
    --> x : Config 46
    --> ⊢ ∫ (y : Config 2), w ‖y 0 - y 1‖ * ev (toV fun y => s.ψ ((Slice.several ![i, j] ⋯).put x y)) y ^ 2 = ∫ (y : Config 2), w ‖y 0 - y 1‖ * (fun y => s.ψ ((Slice.several ![i, j] ⋯).put x y)) y ^ 2
    rw [ev_toV (Slice.test _ s.test x).trial]
  simp only [St.Γ2, hA.map_sum, mul_sum]
  --> ⊢ ∑ x, ∑ i < x, A (s.R2 x i + s.R2 i x) ≤ ∑ x, ∑ i < x, 2 * ∫ (x_1 : Config 46), w ‖x_1 x - x_1 i‖ * s.ψ x_1 ^ 2
  refine sum_le_sum fun i _ => sum_le_sum fun j hj => ?_
  --> i : Fin 46;  x✝ : i ∈ univ;  j : Fin 46;  hj : j ∈ Iio i
  --> ⊢ A (s.R2 i j + s.R2 j i) ≤ 2 * ∫ (x : Config 46), w ‖x i - x j‖ * s.ψ x ^ 2
  have := hA.map_sum univ ![s.R2 i j, s.R2 j i]
  --> this : A (∑ i_1, ![s.R2 i j, s.R2 j i] i_1) = ∑ i_1, A (![s.R2 i j, s.R2 j i] i_1)
  simp only [Fin.sum_univ_two, Matrix.cons_val_zero, Matrix.cons_val_one] at this
  --> this : A (s.R2 i j + s.R2 j i) = A (s.R2 i j) + A (s.R2 j i)
  refine this.trans_le ?_
  --> ⊢ A (s.R2 i j) + A (s.R2 j i) ≤ 2 * ∫ (x : Config 46), w ‖x i - x j‖ * s.ψ x ^ 2
  have k2 := k j i (mem_Iio.1 hj).ne
  --> k2 : A (s.R2 j i) ≤ ∫ (x : Config 46), w ‖x j - x i‖ * s.ψ x ^ 2
  simp only [fun x : Config 46 => norm_sub_rev (x j) (x i)] at k2
  --> k2 : A (s.R2 j i) ≤ ∫ (x : Config 46), w ‖x i - x j‖ * s.ψ x ^ 2
  linarith [k i j (mem_Iio.1 hj).ne']

theorem St.var {φ : Space → ℝ} (hφ : Measurable φ) {B : ℝ} (hB : ∀ y, |φ y| ≤ B) (mul : V → V)
    (hm : ∀ f x, ev (mul f) x = φ x * ev f x) (r : ℕ) (u v : ℕ → V) (t : ℝ) :
    2 * ∑ k ∈ range r, (s.C.γ (u k) (mul (v k)) - s.C.γ (v k) (mul (u k))) - inner ℝ (s.C.Y r u v) (s.C.Y r u v) ≤
      ∫ x, (∑ i, φ (x i) - t) ^ 2 * s.ψ x ^ 2 := by
  have sl := Slow.of_bounded hφ B hB
  --> sl : Slow φ
  have rp := s.test.rapid
  --> rp : Rapid s.ψ
  refine (s.C.XY r u v (number 0 φ s.C.Ψ + number 1 φ s.C.Ψ) mul (fun x => number 0 φ x + number 1 φ x)
    (fun x y => by simp only [inner_add_left, inner_add_right, inner_number _ _ _ hφ hB]) (fun σ f => ?_) t).trans_eq ?_
  --> σ : Fin 2;  f : ↥V
  --> ⊢ ((s.C.a σ) f) ((number 0 φ) s.C.Ψ + (number 1 φ) s.C.Ψ) = (number 0 φ) (((s.C.a σ) f) s.C.Ψ) + (number 1 φ) (((s.C.a σ) f) s.C.Ψ) + ((s.C.a σ) (mul f)) s.C.Ψ
  · have : ev (mul f) = fun y => φ y * ev f y := funext (hm f)
    simp only [St.C, IsLinearMap.mk'_apply, number_destroy _ _ _ (trial_ev f).rapid hφ hB, this, map_add]
    --> ⊢ (destroy (↑σ) (ev f)) ((number 0 φ) (embed 23 s.ψ)) + (destroy (↑σ) (ev f)) ((number 1 φ) (embed 23 s.ψ)) = ((destroy (↑σ) (ev f)) ((number 0 φ) (embed 23 s.ψ)) - if ↑σ = 0 then (destroy ↑σ fun y => φ y * ev f y) (embed 23 s.ψ) else 0) + ((destroy (↑σ) (ev f)) ((number 1 φ) (embed 23 s.ψ)) - if ↑σ = 1 then (destroy ↑σ fun y => φ y * ev f y) (embed 23 s.ψ) else 0) + (destroy ↑σ fun y => φ y * ev f y) (embed 23 s.ψ)
    fin_cases σ <;> simp <;> abel
  --> ⊢ inner ℝ ((number 0 φ) s.C.Ψ + (number 1 φ) s.C.Ψ - t • s.C.Ψ) ((number 0 φ) s.C.Ψ + (number 1 φ) s.C.Ψ - t • s.C.Ψ) = …
  · let n (σ : ℕ) (x : Config 46) : ℝ := ∑ i with spin 23 i = σ, φ (x i)
    have hn (σ) : Slow (n σ) := by simp only [n]; /-> ⊢ Slow fun x => ∑ i with spin 23 i = σ, φ (x i) -/ fun_prop
    have hP (σ) : Pauli 23 fun x => n σ x * s.ψ x := fun i j hij h x => by
      --> σ : ℕ;  i j : Fin 46;  hij : i ≠ j;  h : ↑i < 23 ↔ ↑j < 23;  x : Fin 46 → Space
      --> ⊢ (fun x => n σ x * s.ψ x) (x ∘ ⇑(Equiv.swap i j)) = -(fun x => n σ x * s.ψ x) x
      have : n σ (x ∘ Equiv.swap i j) = n σ x := by
        refine sum_equiv (Equiv.swap i j) (fun k => ?_) fun _ _ => rfl
        --> k : Fin 46  ⊢ k ∈ {i | spin 23 i = σ} ↔ (Equiv.swap i j) k ∈ {i | spin 23 i = σ}
        have e : spin 23 i = spin 23 j := by simp [spin, h]
        rw [Equiv.swap_apply_def]; /-> ⊢ k ∈ {i | spin 23 i = σ} ↔ (if k = i then j else if k = j then i else k) ∈ {i | spin 23 i = σ} -/ split_ifs <;> simp_all
      simp only [this, s.pauli i j hij h x, mul_neg]
    let w : Fin 3 → Config 46 → ℝ := ![n 0, n 1, fun _ => -t]
    have hw (a) : Slow (w a) := by fin_cases a; /-> ⊢ Slow (w ((fun i => i) ⟨0, ⋯⟩)) -/ exacts [hn 0, hn 1, Slow.const _]
    have hPw (a) : Pauli 23 fun x => w a x * s.ψ x := by
      fin_cases a; /-> ⊢ Pauli 23 fun x => w ((fun i => i) ⟨0, ⋯⟩) x * s.ψ x -/ exacts [hP 0, hP 1, fun i j hij h x => by simp [w, s.pauli i j hij h x]]
    have e : number 0 φ s.C.Ψ + number 1 φ s.C.Ψ - t • s.C.Ψ = ∑ a, embed 23 fun x => w a x * s.ψ x := by
      rw [Fin.sum_univ_three, sub_eq_add_neg, ← neg_smul]
      --> ⊢ … + -t • s.C.Ψ = ((embed 23 fun x => w 0 x * s.ψ x) + embed 23 fun x => w 1 x * s.ψ x) + embed 23 fun x => w 2 x * s.ψ x
      exact congrArg₂ _ (congrArg₂ _ (number_embed 0 rp hφ hB) (number_embed 1 rp hφ hB)) (embed_smul rp _).symm
    have r (a) : Rapid fun x => w a x * s.ψ x := rp.slow_mul (hw a)
    have i (a b) : Integrable fun x => w a x * s.ψ x * (w b x * s.ψ x) := ((r a).mul_slow (r b).slow).integrable
    rw [e, sum_inner]
    --> ⊢ ∑ i, inner ℝ (embed 23 fun x => w i x * s.ψ x) (∑ a, embed 23 fun x => w a x * s.ψ x) = …
    simp only [inner_sum, inner_embed (hPw _) (r _) (r _), ← integral_finsetSum _ fun b _ => i _ b]
    --> ⊢ ∑ x, ∫ (a : Config 46), ∑ i, w x a * s.ψ a * (w i a * s.ψ a) = …
    rw [← integral_finsetSum _ fun a _ => integrable_finsetSum _ fun b _ => i a b]
    --> ⊢ ∫ (a : Config 46), ∑ i, ∑ i_1, w i a * s.ψ a * (w i_1 a * s.ψ a) = …
    congr 1; ext x
    --> x : Config 46  ⊢ ∑ i, ∑ i_1, w i x * s.ψ x * (w i_1 x * s.ψ x) = (∑ i, φ (x i) - t) ^ 2 * s.ψ x ^ 2
    rw [sum_by_spin 23 fun i => φ (x i), sum_range_succ, sum_range_one]
    --> ⊢ … = (∑ i with spin 23 i = 0, φ (x i) + ∑ i with spin 23 i = 1, φ (x i) - t) ^ 2 * s.ψ x ^ 2
    simp only [Fin.sum_univ_three, w, n, Matrix.cons_val_zero, Matrix.cons_val_one, Matrix.cons_val_two, Matrix.tail_cons, Matrix.head_cons]; ring

end L
end
end

-- Module Cut
def Cut.Facts : Prop :=
  (∀ «a» : ℕ, «a» < (Numerics.«uB») → (∀ «b» : ℕ, «b» < (Numerics.«uB») → (∀ «k» : ℕ, «k» < (3 : ℕ) → (((Numerics.«okp» ((Numerics.«upo» «k») + (Numerics.«uq» «a» «b» «k»)) (Numerics.«ui» «a» «k») (Numerics.«ui» «b» «k»)) = (1 : ℕ)) ∧ ((Numerics.«pl» ((Numerics.«upo» «k») + … (the rest restates the numerics in Lean)
section
open Finset U QM Real G L
noncomputable section
set_option maxHeartbeats 400000
namespace UB
open Numerics hiding erf

def chi (x : ℝ) : ℝ := max 0 (min 1 ((3 - |x|) / (3 - xA)))
def ub (a : ℕ) : V := toV (S3 (ui a))
def cut : V →ₗ[ℝ] V where
  toFun f := ⟨fun x => chi (x 0) * ev f x, (trial_ev f).tempered_mul (by unfold chi; /-> ⊢ Tempered fun x => max 0 (min 1 ((3 - |x.ofLp 0|) / (3 - xA))) -/ fun_prop)⟩
  map_add' _ _ := by ext; /-> x✝ : Space  ⊢ ↑⟨fun x => chi (x.ofLp 0) * ev (x✝² + x✝¹) x, ⋯⟩ x✝ = ↑(⟨fun x => chi (x.ofLp 0) * ev x✝² x, ⋯⟩ + ⟨fun x => chi (x.ofLp 0) * ev x✝¹ x, ⋯⟩) x✝ -/ simp [mul_add]
  map_smul' _ _ := by ext; simp; /-> x✝ : Space  ⊢ chi (x✝.ofLp 0) * (x✝² * ev x✝¹ x✝) = x✝² * (chi (x✝.ofLp 0) * ev x✝¹ x✝) -/ ring
theorem ev_cut (f x) : ev (cut f) x = chi (x 0) * ev f x := rfl
def orb (p : ℕ) : V := lc uB (uU p) ub

theorem chi_sq (x : ℝ) : chi x ^ 2 ≤ 1 := pow_le_one₀ (le_max_left _ _) (max_le zero_le_one (min_le_left _ _))

def pv (c : ℕ → ℝ) (x : ℝ) : ℝ := ∑ j ∈ range 6, c j * x ^ j

theorem cpc_spec (i : ℕ) (α β : ℝ) (k : ℕ) (hk : k ≤ 3) : (∀ j, k + 1 < j → cpc i α β k j = 0) ∧
    ∀ x, pv (cpc i α β k) x = (α + β * x) * (fn i * ∏ t ∈ range k, (x - fr i t)) := by
  induction k with
  | zero =>
    --> hk : 0 ≤ 3
    --> ⊢ (∀ (j : ℕ), 0 + 1 < j → cpc i α β 0 j = 0) ∧ ∀ (x : ℝ), pv (cpc i α β 0) x = (α + β * x) * (fn i * ∏ t ∈ range 0, (x - fr i t))
    have e (j) : cpc i α β 0 j = if j = 0 then fn i * α else if j = 1 then fn i * β else 0 := by rw [cpc, if_pos rfl]
    exact ⟨fun j hj => by rw [e, if_neg (by omega), if_neg (by omega)], fun x => by simp [pv, e, sum_range_succ]; /-> x : ℝ  ⊢ fn i * α + fn i * β * x = (α + β * x) * fn i -/ ring⟩
  | succ k ih =>
    --> ih : k ≤ 3 → (∀ (j : ℕ), k + 1 < j → cpc i α β k j = 0) ∧ ∀ (x : ℝ), pv (cpc i α β k) x = (α + β * x) * (fn i * ∏ t ∈ range k, (x - fr i t))
    --> hk : k + 1 ≤ 3
    --> ⊢ (∀ (j : ℕ), k + 1 + 1 < j → cpc i α β (k + 1) j = 0) ∧ ∀ (x : ℝ), pv (cpc i α β (k + 1)) x = (α + β * x) * (fn i * ∏ t ∈ range (k + 1), (x - fr i t))
    obtain ⟨a, b⟩ := ih (by omega)
    --> a : ∀ (j : ℕ), k + 1 < j → cpc i α β k j = 0
    --> b : ∀ (x : ℝ), pv (cpc i α β k) x = (α + β * x) * (fn i * ∏ t ∈ range k, (x - fr i t))
    have e (j) : cpc i α β (k + 1) j = (if j = 0 then 0 else cpc i α β k (j - 1)) - fr i k * cpc i α β k j := by
      rw [cpc, if_neg (by omega), Nat.add_sub_cancel]
    refine ⟨fun j hj => by rw [e, a _ (by omega), a _ (by omega)]; simp, fun x => ?_⟩
    --> x : ℝ
    have := b x
    --> this : pv (cpc i α β k) x = (α + β * x) * (fn i * ∏ t ∈ range k, (x - fr i t))
    simp [pv, e, sum_range_succ, prod_range_succ, a 5 (by omega)] at this ⊢
    --> this : cpc i α β k 0 + cpc i α β k 1 * x + cpc i α β k 2 * x ^ 2 + cpc i α β k 3 * x ^ 3 + cpc i α β k 4 * x ^ 4 = …
    --> ⊢ -(fr i k * cpc i α β k 0) + (cpc i α β k 0 - fr i k * cpc i α β k 1) * x + (cpc i α β k 1 - fr i k * cpc i α β k 2) * x ^ 2 + (cpc i α β k 2 - fr i k * cpc i α β k 3) * x ^ 3 + (cpc i α β k 3 - fr i k * cpc i α β k 4) * x ^ 4 + cpc i α β k 4 * x ^ 5 = (α + β * x) * (fn i * ((∏ t ∈ range k, (x - fr i t)) * (x - fr i k)))
    linear_combination (x - fr i k) * this

def Pf (w i r : ℕ) (x : ℝ) : ℝ := pv (cpp w i r) x * exp (-fa (cf i) * (x - fc (cf i)) ^ 2)

theorem Pf_deriv {i : ℕ} (h : fd (cf i) ≤ 3) (r : ℕ) (x : ℝ) : HasDerivAt (Pf 0 i r) (Pf 1 i r x) x := by
  have z (j) (hj : 4 < j) : cp0 (cf i) r j = 0 := (cpc_spec _ _ _ _ h).1 j (by omega)
  refine ((HasDerivAt.fun_sum (u := range 6) fun j _ => (hasDerivAt_pow j x).const_mul (cpp 0 i r j)).fun_mul
    ((((hasDerivAt_id' x).sub_const (fc (cf i))).fun_pow 2).const_mul (-fa (cf i))).exp).congr_deriv ?_
  --> ⊢ (∑ i_1 ∈ range 6, cpp 0 i r i_1 * (↑i_1 * x ^ (i_1 - 1))) * rexp (-fa (cf i) * (x - fc (cf i)) ^ 2) + (∑ i_1 ∈ range 6, cpp 0 i r i_1 * x ^ i_1) * (rexp (-fa (cf i) * (x - fc (cf i)) ^ 2) * (-fa (cf i) * (↑2 * (x - fc (cf i)) ^ (2 - 1) * 1))) = Pf 1 i r x
  simp [Pf, pv, cpp, cp1, sum_range_succ, z]; ring

theorem cmo_eq {i j : ℕ} (hp : 0 < cP i j) (r k : ℕ) : ∫ x in cend r..cend (r + 1), x ^ k * cE i j x = cmo i j r k := by
  have c : Continuous (cE i j) := by unfold cE; /-> ⊢ Continuous fun x => rexp (-cP i j * (x - cC i j) ^ 2) -/ fun_prop
  induction k using HermiteGaussian.two_steps with
  | zero =>
    --> ⊢ ∫ (x : ℝ) in cend r..cend (r + 1), x ^ 0 * cE i j x = cmo i j r 0
    rw [cmo, if_pos rfl, mul_sub]
    --> ⊢ … = √π / (2 * √(cP i j)) * Numerics.erf (√(cP i j) * (cend (r + 1) - cC i j)) - √π / (2 * √(cP i j)) * Numerics.erf (√(cP i j) * (cend r - cC i j))
    refine intervalIntegral.integral_eq_sub_of_hasDerivAt (f := fun x => √π / (2 * √(cP i j)) * Numerics.erf (√(cP i j) * (x - cC i j)))
      (fun x _ => ?_) (Continuous.intervalIntegrable (by fun_prop) _ _)
    --> x : ℝ;  x✝ : x ∈ Set.uIcc (cend r) (cend (r + 1))
    --> ⊢ HasDerivAt (fun x => √π / (2 * √(cP i j)) * Numerics.erf (√(cP i j) * (x - cC i j))) (x ^ 0 * cE i j x) x
    have d (y) : HasDerivAt Numerics.erf (2 / √π * exp (-y ^ 2)) y :=
      ((show Continuous fun t : ℝ => exp (-t ^ 2) by fun_prop).integral_hasStrictDerivAt 0 y).hasDerivAt.const_mul _
    refine (((d _).comp x (((hasDerivAt_id' x).sub_const _).const_mul _)).const_mul _).congr_deriv ?_
    --> ⊢ √π / (2 * √(cP i j)) * (2 / √π * rexp (-(√(cP i j) * (x - cC i j)) ^ 2) * (√(cP i j) * 1)) = x ^ 0 * cE i j x
    rw [mul_pow, sq_sqrt hp.le, cE]; /-> ⊢ √π / (2 * √(cP i j)) * (2 / √π * rexp (-(cP i j * (x - cC i j) ^ 2)) * (√(cP i j) * 1)) = x ^ 0 * rexp (-cP i j * (x - cC i j) ^ 2) -/ field_simp
  | succ k h h' =>
    --> h : ∫ (x : ℝ) in cend r..cend (r + 1), x ^ k * cE i j x = cmo i j r k
    --> h' : ∫ (x : ℝ) in cend r..cend (r + 1), x ^ (k - 1) * cE i j x = cmo i j r (k - 1)
    --> ⊢ ∫ (x : ℝ) in cend r..cend (r + 1), x ^ (k + 1) * cE i j x = cmo i j r (k + 1)
    have := intervalIntegral.integral_eq_sub_of_hasDerivAt (a := cend r) (b := cend (r + 1)) (f := fun x => x ^ k * cE i j x)
      (f' := fun x => k * (x ^ (k - 1) * cE i j x) + 2 * cP i j * cC i j * (x ^ k * cE i j x) - 2 * cP i j * (x ^ (k + 1) * cE i j x))
      (fun x _ => ((hasDerivAt_pow k x).fun_mul ((((hasDerivAt_id' x).sub_const (cC i j)).fun_pow 2).const_mul (-cP i j)).exp).congr_deriv
        (by simp [cE]; ring)) (Continuous.intervalIntegrable (by fun_prop) _ _)
    --> this : ∫ (y : ℝ) in cend r..cend (r + 1), ↑k * (y ^ (k - 1) * cE i j y) + 2 * cP i j * cC i j * (y ^ k * cE i j y) - 2 * cP i j * (y ^ (k + 1) * cE i j y) = cend (r + 1) ^ k * cE i j (cend (r + 1)) - cend r ^ k * cE i j (cend r)
    rw [intervalIntegral.integral_sub, intervalIntegral.integral_add] at this
    any_goals exact Continuous.intervalIntegrable (by fun_prop) _ _
    --> this : ((∫ (x : ℝ) in cend r..cend (r + 1), ↑k * (x ^ (k - 1) * cE i j x)) + ∫ (x : ℝ) in cend r..cend (r + 1), 2 * cP i j * cC i j * (x ^ k * cE i j x)) - ∫ (x : ℝ) in cend r..cend (r + 1), 2 * cP i j * (x ^ (k + 1) * cE i j x) = …
    simp only [intervalIntegral.integral_const_mul, h, h'] at this
    --> this : ↑k * cmo i j r (k - 1) + 2 * cP i j * cC i j * cmo i j r k - 2 * cP i j * ∫ (x : ℝ) in cend r..cend (r + 1), x ^ (k + 1) * cE i j x = …
    rw [cmo, if_neg (by omega), Nat.add_sub_cancel, ← this, show k + 1 - 2 = k - 1 by omega]; field_simp; /-> ⊢ (∫ (x : ℝ) in cend r..cend (r + 1), x ^ (k + 1) * cE i j x) * 2 * cP i j = cC i j * cmo i j r k * 2 * cP i j + (↑k * cmo i j r (k - 1) - (↑k * cmo i j r (k - 1) + cC i j * cmo i j r k * 2 * cP i j - (∫ (x : ℝ) in cend r..cend (r + 1), x ^ (k + 1) * cE i j x) * 2 * cP i j)) -/ ring

theorem hi3 {f g h : ℝ → ℝ} {a b c : ℝ} (A : HI f a) (B : HI g b) (C : HI h c) :
    HI (fun x : Space => f (x 0) * g (x 1) * h (x 2)) (a * b * c) := by
  have i := int_prod (f := ![f, g, h]) fun k => by fin_cases k; exacts [A.1, B.1, C.1]
  have e := HermiteGaussian.integral_prod_coord ![f, g, h]
  simp only [Fin.prod_univ_three] at i e
  exact ⟨i, A.2 ▸ B.2 ▸ C.2 ▸ e⟩

def Xc (a : ℕ) (x : ℝ) : ℝ := chi x * H (ui a 0) x

variable (h : Cut.Facts) {a b : ℕ}
include h

theorem ui_pos (ha : a < uB) : ∀ k < 3, 0 < hp (ui a k) := fun k hk => (oks_H (h.2.1 a ha k hk).1).1
theorem ev_ub (ha : a < uB) : ev (ub a) = S3 (ui a) := ev_toV (trial_S3 (ui_pos h ha))

theorem chi_out {x : ℝ} (hx : 3 ≤ |x|) : chi x = 0 :=
  max_eq_left ((min_le_right _ _).trans (div_nonpos_of_nonpos_of_nonneg (by linarith) (by linarith [h.2.2.1.2.1])))

theorem Xc_piece (ha : a < uB) {r : ℕ} (hr : r < 3) {x : ℝ} (hx : x ∈ Set.Ioo (cend r) (cend (r + 1))) : Xc a x = Pf 0 (ux a 0) r x := by
  obtain ⟨x0, x3, -⟩ := h.2.2.1
  --> x0 : 0 < xA;  x3 : xA < 3
  have d : 0 < 3 - xA := by linarith
  have e : chi x = cal r + cbe r * x := by
    obtain ⟨l, u⟩ := hx
    --> l : cend r < x;  u : x < cend (r + 1)
    unfold chi
    --> ⊢ max 0 (min 1 ((3 - |x|) / (3 - xA))) = cal r + cbe r * x
    interval_cases r <;> norm_num [cend] at l u <;> norm_num only [cal, cbe, if_true, if_false]
    --> hr : 0 < 3;  l : -3 < x;  u : x < -xA
    --> ⊢ max 0 (min 1 ((3 - |x|) / (3 - xA))) = 3 / (3 - xA) + 1 / (3 - xA) * x
    · rw [abs_of_neg (by linarith), min_eq_right ((div_le_one d).2 (by linarith)), max_eq_right (div_nonneg (by linarith) d.le)]; /-> ⊢ (3 - -x) / (3 - xA) = 3 / (3 - xA) + 1 / (3 - xA) * x -/ ring
    --> hr : 1 < 3;  l : -xA < x;  u : x < xA  ⊢ max 0 (min 1 ((3 - |x|) / (3 - xA))) = 1 + 0 * x
    · rw [min_eq_left ((one_le_div d).2 (by linarith [abs_lt.2 ⟨l, u⟩]))]; /-> ⊢ max 0 1 = 1 + 0 * x -/ simp
    --> hr : 2 < 3;  l : xA < x;  u : x < 3
    --> ⊢ max 0 (min 1 ((3 - |x|) / (3 - xA))) = 3 / (3 - xA) + -1 / (3 - xA) * x
    · rw [abs_of_pos (by linarith), min_eq_right ((div_le_one d).2 (by linarith)), max_eq_right (div_nonneg (by linarith) d.le)]; /-> ⊢ (3 - x) / (3 - xA) = 3 / (3 - xA) + -1 / (3 - xA) * x -/ ring
  have o := h.2.1 a ha 0 (by omega)
  --> o : oks (ui a 0) = 1 ∧ fd (pI (ui a 0)) ≤ 3
  have p : pv (cpp 0 (ux a 0) r) x = _ := (cpc_spec (cf (ux a 0)) (cal r) (cbe r) _ o.2).2 x
  --> p : pv (cpp 0 (ux a 0) r) x = (cal r + cbe r * x) * (fn (cf (ux a 0)) * ∏ t ∈ range (fd (pI (ui a 0))), (x - fr (cf (ux a 0)) t))
  rw [Xc, e, (oks_H o.1).2, Pf, p, g1]; simp only [cf, ui]; /-> ⊢ (cal r + cbe r * x) * ((fn (pI (uso 0 + ux a 0)) * ∏ k ∈ range (fd (pI (uso 0 + ux a 0))), (x - fr (pI (uso 0 + ux a 0)) k)) * rexp (-fa (pI (uso 0 + ux a 0)) * (x - fc (pI (uso 0 + ux a 0))) ^ 2)) = (cal r + cbe r * x) * (fn (pI (uso 0 + ux a 0)) * ∏ k ∈ range (fd (pI (uso 0 + ux a 0))), (x - fr (pI (uso 0 + ux a 0)) k)) * rexp (-fa (pI (uso 0 + ux a 0)) * (x - fc (pI (uso 0 + ux a 0))) ^ 2) -/ ring

theorem Xc_deriv (ha : a < uB) {r : ℕ} (hr : r < 3) {x : ℝ} (hx : x ∈ Set.Ioo (cend r) (cend (r + 1))) :
    HasDerivAt (Xc a) (Pf 1 (ux a 0) r x) x :=
  (Pf_deriv (h.2.1 a ha 0 (by omega)).2 r x).congr_of_eventuallyEq
    (Filter.eventually_of_mem (isOpen_Ioo.mem_nhds hx) fun _ hy => Xc_piece h ha hr hy)

theorem Xc_out {x : ℝ} (hx : 3 < |x|) : HasDerivAt (Xc a) 0 x :=
  (hasDerivAt_const x 0).congr_of_eventuallyEq (Filter.eventually_of_mem ((isOpen_lt continuous_const continuous_abs).mem_nhds hx)
    fun y hy => by simp [Xc, chi_out h (le_of_lt hy)])

omit h in
theorem ae_piece : ∀ᵐ x : ℝ, 3 < |x| ∨ ∃ r < 3, x ∈ Set.Ioo (cend r) (cend (r + 1)) := by
  filter_upwards [ae_all_iff.2 fun r => volume.ae_ne (cend r)] with x hx
  --> x : ℝ;  hx : ∀ (i : ℕ), x ≠ cend i
  rcases (hx 0).lt_or_gt with a | a
  --> a : x < cend 0
  · exact .inl (by simp [cend] at a; /-> a : x < -3  ⊢ 3 < |x| -/ linarith [neg_abs_le x])
  --> a : cend 0 < x
  rcases (hx 1).lt_or_gt with b | b
  --> b : x < cend 1
  · exact .inr ⟨0, by omega, a, b⟩
  --> b : cend 1 < x
  rcases (hx 2).lt_or_gt with c | c
  --> c : x < cend 2
  · exact .inr ⟨1, by omega, b, c⟩
  --> c : cend 2 < x
  rcases (hx 3).lt_or_gt with d | d
  --> d : x < cend 3
  · exact .inr ⟨2, by omega, c, d⟩
  --> d : cend 3 < x
  · exact .inl (by simp [cend] at d; /-> d : 3 < x  ⊢ 3 < |x| -/ linarith [le_abs_self x])

theorem piecesJ (ha : a < uB) (hb : b < uB) (n w : ℕ) {F : ℝ → ℝ} (out : ∀ x, 3 < |x| → F x = 0)
    (ins : ∀ r < 3, ∀ x ∈ Set.Ioo (cend r) (cend (r + 1)), F x = x ^ n * (Pf w (ux a 0) r x * Pf w (ux b 0) r x)) :
    HI F (cJ n w (ux a 0) (ux b 0)) := by
  obtain ⟨x0, x3, -⟩ := h.2.2.1
  --> x0 : 0 < xA;  x3 : xA < 3
  have mono : Monotone cend := monotone_nat_of_le_succ fun r => by
    --> r : ℕ  ⊢ cend r ≤ cend (r + 1)
    rcases r with _ | _ | _ | r <;> simp [cend] <;> linarith
  have fp {a} (ha : a < uB) : 0 < fa (cf (ux a 0)) := by
    have := (h.2.1 a ha 0 (by omega)).1
    --> this : oks (ui a 0) = 1
    simp only [oks, ite_eq_left_iff, zero_ne_one, imp_false, not_not] at this
    --> this : 0 < hp (ui a 0) ∧ pl (ui a 0) = 0 ∧ fa (pJ (ui a 0)) = 0 ∧ fd (pJ (ui a 0)) = 0 ∧ fn (pJ (ui a 0)) = 1
    have p := this.1; /-> p : 0 < hp (ui a 0) -/ rwa [hp, this.2.2.1, add_zero] at p
  have p : 0 < cP (ux a 0) (ux b 0) := add_pos (fp ha) (fp hb)
  generalize ux a 0 = i at *; generalize ux b 0 = j at *
  --> i j : ℕ
  --> ins : ∀ r < 3, ∀ x ∈ Set.Ioo (cend r) (cend (r + 1)), F x = x ^ n * (Pf w i r x * Pf w j r x)
  --> p : 0 < cP i j  ⊢ HI F (cJ n w i j)
  have k : HI (fun x => ∑ r ∈ range 3, (Set.Ioc (cend r) (cend (r + 1))).indicator (fun x => x ^ n * (Pf w i r x * Pf w j r x)) x) (cJ n w i j) := by
    refine HI.sum fun r _ => ⟨(Continuous.integrableOn_Ioc (by unfold Pf pv; fun_prop)).integrable_indicator measurableSet_Ioc, ?_⟩
    --> r : ℕ;  x✝ : r < 3
    --> ⊢ ∫ (x : ℝ), … = rexp (-(fa (cf i) * fa (cf j) / cP i j) * (fc (cf i) - fc (cf j)) ^ 2) * ∑ k ∈ range 6, ∑ l ∈ range 6, cpp w i r k * cpp w j r l * cmo i j r (k + l + n)
    rw [integral_indicator measurableSet_Ioc, ← intervalIntegral.integral_of_le (mono r.le_succ)]
    --> ⊢ ∫ (x : ℝ) in cend r..cend r.succ, x ^ n * (Pf w i r x * Pf w j r x) = …
    simp only [← cmo_eq p, ← intervalIntegral.integral_const_mul, ← sum_product']
    --> ⊢ … = … * ∑ x ∈ range 6 ×ˢ range 6, ∫ (x_1 : ℝ) in cend r..cend (r + 1), cpp w i r x.1 * cpp w j r x.2 * (x_1 ^ (x.1 + x.2 + n) * cE i j x_1)
    rw [← intervalIntegral.integral_finsetSum fun _ _ => Continuous.intervalIntegrable (by unfold cE; fun_prop) _ _,
      ← intervalIntegral.integral_const_mul]
    --> ⊢ … = ∫ (x : ℝ) in cend r..cend (r + 1), … * ∑ i_1 ∈ range 6 ×ˢ range 6, cpp w i r i_1.1 * cpp w j r i_1.2 * (x ^ (i_1.1 + i_1.2 + n) * cE i j x)
    refine intervalIntegral.integral_congr fun x _ => ?_
    --> x : ℝ;  x✝ : x ∈ Set.uIcc (cend r) (cend r.succ)  ⊢ x ^ n * (Pf w i r x * Pf w j r x) = …
    have e : exp (-fa (cf i) * (x - fc (cf i)) ^ 2) * exp (-fa (cf j) * (x - fc (cf j)) ^ 2) =
        exp (-(fa (cf i) * fa (cf j) / cP i j) * (fc (cf i) - fc (cf j)) ^ 2) * cE i j x := by
      rw [cE, ← exp_add, ← exp_add, cC, exp_eq_exp]; unfold cP at *; field_simp; /-> p : 0 < fa (cf i) + fa (cf j)  ⊢ (-(fa (cf i) * (x - fc (cf i)) ^ 2) + -(fa (cf j) * (x - fc (cf j)) ^ 2)) * (fa (cf i) + fa (cf j)) = -(fa (cf i) * fa (cf j) * (fc (cf i) - fc (cf j)) ^ 2) + -(x * (fa (cf i) + fa (cf j)) - (fa (cf i) * fc (cf i) + fa (cf j) * fc (cf j))) ^ 2 -/ ring
    simp only [Pf, pv, sum_product]
    --> ⊢ x ^ n * ((∑ j ∈ range 6, cpp w i r j * x ^ j) * rexp (-fa (cf i) * (x - fc (cf i)) ^ 2) * ((∑ j_1 ∈ range 6, cpp w j r j_1 * x ^ j_1) * rexp (-fa (cf j) * (x - fc (cf j)) ^ 2))) = … * ∑ x_1 ∈ range 6, ∑ x_2 ∈ range 6, cpp w i r x_1 * cpp w j r x_2 * (x ^ (x_1 + x_2 + n) * cE i j x)
    rw [mul_mul_mul_comm, e, sum_mul_sum]; simp only [mul_sum, sum_mul]; /-> ⊢ ∑ x_1 ∈ range 6, ∑ i_1 ∈ range 6, x ^ n * (cpp w i r x_1 * x ^ x_1 * (cpp w j r i_1 * x ^ i_1) * (… * cE i j x)) = ∑ x_1 ∈ range 6, ∑ i_1 ∈ range 6, rexp (-(fa (cf i) * fa (cf j) / cP i j) * (fc (cf i) - fc (cf j)) ^ 2) * (cpp w i r x_1 * cpp w j r i_1 * (x ^ (x_1 + i_1 + n) * cE i j x)) -/ sums []
  have ae : (fun x => ∑ r ∈ range 3, (Set.Ioc (cend r) (cend (r + 1))).indicator (fun x => x ^ n * (Pf w i r x * Pf w j r x)) x) =ᵐ[volume] F := by
    filter_upwards [ae_piece] with x hx
    --> x : ℝ;  hx : 3 < |x| ∨ ∃ r < 3, x ∈ Set.Ioo (cend r) (cend (r + 1))
    --> ⊢ ∑ r ∈ range 3, (Set.Ioc (cend r) (cend (r + 1))).indicator (fun x => x ^ n * (Pf w i r x * Pf w j r x)) x = F x
    rcases hx with hx | ⟨r, hr, hx⟩
    --> hx : 3 < |x|
    · rw [out x hx]; refine sum_eq_zero fun r hr => Set.indicator_of_notMem (fun m => ?_) _
      --> r : ℕ;  hr : r ∈ range 3;  m : x ∈ Set.Ioc (cend r) (cend (r + 1))  ⊢ False
      have l := (mono r.zero_le).trans m.1.le
      --> l : cend 0 ≤ x
      have u := m.2.trans (mono (show r + 1 ≤ 3 from mem_range.1 hr))
      --> u : x ≤ cend 3
      exact hx.not_ge (abs_le.2 ⟨by simpa [cend] using l, by simpa [cend] using u⟩)
    --> r : ℕ;  hr : r < 3;  hx : x ∈ Set.Ioo (cend r) (cend (r + 1))
    · rw [ins r hr x hx, sum_eq_single_of_mem r (mem_range.2 hr), Set.indicator_of_mem (Set.Ioo_subset_Ioc_self hx)]
      --> ⊢ ∀ b ∈ range 3, b ≠ r → (Set.Ioc (cend b) (cend (b + 1))).indicator (fun x => x ^ n * (Pf w i b x * Pf w j b x)) x = 0
      refine fun s _ hs => Set.indicator_of_notMem (fun m => ?_) _
      --> s : ℕ;  x✝ : s ∈ range 3;  hs : s ≠ r;  m : x ∈ Set.Ioc (cend s) (cend (s + 1))  ⊢ False
      rcases hs.lt_or_gt with l | l <;> linarith [mono (Nat.add_one_le_of_lt l), m.1, m.2, hx.1, hx.2]
  exact ⟨k.1.congr ae, (integral_congr_ae ae).symm.trans k.2⟩

theorem pieces (ha : a < uB) (hb : b < uB) (w : ℕ) {F : ℝ → ℝ} (out : ∀ x, 3 < |x| → F x = 0)
    (ins : ∀ r < 3, ∀ x ∈ Set.Ioo (cend r) (cend (r + 1)), F x = Pf w (ux a 0) r x * Pf w (ux b 0) r x) :
    HI F (cI w (ux a 0) (ux b 0)) := piecesJ h ha hb 0 w out (by simpa only [pow_zero, one_mul] using ins)

theorem Xc_int (ha : a < uB) (hb : b < uB) : HI (fun x => Xc a x * Xc b x) (cI 0 (ux a 0) (ux b 0)) :=
  pieces h ha hb 0 (fun x hx => by simp [Xc, chi_out h hx.le]) fun r hr x hx => by rw [Xc_piece h ha hr hx, Xc_piece h hb hr hx]

theorem uov_int (ha : a < uB) (hb : b < uB) (k) (hk : k < 3 := by omega) : HI (fun x => H (ui a k) x * H (ui b k) x) (uov a b k) :=
  have p := add_pos (ui_pos h ha k hk) (ui_pos h hb k hk)
  ⟨((dec_H _).mul (dec_H _)).int p, ovl_eq p⟩

theorem ev_cub (ha : a < uB) : ev (cut (ub a)) = fun x => Xc a (x 0) * H (ui a 1) (x 1) * H (ui a 2) (x 2) := by
  ext x; rw [ev_cut, ev_ub h ha, S3, Fin.prod_univ_three, Xc]; /-> x : Space  ⊢ chi (x.ofLp 0) * (H (ui a ↑0) (x.ofLp 0) * H (ui a ↑1) (x.ofLp 1) * H (ui a ↑2) (x.ofLp 2)) = chi (x.ofLp 0) * H (ui a 0) (x.ofLp 0) * H (ui a 1) (x.ofLp 1) * H (ui a 2) (x.ofLp 2) -/ simp [mul_assoc]

theorem uSm_eq (ha : a < uB) (hb : b < uB) : ∫ x, ev (cut (ub a)) x * ev (cut (ub b)) x = uSm a b :=
  ((hi3 (Xc_int h ha hb) (uov_int h ha hb 1) (uov_int h ha hb 2)).congr (fun x => by rw [ev_cub h ha, ev_cub h hb]; ring) rfl).2

theorem uTm_eq (ha : a < uB) (hb : b < uB) : form₁ (fun _ => 0) (ev (cut (ub a))) (ev (cut (ub b))) = uTm a b := by
  have x1 := pieces h ha hb 1 (F := fun x => deriv (Xc a) x * deriv (Xc b) x) (fun x hx => by simp [(Xc_out h hx).deriv])
    fun r hr x hx => by rw [(Xc_deriv h ha hr hx).deriv, (Xc_deriv h hb hr hx).deriv]
  --> x1 : HI (fun x => deriv (Xc a) x * deriv (Xc b) x) (cI 1 (ux a 0) (ux b 0))
  have sl (k) (hk : k < 3) : HI (fun x => Hd 1 (ui a k) x * Hd 1 (ui b k) x) (usl a b k) :=
    have p := add_pos (ui_pos h ha k hk) (ui_pos h hb k hk)
    have d (P) : Dec (hp P) (Hd 1 P) := Dec.sum (fun _ => (dec_D' _ _ _).cmul _) _
    ⟨((d _).mul (d _)).int p, slo_eq p⟩
  have k := (((hi3 x1 (uov_int h ha hb 1) (uov_int h ha hb 2)).add (hi3 (Xc_int h ha hb) (sl 1 (by omega)) (uov_int h ha hb 2))).add
    (hi3 (Xc_int h ha hb) (uov_int h ha hb 1) (sl 2 (by omega)))).2
  rw [uTm, ← k, ← integral_div]
  refine integral_congr_ae ?_
  filter_upwards [((Measure.quasiMeasurePreserving_eval (fun _ : Fin 3 => (volume : Measure ℝ)) 0).comp
    (PiLp.volume_preserving_ofLp (Fin 3)).quasiMeasurePreserving).ae ae_piece] with x hx
  --> x : Space
  --> hx : 3 < |(Function.eval 0 ∘ WithLp.ofLp) x| ∨ ∃ r < 3, (Function.eval 0 ∘ WithLp.ofLp) x ∈ Set.Ioo (cend r) (cend (r + 1))
  --> ⊢ (long)
  have D {a} (ha : a < uB) (j : Fin 3) : pd (unit j) (ev (cut (ub a))) x =
      (if j = 0 then deriv (Xc a) (x 0) else Xc a (x 0)) * (if j = 1 then -Hd 1 (ui a 1) (x 1) else H (ui a 1) (x 1)) *
        (if j = 2 then -Hd 1 (ui a 2) (x 2) else H (ui a 2) (x 2)) := by
    have d0 : DifferentiableAt ℝ (Xc a) (x 0) := by
      rcases hx with hx | ⟨r, hr, hx⟩; /-> hx : 3 < |(Function.eval 0 ∘ WithLp.ofLp) x| -/ exacts [(Xc_out h hx).differentiableAt, (Xc_deriv h ha hr hx).differentiableAt]
    have d {f : ℝ → ℝ} {f' : ℝ} (j : Fin 3) (h : HasDerivAt f f' (x j)) : HasFDerivAt (fun y : Space => f (y j)) _ x :=
      h.comp_hasFDerivAt x (EuclideanSpace.proj (𝕜 := ℝ) j).hasFDerivAt
    --> d : ∀ {f : ℝ → ℝ} {f' : ℝ} (j : Fin 3), HasDerivAt f f' (x.ofLp j) → HasFDerivAt (fun y => f (y.ofLp j)) (f' • EuclideanSpace.proj j) x
    rw [ev_cub h ha, pd, (((d 0 d0.hasDerivAt).fun_mul (d 1 (H_deriv _ _))).fun_mul (d 2 (H_deriv _ _))).fderiv]
    --> ⊢ ((Xc a (x.ofLp 0) * H (ui a 1) (x.ofLp 1)) • -Hd 1 (ui a 2) (x.ofLp 2) • EuclideanSpace.proj 2 + H (ui a 2) (x.ofLp 2) • (Xc a (x.ofLp 0) • -Hd 1 (ui a 1) (x.ofLp 1) • EuclideanSpace.proj 1 + H (ui a 1) (x.ofLp 1) • deriv (Xc a) (x.ofLp 0) • EuclideanSpace.proj 0)) (unit j) = …
    fin_cases j <;> simp [unit] <;> ring
  simp [Fin.sum_univ_three, D ha, D hb]; ring

theorem orb_eq (p : ℕ) : ev (cut (orb p)) = combine uB (fun a => ev (cut (ub a))) uU p := by
  ext x; rw [orb, lc_map, ev_lc]; /-> x : Space  ⊢ ∑ i ∈ range uB, uU p i * ev (cut (ub i)) x = combine uB (fun a => ev (cut (ub a))) uU p x -/ rfl

theorem orbitals : Orbitals uO fun p => ev (cut (orb p)) := by
  simp only [orb_eq h]
  --> ⊢ Orbitals uO fun p => combine uB (fun a => ev (cut (ub a))) uU p
  exact orbitals_of_gramSchmidt (fun _ _ => trial_ev _) uSm uC uWg (fun p hp q hq => uSm_eq h hp hq)
    (fun j _ i _ => by rw [uWg]; rfl) (fun i p => by rw [uU]) h.2.2.2.2.1

theorem uh_ge {p : ℕ} (hp' : p < uO) :
    form₁ (fun y => -(nuclei.map fun n => n.1 / ‖y - n.2‖).sum) (ev (cut (orb p))) (ev (cut (orb p))) ≤ uh p := by
  obtain ⟨x0, x3, hN, hI⟩ := h.2.2.1
  --> x0 : 0 < xA;  x3 : xA < 3;  hN : ∀ A < 10, 0 ≤ nZ A ∧ |nX A 0| ≤ xA
  --> hI : ∀ j < nIv, 0 < iva j ∧ 0 ≤ ivc j
  let e1 (j A k : ℕ) (x : ℝ) := exp (-iva j * (x - nX A k) ^ 2)
  let W (x : Space) := ∑ A ∈ range 10, nZ A * ∑ j ∈ range nIv, ivc j *
    ((e1 j A 0 (x 0) - uw A j * (1 - chi (x 0) ^ 2)) * e1 j A 1 (x 1) * e1 j A 2 (x 2))
  have k (a) (ha : a < uB) (b) (hb : b < uB) : HI (fun x => W x * (ev (ub a) x * ev (ub b) x)) (uVm a b) := by
    have t (j) (hj : j < nIv) (A k) (hk : k < 3) : HI (fun x => H (ui a k) x * H (ui b k) x * e1 j A k x) (uTV k (uq a b k) A j) := by
      obtain ⟨o, z⟩ := h.1 a ha b hb k hk
      --> o : okp (upo k + uq a b k) (ui a k) (ui b k) = 1;  z : pl (upo k + uq a b k) = 0
      have p := add_pos (okp_H o).1 (hI j hj).1
      --> hp' : p✝ < uO;  p : 0 < hp (upo k + uq a b k) + iva j
      exact HI.congr ⟨((dec_H _).mul (dec_gauss _ (nX A k))).int p, tri_eq _ p⟩ (fun x => by simp [(okp_H o).2.2, z, e1]) rfl
    refine (HI.sum fun A (_ : A < 10) => (HI.sum fun j hj => (hi3 ((t j hj A 0 (by omega)).sub
      (((uov_int h ha hb 0).sub (Xc_int h ha hb)).mul (uw A j))) (t j hj A 1 (by omega)) (t j hj A 2 (by omega))).mul (ivc j)).mul (nZ A)).congr
      (fun x => ?_) rfl
    --> x : Space
    --> ⊢ ∑ i ∈ range 10, nZ i * ∑ i_1 ∈ range nIv, ivc i_1 * ((H (ui a 0) (x.ofLp 0) * H (ui b 0) (x.ofLp 0) * e1 i_1 i 0 (x.ofLp 0) - uw i i_1 * (H (ui a 0) (x.ofLp 0) * H (ui b 0) (x.ofLp 0) - Xc a (x.ofLp 0) * Xc b (x.ofLp 0))) * (H (ui a 1) (x.ofLp 1) * H (ui b 1) (x.ofLp 1) * e1 i_1 i 1 (x.ofLp 1)) * (H (ui a 2) (x.ofLp 2) * H (ui b 2) (x.ofLp 2) * e1 i_1 i 2 (x.ofLp 2))) = W x * (ev (ub a) x * ev (ub b) x)
    simp only [W, mul_sum, sum_mul]; sum_in
    --> a✝¹ : x✝¹ ∈ range 10;  a✝ : x✝ ∈ range nIv
    --> ⊢ nZ x✝¹ * (ivc x✝ * ((… * e1 x✝ x✝¹ 0 (x.ofLp 0) - uw x✝¹ x✝ * …) * (… * e1 x✝ x✝¹ 1 (x.ofLp 1)) * (… * e1 x✝ x✝¹ 2 (x.ofLp 2)))) = nZ x✝¹ * (ivc x✝ * ((e1 x✝ x✝¹ 0 (x.ofLp 0) - uw x✝¹ x✝ * (1 - chi (x.ofLp 0) ^ 2)) * e1 x✝ x✝¹ 1 (x.ofLp 1) * e1 x✝ x✝¹ 2 (x.ofLp 2))) * (ev (ub a) x * ev (ub b) x)
    rw [ev_ub h ha, ev_ub h hb]; simp only [S3, Fin.prod_univ_three, Xc, Fin.val_zero, Fin.val_one, Fin.val_two]; /-> ⊢ nZ x✝¹ * (ivc x✝ * ((… - uw x✝¹ x✝ * (… - chi (x.ofLp 0) * H (ui a 0) (x.ofLp 0) * (chi (x.ofLp 0) * H (ui b 0) (x.ofLp 0)))) * … * …)) = … * (H (ui a 0) (x.ofLp 0) * H (ui a 1) (x.ofLp 1) * H (ui a 2) (x.ofLp 2) * (H (ui b 0) (x.ofLp 0) * H (ui b 1) (x.ofLp 1) * H (ui b 2) (x.ofLp 2))) -/ ring
  have n1 := (orbitals h).overlap p hp' p hp'
  --> n1 : ∫ (y : Space), ev (cut (orb p)) y * ev (cut (orb p)) y = if p = p then 1 else 0
  rw [if_pos rfl] at n1
  --> n1 : ∫ (y : Space), ev (cut (orb p)) y * ev (cut (orb p)) y = 1
  simp only [attr_eq]
  --> ⊢ form₁ (fun y => -∑ A ∈ range 10, nZ A / ‖y - Rn A‖) (ev (cut (orb p))) (ev (cut (orb p))) ≤ uh p
  have v := (HI.of (f := fun x => -(∑ A ∈ range 10, nZ A / ‖x - Rn A‖) * (ev (cut (orb p)) x * ev (cut (orb p)) x)) (by fun_prop)).le
    (((HI.of (f := fun x => ev (cut (orb p)) x * ev (cut (orb p)) x) (by fun_prop)).mul ((∑ A ∈ range 10, nZ A) * ivB)).sub
      (HI.bil k (uU p) (uU p))) (by
    --> ⊢ ∀ᵐ (x : Space), (-∑ A ∈ range 10, nZ A / ‖x - Rn A‖) * (ev (cut (orb p)) x * ev (cut (orb p)) x) ≤ (∑ A ∈ range 10, nZ A) * ivB * (ev (cut (orb p)) x * ev (cut (orb p)) x) - W x * ((∑ i ∈ range uB, uU p i * ev (ub i) x) * ∑ j ∈ range uB, uU p j * ev (ub j) x)
    filter_upwards [ae_all_iff.2 fun A => ae_off (Rn A)] with x hx
    --> x : Space;  hx : ∀ (i : ℕ), 0 < ‖x - Rn i‖
    have : W x ≤ chi (x 0) ^ 2 * (∑ A ∈ range 10, nZ A / ‖x - Rn A‖ + (∑ A ∈ range 10, nZ A) * ivB) := by
      rw [sum_mul, ← sum_add_distrib, mul_sum]
      --> ⊢ W x ≤ ∑ i ∈ range 10, chi (x.ofLp 0) ^ 2 * (nZ i / ‖x - Rn i‖ + nZ i * ivB)
      refine sum_le_sum fun A hA => ?_
      --> A : ℕ;  hA : A ∈ range 10
      --> ⊢ nZ A * ∑ j ∈ range nIv, ivc j * ((e1 j A 0 (x.ofLp 0) - uw A j * (1 - chi (x.ofLp 0) ^ 2)) * e1 j A 1 (x.ofLp 1) * e1 j A 2 (x.ofLp 2)) ≤ chi (x.ofLp 0) ^ 2 * (nZ A / ‖x - Rn A‖ + nZ A * ivB)
      obtain ⟨z, c⟩ := hN A (mem_range.1 hA)
      --> z : 0 ≤ nZ A;  c : |nX A 0| ≤ xA
      have m := on_mesh ((minorant_poles 0 1 (by simp)).add (.sum fun j hj => min_bgs (-ivc j) (hI j hj).1.le)) h.2.2.2.1 (hx A)
      --> m : -ivB ≤ 0 / ‖x - Rn A‖ ^ 2 + 1 / ‖x - Rn A‖ + ∑ j ∈ range nIv, -ivc j * rexp (-iva j * ‖x - Rn A‖ ^ 2)
      simp only [neg_mul (ivc _), sum_neg_distrib, zero_div] at m
      --> m : -ivB ≤ 0 + 1 / ‖x - Rn A‖ + -∑ x_1 ∈ range nIv, ivc x_1 * rexp (-iva x_1 * ‖x - Rn A‖ ^ 2)
      refine le_trans (b := nZ A * (chi (x 0) ^ 2 * ∑ j ∈ range nIv, ivc j * exp (-iva j * ‖x - Rn A‖ ^ 2))) ?_ (by
        --> ⊢ nZ A * (chi (x.ofLp 0) ^ 2 * ∑ j ∈ range nIv, ivc j * rexp (-iva j * ‖x - Rn A‖ ^ 2)) ≤ …
        rw [div_eq_mul_one_div]; /-> ⊢ … ≤ chi (x.ofLp 0) ^ 2 * (nZ A * (1 / ‖x - Rn A‖) + nZ A * ivB) -/ linarith [mul_le_mul_of_nonneg_left m (mul_nonneg z (sq_nonneg (chi (x 0))))])
      --> ⊢ … ≤ nZ A * (chi (x.ofLp 0) ^ 2 * ∑ j ∈ range nIv, ivc j * rexp (-iva j * ‖x - Rn A‖ ^ 2))
      refine mul_le_mul_of_nonneg_left ?_ z
      --> ⊢ … ≤ chi (x.ofLp 0) ^ 2 * …
      rw [mul_sum]; refine sum_le_sum fun j hj => ?_
      --> j : ℕ;  hj : j ∈ range nIv  ⊢ … ≤ chi (x.ofLp 0) ^ 2 * (ivc j * rexp (-iva j * ‖x - Rn A‖ ^ 2))
      obtain ⟨a0, c0⟩ := hI j (mem_range.1 hj)
      --> a0 : 0 < iva j;  c0 : 0 ≤ ivc j
      have q : e1 j A 0 (x 0) - uw A j * (1 - chi (x 0) ^ 2) ≤ chi (x 0) ^ 2 * e1 j A 0 (x 0) := by
        by_cases s : |x 0| ≤ xA
        --> s : |x.ofLp 0| ≤ xA
        · rw [chi, min_eq_left ((one_le_div (by linarith)).2 (by linarith))]; /-> ⊢ e1 j A 0 (x.ofLp 0) - uw A j * (1 - max 0 1 ^ 2) ≤ max 0 1 ^ 2 * e1 j A 0 (x.ofLp 0) -/ simp
        --> s : ¬|x.ofLp 0| ≤ xA
        have : e1 j A 0 (x 0) ≤ uw A j := by
          simp only [e1, uw]
          --> ⊢ rexp (-iva j * (x.ofLp 0 - nX A 0) ^ 2) ≤ rexp (-iva j * (xA - |nX A 0|) ^ 2)
          rw [exp_le_exp, neg_mul, neg_mul, neg_le_neg_iff, ← sq_abs (x 0 - _)]
          --> ⊢ iva j * (xA - |nX A 0|) ^ 2 ≤ iva j * |x.ofLp 0 - nX A 0| ^ 2
          exact mul_le_mul_of_nonneg_left (pow_le_pow_left₀ (by linarith) (by linarith [abs_sub_abs_le_abs_sub (x 0) (nX A 0)]) 2) a0.le
        nlinarith [chi_sq (x 0)]
      rw [Rn, ← G3_iso, G3, Fin.prod_univ_three]
      --> ⊢ … ≤ chi (x.ofLp 0) ^ 2 * (ivc j * (rexp (-iva j * (x.ofLp 0 - nX A ↑0) ^ 2) * rexp (-iva j * (x.ofLp 1 - nX A ↑1) ^ 2) * rexp (-iva j * (x.ofLp 2 - nX A ↑2) ^ 2)))
      change _ ≤ _ * (_ * (e1 j A 0 (x 0) * e1 j A 1 (x 1) * e1 j A 2 (x 2)))
      --> ⊢ … ≤ chi (x.ofLp 0) ^ 2 * (ivc j * (e1 j A 0 (x.ofLp 0) * e1 j A 1 (x.ofLp 1) * e1 j A 2 (x.ofLp 2)))
      linarith [mul_le_mul_of_nonneg_left q (show 0 ≤ ivc j * e1 j A 1 (x 1) * e1 j A 2 (x 2) by positivity)]
    rw [← ev_lc, ← orb, ev_cut]; /-> ⊢ … * (chi (x.ofLp 0) * ev (orb p) x * (chi (x.ofLp 0) * ev (orb p) x)) ≤ (∑ A ∈ range 10, nZ A) * ivB * (chi (x.ofLp 0) * ev (orb p) x * (chi (x.ofLp 0) * ev (orb p) x)) - W x * (ev (orb p) x * ev (orb p) x) -/ linarith [mul_le_mul_of_nonneg_right this (sq_nonneg (ev (orb p) x))])
  --> v : ∫ (x : Space), (-∑ A ∈ range 10, nZ A / ‖x - Rn A‖) * (ev (cut (orb p)) x * ev (cut (orb p)) x) ≤ ((∑ A ∈ range 10, nZ A) * ivB * ∫ (x : Space), ev (cut (orb p)) x * ev (cut (orb p)) x) - ∑ i ∈ range uB, uU p i * ∑ j ∈ range uB, uU p j * uVm i j
  have t : form₁ (fun _ => 0) (ev (cut (orb p))) (ev (cut (orb p))) = ∑ a ∈ range uB, uU p a * ∑ b ∈ range uB, uU p b * uTm a b := by
    rw [orb_eq h]; unfold combine
    --> ⊢ (form₁ (fun x => 0) (fun y => ∑ p_1 ∈ range uB, uU p p_1 * (fun a => ev (cut (ub a))) p_1 y) fun y => ∑ p_1 ∈ range uB, uU p p_1 * (fun a => ev (cut (ub a))) p_1 y) = …
    rw [form₁_sum_sum (by fun_prop) _ _ _ _ (fun _ _ => trial_ev _) (fun _ _ => trial_ev _)]; simp only [mul_sum]
    --> ⊢ ∑ i ∈ range uB, ∑ j ∈ range uB, uU p i * form₁ (fun x => 0) (ev (cut (ub i))) (ev (cut (ub j))) * uU p j = ∑ x ∈ range uB, ∑ i ∈ range uB, uU p x * (uU p i * uTm x i)
    exact sum_lt fun a ha => sum_lt fun b hb => by rw [uTm_eq h ha hb]; /-> a : ℕ;  ha : a < uB;  b : ℕ;  hb : b < uB  ⊢ uU p a * uTm a b * uU p b = uU p a * (uU p b * uTm a b) -/ ring
  --> t : form₁ (fun x => 0) (ev (cut (orb p))) (ev (cut (orb p))) = ∑ a ∈ range uB, uU p a * ∑ b ∈ range uB, uU p b * uTm a b
  rw [form₁_eq (by fun_prop) (trial_ev _) (trial_ev _)] at t ⊢
  --> t : ∑ k, (∫ (x : Space), pd (unit k) (ev (cut (orb p))) x * pd (unit k) (ev (cut (orb p))) x) / 2 + ∫ (x : Space), 0 * (ev (cut (orb p)) x * ev (cut (orb p)) x) = …
  --> ⊢ ∑ k, (∫ (x : Space), pd (unit k) (ev (cut (orb p))) x * pd (unit k) (ev (cut (orb p))) x) / 2 + ∫ (x : Space), (-∑ A ∈ range 10, nZ A / ‖x - Rn A‖) * (ev (cut (orb p)) x * ev (cut (orb p)) x) ≤ uh p
  simp only [zero_mul, integral_zero] at t
  --> t : ∑ k, (∫ (x : Space), pd (unit k) (ev (cut (orb p))) x * pd (unit k) (ev (cut (orb p))) x) / 2 + 0 = ∑ a ∈ range uB, uU p a * ∑ b ∈ range uB, uU p b * uTm a b
  rw [n1] at v
  --> v : … ≤ (∑ A ∈ range 10, nZ A) * ivB * 1 - …
  simp only [uh, uHm, mul_sub, sum_sub_distrib]; /-> ⊢ … ≤ ∑ x ∈ range uB, uU p x * ∑ x_1 ∈ range uB, uU p x_1 * uTm x x_1 - ∑ x ∈ range uB, uU p x * ∑ x_1 ∈ range uB, uU p x_1 * uVm x x_1 + (∑ A ∈ range 10, nZ A) * ivB -/ linarith

end UB
end
end

-- Module Cou
def Cou.Facts : Prop :=
  (((Numerics.«uoff» (0 : ℕ)) = (0 : ℕ)) ∧ (((Numerics.«uoff» (Numerics.«uS»)) = (Numerics.«uB»)) ∧ (∀ «s» : ℕ, «s» < (Numerics.«uS») → (((Numerics.«uoff» («s» + (1 : ℕ))) = ((Numerics.«uoff» «s») + (Numerics.«ucnt» «s»))) ∧ (((Numerics.«uoff» («s» + (1 : ℕ))) ≤ … (the rest restates the numerics in Lean)
section
open Finset U QM Real G L
noncomputable section
set_option maxHeartbeats 300000
namespace UB
open Numerics hiding erf

theorem Dc_int (f g : V) : Integrable fun z : Space × Space => ev f z.1 * ev g z.2 / ‖z.1 - z.2‖ :=
  Electrostatics.integrable (trial_ev f).rapid (trial_ev g).rapid
def Dc : Bi V := LinearMap.mk₂ ℝ (fun f g => ∫ z : Space × Space, ev f z.1 * ev g z.2 / ‖z.1 - z.2‖)
  (by intros; rw [← integral_add (Dc_int ..) (Dc_int ..)]; /-> m₁✝ m₂✝ n✝ : ↥V  ⊢ ∫ (z : Space × Space), ev (m₁✝ + m₂✝) z.1 * ev n✝ z.2 / ‖z.1 - z.2‖ = ∫ (a : Space × Space), ev m₁✝ a.1 * ev n✝ a.2 / ‖a.1 - a.2‖ + ev m₂✝ a.1 * ev n✝ a.2 / ‖a.1 - a.2‖ -/ simp only [ev_add, add_mul, add_div])
  (by intros; rw [smul_eq_mul, ← integral_const_mul]; /-> c✝ : ℝ;  m✝ n✝ : ↥V  ⊢ ∫ (z : Space × Space), ev (c✝ • m✝) z.1 * ev n✝ z.2 / ‖z.1 - z.2‖ = ∫ (a : Space × Space), c✝ * (ev m✝ a.1 * ev n✝ a.2 / ‖a.1 - a.2‖) -/ simp only [ev_smul, mul_assoc, mul_div_assoc])
  (by intros; rw [← integral_add (Dc_int ..) (Dc_int ..)]; /-> m✝ n₁✝ n₂✝ : ↥V  ⊢ ∫ (z : Space × Space), ev m✝ z.1 * ev (n₁✝ + n₂✝) z.2 / ‖z.1 - z.2‖ = ∫ (a : Space × Space), ev m✝ a.1 * ev n₁✝ a.2 / ‖a.1 - a.2‖ + ev m✝ a.1 * ev n₂✝ a.2 / ‖a.1 - a.2‖ -/ simp only [ev_add, mul_add, add_div])
  (by intros; rw [smul_eq_mul, ← integral_const_mul]; simp only [ev_smul]; congr 1; ext; /-> c✝ : ℝ;  m✝ n✝ : ↥V;  x✝ : Space × Space  ⊢ ev m✝ x✝.1 * (c✝ * ev n✝ x✝.2) / ‖x✝.1 - x✝.2‖ = c✝ * (ev m✝ x✝.1 * ev n✝ x✝.2 / ‖x✝.1 - x✝.2‖) -/ ring)
theorem Dc_hi (f g : V) : HI (fun z : Space × Space => ev f z.1 * ev g z.2 / ‖z.1 - z.2‖) (Dc f g) := ⟨Dc_int f g, rfl⟩
theorem Dc_eq (f g : V) : Dc f g = ∫ x, ∫ y, ev f x * ev g y / ‖x - y‖ := integral_prod _ (Dc_int f g)
theorem Dc_ker : PosKernel fun f g : V => Dc f g := by
  simpa only [Dc_eq] using posKernel_coulomb (u := ev) fun f : V => (trial_ev f).rapid
theorem Dc_comm (f g : V) : Dc f g = Dc g f := Dc_ker.symm f g
theorem Dc_pos (f : V) : 0 ≤ Dc f f := by simpa using Dc_ker.nonneg 1 1 fun _ => f
theorem Dc_cs (f g : V) : Dc f g ≤ √(Dc f f) * √(Dc g g) := by
  rw [← sqrt_mul (Dc_pos f)]
  --> ⊢ (Dc f) g ≤ √((Dc f) f * (Dc g) g)
  refine le_sqrt_of_sq_le ?_
  --> ⊢ (Dc f) g ^ 2 ≤ (Dc f) f * (Dc g) g
  have := discrim_le_zero (a := Dc f f) (b := 2 * Dc f g) (c := Dc g g) fun t => (Dc_pos (t • f + g)).trans_eq (by
    --> t : ℝ  ⊢ (Dc (t • f + g)) (t • f + g) = (Dc f) f * (t * t) + 2 * (Dc f) g * t + (Dc g) g
    simp only [map_add, map_smul, LinearMap.add_apply, LinearMap.smul_apply, smul_eq_mul, Dc_comm g f]; /-> ⊢ t * (t * (Dc f) f + (Dc f) g) + (t * (Dc f) g + (Dc g) g) = (Dc f) f * (t * t) + 2 * (Dc f) g * t + (Dc g) g -/ ring)
  --> this : discrim ((Dc f) f) (2 * (Dc f) g) ((Dc g) g) ≤ 0
  rw [discrim] at this; /-> this : (2 * (Dc f) g) ^ 2 - 4 * (Dc f) f * (Dc g) g ≤ 0 -/ linarith

def mul : V →ₗ[ℝ] V →ₗ[ℝ] V :=
  LinearMap.mk₂ ℝ (fun f g => ⟨fun y => ev f y * ev g y, (trial_ev f).mul_tempered (trial_ev g).tempered⟩)
  (by intros; ext; simp [add_mul]) (by intros; ext; /-> c✝ : ℝ;  m✝ n✝ : ↥V;  x✝ : Space  ⊢ ↑⟨fun y => ev (c✝ • m✝) y * ev n✝ y, ⋯⟩ x✝ = ↑(c✝ • ⟨fun y => ev m✝ y * ev n✝ y, ⋯⟩) x✝ -/ simp [mul_assoc])
  (by intros; ext; simp [mul_add]) (by intros; ext; simp; /-> c✝ : ℝ;  m✝ n✝ : ↥V;  x✝ : Space  ⊢ ev m✝ x✝ * (c✝ * ev n✝ x✝) = c✝ * (ev m✝ x✝ * ev n✝ x✝) -/ ring)
theorem ev_mul (f g y) : ev (mul f g) y = ev f y * ev g y := rfl
theorem mul_sy (f g) : mul f g = mul g f := ev_ext fun _ => by simp only [ev_mul, mul_comm]

def hg (p : ℝ) (l : Fin 3 → ℕ) (P : Space) : V := toV fun x => hermiteGauss p l (P - x)
theorem ev_hg {p : ℝ} (h : 0 < p) (l P) : ev (hg p l P) = fun x => hermiteGauss p l (P - x) :=
  ev_toV (trial_hermiteGauss h (Proper.id.const_sub P))

def her (L : ℕ) (p : ℝ) (P : ℕ → ℝ) : (ℕ → ℕ → ℕ → ℝ) →ₗ[ℝ] V where
  toFun E := ∑ t ∈ range (L + 1), ∑ u ∈ range (L - t + 1), ∑ v ∈ range (L - t - u + 1), E t u v • hg p ![t, u, v] (pt P)
  map_add' _ _ := by simp [add_smul, sum_add_distrib]
  map_smul' _ _ := by simp [mul_smul, smul_sum]
theorem her_eq (L p P E) : her L p P E =
  ∑ t ∈ range (L + 1), ∑ u ∈ range (L - t + 1), ∑ v ∈ range (L - t - u + 1), E t u v • hg p ![t, u, v] (pt P) := rfl

theorem S3_her {w : ℕ → ℕ} {L : ℕ} {p : ℝ} {P : ℕ → ℝ} (p0 : 0 < p) (hL : hd (w 0) + hd (w 1) + hd (w 2) ≤ L)
    (h : ∀ k < 3, hp (w k) = p ∧ hc (w k) = P k) (x : Space) :
    ev (her L p P fun t u v => hC (w 0) t * hC (w 1) u * hC (w 2) v) x = S3 w x := by
  let T (k : Fin 3) (t) := hC (w k) t * HermiteGaussian.D t p (P k - x k)
  have z (k : Fin 3) (t) (h : hd (w k) < t) : T k t = 0 := by simp only [T, hC, hE_zero h, zero_mul]
  have s (k : Fin 3) (n) (hn : hd (w k) ≤ n) : ∑ t ∈ range (n + 1), T k t = H (w k) (x k) := by
    rw [H, Hd, (h k k.2).1, (h k k.2).2]
    --> ⊢ ∑ t ∈ range (n + 1), T k t = ∑ t ∈ range (hd (w ↑k) + 1), hC (w ↑k) t * HermiteGaussian.D (t + 0) p (P ↑k - x.ofLp k)
    exact (sum_subset (range_subset_range.2 (by omega)) fun t _ ht => z k t (by simpa using ht)).symm
  trans ∑ t ∈ range (L + 1), T 0 t * ∑ u ∈ range (L - t + 1), T 1 u * ∑ v ∈ range (L - t - u + 1), T 2 v
  --> ⊢ … = ∑ t ∈ range (L + 1), T 0 t * ∑ u ∈ range (L - t + 1), T 1 u * ∑ v ∈ range (L - t - u + 1), T 2 v
  · simp only [her_eq, ev_sum, ev_smul, ev_hg p0, mul_sum]; sum_in
    --> a✝² : x✝² ∈ range (L + 1);  a✝¹ : x✝¹ ∈ range (L - x✝² + 1);  a✝ : x✝ ∈ range (L - x✝² - x✝¹ + 1)
    --> ⊢ hC (w 0) x✝² * hC (w 1) x✝¹ * hC (w 2) x✝ * hermiteGauss p ![x✝², x✝¹, x✝] (pt P - x) = T 0 x✝² * (T 1 x✝¹ * T 2 x✝)
    simp [hermiteGauss_eq_prod, Fin.prod_univ_three, T, pt_apply]; /-> ⊢ … * (HermiteGaussian.D x✝² p (P 0 - x.ofLp 0) * HermiteGaussian.D x✝¹ p (P 1 - x.ofLp 1) * HermiteGaussian.D x✝ p (P 2 - x.ofLp 2)) = hC (w 0) x✝² * HermiteGaussian.D x✝² p (P 0 - x.ofLp 0) * (hC (w 1) x✝¹ * HermiteGaussian.D x✝¹ p (P 1 - x.ofLp 1) * (hC (w 2) x✝ * HermiteGaussian.D x✝ p (P 2 - x.ofLp 2))) -/ ring
  --> ⊢ ∑ t ∈ range (L + 1), T 0 t * ∑ u ∈ range (L - t + 1), T 1 u * ∑ v ∈ range (L - t - u + 1), T 2 v = S3 w x
  rw [S3, Fin.prod_univ_three, mul_assoc, ← s 0 L (by simp; omega), sum_mul]
  --> ⊢ … = ∑ i ∈ range (L + 1), T 0 i * (H (w ↑1) (x.ofLp 1) * H (w ↑2) (x.ofLp 2))
  refine sum_lt fun t _ => ?_
  --> t : ℕ;  x✝ : t < L + 1
  --> ⊢ T 0 t * ∑ u ∈ range (L - t + 1), T 1 u * ∑ v ∈ range (L - t - u + 1), T 2 v = T 0 t * (H (w ↑1) (x.ofLp 1) * H (w ↑2) (x.ofLp 2))
  by_cases a : hd (w 0) < t
  --> a : hd (w 0) < t
  · rw [z 0 t a, zero_mul, zero_mul]
  --> a : ¬hd (w 0) < t
  rw [← s 1 (L - t) (by simp; omega), sum_mul]
  --> ⊢ … = T 0 t * ∑ i ∈ range (L - t + 1), T 1 i * H (w ↑2) (x.ofLp 2)
  refine congrArg _ (sum_lt fun u _ => ?_)
  --> u : ℕ;  x✝ : u < L - t + 1
  --> ⊢ T 1 u * ∑ v ∈ range (L - t - u + 1), T 2 v = T 1 u * H (w ↑2) (x.ofLp 2)
  by_cases b : hd (w 1) < u
  --> b : hd (w 1) < u
  · rw [z 1 u b, zero_mul, zero_mul]
  --> b : ¬hd (w 1) < u
  rw [s 2 _ (by simp; /-> ⊢ hd (w 2) ≤ L - t - u -/ omega)]

def dist (d : ℕ) : V := her (dL d) (dp d) (dcn d) (dE d)

theorem quart_eq {d e : ℕ} (hd' : 0 < dp d) (he : 0 < dp e) : quart d e = Dc (dist d) (dist e) := by
  unfold quart; dsimp only
  rw [dist, dist, her_eq (dL e), map_sum, mul_sum]; refine sum_lt fun x hx => ?_
  --> x : ℕ;  hx : x < dL e + 1  ⊢ (long)
  rw [map_sum, mul_sum]; refine sum_lt fun y hy => ?_
  --> y : ℕ;  hy : y < dL e - x + 1  ⊢ (long)
  rw [map_sum, mul_sum]; refine sum_lt fun z hz => ?_
  --> z : ℕ;  hz : z < dL e - x - y + 1  ⊢ (long)
  rw [her_eq, map_sum, LinearMap.sum_apply, ← mul_assoc, mul_sum]; refine sum_lt fun t ht => ?_
  --> t : ℕ;  ht : t < dL d + 1  ⊢ (long)
  rw [map_sum, LinearMap.sum_apply, mul_sum]; refine sum_lt fun u hu => ?_
  --> u : ℕ;  hu : u < dL d - t + 1  ⊢ (long)
  rw [map_sum, LinearMap.sum_apply, mul_sum]; refine sum_lt fun v hv => ?_
  --> v : ℕ;  hv : v < dL d - t - u + 1  ⊢ (long)
  rw [if_pos (by omega)]
  simp only [map_smul, LinearMap.smul_apply, smul_eq_mul, Dc_eq, ev_hg hd', ev_hg he]
  rw [hermiteGauss_repulsion hd' he, hermiteCoulomb_eq_sum]
  have k {a b c s A B : ℝ} (h : A = B) : a * (b * s) * (c * A) = b * (c * (a * (s * B))) := by rw [h]; /-> ⊢ a * (b * s) * (c * B) = b * (c * (a * (s * B))) -/ ring
  refine k (sum_lt fun i hi => congrArg _ ?_)
  --> i : ℕ;  hi : i < t + x + 1  ⊢ (long)
  rw [if_pos (by omega)]; refine sum_lt fun j hj => congrArg _ ?_
  --> j : ℕ;  hj : j < u + y + 1  ⊢ (long)
  rw [if_pos (by omega)]; refine sum_lt fun k hk => congrArg _ ?_
  --> k : ℕ;  hk : k < v + z + 1  ⊢ (long)
  rw [boys_down (by omega), zero_add]; /-> ⊢ (-2 * (dp d * dp e / (dp d + dp e))) ^ (i + j + k) * boys (i + j + k) (dp d * dp e / (dp d + dp e) * ((dcn d 0 - dcn e 0) ^ 2 + (dcn d 1 - dcn e 1) ^ 2 + (dcn d 2 - dcn e 2) ^ 2)) = (-2 * (dp d * dp e / (dp d + dp e))) ^ (i + j + k) * boys (i + j + k) (dp d * dp e / (dp d + dp e) * ((pt (dcn d) - pt (dcn e)).ofLp 0 ^ 2 + (pt (dcn d) - pt (dcn e)).ofLp 1 ^ 2 + (pt (dcn d) - pt (dcn e)).ofLp 2 ^ 2)) -/ rfl

def rhoT : V := lc uO uocc fun p => mul (orb p) (orb p)

theorem rhoT_eq (h : Cut.Facts) (hC' : Cou.Facts) : rhoT = ∑ d ∈ range (uS * uS), dist d := by
  obtain ⟨⟨o0, o1, o2⟩, c, -⟩ := hC'
  --> o0 : uoff 0 = 0;  o1 : uoff uS = uB
  --> o2 : ∀ s < uS, uoff (s + 1) = uoff s + ucnt s ∧ uoff (s + 1) ≤ uB ∧ 0 < ua s
  --> c : ∀ s < uS, ∀ t < uS, ∀ i < ucnt s, ∀ j < ucnt t, hd (upp s t i j 0) + hd (upp s t i j 1) + hd (upp s t i j 2) ≤ uL s + uL t ∧ ∀ k < 3, hp (upp s t i j k) = ua s + ua t ∧ hnum (upp s t i j k) = ua s * uc s k + ua t * uc t k
  refine ev_ext fun x => ?_
  --> x : Space  ⊢ ev rhoT x = ev (∑ d ∈ range (uS * uS), dist d) x
  have sh (f : ℕ → ℝ) : ∑ a ∈ range uB, f a = ∑ s ∈ range uS, ∑ i ∈ range (ucnt s), f (uoff s + i) := by
    have (n) (hn : n ≤ uS) : ∑ a ∈ range (uoff n), f a = ∑ s ∈ range n, ∑ i ∈ range (ucnt s), f (uoff s + i) := by
      induction n with
      --> hn : 0 ≤ uS  ⊢ ∑ a ∈ range (uoff 0), f a = ∑ s ∈ range 0, ∑ i ∈ range (ucnt s), f (uoff s + i)
      | zero => simp [o0]
      --> ih : n ≤ uS → ∑ a ∈ range (uoff n), f a = ∑ s ∈ range n, ∑ i ∈ range (ucnt s), f (uoff s + i)
      --> hn : n + 1 ≤ uS
      --> ⊢ ∑ a ∈ range (uoff (n + 1)), f a = ∑ s ∈ range (n + 1), ∑ i ∈ range (ucnt s), f (uoff s + i)
      | succ n ih => rw [(o2 n hn).1, sum_range_add, ih (by omega), sum_range_succ]
    rw [← this uS le_rfl, o1]
  let F (a b) := uP a b * (ev (ub a) x * ev (ub b) x)
  have e : ev rhoT x = ∑ s ∈ range uS, ∑ t ∈ range uS, ∑ i ∈ range (ucnt s), ∑ j ∈ range (ucnt t), F (uoff s + i) (uoff t + j) := by
    trans ∑ a ∈ range uB, ∑ b ∈ range uB, F a b
    --> ⊢ ev rhoT x = ∑ a ∈ range uB, ∑ b ∈ range uB, F a b
    · simp only [rhoT, orb, ev_lc, ev_mul, F, uP, sum_mul_sum]; simp only [mul_sum, sum_mul]; /-> ⊢ ∑ x_1 ∈ range uO, ∑ x_2 ∈ range uB, ∑ i ∈ range uB, uocc x_1 * (uU x_1 x_2 * ev (ub x_2) x * (uU x_1 i * ev (ub i) x)) = ∑ x_1 ∈ range uB, ∑ x_2 ∈ range uB, ∑ i ∈ range uO, uocc i * uU i x_1 * uU i x_2 * (ev (ub x_1) x * ev (ub x_2) x) -/ sums [1, 2, 0]
    --> ⊢ ∑ a ∈ range uB, ∑ b ∈ range uB, F a b = …
    · simp only [sh]; /-> ⊢ ∑ s ∈ range uS, ∑ i ∈ range (ucnt s), ∑ s_1 ∈ range uS, ∑ i_1 ∈ range (ucnt s_1), F (uoff s + i) (uoff s_1 + i_1) = … -/ sums [0, 2, 1, 3]
  rw [e, sum_tri, ev_sum]
  --> ⊢ ∑ p ∈ range uS, ∑ q ∈ range (p + 1), (if p = q then 0.5 else 1) * (∑ i ∈ range (ucnt p), ∑ j ∈ range (ucnt q), F (uoff p + i) (uoff q + j) + ∑ i ∈ range (ucnt q), ∑ j ∈ range (ucnt p), F (uoff q + i) (uoff p + j)) = ∑ i ∈ range (uS * uS), ev (dist i) x
  refine Eq.trans ?_ (sum_range_div_mod uS uS fun s t =>
    ev (her (uL s + uL t) (ua s + ua t) (fun k => (ua s * uc s k + ua t * uc t k) / (ua s + ua t)) (dE0 s t)) x).symm
  --> ⊢ … = ∑ i ∈ range uS, ∑ j ∈ range uS, ev ((her (uL i + uL j) (ua i + ua j) fun k => (ua i * uc i k + ua j * uc j k) / (ua i + ua j)) (dE0 i j)) x
  refine sum_lt fun s hs => Eq.trans (sum_lt fun t ht => ?_) (sum_subset (s₁ := range (s + 1)) (range_subset_range.2 hs) fun t _ ht => ?_)
  swap
  --> s : ℕ;  hs : s < uS;  t : ℕ;  x✝ : t ∈ range uS;  ht : t ∉ range (s + 1)
  --> ⊢ ev ((her (uL s + uL t) (ua s + ua t) fun k => (ua s * uc s k + ua t * uc t k) / (ua s + ua t)) (dE0 s t)) x = 0
  · rw [show dE0 s t = 0 by ext; simp [dE0, show s < t by simpa using ht], map_zero]; /-> ⊢ ev 0 x = 0 -/ rfl
  --> s : ℕ;  hs : s < uS;  t : ℕ;  ht : t < s + 1
  --> ⊢ (if s = t then 0.5 else 1) * (∑ i ∈ range (ucnt s), ∑ j ∈ range (ucnt t), F (uoff s + i) (uoff t + j) + ∑ i ∈ range (ucnt t), ∑ j ∈ range (ucnt s), F (uoff t + i) (uoff s + j)) = ev ((her (uL s + uL t) (ua s + ua t) fun k => (ua s * uc s k + ua t * uc t k) / (ua s + ua t)) (dE0 s t)) x
  have ht' : t < uS := by omega
  rw [show dE0 s t = (if s = t then 0.5 else 1 : ℝ) • ∑ i ∈ range (ucnt s), ∑ j ∈ range (ucnt t),
      (uP (uoff s + i) (uoff t + j) + uP (uoff t + j) (uoff s + i)) •
        fun x y z => hC (upp s t i j 0) x * hC (upp s t i j 1) y * hC (upp s t i j 2) z by
    ext; /-> ⊢ dE0 s t x✝² x✝¹ x✝ = ((if s = t then 0.5 else 1) • …) x✝² x✝¹ x✝ -/ simp only [dE0, if_neg (show ¬s < t by omega), Pi.smul_apply, Finset.sum_apply, smul_eq_mul]]
  --> ⊢ … = ev (… ((if s = t then 0.5 else 1) • ∑ i ∈ range (ucnt s), ∑ j ∈ range (ucnt t), (uP (uoff s + i) (uoff t + j) + uP (uoff t + j) (uoff s + i)) • fun x y z => hC (upp s t i j 0) x * hC (upp s t i j 1) y * hC (upp s t i j 2) z)) x
  rw [sum_comm (s := range (ucnt t))]
  --> ⊢ (if s = t then 0.5 else 1) * (… + ∑ y ∈ range (ucnt s), ∑ x ∈ range (ucnt t), F (uoff t + x) (uoff s + y)) = …
  simp only [map_smul, map_sum, ev_smul, ev_sum, ← sum_add_distrib]
  --> ⊢ (if s = t then 0.5 else 1) * ∑ x ∈ range (ucnt s), ∑ x_1 ∈ range (ucnt t), (F (uoff s + x) (uoff t + x_1) + F (uoff t + x_1) (uoff s + x)) = (if s = t then 0.5 else 1) * ∑ i ∈ range (ucnt s), ∑ i_1 ∈ range (ucnt t), (uP (uoff s + i) (uoff t + i_1) + uP (uoff t + i_1) (uoff s + i)) * ev (… fun x y z => hC (upp s t i i_1 0) x * hC (upp s t i i_1 1) y * hC (upp s t i i_1 2) z) x
  refine congrArg _ (sum_lt fun i hi => sum_lt fun j hj => ?_)
  --> i : ℕ;  hi : i < ucnt s;  j : ℕ;  hj : j < ucnt t
  --> ⊢ F (uoff s + i) (uoff t + j) + F (uoff t + j) (uoff s + i) = (uP (uoff s + i) (uoff t + j) + uP (uoff t + j) (uoff s + i)) * ev (… fun x y z => hC (upp s t i j 0) x * hC (upp s t i j 1) y * hC (upp s t i j 2) z) x
  obtain ⟨c1, c2⟩ := c s hs t ht' i hi j hj
  --> c1 : hd (upp s t i j 0) + hd (upp s t i j 1) + hd (upp s t i j 2) ≤ uL s + uL t
  --> c2 : ∀ k < 3, hp (upp s t i j k) = ua s + ua t ∧ hnum (upp s t i j k) = ua s * uc s k + ua t * uc t k
  obtain ⟨s1, s2, s3⟩ := o2 s hs
  --> s1 : uoff (s + 1) = uoff s + ucnt s;  s2 : uoff (s + 1) ≤ uB;  s3 : 0 < ua s
  obtain ⟨t1, t2, t3⟩ := o2 t ht'
  --> t1 : uoff (t + 1) = uoff t + ucnt t;  t2 : uoff (t + 1) ≤ uB;  t3 : 0 < ua t
  rw [S3_her (w := upp s t i j) (add_pos s3 t3) c1 fun k hk => ⟨(c2 k hk).1, by rw [← (c2 k hk).1, ← (c2 k hk).2]; /-> k : ℕ;  hk : k < 3  ⊢ hc (upp s t i j k) = hnum (upp s t i j k) / hp (upp s t i j k) -/ rfl⟩,
    ← S3_mul0 (w := upp s t i j) (h.1 (uoff s + i) (by omega) (uoff t + j) (by omega)), ← ev_ub h (by omega), ← ev_ub h (by omega)]
  --> ⊢ … = … * (ev (ub (uoff s + i)) x * ev (ub (uoff t + j)) x)
  simp only [F]; /-> ⊢ uP (uoff s + i) (uoff t + j) * … + uP (uoff t + j) (uoff s + i) * (ev (ub (uoff t + j)) x * ev (ub (uoff s + i)) x) = (uP (uoff s + i) (uoff t + j) + uP (uoff t + j) (uoff s + i)) * (ev (ub (uoff s + i)) x * ev (ub (uoff t + j)) x) -/ ring

theorem screen {n : ℕ} {f : ℕ → V} {Q : ℕ → ℕ → ℝ} (t : ℝ) (h : ∀ d < n, ∀ e < n, Q d e = Dc (f d) (f e)) :
    Dc (∑ d ∈ range n, f d) (∑ d ∈ range n, f d) ≤ ∑ d ∈ range n, ∑ e ∈ range (d + 1), ((if d = e then 1 else 2 : ℕ) : ℝ) *
      (if √(Q d d) * √(Q e e) < t then √(Q d d) * √(Q e e) else Q d e) := by
  rw [map_sum Dc, LinearMap.sum_apply]
  --> ⊢ ∑ d ∈ range n, (Dc (f d)) (∑ d ∈ range n, f d) ≤ …
  simp only [map_sum]; rw [sum_tri]
  --> ⊢ ∑ p ∈ range n, ∑ q ∈ range (p + 1), (if p = q then 0.5 else 1) * ((Dc (f p)) (f q) + (Dc (f q)) (f p)) ≤ …
  refine sum_le_sum fun d hd => sum_le_sum fun e he => ?_
  --> d : ℕ;  hd : d ∈ range n;  e : ℕ;  he : e ∈ range (d + 1)
  --> ⊢ (if d = e then 0.5 else 1) * ((Dc (f d)) (f e) + (Dc (f e)) (f d)) ≤ …
  have hd := mem_range.1 hd
  --> hd : d < n
  have he : e < n := by have := mem_range.1 he; /-> this : e < d + 1 -/ omega
  have := Dc_cs (f d) (f e)
  --> this : (Dc (f d)) (f e) ≤ √((Dc (f d)) (f d)) * √((Dc (f e)) (f e))
  rw [h d hd d hd, h e he e he, h d hd e he, Dc_comm (f e) (f d)]
  --> ⊢ (if d = e then 0.5 else 1) * ((Dc (f d)) (f e) + (Dc (f d)) (f e)) ≤ ↑(if d = e then 1 else 2) * if √((Dc (f d)) (f d)) * √((Dc (f e)) (f e)) < t then √((Dc (f d)) (f d)) * √((Dc (f e)) (f e)) else (Dc (f d)) (f e)
  split_ifs <;> push_cast <;> linarith

theorem J_le (h : Cut.Facts) (hC' : Cou.Facts) : Dc rhoT rhoT ≤ Jup := by
  have p {d} (h : d < uS * uS) : 0 < dp d :=
    add_pos (hC'.1.2.2 _ (Nat.div_lt_of_lt_mul h)).2.2 (hC'.1.2.2 _ (Nat.mod_lt _ (Nat.pos_of_mul_pos_left (Nat.zero_lt_of_lt h)))).2.2
  rw [rhoT_eq h hC']
  --> ⊢ (Dc (∑ d ∈ range (uS * uS), dist d)) (∑ d ∈ range (uS * uS), dist d) ≤ Jup
  unfold Jup Jrow dnm
  --> ⊢ … ≤ ∑ d ∈ range (uS * uS), ∑ e ∈ range (d + 1), ↑(if d = e then 1 else 2) * if √(quart d d) * √(quart e e) < uthr then √(quart d d) * √(quart e e) else quart d e
  exact screen (Q := quart) (f := dist) uthr fun d hd e he => quart_eq (p hd) (p he)

def sg (a : ℝ) (C : Space) : V := (-1 / (4 * π)) • (hg a ![2, 0, 0] C + hg a ![0, 2, 0] C + hg a ![0, 0, 2] C)

theorem Dc_sg {a : ℝ} (ha : 0 < a) (C : Space) (f : V) : Dc f (sg a C) = ∫ x, exp (-a * ‖x - C‖ ^ 2) * ev f x := by
  rw [Dc_eq]; congr 1; ext x
  --> x : Space  ⊢ ∫ (y : Space), ev f x * ev (sg a C) y / ‖x - y‖ = rexp (-a * ‖x - C‖ ^ 2) * ev f x
  have k (l) : HI (fun y => 1 / ‖y - x‖ * ev (hg a l C) y) (2 * π / a * hermiteCoulomb 0 a l (C - x)) :=
    ⟨by fun_prop, by rw [ev_hg ha]; /-> l : Fin 3 → ℕ  ⊢ ∫ (x_1 : Space), (fun y => 1 / ‖y - x‖ * (fun x => hermiteGauss a l (C - x)) y) x_1 = 2 * π / a * hermiteCoulomb 0 a l (C - x) -/ exact hermiteGauss_coulomb ha⟩
  refine (((((k ![2, 0, 0]).add (k ![0, 2, 0])).add (k ![0, 0, 2])).mul (-1 / (4 * π) * ev f x)).congr (fun y => ?_) ?_).2
  --> y : Space
  --> ⊢ -1 / (4 * π) * ev f x * (1 / ‖y - x‖ * ev (hg a ![2, 0, 0] C) y + 1 / ‖y - x‖ * ev (hg a ![0, 2, 0] C) y + 1 / ‖y - x‖ * ev (hg a ![0, 0, 2] C) y) = ev f x * ev (sg a C) y / ‖x - y‖
  · simp only [sg, ev_smul, ev_add, norm_sub_rev y x]; /-> ⊢ -1 / (4 * π) * ev f x * (1 / ‖x - y‖ * ev (hg a ![2, 0, 0] C) y + 1 / ‖x - y‖ * ev (hg a ![0, 2, 0] C) y + 1 / ‖x - y‖ * ev (hg a ![0, 0, 2] C) y) = ev f x * (-1 / (4 * π) * (ev (hg a ![2, 0, 0] C) y + ev (hg a ![0, 2, 0] C) y + ev (hg a ![0, 0, 2] C) y)) / ‖x - y‖ -/ ring
  --> ⊢ -1 / (4 * π) * ev f x * (2 * π / a * hermiteCoulomb 0 a ![2, 0, 0] (C - x) + 2 * π / a * hermiteCoulomb 0 a ![0, 2, 0] (C - x) + 2 * π / a * hermiteCoulomb 0 a ![0, 0, 2] (C - x)) = rexp (-a * ‖x - C‖ ^ 2) * ev f x
  rw [norm_sub_rev, EuclideanSpace.real_norm_sq_eq, Fin.sum_univ_three, neg_mul a]
  --> ⊢ … = rexp (-(a * ((C - x).ofLp 0 ^ 2 + (C - x).ofLp 1 ^ 2 + (C - x).ofLp 2 ^ 2))) * ev f x
  generalize C - x = X
  --> X : Space
  --> ⊢ -1 / (4 * π) * ev f x * (2 * π / a * hermiteCoulomb 0 a ![2, 0, 0] X + 2 * π / a * hermiteCoulomb 0 a ![0, 2, 0] X + 2 * π / a * hermiteCoulomb 0 a ![0, 0, 2] X) = rexp (-(a * (X.ofLp 0 ^ 2 + X.ofLp 1 ^ 2 + X.ofLp 2 ^ 2))) * ev f x
  have b := boys_succ 1 (a * (X 0 ^ 2 + X 1 ^ 2 + X 2 ^ 2))
  --> b : (2 * ↑1 + 1) * boys 1 (a * (X.ofLp 0 ^ 2 + X.ofLp 1 ^ 2 + X.ofLp 2 ^ 2)) = 2 * (a * (X.ofLp 0 ^ 2 + X.ofLp 1 ^ 2 + X.ofLp 2 ^ 2)) * boys (1 + 1) (a * (X.ofLp 0 ^ 2 + X.ofLp 1 ^ 2 + X.ofLp 2 ^ 2)) + rexp (-(a * (X.ofLp 0 ^ 2 + X.ofLp 1 ^ 2 + X.ofLp 2 ^ 2)))
  rw [hermiteCoulomb_succ_x (t := 1), hermiteCoulomb_succ_x (t := 0), hermiteCoulomb_succ_y (u := 1), hermiteCoulomb_succ_y (u := 0),
    hermiteCoulomb_succ_z (v := 1), hermiteCoulomb_succ_z (v := 0), eq_sub_of_add_eq' b.symm]
  simp only [Nat.sub_self, Nat.zero_sub, hermiteCoulomb_zero]
  norm_num; field_simp; ring

theorem lap_hg (p : ℝ) (X : Space) : hermiteGauss p ![2, 0, 0] X + hermiteGauss p ![0, 2, 0] X + hermiteGauss p ![0, 0, 2] X =
    -((6 * p - 4 * p ^ 2 * ‖X‖ ^ 2) * exp (-p * ‖X‖ ^ 2)) := by
  have g0 (x) : qm_gauss_derivative 0 p x = 1 := by rw [← gd_zero]; /-> ⊢ 1.0 = 1 -/ norm_num
  have g2 (x) : qm_gauss_derivative 2 p x = 4 * p ^ 2 * x ^ 2 - 2 * p := by
    rw [← gd_succ 1, ← gd_succ 0]; simp only [Nat.sub_self, Nat.zero_sub, g0]; push_cast; /-> ⊢ -(p + p) * (x * (-(p + p) * (x * 1 + 0 * 1)) + 1 * 1) = 4 * p ^ 2 * x ^ 2 - 2 * p -/ ring
  simp only [hermiteGauss]; generalize exp (-p * ‖X‖ ^ 2) = e
  --> e : ℝ
  --> ⊢ (∏ x, qm_gauss_derivative (![2, 0, 0] x) p (X.ofLp x)) * e + (∏ x, qm_gauss_derivative (![0, 2, 0] x) p (X.ofLp x)) * e + (∏ x, qm_gauss_derivative (![0, 0, 2] x) p (X.ofLp x)) * e = -((6 * p - 4 * p ^ 2 * ‖X‖ ^ 2) * e)
  simp [Fin.prod_univ_three, g0, g2, EuclideanSpace.real_norm_sq_eq, Fin.sum_univ_three]; /-> ⊢ (4 * p ^ 2 * X.ofLp 0 ^ 2 - 2 * p) * e + (4 * p ^ 2 * X.ofLp 1 ^ 2 - 2 * p) * e + (4 * p ^ 2 * X.ofLp 2 ^ 2 - 2 * p) * e = -((6 * p - 4 * p ^ 2 * (X.ofLp 0 ^ 2 + X.ofLp 1 ^ 2 + X.ofLp 2 ^ 2)) * e) -/ ring

theorem sg_sg {a b : ℝ} (ha : 0 < a) (hb : 0 < b) (C E : Space) : Dc (sg a C) (sg b E) = √(π / (a + b)) ^ 3 *
    ((6 * (a * b / (a + b)) - 4 * (a * b / (a + b)) ^ 2 * ‖C - E‖ ^ 2) * exp (-(a * b / (a + b)) * ‖C - E‖ ^ 2)) / (4 * π) := by
  have k (l) : HI (fun y => exp (-b * ‖y - E‖ ^ 2) * ev (hg a l C) y) (√(π / (a + b)) ^ 3 * hermiteGauss (a * b / (a + b)) l (C - E)) :=
    ⟨((trial_ev _).tempered_mul (Tempered.gaussian (Tempered.id.sub (.const E)) hb.le)).integrable, by rw [ev_hg ha]; /-> l : Fin 3 → ℕ  ⊢ ∫ (x : Space), (fun y => rexp (-b * ‖y - E‖ ^ 2) * (fun x => hermiteGauss a l (C - x)) y) x = √(π / (a + b)) ^ 3 * hermiteGauss (a * b / (a + b)) l (C - E) -/ exact hermiteGauss_gaussian ha hb.le⟩
  rw [Dc_sg hb]
  --> ⊢ ∫ (x : Space), rexp (-b * ‖x - E‖ ^ 2) * ev (sg a C) x = …
  refine (((((k ![2, 0, 0]).add (k ![0, 2, 0])).add (k ![0, 0, 2])).mul (-1 / (4 * π))).congr (fun y => ?_) ?_).2
  --> y : Space
  --> ⊢ -1 / (4 * π) * (rexp (-b * ‖y - E‖ ^ 2) * ev (hg a ![2, 0, 0] C) y + rexp (-b * ‖y - E‖ ^ 2) * ev (hg a ![0, 2, 0] C) y + rexp (-b * ‖y - E‖ ^ 2) * ev (hg a ![0, 0, 2] C) y) = rexp (-b * ‖y - E‖ ^ 2) * ev (sg a C) y
  · simp only [sg, ev_smul, ev_add]; /-> ⊢ … = rexp (-b * ‖y - E‖ ^ 2) * (-1 / (4 * π) * (ev (hg a ![2, 0, 0] C) y + ev (hg a ![0, 2, 0] C) y + ev (hg a ![0, 0, 2] C) y)) -/ ring
  --> ⊢ -1 / (4 * π) * (√(π / (a + b)) ^ 3 * hermiteGauss (a * b / (a + b)) ![2, 0, 0] (C - E) + √(π / (a + b)) ^ 3 * hermiteGauss (a * b / (a + b)) ![0, 2, 0] (C - E) + √(π / (a + b)) ^ 3 * hermiteGauss (a * b / (a + b)) ![0, 0, 2] (C - E)) = …
  linear_combination -1 / (4 * π) * √(π / (a + b)) ^ 3 * lap_hg (a * b / (a + b)) (C - E)

def Bz (Z : ℝ) (f g : V) : ℝ := form₁ (fun _ => Z ^ 2 / 2) (ev f) (ev g) / Z

theorem Dc_hardy {Z : ℝ} (hZ : 0 < Z) (n : ℕ) (c : ℕ → ℝ) (h f : ℕ → V) :
    ∑ p ∈ range n, ∑ q ∈ range n, c p * c q * Dc (mul (h p) (h q)) (mul (f p) (f q)) ≤
      ∑ p ∈ range n, ∑ q ∈ range n, c p * c q * (Bz Z (f p) (f q) * ov (h p) (h q)) := by
  have io (f g : V) : HI (fun x => ev f x * ev g x) (ov f g) := ⟨by fun_prop, (ov_eq _ _).symm⟩
  have k (a b : V) : HI (fun x => ev a x * ∫ y, 1 / ‖y - x‖ * ev b y) (Dc a b) :=
    HI.congr ⟨(Dc_int a b).integral_prod_left, (Dc_eq a b).symm⟩ (fun x => by
      --> a b : ↥V;  x : Space
      --> ⊢ ∫ (y : Space), ev a (x, y).1 * ev b (x, y).2 / ‖(x, y).1 - (x, y).2‖ = ev a x * ∫ (y : Space), 1 / ‖y - x‖ * ev b y
      rw [← integral_const_mul]; congr 1; ext y; rw [norm_sub_rev]; ring) rfl
  refine (HI.sum fun p _ => HI.sum fun q _ => (k _ _).mul _).le' (HI.sum fun p _ => HI.sum fun q _ => ((io _ _).mul _).mul _) fun x => ?_
  --> x : Space
  --> ⊢ ∑ i ∈ range n, ∑ i_1 ∈ range n, c i * c i_1 * (ev ((mul (h i)) (h i_1)) x * ∫ (y : Space), 1 / ‖y - x‖ * ev ((mul (f i)) (f i_1)) y) ≤ ∑ i ∈ range n, ∑ i_1 ∈ range n, c i * c i_1 * (Bz Z (f i) (f i_1) * (ev (h i) x * ev (h i_1) x))
  have w : Weight fun y : Space => Z ^ 2 / 2 - Z * (1 / ‖y - x‖) := by fun_prop
  have e (a b : V) : form₁ (fun y => Z ^ 2 / 2 - Z * (1 / ‖y - x‖)) (ev a) (ev b) = Z * (Bz Z a b - ∫ y, 1 / ‖y - x‖ * ev (mul a b) y) := by
    rw [Bz, form₁_eq w (trial_ev _) (trial_ev _), form₁_eq (by fun_prop) (trial_ev _) (trial_ev _)]
    --> ⊢ ∑ k, (∫ (x : Space), pd (unit k) (ev a) x * pd (unit k) (ev b) x) / 2 + ∫ (x_1 : Space), (Z ^ 2 / 2 - Z * (1 / ‖x_1 - x‖)) * (ev a x_1 * ev b x_1) = Z * ((∑ k, (∫ (x : Space), pd (unit k) (ev a) x * pd (unit k) (ev b) x) / 2 + ∫ (x : Space), Z ^ 2 / 2 * (ev a x * ev b x)) / Z - …)
    simp only [sub_mul, mul_assoc Z, ev_mul]
    --> ⊢ … + ∫ (x_1 : Space), Z ^ 2 / 2 * (ev a x_1 * ev b x_1) - Z * (1 / ‖x_1 - x‖ * (ev a x_1 * ev b x_1)) = Z * (… - ∫ (y : Space), 1 / ‖y - x‖ * (ev a y * ev b y))
    rw [integral_sub (by fun_prop) (by fun_prop), integral_const_mul Z, mul_sub, mul_div_cancel₀ _ hZ.ne']; /-> ⊢ … + ((∫ (a_1 : Space), Z ^ 2 / 2 * (ev a a_1 * ev b a_1)) - Z * ∫ (a_1 : Space), 1 / ‖a_1 - x‖ * (ev a a_1 * ev b a_1)) = … - Z * … -/ ring
  have := Trial.le_form₁ (f := fun y => ∑ p ∈ range n, c p * ev (h p) x * ev (f p) y) (s := (∅ : Finset ℕ)) (u := 0) (c := 0) (e := 0)
    (by fun_prop) w (by simp) fun g hg => by
      --> g : Space → ℝ;  hg : Test g
      --> ⊢ (0 * ∫ (x : Space), g x ^ 2) - ∑ a ∈ ∅, 0 a * (∫ (x : Space), 0 a x * g x) ^ 2 ≤ form₁ (fun y => Z ^ 2 / 2 - Z * (1 / ‖y - x‖)) g g
      rw [form₁_self w hg.trial]; simp only [sub_mul, mul_assoc Z, sum_empty]
      --> ⊢ (0 * ∫ (x : Space), g x ^ 2) - 0 ≤ (∫ (x : Space), gradSq g x) / 2 + ∫ (x_1 : Space), Z ^ 2 / 2 * g x_1 ^ 2 - Z * (1 / ‖x_1 - x‖ * g x_1 ^ 2)
      rw [integral_sub (by fun_prop) (by fun_prop), integral_const_mul, integral_const_mul]; /-> ⊢ (0 * ∫ (x : Space), g x ^ 2) - 0 ≤ (∫ (x : Space), gradSq g x) / 2 + ((Z ^ 2 / 2 * ∫ (a : Space), g a ^ 2) - Z * ∫ (a : Space), 1 / ‖a - x‖ * g a ^ 2) -/ linarith [coulomb_le hg x Z]
  --> this : (0 * ∫ (x_1 : Space), (∑ p ∈ range n, c p * ev (h p) x * ev (f p) x_1) ^ 2) - ∑ a ∈ ∅, 0 a * (∫ (x_1 : Space), 0 a x_1 * ∑ p ∈ range n, c p * ev (h p) x * ev (f p) x_1) ^ 2 ≤ form₁ (fun y => Z ^ 2 / 2 - Z * (1 / ‖y - x‖)) (fun y => ∑ p ∈ range n, c p * ev (h p) x * ev (f p) y) fun y => ∑ p ∈ range n, c p * ev (h p) x * ev (f p) y
  rw [form₁_sum_sum w _ _ _ _ (fun _ _ => trial_ev _) (fun _ _ => trial_ev _), sum_empty, zero_mul, sub_zero] at this
  --> this : 0 ≤ ∑ i ∈ range n, ∑ j ∈ range n, c i * ev (h i) x * form₁ … (ev (f i)) (ev (f j)) * (c j * ev (h j) x)
  refine sub_nonneg.1 ((mul_nonneg_iff_of_pos_left hZ).1 (this.trans_eq ?_))
  --> ⊢ ∑ i ∈ range n, ∑ j ∈ range n, c i * ev (h i) x * form₁ (fun y => Z ^ 2 / 2 - Z * (1 / ‖y - x‖)) (ev (f i)) (ev (f j)) * (c j * ev (h j) x) = Z * (… - ∑ i ∈ range n, ∑ i_1 ∈ range n, c i * c i_1 * (ev ((mul (h i)) (h i_1)) x * ∫ (y : Space), 1 / ‖y - x‖ * ev ((mul (f i)) (f i_1)) y))
  simp only [e, ← sum_sub_distrib, mul_sum, ev_mul (h _)]; /-> ⊢ ∑ x_1 ∈ range n, ∑ x_2 ∈ range n, c x_1 * ev (h x_1) x * (Z * (Bz Z (f x_1) (f x_2) - ∫ (y : Space), 1 / ‖y - x‖ * ev ((mul (f x_1)) (f x_2)) y)) * (c x_2 * ev (h x_2) x) = ∑ x_1 ∈ range n, ∑ i ∈ range n, Z * (c x_1 * c i * (Bz Z (f x_1) (f i) * (ev (h x_1) x * ev (h i) x)) - c x_1 * c i * (ev (h x_1) x * ev (h i) x * ∫ (y : Space), 1 / ‖y - x‖ * ev ((mul (f x_1)) (f i)) y)) -/ sums []

end UB
end
end

-- Module Lek
section
open Finset U QM Real G L HermiteGaussian
noncomputable section
set_option maxHeartbeats 400000
namespace UB
open Numerics hiding erf

theorem hmo_eq {p : ℝ} (hp' : 0 < p) (P : ℝ) (j t : ℕ) : HI (fun x => x ^ j * D t p (P - x)) (hmo p P j t) := by
  induction j generalizing t with
  | zero =>
    --> ⊢ HI (fun x => x ^ 0 * D t p (P - x)) (hmo p P 0 t)
    rw [hmo, if_pos rfl]
    --> ⊢ HI (fun x => x ^ 0 * D t p (P - x)) (if t = 0 then √(π / p) else 0)
    refine HI.congr ⟨((dec_D' t p P).mul (dec_D 0 0 0)).int (by linarith), int_DD (by linarith) t 0 P 0⟩ (fun x => by simp [D_zero]) ?_
    --> ⊢ √(π / (p + 0)) * D (t + 0) (p * 0 / (p + 0)) (P - 0) = if t = 0 then √(π / p) else 0
    cases t <;> simp [D_zero, D_succ]
  | succ j ih =>
    --> ih : ∀ (t : ℕ), HI (fun x => x ^ j * D t p (P - x)) (hmo p P j t)
    --> ⊢ HI (fun x => x ^ (j + 1) * D t p (P - x)) (hmo p P (j + 1) t)
    rw [hmo, if_neg (by omega)]
    --> ⊢ HI … (P * hmo p P (j + 1 - 1) t + 1 / (2 * p) * hmo p P (j + 1 - 1) (t + 1) + ↑t * hmo p P (j + 1 - 1) (t - 1))
    refine ((((ih t).mul P).add ((ih (t + 1)).mul (1 / (2 * p)))).add ((ih (t - 1)).mul t)).congr (fun x => ?_) rfl
    --> x : ℝ
    --> ⊢ P * (x ^ j * D t p (P - x)) + 1 / (2 * p) * (x ^ j * D (t + 1) p (P - x)) + ↑t * (x ^ j * D (t - 1) p (P - x)) = x ^ (j + 1) * D t p (P - x)
    rw [D_succ]; field_simp; /-> ⊢ x ^ j * (P * D t p (P - x) + -((P - x) * D t p (P - x) + ↑t * D (t - 1) p (P - x)) + ↑t * D (t - 1) p (P - x)) = D t p (P - x) * x ^ (j + 1) -/ ring

def ct (c : ℕ) : V →ₗ[ℝ] V := if c = 0 then .id else cut
def mw (w : ℕ) (x : Space) : ℝ := if w = 0 then 1 else if w = 1 then x 0 else if w = 2 then x 1 else if w = 3 then x 2
  else x 0 ^ 2 + x 1 ^ 2 + x 2 ^ 2

variable (h : Cut.Facts)
include h

theorem uMM_eq (c p q w : ℕ) : HI (fun x => mw w x * (ev (ct c (orb p)) x * ev (ct c (orb q)) x)) (uMM c p q w) := by
  simp only [orb, lc_map, ev_lc]
  --> ⊢ HI (fun x => mw w x * ((∑ i ∈ range uB, uU p i * ev ((ct c) (ub i)) x) * ∑ i ∈ range uB, uU q i * ev ((ct c) (ub i)) x)) (uMM c p q w)
  refine HI.bil (M := uMo c w) (fun a ha b hb => ?_) _ _
  --> a : ℕ;  ha : a < uB;  b : ℕ;  hb : b < uB
  --> ⊢ HI (fun x => mw w x * (ev ((ct c) (ub a)) x * ev ((ct c) (ub b)) x)) (uMo c w a b)
  have m1 (k) (hk : k < 3) (j) : HI (fun x => x ^ j * (H (ui a k) x * H (ui b k) x)) (um1 k (uq a b k) j) := by
    obtain ⟨o, z⟩ := h.1 a ha b hb k hk
    --> o : okp (upo k + uq a b k) (ui a k) (ui b k) = 1;  z : pl (upo k + uq a b k) = 0
    refine (HI.sum fun t _ => (hmo_eq (okp_H o).1 _ j t).mul _).congr (fun x => ?_) rfl
    --> x : ℝ
    --> ⊢ ∑ i ∈ range (hd (upo k + uq a b k) + 1), hC (upo k + uq a b k) i * (x ^ j * D i (hp (upo k + uq a b k)) (hc (upo k + uq a b k) - x)) = …
    have := (okp_H o).2.2 x
    --> this : H (upo k + uq a b k) x = H (ui a k) x * H (ui b k) x * rexp (pl (upo k + uq a b k) * x)
    rw [z, zero_mul, exp_zero, mul_one] at this
    --> this : H (upo k + uq a b k) x = H (ui a k) x * H (ui b k) x
    rw [← this, H, Hd, mul_sum]; simp only [add_zero]; /-> ⊢ … = ∑ x_1 ∈ range (hd (upo k + uq a b k) + 1), x ^ j * (hC (upo k + uq a b k) x_1 * D x_1 (hp (upo k + uq a b k)) (hc (upo k + uq a b k) - x)) -/ sums []
  have m3 (i j k) : HI (fun x : Space => x 0 ^ i * x 1 ^ j * x 2 ^ k * (ev (ct c (ub a)) x * ev (ct c (ub b)) x)) (um3 c a b i j k) := by
    unfold ct um3; split_ifs
    --> h✝ : c = 0
    --> ⊢ HI (fun x => … * (ev (LinearMap.id (ub a)) x * ev (LinearMap.id (ub b)) x)) (um1 0 (uq a b 0) i * um1 1 (uq a b 1) j * um1 2 (uq a b 2) k)
    · refine (hi3 (m1 0 (by omega) i) (m1 1 (by omega) j) (m1 2 (by omega) k)).congr (fun x => ?_) rfl
      --> x : Space
      --> ⊢ x.ofLp 0 ^ i * (H (ui a 0) (x.ofLp 0) * H (ui b 0) (x.ofLp 0)) * (x.ofLp 1 ^ j * (H (ui a 1) (x.ofLp 1) * H (ui b 1) (x.ofLp 1))) * (x.ofLp 2 ^ k * (H (ui a 2) (x.ofLp 2) * H (ui b 2) (x.ofLp 2))) = …
      simp [ev_ub h ha, ev_ub h hb, S3, Fin.prod_univ_three]; /-> ⊢ … = … * (H (ui a 0) (x.ofLp 0) * H (ui a 1) (x.ofLp 1) * H (ui a 2) (x.ofLp 2) * (H (ui b 0) (x.ofLp 0) * H (ui b 1) (x.ofLp 1) * H (ui b 2) (x.ofLp 2))) -/ ring
    --> h✝ : ¬c = 0
    --> ⊢ HI (fun x => … * (ev (cut (ub a)) x * ev (cut (ub b)) x)) (cJ i 0 (ux a 0) (ux b 0) * um1 1 (uq a b 1) j * um1 2 (uq a b 2) k)
    · refine (hi3 (piecesJ h ha hb i 0 (F := fun x => x ^ i * (Xc a x * Xc b x)) (fun x hx => by simp [Xc, chi_out h hx.le])
        fun r hr x hx => by rw [Xc_piece h ha hr hx, Xc_piece h hb hr hx]) (m1 1 (by omega) j) (m1 2 (by omega) k)).congr (fun x => ?_) rfl
      --> x : Space
      --> ⊢ x.ofLp 0 ^ i * (Xc a (x.ofLp 0) * Xc b (x.ofLp 0)) * (x.ofLp 1 ^ j * (H (ui a 1) (x.ofLp 1) * H (ui b 1) (x.ofLp 1))) * (x.ofLp 2 ^ k * (H (ui a 2) (x.ofLp 2) * H (ui b 2) (x.ofLp 2))) = …
      rw [ev_cub h ha, ev_cub h hb]; /-> ⊢ … = … * ((fun x => Xc a (x.ofLp 0) * H (ui a 1) (x.ofLp 1) * H (ui a 2) (x.ofLp 2)) x * (fun x => Xc b (x.ofLp 0) * H (ui b 1) (x.ofLp 1) * H (ui b 2) (x.ofLp 2)) x) -/ ring
  unfold mw uMo; split_ifs
  --> h✝ : w = 0  ⊢ HI (fun x => 1 * (ev ((ct c) (ub a)) x * ev ((ct c) (ub b)) x)) (um3 c a b 0 0 0)
  iterate 4 exact (m3 _ _ _).congr (fun x => by ring) rfl
  --> h✝³ : ¬w = 0;  h✝² : ¬w = 1;  h✝¹ : ¬w = 2;  h✝ : ¬w = 3
  --> ⊢ HI (fun x => (x.ofLp 0 ^ 2 + x.ofLp 1 ^ 2 + x.ofLp 2 ^ 2) * …) (um3 c a b 2 0 0 + um3 c a b 0 2 0 + um3 c a b 0 0 2)
  exact (((m3 2 0 0).add (m3 0 2 0)).add (m3 0 0 2)).congr (fun x => by ring) rfl

theorem lkb_eq (c : ℕ) (t : ℝ) (p q r s : ℕ) : HI (fun z : Space × Space => (1.5 * t - t ^ 3 / 2 * ‖z.1 - z.2‖ ^ 2) *
    (ev (ct c (orb p)) z.1 * ev (ct c (orb q)) z.1 * (ev (ct c (orb r)) z.2 * ev (ct c (orb s)) z.2))) (lkb c t p q r s) := by
  have pr {f g : Space → ℝ} {a b} (A : HI f a) (B : HI g b) : HI (fun z : Space × Space => f z.1 * g z.2) (a * b) :=
    ⟨A.1.mul_prod B.1, A.2 ▸ B.2 ▸ integral_prod_mul f g⟩
  have k (v w) := pr (uMM_eq h c p q v) (uMM_eq h c r s w)
  --> k : ∀ (v w : ℕ), HI (fun z => mw v z.1 * (ev ((ct c) (orb p)) z.1 * ev ((ct c) (orb q)) z.1) * (mw w z.2 * (ev ((ct c) (orb r)) z.2 * ev ((ct c) (orb s)) z.2))) (uMM c p q v * uMM c r s w)
  refine (((k 0 0).mul (1.5 * t)).sub ((((k 4 0).add (k 0 4)).sub ((((k 1 1).add (k 2 2)).add (k 3 3)).mul 2)).mul (t ^ 3 / 2))).congr
    (fun z => ?_) rfl
  --> z : Space × Space  ⊢ (long)
  simp [mw, EuclideanSpace.real_norm_sq_eq, Fin.sum_univ_three]; ring

def KK (o : ℕ → V) (p q : ℕ) : ℝ := Dc (mul (o p) (o q)) (mul (o p) (o q))
def JJ (o : ℕ → V) (p q : ℕ) : ℝ := Dc (mul (o p) (o p)) (mul (o q) (o q))

theorem pair_gain (p r : ℕ) {t : ℝ} (ht : 0 ≤ t) :
    2 * JJ (fun p => cut (orb p)) p r - KK (fun p => cut (orb p)) r p - (lkb 1 t p p r r + lkb 1 t r r p p - lkb 1 t r p r p) ≤
    2 * JJ orb p r - KK orb r p - (lkb 0 t p p r r + lkb 0 t r r p p - lkb 0 t r p r p) := by
  have k (o : ℕ → V) := (((Dc_hi (mul (o p) (o p)) (mul (o r) (o r))).add (Dc_hi (mul (o r) (o r)) (mul (o p) (o p)))).sub
    (Dc_hi (mul (o r) (o p)) (mul (o r) (o p)))).congr (b := 2 * JJ o p r - KK o r p) (fun _ => rfl)
    (by rw [Dc_comm (mul (o r) (o r)), JJ, KK]; /-> o : ℕ → ↥V  ⊢ (Dc ((mul (o p)) (o p))) ((mul (o r)) (o r)) + (Dc ((mul (o p)) (o p))) ((mul (o r)) (o r)) - (Dc ((mul (o r)) (o p))) ((mul (o r)) (o p)) = 2 * (Dc ((mul (o p)) (o p))) ((mul (o r)) (o r)) - (Dc ((mul (o r)) (o p))) ((mul (o r)) (o p)) -/ ring)
  --> k : ∀ (o : ℕ → ↥V), HI (fun x => ev ((mul (o p)) (o p)) x.1 * ev ((mul (o r)) (o r)) x.2 / ‖x.1 - x.2‖ + ev ((mul (o r)) (o r)) x.1 * ev ((mul (o p)) (o p)) x.2 / ‖x.1 - x.2‖ - ev ((mul (o r)) (o p)) x.1 * ev ((mul (o r)) (o p)) x.2 / ‖x.1 - x.2‖) (2 * JJ o p r - KK o r p)
  have l (c) := ((lkb_eq h c t p p r r).add (lkb_eq h c t r r p p)).sub (lkb_eq h c t r p r p)
  refine ((k _).sub (l 1)).le ((k _).sub (l 0)) ?_
  have ne : ∀ᵐ z : Space × Space, 0 < ‖z.2 - z.1‖ :=
    (Measure.ae_prod_iff_ae_ae (measurableSet_lt measurable_const (by fun_prop))).2 (.of_forall fun x => ae_off x)
  filter_upwards [ne] with z hz
  --> z : Space × Space;  hz : 0 < ‖z.2 - z.1‖  ⊢ (long)
  rw [norm_sub_rev] at hz
  --> hz : 0 < ‖z.1 - z.2‖  ⊢ (long)
  simp only [ct, if_true, one_ne_zero, if_false, LinearMap.id_apply, ev_mul, ev_cut]
  generalize ‖z.1 - z.2‖ = d at *
  --> d : ℝ;  hz : 0 < d  ⊢ (long)
  have a : 0 ≤ 1 / d - (1.5 * t - t ^ 3 / 2 * d ^ 2) :=
    le_of_le_of_eq (b := (t * d - 1) ^ 2 * (t * d + 2) / (2 * d)) (by positivity) (by field_simp; /-> ⊢ (t * d - 1) ^ 2 * (t * d + 2) = 2 - t * d * (2 * 1.5 - t ^ 2 * d ^ 2) -/ ring)
  have b := sub_nonneg.2 (mul_le_one₀ (chi_sq (z.1 0)) (sq_nonneg _) (chi_sq (z.2 0)))
  --> b : 0 ≤ 1 - chi (z.1.ofLp 0) ^ 2 * chi (z.2.ofLp 0) ^ 2  ⊢ (long)
  have c : 0 ≤ (ev (orb p) z.1 * ev (orb r) z.2 - ev (orb r) z.1 * ev (orb p) z.2 / 2) ^ 2 + 3 / 4 * (ev (orb r) z.1 * ev (orb p) z.2) ^ 2 := by
    positivity
  exact sub_nonneg.1 ((mul_nonneg (mul_nonneg a b) c).trans_eq (by ring))

end UB
end
end

-- Module Gem
section
open Finset U QM.CI
noncomputable section
namespace Gem

def An (p : ℕ) (σ : Fin 2) := ann (2 * p + σ)
def Cr (p : ℕ) (σ : Fin 2) := cre (2 * p + σ)
def sgn (σ : Fin 2) : ℝ := if σ = 0 then 1 else -1
def Gp (n : ℕ) (a : ℕ → ℝ) : Module.End ℝ Vec := ∑ p ∈ range n, a p • (Cr p 0 * Cr p 1)
def Cp (a : ℕ → ℝ) (p : ℕ) (σ : Fin 2) : Module.End ℝ Vec := (sgn σ * a p) • Cr p (σ + 1)
def Free (a : ℕ → ℝ) (x : Vec) : Prop := ∀ p σ, a p • An p σ x = 0
def dl (p : ℕ) (σ : Fin 2) (q : ℕ) (τ : Fin 2) : ℝ := if p = q then if σ = τ then 1 else 0 else 0

variable {n p q r s : ℕ} {a : ℕ → ℝ} {x y : Vec} {σ τ ρ υ : Fin 2}

theorem ac : An p σ (Cr q τ x) = dl p σ q τ • x - Cr q τ (An p σ x) := by
  have : 2 * p + σ = 2 * q + τ ↔ p = q ∧ σ = τ := by omega
  simp only [An, Cr, ann_cre, this, dl]; /-> ⊢ (if p = q ∧ σ = τ then x else 0) - (cre (2 * q + ↑τ)) ((ann (2 * p + ↑σ)) x) = (if p = q then if σ = τ then 1 else 0 else 0) • x - (cre (2 * q + ↑τ)) ((ann (2 * p + ↑σ)) x) -/ split_ifs <;> simp_all

theorem adj (h : p < n) : dot (2 * n) (Cr p σ x) y = dot (2 * n) x (An p σ y) := dot_cre (by omega) _ _

theorem Free.an (h : Free a x) : Free a (An q τ x) := fun p σ => by
  --> ⊢ a p • (An p σ) ((An q τ) x) = 0
  have := congrArg (An q τ) (h p σ)
  --> this : (An q τ) (a p • (An p σ) x) = (An q τ) 0
  rw [map_smul, map_zero] at this
  --> this : a p • (An q τ) ((An p σ) x) = 0
  rw [An, An, ann_ann, smul_neg]; /-> ⊢ -(a p • (ann (2 * q + ↑τ)) ((ann (2 * p + ↑σ)) x)) = 0 -/ exact neg_eq_zero.2 this

theorem aG (hp : p < n) : An p σ (Gp n a x) = Gp n a (An p σ x) + Cp a p σ x := by
  simp only [Gp, Cp, LinearMap.sum_apply, LinearMap.smul_apply, Module.End.mul_apply, map_sum, map_smul, ac, map_sub,
    smul_sub, sum_sub_distrib, dl]
  --> ⊢ ∑ x_1 ∈ range n, a x_1 • (if p = x_1 then if σ = 0 then 1 else 0 else 0) • (Cr x_1 1) x - (∑ x_1 ∈ range n, a x_1 • (if p = x_1 then if σ = 1 then 1 else 0 else 0) • (Cr x_1 0) x - ∑ x_1 ∈ range n, a x_1 • (Cr x_1 0) ((Cr x_1 1) ((An p σ) x))) = ∑ x_1 ∈ range n, a x_1 • (Cr x_1 0) ((Cr x_1 1) ((An p σ) x)) + (sgn σ * a p) • (Cr p (σ + 1)) x
  fin_cases σ <;> simp [hp, sgn] <;> abel

theorem aC : An q τ (Cp a p σ x) = (sgn σ * a p * dl q τ p (σ + 1)) • x - Cp a p σ (An q τ x) := by
  simp only [Cp, LinearMap.smul_apply, map_smul, ac, smul_sub, smul_smul]

theorem C_adj (hp : p < n) : dot (2 * n) (Cp a p σ x) y = sgn σ * dot (2 * n) x (a p • An p (σ + 1) y) := by
  simp [Cp, adj hp, mul_assoc]
theorem G_adj : dot (2 * n) (Gp n a x) y = ∑ p ∈ range n, dot (2 * n) x (An p 1 (a p • An p 0 y)) := by
  simp only [Gp, LinearMap.sum_apply, map_sum]
  --> ⊢ ∑ d ∈ range n, ((dot (2 * n)) ((a d • (Cr d 0 * Cr d 1)) x)) y = …
  exact sum_lt fun p hp => by simp [adj hp]

theorem C0 (hp : p < n) (hy : Free a y) : dot (2 * n) (Cp a p σ x) y = 0 := by rw [C_adj hp, hy]; /-> ⊢ sgn σ * ((dot (2 * n)) x) 0 = 0 -/ simp
theorem G0 (hy : Free a y) : dot (2 * n) (Gp n a x) y = 0 := by simp only [G_adj, hy _ _]; /-> ⊢ ∑ x_1 ∈ range n, ((dot (2 * n)) x) ((An x_1 1) 0) = 0 -/ simp
theorem sC (hy : Free a y) : a p • An p σ (Cp a q τ y) = (a p * (sgn τ * a q * dl p σ q (τ + 1))) • y := by
  rw [aC, smul_sub, ← map_smul (Cp a q τ), hy, map_zero, sub_zero, smul_smul]
theorem CC (hp : p < n) (hy : Free a y) : dot (2 * n) (Cp a p σ x) (Cp a q τ y) = a p ^ 2 * dl p σ q τ * dot (2 * n) x y := by
  rw [C_adj hp, sC hy, map_smul, smul_eq_mul]
  --> ⊢ sgn σ * (a p * (sgn τ * a q * dl p (σ + 1) q (τ + 1)) * ((dot (2 * n)) x) y) = …
  by_cases e : p = q
  --> e : p = q
  · subst e; /-> ⊢ sgn σ * (a p * (sgn τ * a p * dl p (σ + 1) p (τ + 1)) * ((dot (2 * n)) x) y) = a p ^ 2 * dl p σ p τ * ((dot (2 * n)) x) y -/ fin_cases σ <;> fin_cases τ <;> simp [dl, sgn, sq]
  --> e : ¬p = q
  · simp [dl, e]
theorem GC (hy : Free a y) : dot (2 * n) (Gp n a x) (Cp a q τ y) = 0 := by
  rw [G_adj]; refine sum_eq_zero fun p _ => ?_
  --> p : ℕ;  x✝ : p ∈ range n  ⊢ ((dot (2 * n)) x) ((An p 1) (a p • (An p 0) ((Cp a q τ) y))) = 0
  rw [sC hy, map_smul, mul_comm (a p), mul_smul, hy]; /-> ⊢ ((dot (2 * n)) x) ((sgn τ * a q * dl p 0 q (τ + 1)) • 0) = 0 -/ simp
theorem GG (h1 : ∑ p ∈ range n, a p ^ 2 = 1) (hy : Free a y) : dot (2 * n) (Gp n a x) (Gp n a y) = dot (2 * n) x y := by
  rw [G_adj, ← one_mul (dot _ x y), ← h1, sum_mul]
  --> ⊢ ∑ p ∈ range n, ((dot (2 * n)) x) ((An p 1) (a p • (An p 0) ((Gp n a) y))) = ∑ i ∈ range n, a i ^ 2 * ((dot (2 * n)) x) y
  refine sum_lt fun p hp => ?_
  --> p : ℕ;  hp : p < n
  --> ⊢ ((dot (2 * n)) x) ((An p 1) (a p • (An p 0) ((Gp n a) y))) = a p ^ 2 * ((dot (2 * n)) x) y
  rw [aG hp, smul_add, ← map_smul (Gp n a), hy, map_zero, zero_add, map_smul, sC hy]; /-> ⊢ ((dot (2 * n)) x) ((a p * (sgn 0 * a p * dl p 1 p (0 + 1))) • y) = a p ^ 2 * ((dot (2 * n)) x) y -/ simp [dl, sgn, sq]

variable (n) (A : ℕ → ℕ → ℝ)
def st : ℕ → Vec
  | 0 => basis ∅
  | g + 1 => Gp n (A g) (st g)
def occ (k p : ℕ) : ℝ := ∑ g ∈ range k, A g p ^ 2
def ww (k p r : ℕ) : ℝ := occ A k p * occ A k r - ∑ g ∈ range k, A g p ^ 2 * A g r ^ 2

theorem ww_nonneg (k p r : ℕ) : 0 ≤ ww A k p r := by
  rw [ww, occ, sum_mul, sub_nonneg]
  --> ⊢ ∑ g ∈ range k, A g p ^ 2 * A g r ^ 2 ≤ ∑ i ∈ range k, A i p ^ 2 * occ A k r
  exact sum_le_sum fun g hg => mul_le_mul_of_nonneg_left (single_le_sum (f := fun g => A g r ^ 2) (fun _ _ => sq_nonneg _) hg) (sq_nonneg _)

theorem st_mem (k : ℕ) : st n A k ∈ sector (2 * n) (· % 2) k k := by
  induction k with
  --> ⊢ st n A 0 ∈ sector (2 * n) (fun x => x % 2) 0 0
  | zero => exact basis_mem (by simp)
  | succ k ih =>
    --> ih : st n A k ∈ sector (2 * n) (fun x => x % 2) k k
    --> ⊢ st n A (k + 1) ∈ sector (2 * n) (fun x => x % 2) (k + 1) (k + 1)
    rw [st, Gp, LinearMap.sum_apply]
    --> ⊢ ∑ d ∈ range n, (A k d • (Cr d 0 * Cr d 1)) (st n A k) ∈ sector (2 * n) (fun x => x % 2) (k + 1) (k + 1)
    refine Submodule.sum_mem _ fun p hp => Submodule.smul_mem _ _ (mem_sector.2 fun B hB => ?_)
    --> p : ℕ;  hp : p ∈ range n;  B : Finset ℕ;  hB : (Cr p 0 * Cr p 1) (st n A k) B ≠ 0
    --> ⊢ B ⊆ range (2 * n) ∧ #B = k + 1 + (k + 1) ∧ #({p ∈ B | p % 2 = 0}) = k + 1 ∧ #({p ∈ B | p % 2 = 1}) = k + 1
    have hp := mem_range.1 hp
    --> hp : p < n
    simp only [Module.End.mul_apply, Cr, cre_apply, Fin.val_zero, Fin.val_one, add_zero, ne_eq, ite_eq_right_iff, mul_eq_zero,
      Classical.not_imp, not_or] at hB
    --> hB : 2 * p ∈ B ∧ ¬phase (2 * p) B = 0 ∧ 2 * p + 1 ∈ B.erase (2 * p) ∧ ¬phase (2 * p + 1) (B.erase (2 * p)) = 0 ∧ ¬st n A k ((B.erase (2 * p)).erase (2 * p + 1)) = 0
    obtain ⟨b0, -, b1, -, b⟩ := hB
    --> b0 : 2 * p ∈ B;  b1 : 2 * p + 1 ∈ B.erase (2 * p)
    --> b : ¬st n A k ((B.erase (2 * p)).erase (2 * p + 1)) = 0
    obtain ⟨c1, c2, c3, c4⟩ := mem_sector.1 ih _ b
    --> c1 : (B.erase (2 * p)).erase (2 * p + 1) ⊆ range (2 * n)
    --> c2 : #((B.erase (2 * p)).erase (2 * p + 1)) = k + k
    --> c3 : #({p ∈ (B.erase (2 * p)).erase (2 * p + 1) | p % 2 = 0}) = k
    --> c4 : #({p ∈ (B.erase (2 * p)).erase (2 * p + 1) | p % 2 = 1}) = k
    have n1 := notMem_erase (2 * p + 1) (B.erase (2 * p))
    --> n1 : 2 * p + 1 ∉ (B.erase (2 * p)).erase (2 * p + 1)
    have n0 : 2 * p ∉ (B.erase (2 * p)).erase (2 * p + 1) := by simp
    rw [← insert_erase b0, ← insert_erase b1]
    --> ⊢ insert (2 * p) (insert (2 * p + 1) ((B.erase (2 * p)).erase (2 * p + 1))) ⊆ range (2 * n) ∧ #(insert (2 * p) (insert (2 * p + 1) ((B.erase (2 * p)).erase (2 * p + 1)))) = k + 1 + (k + 1) ∧ #({p ∈ insert (2 * p) (insert (2 * p + 1) ((B.erase (2 * p)).erase (2 * p + 1))) | p % 2 = 0}) = k + 1 ∧ #({p ∈ insert (2 * p) (insert (2 * p + 1) ((B.erase (2 * p)).erase (2 * p + 1))) | p % 2 = 1}) = k + 1
    generalize (B.erase (2 * p)).erase (2 * p + 1) = D at *
    --> D : Finset ℕ;  b : ¬st n A k D = 0;  c1 : D ⊆ range (2 * n);  c2 : #D = k + k
    --> c3 : #({p ∈ D | p % 2 = 0}) = k;  c4 : #({p ∈ D | p % 2 = 1}) = k;  n1 : 2 * p + 1 ∉ D
    --> n0 : 2 * p ∉ D
    --> ⊢ insert (2 * p) (insert (2 * p + 1) D) ⊆ range (2 * n) ∧ #(insert (2 * p) (insert (2 * p + 1) D)) = k + 1 + (k + 1) ∧ #({p ∈ insert (2 * p) (insert (2 * p + 1) D) | p % 2 = 0}) = k + 1 ∧ #({p ∈ insert (2 * p) (insert (2 * p + 1) D) | p % 2 = 1}) = k + 1
    refine ⟨insert_subset (by simp; omega) (insert_subset (by simp; omega) c1), ?_, ?_, ?_⟩
    --> ⊢ #(insert (2 * p) (insert (2 * p + 1) D)) = k + 1 + (k + 1)
    · simp [n0, n1, c2]; /-> ⊢ k + k + 1 + 1 = k + 1 + (k + 1) -/ omega
    --> ⊢ #({p ∈ insert (2 * p) (insert (2 * p + 1) D) | p % 2 = 0}) = k + 1
    · simp [filter_insert, n0, c3]
    --> ⊢ #({p ∈ insert (2 * p) (insert (2 * p + 1) D) | p % 2 = 1}) = k + 1
    · simp [filter_insert, n1, c4]

variable {n A} {K : ℕ} (h1 : ∀ g < K, ∑ p ∈ range n, A g p ^ 2 = 1) (h2 : ∀ g < K, ∀ h < g, ∀ p < n, A g p * A h p = 0)
  (h3 : ∀ g p, n ≤ p → A g p = 0)
include h1 h2 h3

theorem rdm (k : ℕ) (hk : k ≤ K) : dot (2 * n) (st n A k) (st n A k) = 1 ∧
    (∀ p < n, ∀ q < n, ∀ σ τ, dot (2 * n) (An p σ (st n A k)) (An q τ (st n A k)) = occ A k p * dl p σ q τ) ∧
    ∀ p < n, ∀ q < n, ∀ r < n, ∀ s < n, ∀ σ τ ρ υ, dot (2 * n) (An r ρ (An p σ (st n A k))) (An s υ (An q τ (st n A k))) =
      ww A k p r * (dl p σ q τ * dl r ρ s υ - dl p σ s υ * dl r ρ q τ) +
      (∑ g ∈ range k, A g p * A g q) * (sgn σ * sgn τ * dl r ρ p (σ + 1) * dl s υ q (τ + 1)) := by
  induction k with
  | zero =>
    --> hk : 0 ≤ K
    --> ⊢ ((dot (2 * n)) (st n A 0)) (st n A 0) = 1 ∧ (∀ p < n, ∀ q < n, ∀ (σ τ : Fin 2), ((dot (2 * n)) ((An p σ) (st n A 0))) ((An q τ) (st n A 0)) = occ A 0 p * dl p σ q τ) ∧ ∀ p < n, ∀ q < n, ∀ r < n, ∀ s < n, ∀ (σ τ ρ υ : Fin 2), ((dot (2 * n)) ((An r ρ) ((An p σ) (st n A 0)))) ((An s υ) ((An q τ) (st n A 0))) = ww A 0 p r * … + (∑ g ∈ range 0, A g p * A g q) * …
    refine ⟨by rw [st, dot_basis (by simp)]; simp [basis], ?_, ?_⟩ <;> simp [st, An, ann_basis, occ, ww]
  | succ k ih =>
    --> hk : k + 1 ≤ K
    --> ⊢ ((dot (2 * n)) (st n A (k + 1))) (st n A (k + 1)) = 1 ∧ (∀ p < n, ∀ q < n, ∀ (σ τ : Fin 2), ((dot (2 * n)) ((An p σ) (st n A (k + 1)))) ((An q τ) (st n A (k + 1))) = occ A (k + 1) p * dl p σ q τ) ∧ ∀ p < n, ∀ q < n, ∀ r < n, ∀ s < n, ∀ (σ τ ρ υ : Fin 2), ((dot (2 * n)) ((An r ρ) ((An p σ) (st n A (k + 1))))) ((An s υ) ((An q τ) (st n A (k + 1)))) = ww A (k + 1) p r * … + (∑ g ∈ range (k + 1), A g p * A g q) * …
    obtain ⟨i0, i1, i2⟩ := ih (by omega)
    --> i0 : ((dot (2 * n)) (st n A k)) (st n A k) = 1
    --> i1 : ∀ p < n, ∀ q < n, ∀ (σ τ : Fin 2), ((dot (2 * n)) ((An p σ) (st n A k))) ((An q τ) (st n A k)) = occ A k p * dl p σ q τ
    --> i2 : ∀ p < n, ∀ q < n, ∀ r < n, ∀ s < n, ∀ (σ τ ρ υ : Fin 2), ((dot (2 * n)) ((An r ρ) ((An p σ) (st n A k)))) ((An s υ) ((An q τ) (st n A k))) = ww A k p r * (dl p σ q τ * dl r ρ s υ - dl p σ s υ * dl r ρ q τ) + (∑ g ∈ range k, A g p * A g q) * (sgn σ * sgn τ * dl r ρ p (σ + 1) * dl s υ q (τ + 1))
    have fr (j) (hj : j ≤ k) : Free (A k) (st n A j) := by
      induction j with
      --> hj : 0 ≤ k  ⊢ Free (A k) (st n A 0)
      | zero => simp [Free, st, An, ann_basis]
      | succ j ih =>
        --> ih : j ≤ k → Free (A k) (st n A j);  hj : j + 1 ≤ k  ⊢ Free (A k) (st n A (j + 1))
        intro p σ
        --> p : ℕ;  σ : Fin 2  ⊢ A k p • (An p σ) (st n A (j + 1)) = 0
        by_cases hp : p < n
        --> hp : p < n
        · rw [st, aG hp, smul_add, ← map_smul (Gp n _), ih (by omega), Cp, LinearMap.smul_apply, smul_smul, mul_left_comm, h2 k hk j hj p hp]; /-> ⊢ (Gp n (A j)) 0 + (sgn σ * 0) • (Cr p (σ + 1)) (st n A j) = 0 -/ simp
        --> hp : ¬p < n
        · simp [h3 k p (by omega)]
    have f := fr k le_rfl
    --> f : Free (A k) (st n A k)
    have N := h1 k hk
    --> N : ∑ p ∈ range n, A k p ^ 2 = 1
    simp only [st]
    --> ⊢ ((dot (2 * n)) ((Gp n (A k)) (st n A k))) ((Gp n (A k)) (st n A k)) = 1 ∧ (∀ p < n, ∀ q < n, ∀ (σ τ : Fin 2), ((dot (2 * n)) ((An p σ) ((Gp n (A k)) (st n A k)))) ((An q τ) ((Gp n (A k)) (st n A k))) = occ A (k + 1) p * dl p σ q τ) ∧ ∀ p < n, ∀ q < n, ∀ r < n, ∀ s < n, ∀ (σ τ ρ υ : Fin 2), ((dot (2 * n)) ((An r ρ) ((An p σ) ((Gp n (A k)) (st n A k))))) ((An s υ) ((An q τ) ((Gp n (A k)) (st n A k)))) = …
    generalize st n A k = v at *
    --> v : Vec
    --> ih : k ≤ K → ((dot (2 * n)) v) v = 1 ∧ (∀ p < n, ∀ q < n, ∀ (σ τ : Fin 2), ((dot (2 * n)) ((An p σ) v)) ((An q τ) v) = occ A k p * dl p σ q τ) ∧ ∀ p < n, ∀ q < n, ∀ r < n, ∀ s < n, ∀ (σ τ ρ υ : Fin 2), ((dot (2 * n)) ((An r ρ) ((An p σ) v))) ((An s υ) ((An q τ) v)) = ww A k p r * (dl p σ q τ * dl r ρ s υ - dl p σ s υ * dl r ρ q τ) + (∑ g ∈ range k, A g p * A g q) * (sgn σ * sgn τ * dl r ρ p (σ + 1) * dl s υ q (τ + 1))
    --> i0 : ((dot (2 * n)) v) v = 1
    --> i1 : ∀ p < n, ∀ q < n, ∀ (σ τ : Fin 2), ((dot (2 * n)) ((An p σ) v)) ((An q τ) v) = occ A k p * dl p σ q τ
    --> i2 : ∀ p < n, ∀ q < n, ∀ r < n, ∀ s < n, ∀ (σ τ ρ υ : Fin 2), ((dot (2 * n)) ((An r ρ) ((An p σ) v))) ((An s υ) ((An q τ) v)) = …
    --> f : Free (A k) v
    --> ⊢ ((dot (2 * n)) ((Gp n (A k)) v)) ((Gp n (A k)) v) = 1 ∧ (∀ p < n, ∀ q < n, ∀ (σ τ : Fin 2), ((dot (2 * n)) ((An p σ) ((Gp n (A k)) v))) ((An q τ) ((Gp n (A k)) v)) = occ A (k + 1) p * dl p σ q τ) ∧ ∀ p < n, ∀ q < n, ∀ r < n, ∀ s < n, ∀ (σ τ ρ υ : Fin 2), ((dot (2 * n)) ((An r ρ) ((An p σ) ((Gp n (A k)) v)))) ((An s υ) ((An q τ) ((Gp n (A k)) v))) = …
    have c (x y) := dot_comm (M := 2 * n) x y
    --> c : ∀ (x y : Vec), ((dot (2 * n)) x) y = ((dot (2 * n)) y) x
    have CG {p σ x y} (h : Free (A k) y) : dot (2 * n) (Cp (A k) p σ y) (Gp n (A k) x) = 0 := by rw [c, GC h]
    refine ⟨by rw [GG N f, i0], fun p hp q hq σ τ => ?_, fun p hp q hq r hr s hs σ τ ρ υ => ?_⟩
    --> p : ℕ;  hp : p < n;  q : ℕ;  hq : q < n;  σ τ : Fin 2
    --> ⊢ ((dot (2 * n)) ((An p σ) ((Gp n (A k)) v))) ((An q τ) ((Gp n (A k)) v)) = occ A (k + 1) p * dl p σ q τ
    · simp only [aG hp, aG hq, map_add, LinearMap.add_apply, GG N f.an, GC f, CG f, CC hp f, i0, i1 p hp q hq, occ, sum_range_succ]; /-> ⊢ (∑ g ∈ range k, A g p ^ 2) * dl p σ q τ + 0 + (0 + A k p ^ 2 * dl p σ q τ * 1) = (∑ g ∈ range k, A g p ^ 2 + A k p ^ 2) * dl p σ q τ -/ ring
    --> p : ℕ;  hp : p < n;  q : ℕ;  hq : q < n;  r : ℕ;  hr : r < n;  s : ℕ;  hs : s < n;  σ τ ρ υ : Fin 2
    · have z1 {x} : dot (2 * n) v (Gp n (A k) x) = 0 := by rw [c, G0 f]
      have z2 {p σ x} (hp : p < n) : dot (2 * n) v (Cp (A k) p σ x) = 0 := by rw [c, C0 hp f]
      simp only [aG hp, aG hq, aG hr, aG hs, aC, map_add, map_sub, map_smul, LinearMap.add_apply, LinearMap.sub_apply, LinearMap.smul_apply,
        smul_eq_mul, GG N f.an.an, GC f.an, CG f.an, CC hp f.an, CC hr f.an, G0 f, C0 hp f, C0 hr f, z1, z2 hq, z2 hs, i0,
        i1 p hp q hq, i1 p hp s hs, i1 r hr q hq, i1 r hr s hs, i2 p hp q hq r hr s hs, ww, occ, sum_range_succ]
      ring

theorem energy (c : ℝ) (h : ℕ → ℕ → ℝ) (g : ℕ → ℕ → ℕ → ℕ → ℝ) :
    element (2 * n) (· % 2) c (fun p q => h (p / 2) (q / 2)) (fun p q r s => g (p / 2) (q / 2) (r / 2) (s / 2)) (st n A K) (st n A K) =
    c + 2 * ∑ p ∈ range n, occ A K p * h p p + (2 * ∑ p ∈ range n, ∑ r ∈ range n, ww A K p r * g p p r r -
      ∑ p ∈ range n, ∑ r ∈ range n, ww A K p r * g p r r p + ∑ p ∈ range n, ∑ q ∈ range n, (∑ k ∈ range K, A k p * A k q) * g p q p q) := by
  obtain ⟨i0, i1, i2⟩ := rdm h1 h2 h3 K le_rfl
  --> i0 : ((dot (2 * n)) (st n A K)) (st n A K) = 1
  --> i1 : ∀ p < n, ∀ q < n, ∀ (σ τ : Fin 2), ((dot (2 * n)) ((An p σ) (st n A K))) ((An q τ) (st n A K)) = occ A K p * dl p σ q τ
  --> i2 : ∀ p < n, ∀ q < n, ∀ r < n, ∀ s < n, ∀ (σ τ ρ υ : Fin 2), ((dot (2 * n)) ((An r ρ) ((An p σ) (st n A K)))) ((An s υ) ((An q τ) (st n A K))) = ww A K p r * (dl p σ q τ * dl r ρ s υ - dl p σ s υ * dl r ρ q τ) + (∑ g ∈ range K, A g p * A g q) * (sgn σ * sgn τ * dl r ρ p (σ + 1) * dl s υ q (τ + 1))
  have sp (f : ℕ → ℝ) : ∑ P ∈ range (2 * n), f P = ∑ σ : Fin 2, ∑ p : Fin n, f (2 * p + σ) := by
    rw [mul_comm, sum_flat, sum_comm]; /-> ⊢ ∑ y ∈ range 2, ∑ x ∈ range n, f (x * 2 + y) = ∑ σ, ∑ p, f (2 * ↑p + ↑σ) -/ simp only [Finset.sum_range, mul_comm]
  have d (p : ℕ) (σ : Fin 2) : (2 * p + σ) / 2 = p := by omega
  have m (p : ℕ) (σ : Fin 2) : (2 * p + σ) % 2 = σ := by omega
  have j1 (p q : Fin n) := i1 p p.2 q q.2
  --> j1 : ∀ (p q : Fin n) (σ τ : Fin 2), ((dot (2 * n)) ((An (↑p) σ) (st n A K))) ((An (↑q) τ) (st n A K)) = occ A K ↑p * dl (↑p) σ (↑q) τ
  have j2 (p q r s : Fin n) := i2 p p.2 q q.2 r r.2 s s.2
  --> j2 : ∀ (p q r s : Fin n) (σ τ ρ υ : Fin 2), ((dot (2 * n)) ((An (↑r) ρ) ((An (↑p) σ) (st n A K)))) ((An (↑s) υ) ((An (↑q) τ) (st n A K))) = ww A K ↑p ↑r * (dl (↑p) σ (↑q) τ * dl (↑r) ρ (↑s) υ - dl (↑p) σ (↑s) υ * dl (↑r) ρ (↑q) τ) + (∑ g ∈ range K, A g ↑p * A g ↑q) * (sgn σ * sgn τ * dl (↑r) ρ (↑p) (σ + 1) * dl (↑s) υ (↑q) (τ + 1))
  simp only [An] at j1 j2
  --> j1 : ∀ (p q : Fin n) (σ τ : Fin 2), ((dot (2 * n)) ((ann (2 * ↑p + ↑σ)) (st n A K))) ((ann (2 * ↑q + ↑τ)) (st n A K)) = occ A K ↑p * dl (↑p) σ (↑q) τ
  --> j2 : ∀ (p q r s : Fin n) (σ τ ρ υ : Fin 2), ((dot (2 * n)) ((ann (2 * ↑r + ↑ρ)) ((ann (2 * ↑p + ↑σ)) (st n A K)))) ((ann (2 * ↑s + ↑υ)) ((ann (2 * ↑q + ↑τ)) (st n A K))) = …
  obtain ⟨B, hB⟩ : ∃ B : ℕ → ℕ → ℝ, ∀ p q, ∑ k ∈ range K, A k p * A k q = B p q := ⟨_, fun _ _ => rfl⟩
  simp only [element, sp, d, m, i0, j1, j2, hB]
  simp only [Finset.sum_range, Fin.sum_univ_two, dl, Fin.val_inj, sgn]
  simp [mul_sub, sum_add_distrib, sum_sub_distrib, mul_comm (g _ _ _ _), mul_comm (h _ _)]
  simp [sub_mul, add_mul, sum_add_distrib, sum_sub_distrib]
  ring

end Gem
end
end

-- Module Up
def Up.Facts : Prop :=
  (((23 : ℕ) ≤ (Numerics.«uO»)) ∧ ((∀ «m» : ℕ, «m» < (Numerics.«xM») → ((0 : ℝ) < (Numerics.«xa» «m»))) ∧ (∀ «g» : ℕ, «g» < (23 : ℕ) → (((0 : ℝ) < (Numerics.«xZ» «g»)) ∧ ((0.5 : ℝ) < ((Numerics.«c0» «g») ^ (2 : ℕ))))))) ∧
  (∀ «g» : ℕ, «g» < (23 : ℕ) → (∀ «h» : ℕ, «h» < «g» → (∀ «p» : ℕ, «p» < (Numerics.«uO») → (((Numerics.«Am» «g» «p») * (Numerics.«Am» «h» «p»)) = (0 : ℝ))))) ∧
  (∀ «g» : ℕ, «g» < (23 : ℕ) → (∀ «p» : ℕ, «p» < (Numerics.«uO») → (∀ «m» : ℕ, «m» < (Numerics.«xM») → (((Numerics.«xuse» «g» «p») = (0 : ℕ)) ∨ (((Numerics.«xfit» «g» «m») ≠ (0 : ℝ)) ∨ ((Numerics.«xfit» (Numerics.«xuse» «g» «p») «m») = (0 : ℝ))))))) ∧
  True
section
open Finset U QM Real G L
noncomputable section
set_option maxHeartbeats 400000
namespace UB
open Numerics hiding erf

def E2 (o : ℕ → V) : ℝ := ∑ p ∈ range uO, ∑ r ∈ range uO, xww p r * (2 * JJ o p r - KK o r p) +
  ∑ g ∈ range 23, ∑ p ∈ range uO, ∑ q ∈ range uO, Am g p * Am g q * KK o p q

theorem xww_pos (p r) : 0 ≤ xww p r := Gem.ww_nonneg Am 23 p r

theorem E2_mono (h : Cut.Facts) : E2 (fun p => cut (orb p)) ≤ E2 orb - Lgain := by
  have cc (z : Space × Space) (t : ℝ) : chi (z.1 0) ^ 2 * chi (z.2 0) ^ 2 * (t / ‖z.1 - z.2‖) ≤ t / ‖z.1 - z.2‖ ∨ t < 0 :=
    (le_or_gt 0 t).imp_left fun h => mul_le_of_le_one_left (by positivity) (mul_le_one₀ (chi_sq _) (sq_nonneg _) (chi_sq _))
  rw [E2, E2, add_sub_right_comm]
  --> ⊢ ∑ p ∈ range uO, ∑ r ∈ range uO, xww p r * (2 * JJ (fun p => cut (orb p)) p r - KK (fun p => cut (orb p)) r p) + ∑ g ∈ range 23, ∑ p ∈ range uO, ∑ q ∈ range uO, Am g p * Am g q * KK (fun p => cut (orb p)) p q ≤ ∑ p ∈ range uO, ∑ r ∈ range uO, xww p r * (2 * JJ orb p r - KK orb r p) - Lgain + ∑ g ∈ range 23, ∑ p ∈ range uO, ∑ q ∈ range uO, Am g p * Am g q * KK orb p q
  refine add_le_add ?_ (sum_le_sum fun g _ => ?_)
  --> ⊢ ∑ p ∈ range uO, ∑ r ∈ range uO, xww p r * (2 * JJ (fun p => cut (orb p)) p r - KK (fun p => cut (orb p)) r p) ≤ ∑ p ∈ range uO, ∑ r ∈ range uO, xww p r * (2 * JJ orb p r - KK orb r p) - Lgain
  · simp only [Lgain, ← sum_sub_distrib]
    --> ⊢ … ≤ ∑ x ∈ range uO, ∑ x_1 ∈ range uO, (xww x x_1 * (2 * JJ orb x x_1 - KK orb x_1 x) - xww x x_1 * if x < 23 ∧ x_1 < 23 then lkp 0 x x_1 - lkp 1 x x_1 else 0)
    refine sum_le_sum fun p _ => sum_le_sum fun r _ => ?_
    --> p : ℕ;  x✝¹ : p ∈ range uO;  r : ℕ;  x✝ : r ∈ range uO
    --> ⊢ … ≤ xww p r * (2 * JJ orb p r - KK orb r p) - xww p r * if p < 23 ∧ r < 23 then lkp 0 p r - lkp 1 p r else 0
    rw [← mul_sub]; refine mul_le_mul_of_nonneg_left ?_ (xww_pos p r)
    --> ⊢ 2 * JJ (fun p => cut (orb p)) p r - KK (fun p => cut (orb p)) r p ≤ 2 * JJ orb p r - KK orb r p - …
    split_ifs
    --> h✝ : p < 23 ∧ r < 23  ⊢ … ≤ 2 * JJ orb p r - KK orb r p - (lkp 0 p r - lkp 1 p r)
    · rw [lkp, lkp]; /-> ⊢ … ≤ 2 * JJ orb p r - KK orb r p - (lkb 0 |lkt p r| p p r r + lkb 0 |lkt p r| r r p p - lkb 0 |lkt p r| r p r p - (lkb 1 |lkt p r| p p r r + lkb 1 |lkt p r| r r p p - lkb 1 |lkt p r| r p r p)) -/ linarith [pair_gain h p r (abs_nonneg (lkt p r))]
    --> h✝ : ¬(p < 23 ∧ r < 23)
    --> ⊢ 2 * JJ (fun p => cut (orb p)) p r - KK (fun p => cut (orb p)) r p ≤ 2 * JJ orb p r - KK orb r p - 0
    · simpa [lkb] using pair_gain h p r le_rfl
  --> g : ℕ;  x✝ : g ∈ range 23
  --> ⊢ ∑ p ∈ range uO, ∑ q ∈ range uO, Am g p * Am g q * KK (fun p => cut (orb p)) p q ≤ ∑ p ∈ range uO, ∑ q ∈ range uO, Am g p * Am g q * KK orb p q
  · have k (o : ℕ → V) : HI (fun z : Space × Space => (∑ p ∈ range uO, Am g p * (ev (o p) z.1 * ev (o p) z.2)) ^ 2 / ‖z.1 - z.2‖)
        (∑ p ∈ range uO, ∑ q ∈ range uO, Am g p * Am g q * KK o p q) :=
      (HI.sum fun p _ => HI.sum fun q _ => (Dc_hi (mul (o p) (o q)) (mul (o p) (o q))).mul (Am g p * Am g q)).congr
        (fun z => by rw [sq, sum_mul_sum]; simp only [sum_div, ev_mul]; sums []) rfl
    refine (k _).le' (k orb) fun z => le_trans (le_of_eq ?_) ((cc z _).resolve_right (not_lt.2 (sq_nonneg _)))
    --> z : Space × Space
    --> ⊢ (∑ p ∈ range uO, Am g p * (ev (cut (orb p)) z.1 * ev (cut (orb p)) z.2)) ^ 2 / ‖z.1 - z.2‖ = chi (z.1.ofLp 0) ^ 2 * chi (z.2.ofLp 0) ^ 2 * ((∑ p ∈ range uO, Am g p * (ev (orb p) z.1 * ev (orb p) z.2)) ^ 2 / ‖z.1 - z.2‖)
    rw [← mul_div_assoc, ← mul_pow, ← mul_pow, mul_sum]; simp only [ev_cut]
    --> ⊢ (∑ p ∈ range uO, Am g p * (chi (z.1.ofLp 0) * ev (orb p) z.1 * (chi (z.2.ofLp 0) * ev (orb p) z.2))) ^ 2 / ‖z.1 - z.2‖ = (∑ x ∈ range uO, chi (z.1.ofLp 0) * chi (z.2.ofLp 0) * (Am g x * (ev (orb x) z.1 * ev (orb x) z.2))) ^ 2 / ‖z.1 - z.2‖
    exact congrArg (fun t => t ^ 2 / ‖z.1 - z.2‖) (by sums [])

theorem bm_self (g) : bm g g = 0 := by simp [bm, am]
theorem Am_sum {g : ℕ} (hg : g < uO) (f : ℕ → ℝ) : ∑ p ∈ range uO, Am g p * f p = c0 g * f g + ∑ p ∈ range uO, bm g p * f p := by
  simp [Am, hg, add_mul, sum_add_distrib]
theorem Am_sq {g : ℕ} (hg : g < uO) (p) : Am g p ^ 2 = (if p = g then c0 g ^ 2 else 0) + bm g p ^ 2 := by
  by_cases h : p = g <;> simp [Am, h, hg, bm_self]

variable (h : Cut.Facts) (hC' : Cou.Facts) (hU : Up.Facts)
include h

theorem xS0 (p q) : xS 0 p q = ov (orb p) (orb q) := by
  rw [orb, lc_l]; simp only [orb, lc_r]
  --> ⊢ xS 0 p q = ∑ x ∈ range uB, uU p x * ∑ i ∈ range uB, uU q i * (ov (ub x)) (ub i)
  refine sum_lt fun a ha => congrArg _ (sum_lt fun b hb => congrArg _ ?_)
  --> a : ℕ;  ha : a < uB;  b : ℕ;  hb : b < uB  ⊢ xO 0 a b = (ov (ub a)) (ub b)
  rw [ov_eq, ev_ub h ha, ev_ub h hb, int_ovl (ui_pos h ha) (ui_pos h hb)]; /-> ⊢ xO 0 a b = ∏ k ∈ range 3, ovl (ui a k) (ui b k) -/ rfl

theorem xB_eq (g p q) : xB g p q = Bz (xZ g) (orb p) (orb q) := by
  have t : form₁ (fun _ => 0) (ev (orb p)) (ev (orb q)) = xS 1 p q := by
    rw [orb, orb, funext (ev_lc _ _ _), funext (ev_lc _ _ _), form₁_sum_sum (by fun_prop) _ _ _ _ (fun _ _ => trial_ev _) (fun _ _ => trial_ev _)]
    --> ⊢ ∑ i ∈ range uB, ∑ j ∈ range uB, uU p i * form₁ (fun x => 0) (ev (ub i)) (ev (ub j)) * uU q j = xS 1 p q
    simp only [xS, xOU, mul_sum]
    --> ⊢ … = ∑ a ∈ range uB, ∑ i ∈ range uB, uU p a * (uU q i * xO 1 a i)
    refine sum_lt fun a ha => sum_lt fun b hb => ?_
    --> a : ℕ;  ha : a < uB;  b : ℕ;  hb : b < uB
    --> ⊢ uU p a * form₁ (fun x => 0) (ev (ub a)) (ev (ub b)) * uU q b = uU p a * (uU q b * xO 1 a b)
    rw [form₁_eq (by fun_prop) (trial_ev _) (trial_ev _), ev_ub h ha, ev_ub h hb, xO, if_neg one_ne_zero, Finset.sum_range]
    --> ⊢ uU p a * (∑ k, (∫ (x : Space), pd (unit k) (S3 (ui a)) x * pd (unit k) (S3 (ui b)) x) / 2 + ∫ (x : Space), 0 * (S3 (ui a) x * S3 (ui b) x)) * uU q b = uU p a * (uU q b * ∑ i, (∏ k ∈ range 3, if k = ↑i then usl a b k else uov a b k) / 2)
    simp only [int_slo (ui_pos h ha) (ui_pos h hb), zero_mul, integral_zero, usl, uov]; /-> ⊢ uU p a * (∑ x, (∏ k ∈ range 3, if k = ↑x then slo (ui a k) (ui b k) else ovl (ui a k) (ui b k)) / 2 + 0) * uU q b = uU p a * (uU q b * ∑ i, (∏ k ∈ range 3, if k = ↑i then slo (ui a k) (ui b k) else ovl (ui a k) (ui b k)) / 2) -/ ring
  --> t : form₁ (fun x => 0) (ev (orb p)) (ev (orb q)) = xS 1 p q
  rw [xB, Bz, ← t, xS0 h, form₁_eq (by fun_prop) (trial_ev _) (trial_ev _), form₁_eq (by fun_prop) (trial_ev _) (trial_ev _)]
  --> ⊢ ((∑ k, (∫ (x : Space), pd (unit k) (ev (orb p)) x * pd (unit k) (ev (orb q)) x) / 2 + ∫ (x : Space), 0 * (ev (orb p) x * ev (orb q) x)) + xZ g ^ 2 / 2 * (ov (orb p)) (orb q)) / xZ g = (∑ k, (∫ (x : Space), pd (unit k) (ev (orb p)) x * pd (unit k) (ev (orb q)) x) / 2 + ∫ (x : Space), xZ g ^ 2 / 2 * (ev (orb p) x * ev (orb q) x)) / xZ g
  simp only [integral_const_mul, ov_eq]; /-> ⊢ ((… + 0 * ∫ (a : Space), ev (orb p) a * ev (orb q) a) + xZ g ^ 2 / 2 * ∫ (a : Space), ev (orb p) a * ev (orb q) a) / xZ g = (… + xZ g ^ 2 / 2 * ∫ (a : Space), ev (orb p) a * ev (orb q) a) / xZ g -/ ring

include hC' hU
theorem E2_le : E2 orb ≤ 2 * Jup - Xlow + ∑ g ∈ range 23, xH g := by
  obtain ⟨n23, xp, hg⟩ := hU.1
  --> n23 : 23 ≤ uO;  xp : ∀ m < xM, 0 < xa m;  hg : ∀ g < 23, 0 < xZ g ∧ 0.5 < c0 g ^ 2
  let s (m) := sg (xa m) (pt (xce m))
  let T3 (m a b) := tri (upo 0 + uq a b 0) (xa m) (xce m 0) * tri (upo 1 + uq a b 1) (xa m) (xce m 1) * tri (upo 2 + uq a b 2) (xa m) (xce m 2)
  let mom (m p g) := ∑ a ∈ range uB, uU p a * ∑ b ∈ range uB, uU g b * T3 m a b
  let RW (m g) := ∑ a ∈ range uB, ∑ b ∈ range (a + 1), xPw g a b * T3 m a b
  let KL (p g) := if xuse g p = 0 then 0 else 2 * ∑ m ∈ range xM, xfit (xuse g p) m * mom m p g - xself (xuse g p)
  have X : Xlow = ∑ g ∈ range 23, (∑ p ∈ range 23, xww g p * KL p g - 2 * c0 g * ∑ p ∈ range uO, bm g p * KL p g +
    xk g * (2 * ∑ m ∈ range xM, xfit g m * (mom m g g + xt g * RW m g) - xself g)) := by
    have k (g) (hg : g < 23) (p) (hp : p < uO) : (if xuse g p = 0 then 0 else 2 * ∑ m ∈ range xM, xfit (xuse g p) m *
        (∑ a ∈ range uB, uU p a * if xfit g m = 0 then 0 else ∑ b ∈ range uB, uU g b * T3 m a b) - xself (xuse g p)) = KL p g := by
      refine ite_congr rfl (fun _ => rfl) fun n => congrArg (2 * · - xself (xuse g p)) (sum_lt fun m hm => ?_)
      --> n : ¬xuse g p = 0;  m : ℕ;  hm : m < xM  ⊢ (xfit (xuse g p) m * …) = xfit (xuse g p) m * mom m p g
      rcases (hU.2.2.1 g hg p hp m hm).resolve_left n with z | z
      --> z : xfit g m ≠ 0
      · simp only [if_neg z, mom]
      --> z : xfit (xuse g p) m = 0
      · rw [z, zero_mul, zero_mul]
    unfold Xlow xlow; dsimp only
    refine sum_lt fun g hg => congrArg₂ _ (congrArg₂ _ (sum_lt fun p hp => congrArg _ (k g hg p (by omega)))
      (congrArg _ (sum_lt fun p hp => congrArg _ (k g hg p hp)))) (congrArg (fun t => xk g * (2 * t - xself g)) (sum_lt fun m _ => ?_))
    --> g : ℕ;  hg : g < 23;  m : ℕ;  x✝ : m < xM  ⊢ (long)
    by_cases z : xfit g m = 0
    --> z : xfit g m = 0  ⊢ (long)
    · rw [z, zero_mul, zero_mul]
    --> z : ¬xfit g m = 0  ⊢ (long)
    · simp only [if_neg z, mom, RW, T3]
  let ρ (p) := mul (orb p) (orb p)
  let ρw (g) := lc uO (fun p => bm g p ^ 2) ρ
  have hm (m) (hm : m < xM) (p g) : mom m p g = Dc (mul (orb p) (orb g)) (s m) := by
    rw [Dc_sg (xp m hm)]; simp only [ev_mul, orb, ev_lc]
    --> ⊢ mom m p g = ∫ (x : Space), rexp (-xa m * ‖x - pt (xce m)‖ ^ 2) * ((∑ i ∈ range uB, uU p i * ev (ub i) x) * ∑ i ∈ range uB, uU g i * ev (ub i) x)
    refine (HI.bil (M := T3 m) (fun a ha b hb => ?_) _ _).2.symm
    --> a : ℕ;  ha : a < uB;  b : ℕ;  hb : b < uB
    --> ⊢ HI (fun x => rexp (-xa m * ‖x - pt (xce m)‖ ^ 2) * (ev (ub a) x * ev (ub b) x)) (T3 m a b)
    rw [ev_ub h ha, ev_ub h hb]
    --> ⊢ HI (fun x => rexp (-xa m * ‖x - pt (xce m)‖ ^ 2) * (S3 (ui a) x * S3 (ui b) x)) (T3 m a b)
    simp only [S3_mul0 (w := fun k => upo k + uq a b k) (h.1 a ha b hb), ← G3_iso]
    --> ⊢ HI (fun x => G3 (fun x => xa m) (xce m) x * S3 (fun k => upo k + uq a b k) x) (T3 m a b)
    exact int_tri _ fun k hk => add_pos (okp_H (h.1 a ha b hb k hk).1).1 (xp m hm)
  have hw (m) (hm' : m < xM) (g) : RW m g = Dc (ρw g) (s m) := by
    rw [lc_l]; simp only [ρ, ← hm m hm']
    --> ⊢ RW m g = ∑ x ∈ range uO, bm g x ^ 2 * mom m x x
    trans ∑ a ∈ range uB, ∑ b ∈ range uB, ∑ p ∈ range uO, bm g p ^ 2 * uU p a * uU p b * T3 m a b
    --> ⊢ RW m g = ∑ a ∈ range uB, ∑ b ∈ range uB, ∑ p ∈ range uO, bm g p ^ 2 * uU p a * uU p b * T3 m a b
    · rw [sum_tri]; refine sum_lt fun a _ => sum_lt fun b hb => ?_
      --> a : ℕ;  x✝ : a < uB;  b : ℕ;  hb : b < a + 1
      --> ⊢ xPw g a b * T3 m a b = (if a = b then 0.5 else 1) * (… + ∑ p ∈ range uO, bm g p ^ 2 * uU p b * uU p a * T3 m b a)
      rw [xPw, if_neg (by omega), show T3 m b a = T3 m a b by simp only [T3, uq, trin, max_comm, min_comm]]
      --> ⊢ (↑(if a = b then 1 else 2) * ∑ p ∈ range uO, if bm g p = 0 then 0 else bm g p ^ 2 * uU p a * uU p b) * T3 m a b = (if a = b then 0.5 else 1) * (… + ∑ p ∈ range uO, bm g p ^ 2 * uU p b * uU p a * T3 m a b)
      simp only [← sum_add_distrib, mul_sum, sum_mul]; refine sum_lt fun p _ => ?_
      --> p : ℕ;  x✝ : p < uO
      --> ⊢ (↑(if a = b then 1 else 2) * …) * T3 m a b = (if a = b then 0.5 else 1) * (… + …)
      by_cases z : bm g p = 0
      --> z : bm g p = 0
      · simp [z]
      --> z : ¬bm g p = 0
      rw [if_neg z]; /-> ⊢ ↑(if a = b then 1 else 2) * (bm g p ^ 2 * uU p a * uU p b) * T3 m a b = … -/ split_ifs <;> ring
    --> ⊢ ∑ a ∈ range uB, ∑ b ∈ range uB, ∑ p ∈ range uO, bm g p ^ 2 * uU p a * uU p b * T3 m a b = …
    · simp only [mom, mul_sum]; /-> ⊢ … = ∑ x ∈ range uO, ∑ x_1 ∈ range uB, ∑ i ∈ range uB, bm g x ^ 2 * (uU x x_1 * (uU x i * T3 m x_1 i)) -/ sums [2, 0, 1]
  have fit (i) (f : V) (x : ℕ → ℝ) (hx : ∀ m < xM, x m = Dc f (s m)) : 2 * ∑ m ∈ range xM, xfit i m * x m - xself i ≤ Dc f f := by
    have e : xself i = Dc (lc xM (xfit i) s) (lc xM (xfit i) s) := by
      rw [lc_l]; simp only [lc_r]
      --> ⊢ xself i = ∑ x ∈ range xM, xfit i x * ∑ i_1 ∈ range xM, xfit i i_1 * (Dc (s x)) (s i_1)
      exact sum_lt fun m hm => congrArg _ (sum_lt fun n hn => by rw [sg_sg (xp m hm) (xp n hn), pt_dist]; /-> m : ℕ;  hm : m < xM;  n : ℕ;  hn : n < xM  ⊢ xfit i n * xG m n = xfit i n * (√(π / (xa m + xa n)) ^ 3 * ((6 * (xa m * xa n / (xa m + xa n)) - 4 * (xa m * xa n / (xa m + xa n)) ^ 2 * √(∑ k ∈ range 3, (xce m k - xce n k) ^ 2) ^ 2) * rexp (-(xa m * xa n / (xa m + xa n)) * √(∑ k ∈ range 3, (xce m k - xce n k) ^ 2) ^ 2)) / (4 * π)) -/ rfl)
    rw [e, sum_lt fun m hm => by rw [hx m hm], ← lc_r]
    --> ⊢ 2 * (Dc f) (lc xM (xfit i) s) - (Dc (lc xM (xfit i) s)) (lc xM (xfit i) s) ≤ (Dc f) f
    have := Dc_pos (f - lc xM (xfit i) s)
    --> this : 0 ≤ (Dc (f - lc xM (xfit i) s)) (f - lc xM (xfit i) s)
    simp only [map_sub, LinearMap.sub_apply, Dc_comm (lc _ _ _) f] at this; /-> this : 0 ≤ (Dc f) f - (Dc f) (lc xM (xfit i) s) - ((Dc f) (lc xM (xfit i) s) - (Dc (lc xM (xfit i) s)) (lc xM (xfit i) s)) -/ linarith
  have kl (p g) : KL p g ≤ KK orb p g := by
    simp only [KL]; split_ifs; /-> h✝ : xuse g p = 0  ⊢ 0 ≤ KK orb p g -/ exacts [Dc_pos _, fit _ _ _ fun m hm' => hm m hm' p g]
  have jj : ∑ p ∈ range uO, ∑ r ∈ range uO, xww p r * JJ orb p r =
      Dc rhoT rhoT - ∑ g ∈ range 23, Dc (lc uO (fun p => Am g p ^ 2) ρ) (lc uO (fun p => Am g p ^ 2) ρ) := by
    rw [rhoT, lc_lr, ← tr_outer, ← tr_sub]; /-> ⊢ … = tr Dc uO uO (fun a b => uocc a * uocc b - ∑ i ∈ range 23, Am i a ^ 2 * Am i b ^ 2) (fun p => (mul (orb p)) (orb p)) fun p => (mul (orb p)) (orb p) -/ rfl
  have kk : ∑ g ∈ range 23, ∑ p ∈ range 23, xww g p * KL p g ≤ ∑ g ∈ range uO, ∑ p ∈ range uO, xww g p * KK orb p g := by
    have n (g p) : 0 ≤ xww g p * KK orb p g := mul_nonneg (xww_pos _ _) (Dc_pos _)
    refine le_trans (sum_le_sum fun g _ => ?_) (sum_le_sum_of_subset_of_nonneg (range_subset_range.2 n23) fun g _ _ => sum_nonneg fun p _ => n g p)
    --> g : ℕ;  x✝ : g ∈ range 23  ⊢ ∑ p ∈ range 23, xww g p * KL p g ≤ ∑ p ∈ range uO, xww g p * KK orb p g
    exact le_trans (sum_le_sum fun p _ => mul_le_mul_of_nonneg_left (kl p g) (xww_pos _ _))
      (sum_le_sum_of_subset_of_nonneg (range_subset_range.2 n23) fun p _ _ => n g p)
  have one : ∑ g ∈ range 23, (∑ p ∈ range uO, ∑ q ∈ range uO, Am g p * Am g q * KK orb p q -
      2 * Dc (lc uO (fun p => Am g p ^ 2) ρ) (lc uO (fun p => Am g p ^ 2) ρ)) ≤
      ∑ g ∈ range 23, (xH g + 2 * c0 g * ∑ p ∈ range uO, bm g p * KL p g -
        xk g * (2 * ∑ m ∈ range xM, xfit g m * (mom m g g + xt g * RW m g) - xself g)) := by
    refine sum_le_sum fun g hg' => ?_
    --> g : ℕ;  hg' : g ∈ range 23
    --> ⊢ ∑ p ∈ range uO, ∑ q ∈ range uO, Am g p * Am g q * KK orb p q - 2 * (Dc (lc uO (fun p => Am g p ^ 2) ρ)) (lc uO (fun p => Am g p ^ 2) ρ) ≤ xH g + 2 * c0 g * ∑ p ∈ range uO, bm g p * KL p g - xk g * (2 * ∑ m ∈ range xM, xfit g m * (mom m g g + xt g * RW m g) - xself g)
    obtain ⟨z0, n0⟩ := hg g (mem_range.1 hg')
    --> z0 : 0 < xZ g;  n0 : 0.5 < c0 g ^ 2
    have lt : g < uO := by have := mem_range.1 hg'; /-> this : g < 23 -/ omega
    have cp : 0 ≤ c0 g := by unfold c0; /-> ⊢ 0 ≤ 1 / √(1 + ∑ p ∈ range uO, am g p ^ 2) -/ positivity
    have d0 : 0 < 2 * c0 g ^ 2 - 1 := by linarith
    have e1 : lc uO (fun p => Am g p ^ 2) ρ = c0 g ^ 2 • ρ g + ρw g := by
      simp only [Am_sq lt, lc_add]; /-> ⊢ lc uO (fun i => if i = g then c0 g ^ 2 else 0) ρ + lc uO (fun i => bm g i ^ 2) ρ = c0 g ^ 2 • ρ g + ρw g -/ simp [lc, lt, ρw]
    have e2 : ∑ p ∈ range uO, ∑ q ∈ range uO, Am g p * Am g q * KK orb p q = c0 g ^ 2 * Dc (ρ g) (ρ g) +
        2 * c0 g * ∑ p ∈ range uO, bm g p * KK orb p g + ∑ p ∈ range uO, ∑ q ∈ range uO, bm g p * bm g q * KK orb p q := by
      have sy (p) : KK orb g p = KK orb p g := by rw [KK, mul_sy, KK]
      simp only [mul_assoc, ← mul_sum, Am_sum lt]
      --> ⊢ c0 g * (c0 g * KK orb g g + ∑ p ∈ range uO, bm g p * KK orb g p) + ∑ p ∈ range uO, bm g p * (c0 g * KK orb p g + ∑ p_1 ∈ range uO, bm g p_1 * KK orb p p_1) = c0 g ^ 2 * (Dc (ρ g)) (ρ g) + 2 * (c0 g * ∑ p ∈ range uO, bm g p * KK orb p g) + ∑ x ∈ range uO, bm g x * ∑ i ∈ range uO, bm g i * KK orb x i
      simp only [sy, mul_add, sum_add_distrib, mul_left_comm (bm _ _) (c0 g), ← mul_sum]
      --> ⊢ c0 g * (c0 g * KK orb g g) + c0 g * ∑ x ∈ range uO, bm g x * KK orb x g + (c0 g * ∑ i ∈ range uO, bm g i * KK orb i g + ∑ x ∈ range uO, bm g x * ∑ p ∈ range uO, bm g p * KK orb x p) = c0 g ^ 2 * (Dc (ρ g)) (ρ g) + 2 * (c0 g * ∑ x ∈ range uO, bm g x * KK orb x g) + …
      rw [show Dc (ρ g) (ρ g) = KK orb g g from rfl]; /-> ⊢ … = c0 g ^ 2 * KK orb g g + … + … -/ ring
    have a1 := mul_le_mul_of_nonneg_left (fit g (ρ g + xt g • ρw g) (fun m => mom m g g + xt g * RW m g)
      fun m hm' => by simp [hm m hm', hw m hm', ρ]) (show 0 ≤ xk g by unfold xk; /-> ⊢ 0 ≤ c0 g ^ 2 * (2 * c0 g ^ 2 - 1) -/ positivity)
    --> a1 : xk g * (2 * ∑ m ∈ range xM, xfit g m * (mom m g g + xt g * RW m g) - xself g) ≤ xk g * (Dc (ρ g + xt g • ρw g)) (ρ g + xt g • ρw g)
    have e3 : xk g * Dc (ρ g + xt g • ρw g) (ρ g + xt g • ρw g) =
        2 * Dc (c0 g ^ 2 • ρ g + ρw g) (c0 g ^ 2 • ρ g + ρw g) - c0 g ^ 2 * Dc (ρ g) (ρ g) + xt g * Dc (ρw g) (ρw g) := by
      simp only [map_add, map_smul, LinearMap.add_apply, LinearMap.smul_apply, smul_eq_mul, xk, xt]
      --> ⊢ c0 g ^ 2 * (2 * c0 g ^ 2 - 1) * ((Dc (ρ g)) (ρ g) + 2 / (2 * c0 g ^ 2 - 1) * (Dc (ρw g)) (ρ g) + 2 / (2 * c0 g ^ 2 - 1) * ((Dc (ρ g)) (ρw g) + 2 / (2 * c0 g ^ 2 - 1) * (Dc (ρw g)) (ρw g))) = 2 * (c0 g ^ 2 * (c0 g ^ 2 * (Dc (ρ g)) (ρ g) + (Dc (ρw g)) (ρ g)) + (c0 g ^ 2 * (Dc (ρ g)) (ρw g) + (Dc (ρw g)) (ρw g))) - c0 g ^ 2 * (Dc (ρ g)) (ρ g) + 2 / (2 * c0 g ^ 2 - 1) * (Dc (ρw g)) (ρw g)
      generalize hd : 2 * c0 g ^ 2 - 1 = d at d0
      --> d : ℝ;  hd : 2 * c0 g ^ 2 - 1 = d;  d0 : 0 < d
      --> ⊢ c0 g ^ 2 * d * ((Dc (ρ g)) (ρ g) + 2 / d * (Dc (ρw g)) (ρ g) + 2 / d * ((Dc (ρ g)) (ρw g) + 2 / d * (Dc (ρw g)) (ρw g))) = … + 2 / d * (Dc (ρw g)) (ρw g)
      rw [show c0 g ^ 2 = (d + 1) / 2 by linarith]; field_simp; /-> ⊢ (d + 1) * (d * (d * (Dc (ρ g)) (ρ g) + 2 * (Dc (ρw g)) (ρ g)) + 2 * (d * (Dc (ρ g)) (ρw g) + 2 * (Dc (ρw g)) (ρw g))) = d * ((d + 1) * ((d + 1) * (Dc (ρ g)) (ρ g) + 2 * (Dc (ρw g)) (ρ g)) + 2 * ((d + 1) * (Dc (ρ g)) (ρw g) + 2 * (Dc (ρw g)) (ρw g)) - (d + 1) * (Dc (ρ g)) (ρ g)) + 2 ^ 2 * (Dc (ρw g)) (ρw g) -/ ring
    have a2 : ∑ p ∈ range uO, bm g p * KK orb p g ≤ ∑ p ∈ range uO, bm g p * KL p g :=
      sum_le_sum fun p _ => mul_le_mul_of_nonpos_left (kl p g) (mul_nonpos_of_nonneg_of_nonpos cp (by unfold am; /-> p : ℕ;  x✝ : p ∈ range uO  ⊢ (if p < uO ∧ p ≠ g then -|uam g p| else 0) ≤ 0 -/ split_ifs <;> simp))
    have a3 : ∑ p ∈ range uO, ∑ q ∈ range uO, bm g p * bm g q * KK orb p q ≤ _ := Dc_hardy z0 uO (bm g) orb orb
    --> a3 : ∑ p ∈ range uO, ∑ q ∈ range uO, bm g p * bm g q * KK orb p q ≤ ∑ p ∈ range uO, ∑ q ∈ range uO, bm g p * bm g q * (Bz (xZ g) (orb p) (orb q) * (ov (orb p)) (orb q))
    have a4 : Dc (ρw g) (ρw g) ≤ ∑ p ∈ range uO, ∑ q ∈ range uO, bm g p ^ 2 * bm g q ^ 2 * (Bz (xZ g) (orb q) (orb q) * ov (orb p) (orb p)) := by
      rw [lc_lr]; refine sum_le_sum fun p _ => sum_le_sum fun q _ => mul_le_mul_of_nonneg_left ?_ (by positivity)
      --> p : ℕ;  x✝¹ : p ∈ range uO;  q : ℕ;  x✝ : q ∈ range uO
      --> ⊢ (Dc (ρ p)) (ρ q) ≤ Bz (xZ g) (orb q) (orb q) * (ov (orb p)) (orb p)
      simpa using Dc_hardy z0 1 1 (fun _ => orb p) fun _ => orb q
    rw [e1, e2, xH]; simp only [xB_eq h, xS0 h]
    linarith [mul_le_mul_of_nonneg_left a2 cp, mul_le_mul_of_nonneg_left a4 (show 0 ≤ xt g by unfold xt; /-> ⊢ 0 ≤ 2 / (2 * c0 g ^ 2 - 1) -/ positivity)]
  have j := J_le h hC'
  --> j : (Dc rhoT) rhoT ≤ Jup
  rw [sum_sub_distrib, sum_sub_distrib, sum_add_distrib, ← mul_sum] at one
  --> one : ∑ x ∈ range 23, ∑ p ∈ range uO, ∑ q ∈ range uO, Am x p * Am x q * KK orb p q - 2 * ∑ i ∈ range 23, (Dc (lc uO (fun p => Am i p ^ 2) ρ)) (lc uO (fun p => Am i p ^ 2) ρ) ≤ ∑ x ∈ range 23, xH x + ∑ x ∈ range 23, 2 * c0 x * ∑ p ∈ range uO, bm x p * KL p x - ∑ x ∈ range 23, xk x * (2 * ∑ m ∈ range xM, xfit x m * (mom m x x + xt x * RW m x) - xself x)
  rw [X, sum_add_distrib, sum_sub_distrib, E2]
  --> ⊢ ∑ p ∈ range uO, ∑ r ∈ range uO, xww p r * (2 * JJ orb p r - KK orb r p) + ∑ g ∈ range 23, ∑ p ∈ range uO, ∑ q ∈ range uO, Am g p * Am g q * KK orb p q ≤ 2 * Jup - (∑ x ∈ range 23, ∑ p ∈ range 23, xww x p * KL p x - ∑ x ∈ range 23, 2 * c0 x * ∑ p ∈ range uO, bm x p * KL p x + ∑ x ∈ range 23, xk x * (2 * ∑ m ∈ range xM, xfit x m * (mom m x x + xt x * RW m x) - xself x)) + ∑ g ∈ range 23, xH g
  simp only [mul_sub (xww _ _), mul_left_comm (xww _ _) 2, sum_sub_distrib (s := range uO), ← mul_sum _ _ (2 : ℝ)]
  --> ⊢ 2 * ∑ i ∈ range uO, ∑ i_1 ∈ range uO, xww i i_1 * JJ orb i i_1 - ∑ x ∈ range uO, ∑ x_1 ∈ range uO, xww x x_1 * KK orb x_1 x + … ≤ …
  linarith

omit hC' in
theorem amp : (∀ g < 23, ∑ p ∈ range uO, Am g p ^ 2 = 1) ∧ ∀ g p, uO ≤ p → Am g p = 0 := by
  refine ⟨fun g hg => ?_, fun g p hp => ?_⟩
  --> g : ℕ;  hg : g < 23  ⊢ ∑ p ∈ range uO, Am g p ^ 2 = 1
  · have lt : g < uO := by have := hU.1.1; /-> this : 23 ≤ uO -/ omega
    simp only [Am_sq lt, sum_add_distrib, sum_ite_eq', mem_range, lt, if_true, bm, mul_pow, ← mul_sum]
    --> ⊢ c0 g ^ 2 + c0 g ^ 2 * ∑ i ∈ range uO, am g i ^ 2 = 1
    rw [c0, div_pow, sq_sqrt (by positivity)]; /-> ⊢ 1 ^ 2 / (1 + ∑ p ∈ range uO, am g p ^ 2) + 1 ^ 2 / (1 + ∑ p ∈ range uO, am g p ^ 2) * ∑ i ∈ range uO, am g i ^ 2 = 1 -/ field_simp
  --> g p : ℕ;  hp : uO ≤ p
  · rw [Am, if_neg (by omega), bm, am, if_neg (by omega)]; /-> ⊢ 0 + c0 g * 0 = 0 -/ simp

theorem upper : ∃ ψ, Admits ((molecule 46 23 nuclei).confine region).Allowed ψ ∧ ∫ x, ψ x ^ 2 = 1 ∧
    (molecule 46 23 nuclei).energy ψ ≤ Eup := by
  obtain ⟨a1, a3⟩ := amp h hU
  --> a1 : ∀ g < 23, ∑ p ∈ range uO, Am g p ^ 2 = 1;  a3 : ∀ (g p : ℕ), uO ≤ p → Am g p = 0
  have a2 := hU.2.1
  --> a2 : ∀ g < 23, ∀ h < g, ∀ p < uO, Am g p * Am h p = 0
  have so := CI.SpinOrbitals.interleave (φ := fun _ p => ev (cut (orb p))) fun _ _ => orbitals h
  --> so : CI.SpinOrbitals (2 * uO) (fun x => x % 2) fun p => ev (cut (orb (p / 2)))
  have m := Gem.st_mem uO Am 23
  --> m : Gem.st uO Am 23 ∈ CI.sector (2 * uO) (fun x => x % 2) 23 23
  refine ⟨CI.wave 46 23 (2 * uO) (· % 2) (fun p => ev (cut (orb (p / 2)))) (Gem.st uO Am 23),
    admits_confined (CI.trial_wave so) CI.pauli_wave fun x hx i => ?_, ?_, ?_⟩
  --> x : Config 46
  --> hx : CI.wave 46 23 (2 * uO) (fun x => x % 2) (fun p => ev (cut (orb (p / 2)))) (Gem.st uO Am 23) x ≠ 0
  --> i : Fin 46  ⊢ x i ∈ region
  · by_contra o
    --> o : x i ∉ region  ⊢ False
    refine hx (sum_eq_zero fun A _ => ?_)
    --> A : CI.Listed 46 23 (2 * uO) fun x => x % 2;  x✝ : A ∈ univ
    --> ⊢ Gem.st uO Am 23 ↑A * CI.ket ⋯.choose ↑A * slater 23 (fun i => (fun p => ev (cut (orb (p / 2)))) (⋯.choose i)) x = 0
    rw [slater, Matrix.det_eq_zero_of_row_eq_zero i fun k => by simp [ev_cut, chi_out h (not_lt.1 o)]]; /-> ⊢ Gem.st uO Am 23 ↑A * CI.ket ⋯.choose ↑A * (0 / √(Slater.count 46 23)) = 0 -/ simp
  --> ⊢ ∫ (x : Config 46), CI.wave 46 23 (2 * uO) (fun x => x % 2) (fun p => ev (cut (orb (p / 2)))) (Gem.st uO Am 23) x ^ 2 = 1
  · simp only [sq]; /-> ⊢ ∫ (x : Config 46), … * CI.wave 46 23 (2 * uO) (fun x => x % 2) (fun p => ev (cut (orb (p / 2)))) (Gem.st uO Am 23) x = 1 -/ exact (CI.overlap_wave so rfl m m).trans (Gem.rdm a1 a2 a3 23 le_rfl).1
  --> ⊢ (molecule 46 23 nuclei).energy (CI.wave 46 23 (2 * uO) (fun x => x % 2) (fun p => ev (cut (orb (p / 2)))) (Gem.st uO Am 23)) ≤ Eup
  rw [← form_self]
  --> ⊢ form (molecule 46 23 nuclei) … (CI.wave 46 23 (2 * uO) (fun x => x % 2) (fun p => ev (cut (orb (p / 2)))) (Gem.st uO Am 23)) ≤ Eup
  refine ((CI.element_wave (elements_molecule 46 23 nuclei) so rfl m m).trans (Gem.energy a1 a2 a3 _
    (fun p q => form₁ (fun y => -(nuclei.map fun n => n.1 / ‖y - n.2‖).sum) (ev (cut (orb p))) (ev (cut (orb q))))
    fun p q r s => ∫ y, ∫ z, ev (mul (cut (orb p)) (cut (orb q))) y * ev (mul (cut (orb r)) (cut (orb s))) z / ‖y - z‖)).trans_le ?_
  simp only [← Dc_eq]
  rw [enn_eq, Eup]
  refine add_le_add (add_le_add le_rfl (mul_le_mul_of_nonneg_left (sum_le_sum fun p hp =>
    mul_le_mul_of_nonneg_left (uh_ge h (mem_range.1 hp)) (sum_nonneg fun _ _ => sq_nonneg _)) zero_le_two))
    (le_trans (le_of_eq (congrArg₂ _ ?_ ?_)) ((E2_mono h).trans (sub_le_sub_right (E2_le h hC' hU) _)))
  --> ⊢ 2 * ∑ x ∈ range uO, ∑ x_1 ∈ range uO, Gem.ww Am 23 x x_1 * (Dc ((mul (cut (orb x))) (cut (orb x)))) ((mul (cut (orb x_1))) (cut (orb x_1))) - ∑ x ∈ range uO, ∑ x_1 ∈ range uO, Gem.ww Am 23 x x_1 * (Dc ((mul (cut (orb x))) (cut (orb x_1)))) ((mul (cut (orb x_1))) (cut (orb x))) = ∑ p ∈ range uO, ∑ r ∈ range uO, xww p r * (2 * JJ (fun p => cut (orb p)) p r - KK (fun p => cut (orb p)) r p)
  · simp only [mul_sum _ _ (2 : ℝ), ← sum_sub_distrib]
    --> ⊢ ∑ x ∈ range uO, ∑ x_1 ∈ range uO, (2 * (Gem.ww Am 23 x x_1 * …) - …) = …
    refine sum_lt fun p _ => sum_lt fun r _ => ?_
    --> p : ℕ;  x✝¹ : p < uO;  r : ℕ;  x✝ : r < uO
    --> ⊢ 2 * (Gem.ww Am 23 p r * (Dc ((mul (cut (orb p))) (cut (orb p)))) ((mul (cut (orb r))) (cut (orb r)))) - Gem.ww Am 23 p r * (Dc ((mul (cut (orb p))) (cut (orb r)))) ((mul (cut (orb r))) (cut (orb p))) = …
    rw [show Gem.ww Am 23 p r = xww p r from rfl, JJ, KK, mul_sy (cut (orb p)) (cut (orb r))]; /-> ⊢ 2 * (xww p r * …) - xww p r * (Dc ((mul (cut (orb r))) (cut (orb p)))) ((mul (cut (orb r))) (cut (orb p))) = xww p r * (2 * (Dc ((mul (cut (orb p))) (cut (orb p)))) ((mul (cut (orb r))) (cut (orb r))) - (Dc ((mul (cut (orb r))) (cut (orb p)))) ((mul (cut (orb r))) (cut (orb p)))) -/ ring
  --> ⊢ ∑ x ∈ range uO, ∑ x_1 ∈ range uO, (∑ k ∈ range 23, Am k x * Am k x_1) * (Dc ((mul (cut (orb x))) (cut (orb x_1)))) ((mul (cut (orb x))) (cut (orb x_1))) = ∑ g ∈ range 23, ∑ p ∈ range uO, ∑ q ∈ range uO, Am g p * Am g q * KK (fun p => cut (orb p)) p q
  · simp only [sum_mul, KK]; /-> ⊢ ∑ x ∈ range uO, ∑ x_1 ∈ range uO, ∑ i ∈ range 23, Am i x * Am i x_1 * … = ∑ g ∈ range 23, ∑ p ∈ range uO, ∑ q ∈ range uO, Am g p * Am g q * (Dc ((mul (cut (orb p))) (cut (orb q)))) ((mul (cut (orb p))) (cut (orb q))) -/ sums [2, 0, 1]

end UB
end
end

-- Module Bas
def Bas.Facts : Prop :=
  (∀ «a» : ℕ, «a» < (Numerics.«nB») → (∀ «b» : ℕ, «b» < (Numerics.«nB») → (∀ «k» : ℕ, «k» < (3 : ℕ) → (((Numerics.«okp» ((Numerics.«bpo» «k») + (Numerics.«bq» «a» «b» «k»)) (Numerics.«bx» «a» «k») (Numerics.«bx» «b» «k»)) = (1 : ℕ)) ∧ ((Numerics.«pl» ((Numerics.«bpo» «k») + (Numerics.«bq» «a» «b» «k»))) = (0 : ℝ)))))) ∧
  (∀ «g» : ℕ, «g» < (((Numerics.«nB») + (Numerics.«nPc»)) + (Numerics.«nS»)) → (∀ «k» : ℕ, «k» < (3 : ℕ) → ((Numerics.«oks» (Numerics.«bx» «g» «k»)) = (1 : ℕ)))) ∧
  True
section
open Finset U QM Real G L
noncomputable section
namespace G
open Numerics (nB nPc nS bx bq bpo SG tri hp)

def bf (a : ℕ) : V := toV (S3 (bx a))
abbrev lb (c : ℕ → ℝ) : V := lc nB c bf
abbrev tb (β : Bi V) (W : ℕ → ℕ → ℝ) : ℝ := tr β nB nB W bf bf

variable (hB : Bas.Facts) {a b g : ℕ}
include hB

theorem bx_pos (hg : g < nB + nPc + nS) : ∀ k < 3, 0 < hp (bx g k) := fun k hk => (oks_H (hB.2.1 g hg k hk)).1
theorem ev_bf (hg : g < nB + nPc + nS) : ev (bf g) = S3 (bx g) := ev_toV (trial_S3 (bx_pos hB hg))
theorem SG_eq (hg : g < nB + nPc + nS) (ha : a < nB) : SG g a = ov (bf g) (bf a) := by
  rw [ov_eq, ev_bf hB hg, ev_bf hB (by omega), int_ovl (bx_pos hB hg) (bx_pos hB (by omega)), SG]
theorem SG_lb (hg : g < nB + nPc + nS) (c : ℕ → ℝ) : ∑ a ∈ range nB, c a * SG g a = ov (bf g) (lb c) := by
  rw [lc_r]; /-> ⊢ ∑ a ∈ range nB, c a * SG g a = ∑ i ∈ range nB, c i * (ov (bf g)) (bf i) -/ exact sum_lt fun a ha => by rw [SG_eq hB hg ha]
theorem SG_lblb (c d : ℕ → ℝ) : ∑ g ∈ range nB, d g * ∑ a ∈ range nB, c a * SG g a = ov (lb d) (lb c) := by
  rw [lc_l]; /-> ⊢ ∑ g ∈ range nB, d g * ∑ a ∈ range nB, c a * SG g a = ∑ i ∈ range nB, d i * (ov (bf i)) (lb c) -/ exact sum_lt fun a ha => by rw [SG_lb hB (by omega)]

theorem bf_tri (ha : a < nB) (hb : b < nB) {c : ℕ → ℝ} (C : ℕ → ℝ) (h : ∀ k < 3, 0 ≤ c k ∨ 0 < hp (bpo k + bq a b k) + c k) :
    HI (fun x => G3 c C x * (ev (bf a) x * ev (bf b) x))
      (tri (bpo 0 + bq a b 0) (c 0) (C 0) * tri (bpo 1 + bq a b 1) (c 1) (C 1) * tri (bpo 2 + bq a b 2) (c 2) (C 2)) := by
  rw [ev_bf hB (by omega), ev_bf hB (by omega)]
  --> ⊢ HI (fun x => G3 c C x * (S3 (bx a) x * S3 (bx b) x)) …
  simp only [S3_mul0 (w := fun k => bpo k + bq a b k) (hB.1 a ha b hb)]
  --> ⊢ HI (fun x => G3 c C x * S3 (fun k => bpo k + bq a b k) x) …
  exact int_tri C fun k hk => (h k hk).elim (add_pos_of_pos_of_nonneg (okp_H (hB.1 a ha b hb k hk).1).1) id

theorem bf_iso (ha : a < nB) (hb : b < nB) {c : ℝ} (C : ℕ → ℝ) (h : ∀ k < 3, 0 ≤ c ∨ 0 < hp (bpo k + bq a b k) + c) :
    HI (fun x => exp (-c * ‖x - pt C‖ ^ 2) * (ev (bf a) x * ev (bf b) x))
      (tri (bpo 0 + bq a b 0) c (C 0) * tri (bpo 1 + bq a b 1) c (C 1) * tri (bpo 2 + bq a b 2) c (C 2)) := by
  simpa only [G3_iso] using bf_tri hB ha hb (c := fun _ => c) C h
end G
end
end

-- Module Pot
def Pot.Facts : Prop :=
  (((0 : ℝ) < (Numerics.«wE»)) ∧ (((0 : ℝ) < (Numerics.«wR»)) ∧ ((0 : ℝ) < (Numerics.«lam»)))) ∧
  (∀ «A» : ℕ, «A» < (10 : ℕ) → (∀ «j» : ℕ, «j» < ((6 : ℕ) + (Numerics.«nJV»)) → (((0 : ℝ) < (Numerics.«va» «A» «j»)) ∧ ((0 : ℝ) ≤ (Numerics.«vu» «A» «j»))))) ∧
  (∀ «A» : ℕ, «A» … (the rest restates the numerics in Lean)
section
open Finset U QM Real G L
noncomputable section
namespace G
open Numerics hiding erf

def bil (n m : ℕ) (M : ℕ → ℕ → ℝ) (x y : ℕ → ℝ) : ℝ := ∑ a ∈ range n, ∑ b ∈ range m, M a b * (x a * y b)
section
variable {n m k : ℕ} {M N : ℕ → ℕ → ℝ} {x y : ℕ → ℝ}
theorem bil_add : bil n m (fun a b => M a b + N a b) x y = bil n m M x y + bil n m N x y := tr_add (LinearMap.mul ℝ ℝ)
theorem bil_sub : bil n m (fun a b => M a b - N a b) x y = bil n m M x y - bil n m N x y := tr_sub (LinearMap.mul ℝ ℝ)
theorem bil_mul (t : ℝ) : bil n m (fun a b => t * M a b) x y = t * bil n m M x y := tr_mul (LinearMap.mul ℝ ℝ) t
theorem bil_sum (M : ℕ → ℕ → ℕ → ℝ) : bil n m (fun a b => ∑ i ∈ range k, M i a b) x y = ∑ i ∈ range k, bil n m (M i) x y :=
  tr_sum (LinearMap.mul ℝ ℝ) M
theorem bil_outer (c d : ℕ → ℝ) : bil n m (fun a b => c a * d b) x y = (∑ a ∈ range n, c a * x a) * ∑ b ∈ range m, d b * y b := by
  rw [sum_mul_sum, bil]; /-> ⊢ ∑ a ∈ range n, ∑ b ∈ range m, c a * d b * (x a * y b) = ∑ i ∈ range n, ∑ j ∈ range m, c i * x i * (d j * y j) -/ sums []
theorem bil_tr : bil n m (fun a b => M b a) x y = bil m n M y x := by unfold bil; /-> ⊢ ∑ a ∈ range n, ∑ b ∈ range m, (fun a b => M b a) a b * (x a * y b) = ∑ a ∈ range m, ∑ b ∈ range n, M a b * (y a * x b) -/ sums [1, 0]
theorem tr_bu (u : V) (f g : ℕ → V) : tr (bu u) n m M f g = bil n m M (fun a => ov (f a) u) fun a => ov (g a) u := rfl
end

def LamA (A : ℕ) (x : Space) : ℝ := ∑ j ∈ range (6 + nJV), vu A j * exp (-va A j * ‖x - Rn A‖ ^ 2)
def omA (A : ℕ) (x : Space) : ℝ := ∑ j ∈ range nJO, ou A j * exp (-oa A j * ‖x - Rn A‖ ^ 2)
def Lam (x : Space) : ℝ := ∑ A ∈ range 10, LamA A x
def Phi (x : Space) : ℝ := ∑ A ∈ range 10, (nZ A * softCoulomb (1 / √(wE + wR)) ‖x - Rn A‖ -
  ∑ j ∈ range 6, vu A j * exp (-va A j * ‖x - Rn A‖ ^ 2))
def Att (x : Space) : ℝ := ∑ A ∈ range 10, nZ A / ‖x - Rn A‖

variable (hB : Bas.Facts) (hP : Pot.Facts) {A a b : ℕ}
include hP

theorem LamA_int (hA : A < 10) (f g : V) : Integrable fun x => LamA A x * (ev f x * ev g x) := by
  simp only [LamA, sum_mul]
  --> ⊢ Integrable (fun x => ∑ i ∈ range (6 + nJV), vu A i * rexp (-va A i * ‖x - Rn A‖ ^ 2) * (ev f x * ev g x)) volume
  refine integrable_finsetSum _ fun j hj => ?_
  --> j : ℕ;  hj : j ∈ range (6 + nJV)
  --> ⊢ Integrable (fun x => vu A j * rexp (-va A j * ‖x - Rn A‖ ^ 2) * (ev f x * ev g x)) volume
  have := (hP.2.1 A hA j (mem_range.1 hj)).1
  --> this : 0 < va A j
  fun_prop (disch := positivity)

theorem Phi_slow : Slow Phi := by
  have s (n) (f : ℕ → Space → ℝ) (h : ∀ i < n, Slow (f i)) : Slow fun x => ∑ i ∈ range n, f i x := by
    simp only [Finset.sum_range]; have := fun i : Fin n => h i i.2; /-> this : ∀ (i : Fin n), Slow (f ↑i)  ⊢ Slow fun x => ∑ i, f (↑i) x -/ fun_prop
  refine s _ _ fun A hA => Slow.sub (Slow.const_mul (Slow.of_bounded (by fun_prop) _ fun x => abs_softCoulomb_le (by positivity) _) _)
    (s _ _ fun j hj => ?_)
  --> A : ℕ;  hA : A < 10;  j : ℕ;  hj : j < 6  ⊢ Slow fun x => vu A j * rexp (-va A j * ‖x - Rn A‖ ^ 2)
  have := (hP.2.1 A hA j (by omega)).1
  --> this : 0 < va A j
  fun_prop (disch := positivity)

theorem pot_lower (u : V) (hu : Test (ev u)) :
    -(∫ x, Lam x * (ev u x * ev u x)) - (∑ A ∈ range 10, vB A) * ov u u - 4 * (∑ A ∈ range 10, veta A) * ∫ x, gradSq (ev u) x ≤
      ∫ x, (Phi x - Att x) * ev u x ^ 2 := by
  have sl := Phi_slow hP
  --> sl : Slow Phi
  have iL : Integrable fun x => Lam x * (ev u x * ev u x) := by
    simp only [Lam, sum_mul]; /-> ⊢ Integrable (fun x => ∑ i ∈ range 10, LamA i x * (ev u x * ev u x)) volume -/ exact integrable_finsetSum _ fun A hA => LamA_int hP (mem_range.1 hA) u u
  obtain ⟨-, h2, h3, -, -, -, h7, -⟩ := hP
  --> h2 : ∀ A < 10, ∀ j < 6 + nJV, 0 < va A j ∧ 0 ≤ vu A j;  h3 : ∀ A < 10, 0 < veta A
  --> h7 : ∀ A < 10, ∀ i < meshn 0 + 1, -vB A ≤ PV A (mesh 0 i) (mesh 0 (i + 1)) 0 + ∑ k ∈ range 8, min 0 (PV A (mesh 0 i) (mesh 0 (i + 1)) (k + 1))
  have a := (((HI.of iL).mul (-1)).sub (HI.sum (n := 10) fun A _ => ((HI.of (f := fun x => ev u x ^ 2) (by fun_prop)).mul (vB A)).add
    ((HI.of (f := fun x => 1 / ‖x - Rn A‖ ^ 2 * ev u x ^ 2) (by fun_prop)).mul (veta A)))).le
    (HI.of (f := fun x => (Phi x - Att x) * ev u x ^ 2) (by unfold Att; fun_prop)) (by
      --> ⊢ ∀ᵐ (x : Space), -1 * (Lam x * (ev u x * ev u x)) - ∑ i ∈ range 10, (vB i * ev u x ^ 2 + veta i * (1 / ‖x - Rn i‖ ^ 2 * ev u x ^ 2)) ≤ (Phi x - Att x) * ev u x ^ 2
      filter_upwards [ae_all_iff.2 fun A => ae_off (Rn A)] with x hx
      --> x : Space;  hx : ∀ (i : ℕ), 0 < ‖x - Rn i‖
      simp only [Lam, Phi, Att, ← sum_sub_distrib]
      --> ⊢ -1 * ((∑ A ∈ range 10, LamA A x) * (ev u x * ev u x)) - … ≤ (∑ x_1 ∈ range 10, (nZ x_1 * softCoulomb (1 / √(wE + wR)) ‖x - Rn x_1‖ - ∑ j ∈ range 6, vu x_1 j * rexp (-va x_1 j * ‖x - Rn x_1‖ ^ 2) - nZ x_1 / ‖x - Rn x_1‖)) * ev u x ^ 2
      rw [sum_mul, sum_mul, mul_sum, ← sum_sub_distrib]
      --> ⊢ ∑ x_1 ∈ range 10, (-1 * (LamA x_1 x * (ev u x * ev u x)) - (vB x_1 * ev u x ^ 2 + veta x_1 * (1 / ‖x - Rn x_1‖ ^ 2 * ev u x ^ 2))) ≤ ∑ i ∈ range 10, (nZ i * softCoulomb (1 / √(wE + wR)) ‖x - Rn i‖ - ∑ j ∈ range 6, vu i j * rexp (-va i j * ‖x - Rn i‖ ^ 2) - nZ i / ‖x - Rn i‖) * ev u x ^ 2
      refine sum_le_sum fun A hA => ?_
      --> A : ℕ;  hA : A ∈ range 10
      --> ⊢ -1 * (LamA A x * (ev u x * ev u x)) - (vB A * ev u x ^ 2 + veta A * (1 / ‖x - Rn A‖ ^ 2 * ev u x ^ 2)) ≤ (nZ A * softCoulomb (1 / √(wE + wR)) ‖x - Rn A‖ - ∑ j ∈ range 6, vu A j * rexp (-va A j * ‖x - Rn A‖ ^ 2) - nZ A / ‖x - Rn A‖) * ev u x ^ 2
      have hA := mem_range.1 hA
      --> hA : A < 10
      have := on_mesh (((minorant_poles (veta A) (-nZ A) (.inl (h3 A hA))).add (minorant_soft (nZ A) (1 / √(wE + wR)))).add
        (.sum (J := nJV) fun j hj => min_bgs (vu A (6 + j)) (h2 A hA (6 + j) (by omega)).1.le)) (h7 A hA) (hx A)
      --> this : -vB A ≤ veta A / ‖x - Rn A‖ ^ 2 + -nZ A / ‖x - Rn A‖ + nZ A * softCoulomb (1 / √(wE + wR)) ‖x - Rn A‖ + ∑ j ∈ range nJV, vu A (6 + j) * rexp (-va A (6 + j) * ‖x - Rn A‖ ^ 2)
      have := mul_le_mul_of_nonneg_right this (sq_nonneg (ev u x))
      --> this : -vB A * ev u x ^ 2 ≤ (… + …) * ev u x ^ 2
      rw [LamA, sum_range_add]
      --> ⊢ -1 * ((∑ x_1 ∈ range 6, vu A x_1 * rexp (-va A x_1 * ‖x - Rn A‖ ^ 2) + ∑ x_1 ∈ range nJV, vu A (6 + x_1) * rexp (-va A (6 + x_1) * ‖x - Rn A‖ ^ 2)) * (ev u x * ev u x)) - … ≤ …
      simp only [div_eq_mul_inv] at this ⊢; /-> this : -vB A * ev u x ^ 2 ≤ (veta A * (‖x - Rn A‖ ^ 2)⁻¹ + -nZ A * ‖x - Rn A‖⁻¹ + nZ A * softCoulomb (1 * (√(wE + wR))⁻¹) ‖x - Rn A‖ + …) * ev u x ^ 2  ⊢ … - (vB A * ev u x ^ 2 + veta A * (1 * (‖x - Rn A‖ ^ 2)⁻¹ * ev u x ^ 2)) ≤ (nZ A * softCoulomb (1 * (√(wE + wR))⁻¹) ‖x - Rn A‖ - ∑ x_1 ∈ range 6, vu A x_1 * rexp (-va A x_1 * ‖x - Rn A‖ ^ 2) - nZ A * ‖x - Rn A‖⁻¹) * ev u x ^ 2 -/ linarith)
  --> a : (-1 * ∫ (x : Space), Lam x * (ev u x * ev u x)) - ∑ i ∈ range 10, ((vB i * ∫ (x : Space), ev u x ^ 2) + veta i * ∫ (x : Space), 1 / ‖x - Rn i‖ ^ 2 * ev u x ^ 2) ≤ ∫ (x : Space), (Phi x - Att x) * ev u x ^ 2
  have b := sum_le_sum fun A (hA : A ∈ range 10) => mul_le_mul_of_nonneg_left (hardy hu (Rn A)) (h3 A (mem_range.1 hA)).le
  --> b : ∑ i ∈ range 10, veta i * ∫ (x : Space), 1 / ‖x - Rn i‖ ^ 2 * ev u x ^ 2 ≤ ∑ i ∈ range 10, veta i * (4 * ∫ (x : Space), gradSq (ev u) x)
  rw [sum_add_distrib, ← sum_mul] at a
  --> a : … - (((∑ i ∈ range 10, vB i) * ∫ (x : Space), ev u x ^ 2) + ∑ x ∈ range 10, veta x * ∫ (x_1 : Space), 1 / ‖x_1 - Rn x‖ ^ 2 * ev u x_1 ^ 2) ≤ …
  rw [← sum_mul] at b
  --> b : … ≤ (∑ i ∈ range 10, veta i) * …
  rw [ov_self]; /-> ⊢ (… - (∑ A ∈ range 10, vB A) * ∫ (x : Space), ev u x ^ 2) - … ≤ … -/ linarith

include hB

theorem Lm_eq (ha : a < nB) (hb : b < nB) : HI (fun x => Lam x * (ev (bf a) x * ev (bf b) x))
    (∑ A ∈ range 10, ∑ j ∈ range (6 + nJV), vu A j * (TVt 0 (bq a b 0) A j * TVt 1 (bq a b 1) A j * TVt 2 (bq a b 2) A j)) := by
  refine (HI.sum fun A (hA : A < 10) => HI.sum fun j (hj : j < 6 + nJV) =>
    (bf_iso hB ha hb (nX A) fun _ _ => .inl (hP.2.1 A hA j hj).1.le).mul (vu A j)).congr (fun x => ?_) ?_
  --> x : Space
  --> ⊢ ∑ i ∈ range 10, ∑ i_1 ∈ range (6 + nJV), vu i i_1 * (rexp (-va i i_1 * ‖x - pt (nX i)‖ ^ 2) * (ev (bf a) x * ev (bf b) x)) = Lam x * (ev (bf a) x * ev (bf b) x)
  · simp only [Lam, LamA, sum_mul, Rn, mul_assoc]
  --> ⊢ ∑ i ∈ range 10, ∑ i_1 ∈ range (6 + nJV), vu i i_1 * (tri (bpo 0 + bq a b 0) (va i i_1) (nX i 0) * tri (bpo 1 + bq a b 1) (va i i_1) (nX i 1) * tri (bpo 2 + bq a b 2) (va i i_1) (nX i 2)) = ∑ A ∈ range 10, …
  · refine sum_lt fun A _ => sum_lt fun j _ => ?_
    --> A : ℕ;  x✝¹ : A < 10;  j : ℕ;  x✝ : j < 6 + nJV
    --> ⊢ vu A j * (tri (bpo 0 + bq a b 0) (va A j) (nX A 0) * tri (bpo 1 + bq a b 1) (va A j) (nX A 1) * tri (bpo 2 + bq a b 2) (va A j) (nX A 2)) = …
    by_cases h : vu A j = 0 <;> simp [TVt, h]

theorem Om_eq (hA : A < 10) (d : ℕ → ℝ) : HI (fun x => omA A x * (ev (lb d) x * ev (lb d) x))
    (∑ a ∈ range nB, d a * ∑ b ∈ range (a + 1), d b * Om A a b) := by
  let O (a b) := ∑ j ∈ range nJO, ou A j * (TOt A 0 (bq a b 0) j * TOt A 1 (bq a b 1) j * TOt A 2 (bq a b 2) j)
  have k (a) (ha : a < nB) (b) (hb : b < nB) : HI (fun x => omA A x * (ev (bf a) x * ev (bf b) x)) (O a b) := by
    refine (HI.sum fun j (hj : j < nJO) => (bf_iso hB ha hb (c := oa A j) (nX A) fun k hk => .inr (by
      --> j : ℕ;  hj : j < nJO;  k : ℕ;  hk : k < 3  ⊢ 0 < hp (bpo k + bq a b k) + oa A j
      linarith [hP.2.2.2.2.1 A hA j hj, hP.2.2.2.2.2.1 a ha b hb k hk])).mul (ou A j)).congr (fun x => ?_) ?_
    --> x : Space
    --> ⊢ ∑ i ∈ range nJO, ou A i * (rexp (-oa A i * ‖x - pt (nX A)‖ ^ 2) * (ev (bf a) x * ev (bf b) x)) = …
    · simp only [omA, sum_mul, Rn, mul_assoc]
    --> ⊢ ∑ i ∈ range nJO, ou A i * (tri (bpo 0 + bq a b 0) (oa A i) (nX A 0) * tri (bpo 1 + bq a b 1) (oa A i) (nX A 1) * tri (bpo 2 + bq a b 2) (oa A i) (nX A 2)) = O a b
    · refine sum_lt fun j _ => ?_
      --> j : ℕ;  x✝ : j < nJO
      --> ⊢ ou A j * (tri (bpo 0 + bq a b 0) (oa A j) (nX A 0) * tri (bpo 1 + bq a b 1) (oa A j) (nX A 1) * tri (bpo 2 + bq a b 2) (oa A j) (nX A 2)) = ou A j * (TOt A 0 (bq a b 0) j * TOt A 1 (bq a b 1) j * TOt A 2 (bq a b 2) j)
      by_cases h : ou A j = 0 <;> simp [TOt, h]
  refine (HI.bil k d d).congr (fun x => by rw [ev_lc]) ?_
  --> ⊢ ∑ i ∈ range nB, d i * ∑ j ∈ range nB, d j * O i j = ∑ a ∈ range nB, d a * ∑ b ∈ range (a + 1), d b * Om A a b
  simp only [mul_sum]
  --> ⊢ ∑ x ∈ range nB, ∑ i ∈ range nB, d x * (d i * O x i) = ∑ x ∈ range nB, ∑ i ∈ range (x + 1), d x * (d i * Om A x i)
  rw [sum_tri]
  --> ⊢ ∑ p ∈ range nB, ∑ q ∈ range (p + 1), (if p = q then 0.5 else 1) * (d p * (d q * O p q) + d q * (d p * O q p)) = …
  refine sum_lt fun a ha => sum_lt fun b hb => ?_
  --> a : ℕ;  ha : a < nB;  b : ℕ;  hb : b < a + 1
  --> ⊢ (if a = b then 0.5 else 1) * (d a * (d b * O a b) + d b * (d a * O b a)) = d a * (d b * Om A a b)
  have : O b a = O a b := by
    rw [← (k a ha b (by omega)).2, ← (k b (by omega) a ha).2]; /-> ⊢ ∫ (x : Space), (fun x => omA A x * (ev (bf b) x * ev (bf a) x)) x = ∫ (x : Space), (fun x => omA A x * (ev (bf a) x * ev (bf b) x)) x -/ simp only [mul_comm (ev (bf a) _)]
  rw [this, Om, if_neg (show ¬a < b by omega)]
  --> ⊢ (if a = b then 0.5 else 1) * (d a * (d b * O a b) + d b * (d a * O a b)) = d a * (d b * (↑(if a = b then 1 else 2) * ∑ j ∈ range nJO, ou A j * (TOt A 0 (bq a b 0) j * TOt A 1 (bq a b 1) j * TOt A 2 (bq a b 2) j)))
  change _ = d a * (d b * (_ * O a b))
  --> ⊢ … = d a * (d b * (↑(if a = b then 1 else 2) * O a b))
  split_ifs <;> ring

theorem pot_split (c : ℕ → ℝ) (e : V) : ∫ x, Lam x * (ev (lb c + e) x * ev (lb c + e) x) ≤
    (1 + 1 / lam) * bil nB nB Lm c c - 1 / lam * bil nB nB Jm (fun g => ∑ a ∈ range nB, SG a g * c a) c + 2 * bil nB nB Jm (fun a => ov (bf a) e) c + (1 + lam) * ∫ x, Lam x * (ev e x * ev e x) := by
  have iL (u : V) : Integrable fun x => Lam x * (ev u x * ev u x) := by
    simp only [Lam, sum_mul]; exact integrable_finsetSum _ fun A hA => LamA_int hP (mem_range.1 hA) u u
  let y (A j) := ov (lb (zc A j)) (lb c)
  let d (A a) := ∑ j ∈ range (zn A), y A j * zc A j a
  have io (f g : V) : HI (fun x => ev f x * ev g x) (ov f g) := ⟨by fun_prop, (ov_eq _ _).symm⟩
  have i1 : HI (fun x => Lam x * (ev (lb c) x * ev (lb c) x)) (bil nB nB Lm c c) := by
    refine (HI.bil (fun a ha b hb => Lm_eq hB hP ha hb) c c).congr (fun x => by rw [ev_lc]) ?_
    --> ⊢ ∑ i ∈ range nB, c i * ∑ j ∈ range nB, c j * ∑ A ∈ range 10, ∑ j_1 ∈ range (6 + nJV), vu A j_1 * (TVt 0 (bq i j 0) A j_1 * TVt 1 (bq i j 1) A j_1 * TVt 2 (bq i j 2) A j_1) = bil nB nB Lm c c
    simp only [mul_sum (range nB)]; rw [sum_tri]
    --> ⊢ ∑ p ∈ range nB, ∑ q ∈ range (p + 1), (if p = q then 0.5 else 1) * (c p * (c q * ∑ A ∈ range 10, ∑ j ∈ range (6 + nJV), vu A j * (TVt 0 (bq p q 0) A j * TVt 1 (bq p q 1) A j * TVt 2 (bq p q 2) A j)) + c q * (c p * ∑ A ∈ range 10, ∑ j ∈ range (6 + nJV), vu A j * (TVt 0 (bq q p 0) A j * TVt 1 (bq q p 1) A j * TVt 2 (bq q p 2) A j))) = bil nB nB Lm c c
    refine sum_lt fun a ha => Eq.trans (sum_lt fun b hb => ?_) (sum_subset (s₁ := range (a + 1)) (range_subset_range.2 ha) fun b _ hb => ?_)
    --> a : ℕ;  ha : a < nB;  b : ℕ;  hb : b < a + 1
    --> ⊢ (if a = b then 0.5 else 1) * (c a * (c b * ∑ A ∈ range 10, ∑ j ∈ range (6 + nJV), vu A j * (TVt 0 (bq a b 0) A j * TVt 1 (bq a b 1) A j * TVt 2 (bq a b 2) A j)) + c b * (c a * ∑ A ∈ range 10, ∑ j ∈ range (6 + nJV), vu A j * (TVt 0 (bq b a 0) A j * TVt 1 (bq b a 1) A j * TVt 2 (bq b a 2) A j))) = Lm a b * (c a * c b)
    · rw [Lm, if_neg (show ¬a < b by omega), ← (Lm_eq hB hP ha (by omega)).2, ← (Lm_eq hB hP (by omega) ha).2]
      --> ⊢ (if a = b then 0.5 else 1) * (c a * (c b * ∫ (x : Space), (fun x => Lam x * (ev (bf a) x * ev (bf b) x)) x) + c b * (c a * ∫ (x : Space), (fun x => Lam x * (ev (bf b) x * ev (bf a) x)) x)) = (↑(if a = b then 1 else 2) * ∫ (x : Space), (fun x => Lam x * (ev (bf a) x * ev (bf b) x)) x) * (c a * c b)
      simp only [mul_comm (ev (bf a) _)]; /-> ⊢ (if a = b then 0.5 else 1) * (c a * (c b * ∫ (x : Space), Lam x * (ev (bf b) x * ev (bf a) x)) + c b * (c a * ∫ (x : Space), Lam x * (ev (bf b) x * ev (bf a) x))) = (↑(if a = b then 1 else 2) * ∫ (x : Space), Lam x * (ev (bf b) x * ev (bf a) x)) * (c a * c b) -/ split_ifs <;> push_cast <;> ring
    --> a : ℕ;  ha : a < nB;  b : ℕ;  x✝ : b ∈ range nB;  hb : b ∉ range (a + 1)  ⊢ Lm a b * (c a * c b) = 0
    · rw [Lm, if_pos (by simpa using hb), zero_mul]
  have l0 := hP.1.2.2
  --> l0 : 0 < lam
  have pe (z : ℕ → ℝ) : ∑ g ∈ range nB, z g * ∑ a ∈ range nB, SG a g * c a = ov (lb z) (lb c) := by
    rw [ov_comm, ← SG_lblb hB]; simp only [mul_sum]; /-> ⊢ ∑ x ∈ range nB, ∑ i ∈ range nB, z x * (SG i x * c i) = ∑ x ∈ range nB, ∑ i ∈ range nB, c x * (z i * SG x i) -/ sums [1, 0]
  have jm (x : ℕ → ℝ) (v : V) (hx : ∀ z : ℕ → ℝ, ∑ g ∈ range nB, z g * x g = ov (lb z) v) :
      bil nB nB Jm x c = ∑ A ∈ range 10, ov (lb (d A)) v := by
    have : Zs = fun a b => ∑ A ∈ range 10, ∑ j ∈ range (zn A), zc A j a * zc A j b := by
      ext a b; rw [Zs, Zs0, if_neg (by omega)]; /-> a b : ℕ  ⊢ ∑ A ∈ range 10, ∑ j ∈ range (zn A), zt (max a b) A j * zt (min a b) A j = … -/ rcases le_total a b with h | h <;> simp [h, zt, mul_comm]
    refine Eq.trans (b := bil nB nB Zs x fun g => ∑ a ∈ range nB, SG a g * c a) (tr_r (LinearMap.mul ℝ ℝ)).symm ?_
    --> ⊢ (bil nB nB Zs x fun g => ∑ a ∈ range nB, SG a g * c a) = ∑ A ∈ range 10, (ov (lb (d A))) v
    rw [this]; simp only [bil_sum, bil_outer, hx, pe]
    --> ⊢ ∑ x ∈ range 10, ∑ x_1 ∈ range (zn x), (ov (lb (zc x x_1))) v * (ov (lb (zc x x_1))) (lb c) = ∑ A ∈ range 10, (ov (lb (d A))) v
    exact sum_lt fun A _ => by rw [show lb (d A) = lc (zn A) (y A) fun j => lb (zc A j) from lc_lc.symm, lc_l _ (n := zn A)]; /-> A : ℕ;  x✝ : A < 10  ⊢ ∑ x ∈ range (zn A), (ov (lb (zc A x))) v * (ov (lb (zc A x))) (lb c) = ∑ i ∈ range (zn A), y A i * (ov (lb (zc A i))) v -/ exact sum_lt fun j _ => mul_comm _ _
  have om (A) (hA : A < 10) : ∑ a ∈ range nB, d A a * ∑ b ∈ range (a + 1), d A b * Om A a b ≤ ov (lb (d A)) (lb c) := by
    have q := quad_le (hP.2.2.2.2.2.2.2.2.1 A hA) (y A)
    --> q : quad (zn A) (fun i j => ∑ a ∈ range nB, zc A i a * zO A j a) (y A) ≤ quad (zn A) (fun i j => if i = j then 1.0 else 0) (y A)
    rw [quad_diagonal] at q
    --> q : quad (zn A) (fun i j => ∑ a ∈ range nB, zc A i a * zO A j a) (y A) ≤ ∑ i ∈ range (zn A), 1.0 * y A i ^ 2
    refine le_trans (le_of_eq ?_) (q.trans_eq ?_)
    --> ⊢ … = quad (zn A) (fun i j => ∑ a ∈ range nB, zc A i a * zO A j a) (y A)
    · simp only [quad, Finset.sum_range (n := zn A), zO, Fin.is_lt, if_true, d]
      --> ⊢ ∑ x ∈ range nB, (∑ i, y A ↑i * zc A (↑i) x) * ∑ x_1 ∈ range (x + 1), (∑ i, y A ↑i * zc A (↑i) x_1) * Om A x x_1 = ∑ i, ∑ x, (y A ↑i * ∑ x_1 ∈ range nB, zc A (↑i) x_1 * ∑ b ∈ range (x_1 + 1), zc A (↑x) b * Om A x_1 b) * y A ↑x
      generalize y A = t
      --> t : ℕ → ℝ
      --> ⊢ ∑ x ∈ range nB, (∑ i, t ↑i * zc A (↑i) x) * ∑ x_1 ∈ range (x + 1), (∑ i, t ↑i * zc A (↑i) x_1) * Om A x x_1 = ∑ i, ∑ x, (t ↑i * …) * t ↑x
      simp only [sum_mul]; simp only [mul_sum, sum_mul]; /-> ⊢ ∑ x ∈ range nB, ∑ x_1, ∑ x_2 ∈ range (x + 1), ∑ i, t ↑x_1 * zc A (↑x_1) x * (t ↑i * zc A (↑i) x_2 * Om A x x_2) = ∑ x, ∑ x_1, ∑ x_2 ∈ range nB, ∑ i ∈ range (x_2 + 1), t ↑x * (zc A (↑x) x_2 * (zc A (↑x_1) i * Om A x_2 i)) * t ↑x_1 -/ sums [1, 3, 0, 2]
    --> ⊢ ∑ i ∈ range (zn A), 1.0 * y A i ^ 2 = (ov (lb (d A))) (lb c)
    · rw [lb, ← lc_lc, lc_l _ (n := zn A)]; /-> ⊢ ∑ i ∈ range (zn A), 1.0 * y A i ^ 2 = ∑ i ∈ range (zn A), y A i * (ov (lc nB (zc A i) bf)) (lb c) -/ exact sum_lt fun j _ => by simp only [y, lb, show (1.0 : ℝ) = 1 by norm_num]; /-> j : ℕ;  x✝ : j < zn A  ⊢ 1 * (ov (lc nB (zc A j) bf)) (lc nB c bf) ^ 2 = (ov (lc nB (zc A j) bf)) (lc nB c bf) * (ov (lc nB (zc A j) bf)) (lc nB c bf) -/ ring
  refine ((HI.of (iL _)).le (((i1.mul (1 + 1 / lam)).add (HI.sum fun A (hA : A < 10) =>
    (((Om_eq hB hP hA (d A)).sub ((io (lb (d A)) (lb c)).mul 2)).mul (1 / lam)).add ((io (lb (d A)) e).mul 2))).add
    ((HI.of (iL e)).mul (1 + lam))) ?_).trans ?_
  --> ⊢ ∀ᵐ (x : Space), … ≤ (1 + 1 / lam) * (Lam x * (ev (lb c) x * ev (lb c) x)) + ∑ i ∈ range 10, (1 / lam * (omA i x * (ev (lb (d i)) x * ev (lb (d i)) x) - 2 * (ev (lb (d i)) x * ev (lb c) x)) + 2 * (ev (lb (d i)) x * ev e x)) + (1 + lam) * (Lam x * (ev e x * ev e x))
  · filter_upwards [ae_all_iff.2 fun A => ae_off (Rn A)] with x hx
    --> x : Space;  hx : ∀ (i : ℕ), 0 < ‖x - Rn i‖
    simp only [Lam, sum_mul, mul_sum, ← sum_add_distrib, ev_add]
    --> ⊢ ∑ i ∈ range 10, LamA i x * ((ev (lb c) x + ev e x) * (ev (lb c) x + ev e x)) ≤ ∑ x_1 ∈ range 10, ((1 + 1 / lam) * (LamA x_1 x * (ev (lb c) x * ev (lb c) x)) + (1 / lam * (omA x_1 x * (ev (lb (d x_1)) x * ev (lb (d x_1)) x) - 2 * (ev (lb (d x_1)) x * ev (lb c) x)) + 2 * (ev (lb (d x_1)) x * ev e x)) + (1 + lam) * (LamA x_1 x * (ev e x * ev e x)))
    refine sum_le_sum fun A hA => ?_
    --> A : ℕ;  hA : A ∈ range 10
    --> ⊢ LamA A x * … ≤ (1 + 1 / lam) * (LamA A x * (ev (lb c) x * ev (lb c) x)) + (1 / lam * (omA A x * (ev (lb (d A)) x * ev (lb (d A)) x) - 2 * (ev (lb (d A)) x * ev (lb c) x)) + 2 * (ev (lb (d A)) x * ev e x)) + (1 + lam) * (LamA A x * (ev e x * ev e x))
    have hA := mem_range.1 hA
    --> hA : A < 10
    have h1 : 1 ≤ LamA A x * omA A x := by
      refine (on_mesh (.sum fun i hi => .sum fun j hj => min_bgs (vu A i * ou A j) (hP.2.2.2.1 A hA i hi j hj))
        (hP.2.2.2.2.2.2.2.1 A hA) (hx A)).trans_eq ?_
      --> ⊢ ∑ j ∈ range (6 + nJV), ∑ j_1 ∈ range nJO, vu A j * ou A j_1 * rexp (-(va A j + oa A j_1) * ‖x - Rn A‖ ^ 2) = LamA A x * omA A x
      rw [LamA, omA, sum_mul_sum]; sum_in; rw [neg_add, add_mul, exp_add]; /-> a✝¹ : x✝¹ ∈ range (6 + nJV);  a✝ : x✝ ∈ range nJO  ⊢ vu A x✝¹ * ou A x✝ * (rexp (-va A x✝¹ * ‖x - Rn A‖ ^ 2) * rexp (-oa A x✝ * ‖x - Rn A‖ ^ 2)) = vu A x✝¹ * rexp (-va A x✝¹ * ‖x - Rn A‖ ^ 2) * (ou A x✝ * rexp (-oa A x✝ * ‖x - Rn A‖ ^ 2)) -/ ring
    have h0 : 0 ≤ LamA A x := sum_nonneg fun j hj => mul_nonneg (hP.2.1 A hA j (mem_range.1 hj)).2 (exp_pos _).le
    generalize LamA A x = p at *; generalize omA A x = w at *
    --> p : ℝ;  h0 : 0 ≤ p;  w : ℝ;  h1 : 1 ≤ p * w
    --> ⊢ p * … ≤ (1 + 1 / lam) * (p * (ev (lb c) x * ev (lb c) x)) + (1 / lam * (w * (ev (lb (d A)) x * ev (lb (d A)) x) - 2 * (ev (lb (d A)) x * ev (lb c) x)) + 2 * (ev (lb (d A)) x * ev e x)) + (1 + lam) * (p * (ev e x * ev e x))
    generalize ev (lb c) x = u; generalize ev (lb (d A)) x = h; generalize ev e x = t
    --> u h t : ℝ
    --> ⊢ p * ((u + t) * (u + t)) ≤ (1 + 1 / lam) * (p * (u * u)) + (1 / lam * (w * (h * h) - 2 * (h * u)) + 2 * (h * t)) + (1 + lam) * (p * (t * t))
    have hp : 0 < p := h0.lt_of_ne (by rintro rfl; /-> h0 : 0 ≤ 0;  h1 : 1 ≤ 0 * w  ⊢ False -/ linarith)
    have : 0 ≤ p * (u - lam * t) ^ 2 - 2 * h * (u - lam * t) + w * h ^ 2 :=
      le_of_mul_le_mul_left (by nlinarith [sq_nonneg (p * (u - lam * t) - h), mul_le_mul_of_nonneg_right h1 (sq_nonneg h)]) hp
    refine sub_nonneg.1 ((div_nonneg this l0.le).trans_eq ?_)
    --> ⊢ (p * (u - lam * t) ^ 2 - 2 * h * (u - lam * t) + w * h ^ 2) / lam = … - p * ((u + t) * (u + t))
    field_simp; /-> ⊢ (u - lam * t) * (p * (u - lam * t) - 2 * h) + h ^ 2 * w = p * u ^ 2 * (lam + 1) + h * (h * w - u * 2 + lam * t * 2) + p * lam * t ^ 2 * (1 + lam) - p * lam * (u + t) ^ 2 -/ ring
  --> ⊢ (1 + 1 / lam) * bil nB nB Lm c c + ∑ i ∈ range 10, (1 / lam * (∑ a ∈ range nB, d i a * ∑ b ∈ range (a + 1), d i b * Om i a b - 2 * (ov (lb (d i))) (lb c)) + 2 * (ov (lb (d i))) e) + … ≤ (1 + 1 / lam) * bil nB nB Lm c c - 1 / lam * bil nB nB Jm (fun g => ∑ a ∈ range nB, SG a g * c a) c + 2 * bil nB nB Jm (fun a => (ov (bf a)) e) c + (1 + lam) * ∫ (x : Space), Lam x * (ev e x * ev e x)
  · rw [jm _ (lb c) pe, jm _ e fun z => (lc_l _).symm, sum_add_distrib, ← mul_sum, ← mul_sum, sum_sub_distrib, ← mul_sum]
    --> ⊢ (1 + 1 / lam) * bil nB nB Lm c c + (1 / lam * (∑ x ∈ range 10, ∑ a ∈ range nB, d x a * ∑ b ∈ range (a + 1), d x b * Om x a b - 2 * ∑ i ∈ range 10, (ov (lb (d i))) (lb c)) + 2 * ∑ i ∈ range 10, (ov (lb (d i))) e) + … ≤ (1 + 1 / lam) * bil nB nB Lm c c - 1 / lam * ∑ A ∈ range 10, (ov (lb (d A))) (lb c) + 2 * ∑ A ∈ range 10, (ov (lb (d A))) e + …
    linarith [mul_le_mul_of_nonneg_left (sum_le_sum fun A hA => om A (mem_range.1 hA)) (one_div_pos.2 l0).le]

end G
end
end

-- Module Grid
def Grid.Facts : Prop :=
  (∀ «k» : ℕ, «k» < ((Numerics.«nPc») + (Numerics.«nS»)) → (∀ «x» : ℕ, «x» < (3 : ℕ) → (((Numerics.«fd» (Numerics.«pI» (Numerics.«bx» ((Numerics.«nB») + «k») «x»))) = (0 : ℕ)) ∧ (((Numerics.«fn» (Numerics.«pI» (Numerics.«bx» ((Numerics.«nB») + «k») «x»))) = (1 : ℝ)) ∧ ((0 : … (the rest restates the numerics in Lean)
section
open Finset U QM Real G L
noncomputable section
set_option maxHeartbeats 200000
namespace G
open Numerics hiding erf

theorem nup_ge {a dl t : ℝ} (d : ℝ) (ha : 0 ≤ a) (t0 : 0 ≤ t) (t1 : t ≤ 1) :
    exp (-a * (d + t * dl) ^ 2) ≤ (1 - t) * nup a dl d + t * nup a dl (d + dl) := by
  unfold nup; split_ifs
  --> h✝ : 1 < a * dl * dl  ⊢ rexp (-a * (d + t * dl) ^ 2) ≤ (1 - t) * 1 + t * 1
  · have : exp (-a * (d + t * dl) ^ 2) ≤ 1 := exp_le_one_iff.2 (by rw [neg_mul, neg_nonpos]; /-> ⊢ 0 ≤ a * (d + t * dl) ^ 2 -/ positivity)
    linarith
  --> h✝ : ¬1 < a * dl * dl
  --> ⊢ rexp (-a * (d + t * dl) ^ 2) ≤ (1 - t) * rexp (a * (dl * dl / 4 - d * d)) + t * rexp (a * (dl * dl / 4 - (d + dl) * (d + dl)))
  · refine le_trans (exp_le_exp.2 ?_) (convexOn_exp.2 trivial trivial (sub_nonneg.2 t1) t0 (by ring))
    --> ⊢ -a * (d + t * dl) ^ 2 ≤ (1 - t) • (a * (dl * dl / 4 - d * d)) + t • (a * (dl * dl / 4 - (d + dl) * (d + dl)))
    simp only [smul_eq_mul]; /-> ⊢ -a * (d + t * dl) ^ 2 ≤ (1 - t) * (a * (dl * dl / 4 - d * d)) + t * (a * (dl * dl / 4 - (d + dl) * (d + dl))) -/ nlinarith [mul_nonneg ha (sq_nonneg (dl * (t - 1 / 2)))]

theorem nlo_nonneg (a dl d : ℝ) : 0 ≤ nlo a dl d := by
  simp only [nlo]; /-> ⊢ 0 ≤ if 1 < a * dl * (2 * |d| + dl) then 0 else rexp (-a * (d * d)) / (1 + max 0 (a * dl * (2 * |d| + dl) * (a * dl * (2 * |d| + dl)) * (0.5 + a * dl * (2 * |d| + dl) / 4) - a * dl * dl) / 4) -/ split_ifs <;> positivity

theorem nlo_le {a dl t : ℝ} (d : ℝ) (ha : 0 ≤ a) (hd : 0 ≤ dl) (t0 : 0 ≤ t) (t1 : t ≤ 1) :
    (1 - t) * nlo a dl d + t * nlo a dl (d + dl) ≤ exp (-a * (d + t * dl) ^ 2) := by
  obtain ⟨Δ, hΔ⟩ : ∃ Δ, Δ = a * dl * (2 * d + dl) := ⟨_, rfl⟩
  obtain ⟨K, hK⟩ : ∃ K, K = |Δ| * |Δ| * (0.5 + |Δ| / 4) := ⟨_, rfl⟩
  obtain ⟨X, hX⟩ : ∃ X, X = -a * (d + t * dl) ^ 2 - a * dl * dl * (t * (1 - t)) := ⟨_, rfl⟩
  have t2 := sub_nonneg.2 t1
  --> t2 : 0 ≤ 1 - t
  have key (e c : ℝ) (he : |2 * d + dl| ≤ 2 * |e| + dl) (hc : |c| ≤ 1) (h : -a * (e * e) = X + c * Δ) :
      nlo a dl e ≤ exp X * (1 + c * Δ + c ^ 2 * K) / (1 + max 0 (K - a * dl * dl) / 4) := by
    have p : 0 ≤ 1 + c * Δ + c ^ 2 * K := by
      rw [hK, abs_mul_abs_self]; /-> ⊢ 0 ≤ 1 + c * Δ + c ^ 2 * (Δ * Δ * (0.5 + |Δ| / 4)) -/ linarith [sq_nonneg (c * Δ + 1), mul_nonneg (sq_nonneg (c * Δ)) (abs_nonneg Δ)]
    have s : |Δ| ≤ a * dl * (2 * |e| + dl) := by rw [hΔ, abs_mul, abs_of_nonneg (by positivity)]; /-> ⊢ a * dl * |2 * d + dl| ≤ a * dl * (2 * |e| + dl) -/ gcongr
    simp only [nlo]; split_ifs with h1
    --> h1 : 1 < a * dl * (2 * |e| + dl)
    --> ⊢ 0 ≤ rexp X * (1 + c * Δ + c ^ 2 * K) / (1 + max 0 (K - a * dl * dl) / 4)
    · positivity
    --> h1 : ¬1 < a * dl * (2 * |e| + dl)
    --> ⊢ rexp (-a * (e * e)) / (1 + max 0 (a * dl * (2 * |e| + dl) * (a * dl * (2 * |e| + dl)) * (0.5 + a * dl * (2 * |e| + dl) / 4) - a * dl * dl) / 4) ≤ …
    generalize a * dl * (2 * |e| + dl) = S at *
    --> S : ℝ;  s : |Δ| ≤ S;  h1 : ¬1 < S
    --> ⊢ rexp (-a * (e * e)) / (1 + max 0 (S * S * (0.5 + S / 4) - a * dl * dl) / 4) ≤ …
    have S0 := (abs_nonneg Δ).trans s
    --> S0 : 0 ≤ S
    refine div_le_div₀ (by positivity) ?_ (by positivity) (by rw [hK]; /-> ⊢ 1 + max 0 (|Δ| * |Δ| * (0.5 + |Δ| / 4) - a * dl * dl) / 4 ≤ 1 + … -/ gcongr)
    --> ⊢ rexp (-a * (e * e)) ≤ rexp X * (1 + c * Δ + c ^ 2 * K)
    rw [h, exp_add]; gcongr
    --> ⊢ rexp (c * Δ) ≤ 1 + c * Δ + c ^ 2 * K
    have l : |c * Δ| ≤ |Δ| := by rw [abs_mul]; /-> ⊢ |c| * |Δ| ≤ |Δ| -/ exact mul_le_of_le_one_left (abs_nonneg _) hc
    have := (le_abs_self _).trans (exp_bound (x := c * Δ) (by linarith) (n := 3) (by omega))
    --> this : rexp (c * Δ) - ∑ m ∈ range 3, (c * Δ) ^ m / ↑m.factorial ≤ |c * Δ| ^ 3 * (↑(Nat.succ 3) / (↑(Nat.factorial 3) * ↑3))
    rw [pow_succ |c * Δ|, sq_abs] at this
    --> this : … ≤ (c * Δ) ^ 2 * |c * Δ| * …
    generalize |c * Δ| = y at *
    --> y : ℝ;  l : y ≤ |Δ|;  this : … ≤ (c * Δ) ^ 2 * y * …
    norm_num [sum_range_succ, Nat.factorial] at this
    --> this : rexp (c * Δ) ≤ (c * Δ) ^ 2 * y * (2 / 9) + (1 + c * Δ + (c * Δ) ^ 2 / 2)
    rw [hK, abs_mul_abs_self]
    --> ⊢ rexp (c * Δ) ≤ 1 + c * Δ + c ^ 2 * (Δ * Δ * (0.5 + |Δ| / 4))
    linarith [mul_le_mul_of_nonneg_left l (sq_nonneg (c * Δ)), mul_nonneg (sq_nonneg (c * Δ)) (abs_nonneg Δ)]
  have k1 := key d t (by rw [abs_le]; constructor <;> linarith [le_abs_self d, neg_abs_le d]) (by rwa [abs_of_nonneg t0])
    (by rw [hΔ, hX]; /-> ⊢ -a * (d * d) = -a * (d + t * dl) ^ 2 - a * dl * dl * (t * (1 - t)) + t * (a * dl * (2 * d + dl)) -/ ring)
  --> k1 : nlo a dl d ≤ rexp X * (1 + t * Δ + t ^ 2 * K) / (1 + max 0 (K - a * dl * dl) / 4)
  have k2 := key (d + dl) (t - 1) (by rw [abs_le]; /-> ⊢ -(2 * |d + dl| + dl) ≤ 2 * d + dl ∧ 2 * d + dl ≤ 2 * |d + dl| + dl -/ constructor <;> linarith [le_abs_self (d + dl), neg_abs_le (d + dl)])
    (by rw [abs_le]; constructor <;> linarith) (by rw [hΔ, hX]; /-> ⊢ -a * ((d + dl) * (d + dl)) = -a * (d + t * dl) ^ 2 - a * dl * dl * (t * (1 - t)) + (t - 1) * (a * dl * (2 * d + dl)) -/ ring)
  --> k2 : nlo a dl (d + dl) ≤ rexp X * (1 + (t - 1) * Δ + (t - 1) ^ 2 * K) / (1 + max 0 (K - a * dl * dl) / 4)
  refine (add_le_add (mul_le_mul_of_nonneg_left k1 t2) (mul_le_mul_of_nonneg_left k2 t0)).trans ?_
  --> ⊢ (1 - t) * (rexp X * (1 + t * Δ + t ^ 2 * K) / (1 + max 0 (K - a * dl * dl) / 4)) + t * (rexp X * (1 + (t - 1) * Δ + (t - 1) ^ 2 * K) / (1 + max 0 (K - a * dl * dl) / 4)) ≤ rexp (-a * (d + t * dl) ^ 2)
  rw [← mul_div_assoc, ← mul_div_assoc, ← add_div, div_le_iff₀ (by positivity), ← eq_sub_iff_add_eq.1 hX, exp_add]
  --> ⊢ (1 - t) * (rexp X * (1 + t * Δ + t ^ 2 * K)) + t * (rexp X * (1 + (t - 1) * Δ + (t - 1) ^ 2 * K)) ≤ rexp X * rexp (a * dl * dl * (t * (1 - t))) * (1 + max 0 (K - a * dl * dl) / 4)
  grw [← add_one_le_exp (a * dl * dl * (t * (1 - t)))]
  --> ⊢ … ≤ rexp X * (a * dl * dl * (t * (1 - t)) + 1) * (1 + max 0 (K - a * dl * dl) / 4)
  have m0 := le_max_left 0 (K - a * dl * dl)
  --> m0 : 0 ≤ max 0 (K - a * dl * dl)
  have m1 := le_max_right 0 (K - a * dl * dl)
  --> m1 : K - a * dl * dl ≤ max 0 (K - a * dl * dl)
  generalize max 0 (K - a * dl * dl) = m at *
  --> m : ℝ
  --> key : ∀ (e c : ℝ), |2 * d + dl| ≤ 2 * |e| + dl → |c| ≤ 1 → -a * (e * e) = X + c * Δ → nlo a dl e ≤ rexp X * (1 + c * Δ + c ^ 2 * K) / (1 + m / 4)
  --> k1 : nlo a dl d ≤ rexp X * (1 + t * Δ + t ^ 2 * K) / (1 + m / 4)
  --> k2 : nlo a dl (d + dl) ≤ rexp X * (1 + (t - 1) * Δ + (t - 1) ^ 2 * K) / (1 + m / 4);  m0 : 0 ≤ m
  --> m1 : K - a * dl * dl ≤ m  ⊢ … ≤ … * (1 + m / 4)
  linarith [mul_le_mul_of_nonneg_left m1 (show 0 ≤ exp X * (t * (1 - t)) by positivity),
    show 0 ≤ exp X * m * ((t - 1 / 2) ^ 2 + a * dl * dl * (t * (1 - t)) / 4) by positivity]

theorem sum3_zero {n : ℕ} {f : ℕ → ℕ → ℕ → ℕ} (h : ∑ i ∈ range n, ∑ j ∈ range n, ∑ l ∈ range n, f i j l = 0) :
    ∀ i < n, ∀ j < n, ∀ l < n, f i j l = 0 := by simpa using h

theorem add3_zero {a b c : ℕ} (h : a + b + c = 0) : a = 0 ∧ b = 0 ∧ c = 0 := by omega
theorem ite_zero {p : Prop} {d : Decidable p} (h : @ite ℕ p d 0 1 = 0) : p := by simpa using h
theorem compact {K n : ℕ} {near rank idx : ℕ → ℕ}
    (a : ∑ k ∈ range K, (if near k = 0 ∨ rank k < n ∧ idx (rank k) = k then 0 else 1) = 0)
    (b : ∑ q ∈ range n, (if idx q < K ∧ near (idx q) ≠ 0 ∧ rank (idx q) = q then 0 else 1) = 0) (f : ℕ → ℝ) :
    ∑ q ∈ range n, f (idx q) = ∑ k ∈ range K, if near k = 0 then 0 else f k := by
  have a := fun k hk => ite_zero (sum_eq_zero_iff.1 a k hk)
  --> a : ∀ k ∈ range K, near k = 0 ∨ rank k < n ∧ idx (rank k) = k
  have b := fun k hk => ite_zero (sum_eq_zero_iff.1 b k hk)
  --> b : ∀ k ∈ range n, idx k < K ∧ near (idx k) ≠ 0 ∧ rank (idx k) = k
  rw [sum_ite, sum_const_zero, zero_add]
  --> ⊢ ∑ q ∈ range n, f (idx q) = ∑ x ∈ range K with ¬near x = 0, f x
  exact sum_nbij' idx rank (fun q hq => mem_filter.2 ⟨mem_range.2 (b q hq).1, (b q hq).2.1⟩)
    (fun k hk => mem_range.2 ((a k (mem_filter.1 hk).1).resolve_left (mem_filter.1 hk).2).1) (fun q hq => (b q hq).2.2)
    (fun k hk => ((a k (mem_filter.1 hk).1).resolve_left (mem_filter.1 hk).2).2) fun _ _ => rfl

theorem cell_of {o dl x : ℝ} (hd : 0 < dl) (h : x ∈ Set.Ico o (o + 6 * dl)) :
    ∃ i : ℕ, i < 6 ∧ ∃ t : ℝ, 0 ≤ t ∧ t ≤ 1 ∧ x = o + i * dl + t * dl := by
  have p : 0 ≤ (x - o) / dl := div_nonneg (sub_nonneg.2 h.1) hd.le
  refine ⟨⌊(x - o) / dl⌋₊, (Nat.floor_lt p).2 ?_, (x - o) / dl - ⌊(x - o) / dl⌋₊, sub_nonneg.2 (Nat.floor_le p),
    by linarith [Nat.lt_floor_add_one ((x - o) / dl)], by field_simp; /-> ⊢ x = o + dl * ↑⌊(x - o) / dl⌋₊ + (x - o - dl * ↑⌊(x - o) / dl⌋₊) -/ ring⟩
  --> ⊢ (x - o) / dl < ↑6
  rw [div_lt_iff₀ hd]; push_cast; /-> ⊢ x - o < 6 * dl -/ linarith [h.2]

def total (w : ℕ) (p : Space) : ℝ := (if w = 0 then tau else kap2) + ∑ k ∈ range (nCh * 16), tC w k * G3 (tA k) (tP k) p

section
variable {w : ℕ} (H : ∀ k < nCh * 16, ∀ x < 3, 0 ≤ tA k x ∧ 0 ≤ trad w k ∧ |tP k x| + trad w k ≤ 24)
include H

theorem far_le {k : ℕ} (hk : k < nCh * 16) (p : Space) (j : Fin 3) (h : trad w k ≤ |p j - tP k j|) :
    tny w k ≤ tC w k * G3 (tA k) (tP k) p := by
  refine le_trans (mul_le_mul_of_nonpos_left ?_ (min_le_right _ _)) (mul_le_mul_of_nonneg_right (min_le_left _ 0) (G3_pos _ _ _).le)
  --> ⊢ G3 (tA k) (tP k) p ≤ ∑ x ∈ range 3, rexp (-tA k x * trad w k ^ 2)
  refine (G3_le _ (fun x hx => (H k hk x hx).1) p j).trans (le_trans ?_
    (single_le_sum (f := fun x => exp (-tA k x * trad w k ^ 2)) (fun _ _ => (exp_pos _).le) (mem_range.2 j.2)))
  --> ⊢ rexp (-tA k ↑j * (p.ofLp j - tP k ↑j) ^ 2) ≤ rexp (-tA k ↑j * trad w k ^ 2)
  obtain ⟨a, b, -⟩ := H k hk j j.2
  --> a : 0 ≤ tA k ↑j;  b : 0 ≤ trad w k
  rw [exp_le_exp, ← sq_abs (p j - _), neg_mul, neg_mul]; /-> ⊢ -(tA k ↑j * |p.ofLp j - tP k ↑j| ^ 2) ≤ -(tA k ↑j * trad w k ^ 2) -/ gcongr

theorem leaf_ok (h7 : n7 = 7) {x y z dl : ℝ} (hd : 0 < dl) (h : leaf w x y z dl = 0) (p : Space) (hx : p 0 ∈ Set.Ico x (x + 6 * dl))
    (hy : p 1 ∈ Set.Ico y (y + 6 * dl)) (hz : p 2 ∈ Set.Ico z (z + 6 * dl)) : 0 ≤ total w p := by
  let c (k) := if isnear w k (x + 3 * dl) (y + 3 * dl) (z + 3 * dl) (3 * dl) = 0 then 0 else tC w k
  have h0 (i) (hi : i < 7) (j) (hj : j < 7) (l) (hl : l < 7) :
      0 ≤ tc0 w + ∑ k ∈ range (nCh * 16), c k * node w k 0 x dl i * node w k 1 y dl j * node w k 2 z dl l := by
    unfold leaf at h
    dsimp only at h
    obtain ⟨b1, b2, b3⟩ := add3_zero h
    refine (ite_zero (sum3_zero b3 i (by omega) j (by omega) l (by omega))).trans_eq ?_
    rw [add_right_inj]
    refine (compact b1 b2 fun k => tC w k * node w k 0 x dl i * node w k 1 y dl j * node w k 2 z dl l).trans (sum_lt fun k _ => ?_)
    --> k : ℕ;  x✝ : k < nCh * 16
    --> ⊢ (if isnear w k (x + 3 * dl) (y + 3 * dl) (z + 3 * dl) (3 * dl) = 0 then 0 else tC w k * node w k 0 x dl i * node w k 1 y dl j * node w k 2 z dl l) = …
    simp only [c, ite_mul, zero_mul]
  obtain ⟨i, hi, r, r0, r1, er⟩ := cell_of hd hx
  --> i : ℕ;  hi : i < 6;  r : ℝ;  r0 : 0 ≤ r;  r1 : r ≤ 1;  er : p.ofLp 0 = x + ↑i * dl + r * dl
  obtain ⟨j, hj, s, s0, s1, es⟩ := cell_of hd hy
  --> j : ℕ;  hj : j < 6;  s : ℝ;  s0 : 0 ≤ s;  s1 : s ≤ 1;  es : p.ofLp 1 = y + ↑j * dl + s * dl
  obtain ⟨l, hl, t, t0, t1, et⟩ := cell_of hd hz
  --> l : ℕ;  hl : l < 6;  t : ℝ;  t0 : 0 ≤ t;  t1 : t ≤ 1;  et : p.ofLp 2 = z + ↑l * dl + t * dl
  let I (k ax : ℕ) (o : ℝ) (i : ℕ) (t : ℝ) := (1 - t) * node w k ax o dl i + t * node w k ax o dl (i + 1)
  have mix {A B t : ℝ} (t0 : 0 ≤ t) (t1 : t ≤ 1) (a : 0 ≤ A) (b : 0 ≤ B) : 0 ≤ (1 - t) * A + t * B := by
    have := sub_nonneg.2 t1; /-> this : 0 ≤ 1 - t -/ positivity
  have h1 : 0 ≤ tc0 w + ∑ k ∈ range (nCh * 16), c k * (I k 0 x i r * I k 1 y j s * I k 2 z l t) := by
    have a (i hi j hj) := mix t0 t1 (h0 i hi j hj l (by omega)) (h0 i hi j hj (l + 1) (by omega))
    --> a : ∀ i < 7, ∀ j < 7, 0 ≤ (1 - t) * (tc0 w + ∑ k ∈ range (nCh * 16), c k * node w k 0 x dl i * node w k 1 y dl j * node w k 2 z dl l) + t * (tc0 w + ∑ k ∈ range (nCh * 16), c k * node w k 0 x dl i * node w k 1 y dl j * node w k 2 z dl (l + 1))
    have b (i hi) := mix s0 s1 (a i hi j (by omega)) (a i hi (j + 1) (by omega))
    refine (mix r0 r1 (b i (by omega)) (b (i + 1) (by omega))).trans_eq ?_
    have e (t A B : ℝ) : (1 - t) * (tc0 w + A) + t * (tc0 w + B) = tc0 w + ((1 - t) * A + t * B) := by ring
    simp only [e]; rw [add_right_inj]
    simp only [mul_sum, ← sum_add_distrib, I]; sums []
  refine h1.trans ?_
  --> ⊢ tc0 w + ∑ k ∈ range (nCh * 16), c k * (I k 0 x i r * I k 1 y j s * I k 2 z l t) ≤ total w p
  rw [tc0, total, add_assoc, ← sum_add_distrib]
  --> ⊢ (if w = 0 then tau else kap2) + ∑ x_1 ∈ range (nCh * 16), (tny w x_1 + c x_1 * (I x_1 0 x i r * I x_1 1 y j s * I x_1 2 z l t)) ≤ (if w = 0 then tau else kap2) + ∑ k ∈ range (nCh * 16), tC w k * G3 (tA k) (tP k) p
  gcongr with k hk
  --> k : ℕ;  hk : k ∈ range (nCh * 16)
  --> ⊢ tny w k + c k * (I k 0 x i r * I k 1 y j s * I k 2 z l t) ≤ tC w k * G3 (tA k) (tP k) p
  have hk := mem_range.1 hk
  --> hk : k < nCh * 16
  simp only [c]; split_ifs with e
  --> e : isnear w k (x + 3 * dl) (y + 3 * dl) (z + 3 * dl) (3 * dl) = 0
  --> ⊢ tny w k + 0 * (I k 0 x i r * I k 1 y j s * I k 2 z l t) ≤ tC w k * G3 (tA k) (tP k) p
  · rw [zero_mul, add_zero]
    --> ⊢ tny w k ≤ tC w k * G3 (tA k) (tP k) p
    simp only [isnear, ite_eq_left_iff, one_ne_zero, imp_false, not_not] at e
    --> e : trad w k + 3 * dl < |z + 3 * dl - tP k 2| ∨ trad w k + 3 * dl < |y + 3 * dl - tP k 1| ∨ trad w k + 3 * dl < |x + 3 * dl - tP k 0|
    have f {o q c : ℝ} (h : q ∈ Set.Ico o (o + 6 * dl)) (e : trad w k + 3 * dl < |o + 3 * dl - c|) : trad w k ≤ |q - c| := by
      rcases lt_abs.1 e with e | e <;> linarith [h.1, h.2, le_abs_self (q - c), neg_abs_le (q - c)]
    rcases e with e | e | e
    --> e : trad w k + 3 * dl < |z + 3 * dl - tP k 2|
    exacts [far_le H hk p 2 (f hz e), far_le H hk p 1 (f hy e), far_le H hk p 0 (f hx e)]
  --> e : ¬isnear w k (x + 3 * dl) (y + 3 * dl) (z + 3 * dl) (3 * dl) = 0
  --> ⊢ tny w k + tC w k * (I k 0 x i r * I k 1 y j s * I k 2 z l t) ≤ tC w k * G3 (tA k) (tP k) p
  have n : tny w k ≤ 0 := mul_nonpos_of_nonpos_of_nonneg (min_le_right _ _) (by positivity)
  refine (add_le_of_nonpos_left n).trans ?_
  --> ⊢ tC w k * (I k 0 x i r * I k 1 y j s * I k 2 z l t) ≤ tC w k * G3 (tA k) (tP k) p
  rw [G3, Fin.prod_univ_three]
  --> ⊢ … ≤ tC w k * (rexp (-tA k ↑0 * (p.ofLp 0 - tP k ↑0) ^ 2) * rexp (-tA k ↑1 * (p.ofLp 1 - tP k ↑1) ^ 2) * rexp (-tA k ↑2 * (p.ofLp 2 - tP k ↑2) ^ 2))
  have e1 (o : ℝ) (i : ℕ) (c : ℝ) : o + (i + 1 : ℕ) * dl - c = o + i * dl - c + dl := by push_cast; /-> ⊢ o + (↑i + 1) * dl - c = o + ↑i * dl - c + dl -/ ring
  by_cases neg : tC w k < 0
  --> neg : tC w k < 0
  · have f (ax) (hax : ax < 3) {o q t : ℝ} {i : ℕ} (t0 : 0 ≤ t) (t1 : t ≤ 1) (e : q = o + i * dl + t * dl) :
        exp (-tA k ax * (q - tP k ax) ^ 2) ≤ I k ax o i t := by
      simp only [I, node, if_pos neg, e1]; rw [e, add_sub_right_comm]; /-> ⊢ rexp (-tA k ax * (o + ↑i * dl - tP k ax + t * dl) ^ 2) ≤ (1 - t) * nup (tA k ax) dl (o + ↑i * dl - tP k ax) + t * nup (tA k ax) dl (o + ↑i * dl - tP k ax + dl) -/ exact nup_ge _ (H k hk ax hax).1 t0 t1
    refine mul_le_mul_of_nonpos_left ?_ neg.le
    --> ⊢ … * … ≤ I k 0 x i r * I k 1 y j s * I k 2 z l t
    have a := f 0 (by omega) r0 r1 er
    --> a : rexp (-tA k 0 * (p.ofLp 0 - tP k 0) ^ 2) ≤ I k 0 x i r
    have b := f 1 (by omega) s0 s1 es
    --> b : rexp (-tA k 1 * (p.ofLp 1 - tP k 1) ^ 2) ≤ I k 1 y j s
    have ab := mul_le_mul a b (exp_pos _).le ((exp_pos _).le.trans a)
    --> ab : rexp (-tA k 0 * (p.ofLp 0 - tP k 0) ^ 2) * rexp (-tA k 1 * (p.ofLp 1 - tP k 1) ^ 2) ≤ I k 0 x i r * I k 1 y j s
    exact mul_le_mul ab (f 2 (by omega) t0 t1 et) (exp_pos _).le (le_trans (by positivity) ab)
  --> neg : ¬tC w k < 0
  · have f (ax) (hax : ax < 3) {o q t : ℝ} {i : ℕ} (t0 : 0 ≤ t) (t1 : t ≤ 1) (e : q = o + i * dl + t * dl) :
        I k ax o i t ≤ exp (-tA k ax * (q - tP k ax) ^ 2) ∧ 0 ≤ I k ax o i t := by
      simp only [I, node, if_neg neg, e1]; rw [e, add_sub_right_comm _ (t * dl)]
      --> ⊢ (1 - t) * nlo (tA k ax) dl (o + ↑i * dl - tP k ax) + t * nlo (tA k ax) dl (o + ↑i * dl - tP k ax + dl) ≤ rexp (-tA k ax * (o + ↑i * dl - tP k ax + t * dl) ^ 2) ∧ 0 ≤ (1 - t) * nlo (tA k ax) dl (o + ↑i * dl - tP k ax) + t * nlo (tA k ax) dl (o + ↑i * dl - tP k ax + dl)
      exact ⟨nlo_le _ (H k hk ax hax).1 hd.le t0 t1, mix t0 t1 (nlo_nonneg ..) (nlo_nonneg ..)⟩
    refine mul_le_mul_of_nonneg_left ?_ (not_lt.1 neg)
    --> ⊢ I k 0 x i r * I k 1 y j s * I k 2 z l t ≤ … * …
    have a := f 0 (by omega) r0 r1 er
    --> a : I k 0 x i r ≤ rexp (-tA k 0 * (p.ofLp 0 - tP k 0) ^ 2) ∧ 0 ≤ I k 0 x i r
    have b := f 1 (by omega) s0 s1 es
    --> b : I k 1 y j s ≤ rexp (-tA k 1 * (p.ofLp 1 - tP k 1) ^ 2) ∧ 0 ≤ I k 1 y j s
    have c := f 2 (by omega) t0 t1 et
    --> h0 : ∀ i < 7, ∀ j < 7, ∀ l < 7, 0 ≤ tc0 w + ∑ k ∈ range (nCh * 16), c✝ k * node w k 0 x dl i * node w k 1 y dl j * node w k 2 z dl l
    --> h1 : 0 ≤ tc0 w + ∑ k ∈ range (nCh * 16), c✝ k * (I k 0 x i r * I k 1 y j s * I k 2 z l t)
    --> c : I k 2 z l t ≤ rexp (-tA k 2 * (p.ofLp 2 - tP k 2) ^ 2) ∧ 0 ≤ I k 2 z l t
    exact mul_le_mul (mul_le_mul a.1 b.1 b.2 (exp_pos _).le) c.1 c.2 (by positivity)

theorem gogo_ok (h7 : n7 = 7) (p : Space) (d : ℕ) {x y z dl : ℝ} (hd : 0 < dl) (h : gogo w d x y z dl = 0) (hx : p 0 ∈ Set.Ico x (x + 6 * dl))
    (hy : p 1 ∈ Set.Ico y (y + 6 * dl)) (hz : p 2 ∈ Set.Ico z (z + 6 * dl)) : 0 ≤ total w p := by
  induction d using Nat.strong_induction_on generalizing x y z dl with | _ d ih =>
  --> ih : ∀ m < d, ∀ {x y z dl : ℝ}, 0 < dl → gogo w m x y z dl = 0 → p.ofLp 0 ∈ Set.Ico x (x + 6 * dl) → p.ofLp 1 ∈ Set.Ico y (y + 6 * dl) → p.ofLp 2 ∈ Set.Ico z (z + 6 * dl) → 0 ≤ total w p
  rw [gogo] at h
  --> h : (if leaf w x y z dl = 0 then 0 else if d = 0 then 1 else ∑ i ∈ range 2, ∑ j ∈ range 2, ∑ l ∈ range 2, gogo w (d - 1) (x + 3 * dl * ↑i) (y + 3 * dl * ↑j) (z + 3 * dl * ↑l) (dl / 2)) = 0
  by_cases a : leaf w x y z dl = 0
  --> a : leaf w x y z dl = 0
  · exact leaf_ok H h7 hd a p hx hy hz
  --> a : ¬leaf w x y z dl = 0
  rw [if_neg a] at h
  --> h : (if d = 0 then 1 else …) = 0
  by_cases b : d = 0
  --> b : d = 0
  · simp [b] at h
  --> b : ¬d = 0
  rw [if_neg b] at h
  --> h : ∑ i ∈ range 2, ∑ j ∈ range 2, ∑ l ∈ range 2, gogo w (d - 1) (x + 3 * dl * ↑i) (y + 3 * dl * ↑j) (z + 3 * dl * ↑l) (dl / 2) = 0
  have half {o q : ℝ} (h : q ∈ Set.Ico o (o + 6 * dl)) : ∃ i ∈ range 2, q ∈ Set.Ico (o + 3 * dl * i) (o + 3 * dl * i + 6 * (dl / 2)) := by
    by_cases c : q < o + 3 * dl
    --> c : q < o + 3 * dl
    · exact ⟨0, by simp, by simpa using h.1, by push_cast; /-> ⊢ q < o + 3 * dl * 0 + 6 * (dl / 2) -/ linarith⟩
    --> c : ¬q < o + 3 * dl
    · exact ⟨1, by simp, by push_cast; linarith, by push_cast; /-> ⊢ q < o + 3 * dl * 1 + 6 * (dl / 2) -/ linarith [h.2]⟩
  obtain ⟨i, hi, hx⟩ := half hx
  --> i : ℕ;  hi : i ∈ range 2;  hx : p.ofLp 0 ∈ Set.Ico (x + 3 * dl * ↑i) (x + 3 * dl * ↑i + 6 * (dl / 2))
  obtain ⟨j, hj, hy⟩ := half hy
  --> j : ℕ;  hj : j ∈ range 2;  hy : p.ofLp 1 ∈ Set.Ico (y + 3 * dl * ↑j) (y + 3 * dl * ↑j + 6 * (dl / 2))
  obtain ⟨l, hl, hz⟩ := half hz
  --> l : ℕ;  hl : l ∈ range 2;  hz : p.ofLp 2 ∈ Set.Ico (z + 3 * dl * ↑l) (z + 3 * dl * ↑l + 6 * (dl / 2))
  exact ih _ (by omega) (half_pos hd) (sum3_zero h i (mem_range.1 hi) j (mem_range.1 hj) l (mem_range.1 hl)) hx hy hz
end

variable (hB : Bas.Facts) (hP : Pot.Facts) (hG : Grid.Facts)
include hG

theorem total_nonneg {w : ℕ} (hw : w < 2) (p : Space) : 0 ≤ total w p := by
  have H := hG.2.2.2.1 w hw
  --> H : ∀ k < nCh * 16, ∀ x < 3, 0 ≤ tA k x ∧ 0 ≤ trad w k ∧ |tP k x| + trad w k ≤ 24
  obtain ⟨h0, h1⟩ := hG.2.2.2.2.1 w hw
  --> h0 : 0 ≤ tc0 w
  --> h1 : ∀ q < 4096, gogo w gdep (↑(q / 256) * 3 - 24) (↑(q / 16 % 16) * 3 - 24) (↑(q % 16) * 3 - 24) 0.5 = 0
  by_cases c : ∃ j, 24 ≤ |p j|
  --> c : ∃ j, 24 ≤ |p.ofLp j|
  · obtain ⟨j, hj⟩ := c
    --> j : Fin 3;  hj : 24 ≤ |p.ofLp j|
    refine h0.trans ?_
    --> ⊢ tc0 w ≤ total w p
    unfold tc0 total; gcongr with k hk
    --> k : ℕ;  hk : k ∈ range (nCh * 16)  ⊢ tny w k ≤ tC w k * G3 (tA k) (tP k) p
    have hk := mem_range.1 hk
    --> hk : k < nCh * 16
    exact far_le H hk p j (by linarith [(H k hk j j.2).2.2, abs_sub_abs_le_abs_sub (p j) (tP k j)])
  --> c : ¬∃ j, 24 ≤ |p.ofLp j|
  have f (j) : ∃ i : ℕ, i < 16 ∧ p j ∈ Set.Ico ((i : ℝ) * 3 - 24) (i * 3 - 24 + 6 * 0.5) := by
    obtain ⟨a, b⟩ := abs_lt.1 (not_le.1 (not_exists.1 c j))
    --> a : -24 < p.ofLp j;  b : p.ofLp j < 24
    have p0 : 0 ≤ (p j + 24) / 3 := by linarith
    exact ⟨⌊(p j + 24) / 3⌋₊, (Nat.floor_lt p0).2 (by push_cast; linarith), by linarith [Nat.floor_le p0],
      by linarith [Nat.lt_floor_add_one ((p j + 24) / 3)]⟩
  obtain ⟨i, hi, hx⟩ := f 0
  --> i : ℕ;  hi : i < 16;  hx : p.ofLp 0 ∈ Set.Ico (↑i * 3 - 24) (↑i * 3 - 24 + 6 * 0.5)
  obtain ⟨j, hj, hy⟩ := f 1
  --> j : ℕ;  hj : j < 16;  hy : p.ofLp 1 ∈ Set.Ico (↑j * 3 - 24) (↑j * 3 - 24 + 6 * 0.5)
  obtain ⟨l, hl, hz⟩ := f 2
  --> l : ℕ;  hl : l < 16;  hz : p.ofLp 2 ∈ Set.Ico (↑l * 3 - 24) (↑l * 3 - 24 + 6 * 0.5)
  have := h1 (256 * i + 16 * j + l) (by omega)
  --> this : gogo w gdep (↑((256 * i + 16 * j + l) / 256) * 3 - 24) (↑((256 * i + 16 * j + l) / 16 % 16) * 3 - 24) (↑((256 * i + 16 * j + l) % 16) * 3 - 24) 0.5 = 0
  rw [show (256 * i + 16 * j + l) / 256 = i by omega, show (256 * i + 16 * j + l) / 16 % 16 = j by omega,
    show (256 * i + 16 * j + l) % 16 = l by omega] at this
  --> this : gogo w gdep (↑i * 3 - 24) (↑j * 3 - 24) (↑l * 3 - 24) 0.5 = 0
  exact gogo_ok H hG.2.2.2.2.2.1 p _ (by norm_num) this hx hy hz

def LG (x : Space) : ℝ := lgc * G3 lga lgp x
theorem LG_temp : Tempered LG := (Tempered.const _).mul (tempered_G3 _ hG.2.2.1.2.2)

include hB
theorem bf_G3 {k : ℕ} (hk : k < nPc + nS) (x : Space) : ev (bf (nB + k)) x = G3 (gA (nB + k)) (gC (nB + k)) x := by
  rw [ev_bf hB (by omega)]
  --> ⊢ S3 (bx (nB + k)) x = G3 (gA (nB + k)) (gC (nB + k)) x
  refine prod_congr rfl fun j _ => ?_
  --> j : Fin 3;  x✝ : j ∈ univ
  --> ⊢ H (bx (nB + k) ↑j) (x.ofLp j) = rexp (-gA (nB + k) ↑j * (x.ofLp j - gC (nB + k) ↑j) ^ 2)
  rw [(oks_H (hB.2.1 _ (by omega) j j.2)).2, g1, (hG.1 k hk j j.2).1, (hG.1 k hk j j.2).2.1]; /-> ⊢ (1 * ∏ k_1 ∈ range 0, (x.ofLp j - fr (pI (bx (nB + k) ↑j)) k_1)) * rexp (-fa (pI (bx (nB + k) ↑j)) * (x.ofLp j - fc (pI (bx (nB + k) ↑j))) ^ 2) = … -/ simp [gA, gC]

include hP
theorem apriori (e : V) : (1 + lam) * (∫ x, Lam x * (ev e x * ev e x)) + ∫ x, LG x * (ev e x * ev e x) ≤
    kap2 * ov e e + tau / 2 * (∫ x, gradSq (ev e) x) + ∑ k ∈ range nPc, pF k * ov (bf (nB + k)) e ^ 2 := by
  obtain ⟨r, hr⟩ : ∃ r, nCh * 16 = nPc + (10 * (6 + nJV) + (r + 1)) := ⟨nCh * 16 - (nPc + 10 * (6 + nJV)) - 1, by have := hG.2.2.1.1; /-> this : nPc + 10 * (6 + nJV) < nCh * 16  ⊢ nCh * 16 = nPc + (10 * (6 + nJV) + (nCh * 16 - (nPc + 10 * (6 + nJV)) - 1 + 1)) -/ omega⟩
  have g1 (k) (hk : k < nPc) (x) : G3 (tA k) (tP k) x = ev (bf (nB + k)) x := by
    rw [bf_G3 hB hG (by omega)]; /-> ⊢ G3 (tA k) (tP k) x = G3 (gA (nB + k)) (gC (nB + k)) x -/ simp [G3, tA, tP, hk]
  have t0 (x) : ∑ k ∈ range nPc, pwt k * ev (bf (nB + k)) x ≤ tau := by
    have := total_nonneg hG (w := 0) (by omega) x
    --> this : 0 ≤ total 0 x
    rw [total, hr, sum_range_add, sum_lt (n := nPc) fun k hk => by rw [g1 k hk, tC, if_pos hk]] at this
    --> this : 0 ≤ (if 0 = 0 then tau else kap2) + (∑ i ∈ range nPc, (if 0 = 0 then -pwt i else pwt i * gA (nB + i) 0) * ev (bf (nB + i)) x + ∑ x_1 ∈ range (10 * (6 + nJV) + (r + 1)), tC 0 (nPc + x_1) * G3 (tA (nPc + x_1)) (tP (nPc + x_1)) x)
    simpa [tC] using this
  have t1 (x) : (1 + lam) * Lam x + LG x ≤ kap2 + ∑ k ∈ range nPc, pwt k * gA (nB + k) 0 * ev (bf (nB + k)) x := by
    have := total_nonneg hG (w := 1) (by omega) x
    --> this : 0 ≤ total 1 x
    rw [total, hr, sum_range_add, sum_lt (n := nPc) fun k hk => by rw [g1 k hk, tC, if_pos hk], sum_range_add] at this
    --> this : 0 ≤ (if 1 = 0 then tau else kap2) + (∑ i ∈ range nPc, (if 1 = 0 then -pwt i else pwt i * gA (nB + i) 0) * ev (bf (nB + i)) x + (∑ x_1 ∈ range (10 * (6 + nJV)), tC 1 (nPc + x_1) * G3 (tA (nPc + x_1)) (tP (nPc + x_1)) x + ∑ x_1 ∈ range (r + 1), tC 1 (nPc + (10 * (6 + nJV) + x_1)) * G3 (tA (nPc + (10 * (6 + nJV) + x_1))) (tP (nPc + (10 * (6 + nJV) + x_1))) x))
    have e1 : ∑ k ∈ range (10 * (6 + nJV)), tC 1 (nPc + k) * G3 (tA (nPc + k)) (tP (nPc + k)) x = -(1 + lam) * Lam x := by
      simp only [Lam, LamA]
      --> ⊢ … = -(1 + lam) * ∑ A ∈ range 10, ∑ j ∈ range (6 + nJV), vu A j * rexp (-va A j * ‖x - Rn A‖ ^ 2)
      rw [← sum_range_div_mod, mul_sum]
      --> ⊢ … = ∑ i ∈ range (10 * (6 + nJV)), -(1 + lam) * (vu (i / (6 + nJV)) (i % (6 + nJV)) * rexp (-va (i / (6 + nJV)) (i % (6 + nJV)) * ‖x - Rn (i / (6 + nJV))‖ ^ 2))
      refine sum_lt fun k hk => ?_
      --> k : ℕ;  hk : k < 10 * (6 + nJV)
      --> ⊢ … = -(1 + lam) * (vu (k / (6 + nJV)) (k % (6 + nJV)) * rexp (-va (k / (6 + nJV)) (k % (6 + nJV)) * ‖x - Rn (k / (6 + nJV))‖ ^ 2))
      rw [Rn, ← G3_iso]; /-> ⊢ … = -(1 + lam) * (vu (k / (6 + nJV)) (k % (6 + nJV)) * G3 (fun x => va (k / (6 + nJV)) (k % (6 + nJV))) (nX (k / (6 + nJV))) x) -/ simp [G3, tA, tP, tC, hk, mul_assoc]
    have e2 : ∑ k ∈ range (r + 1), tC 1 (nPc + (10 * (6 + nJV) + k)) *
        G3 (tA (nPc + (10 * (6 + nJV) + k))) (tP (nPc + (10 * (6 + nJV) + k))) x = -LG x := by
      simp [G3, tA, tP, tC, LG]
    rw [e1, e2] at this
    --> this : 0 ≤ (if 1 = 0 then tau else kap2) + (… + (-(1 + lam) * Lam x + -LG x))
    simp only [one_ne_zero, if_false] at this; /-> this : 0 ≤ kap2 + (∑ x_1 ∈ range nPc, pwt x_1 * gA (nB + x_1) 0 * ev (bf (nB + x_1)) x + (-(1 + lam) * Lam x + -LG x)) -/ linarith
  have iL : Integrable fun x => Lam x * (ev e x * ev e x) := by
    simp only [Lam, sum_mul]; /-> ⊢ Integrable (fun x => ∑ i ∈ range 10, LamA i x * (ev e x * ev e x)) volume -/ exact integrable_finsetSum _ fun A hA => LamA_int hP (mem_range.1 hA) e e
  have lg := LG_temp hG
  --> lg : Tempered LG
  have a := (HI.sum (n := nPc) fun k _ => (HI.of (f := fun x => ev (bf (nB + k)) x * gradSq (ev e) x) (by fun_prop)).mul (pwt k)).le'
    ((HI.of (f := fun x => gradSq (ev e) x) (by fun_prop)).mul tau) fun x => by
      --> x : Space  ⊢ ∑ i ∈ range nPc, pwt i * (ev (bf (nB + i)) x * gradSq (ev e) x) ≤ tau * gradSq (ev e) x
      simp only [← mul_assoc, ← sum_mul]; /-> ⊢ (∑ i ∈ range nPc, pwt i * ev (bf (nB + i)) x) * gradSq (ev e) x ≤ tau * gradSq (ev e) x -/ exact mul_le_mul_of_nonneg_right (t0 x) (by unfold gradSq; /-> ⊢ 0 ≤ ∑ k, pd (unit k) (ev e) x ^ 2 -/ positivity)
  --> a : ∑ i ∈ range nPc, pwt i * ∫ (x : Space), ev (bf (nB + i)) x * gradSq (ev e) x ≤ tau * ∫ (x : Space), gradSq (ev e) x
  have b := (((HI.of iL).mul (1 + lam)).add (HI.of (f := fun x => LG x * (ev e x * ev e x)) (by fun_prop))).le'
    (((HI.of (f := fun x => ev e x ^ 2) (by fun_prop)).mul kap2).add (HI.sum (n := nPc) fun k _ =>
      (HI.of (f := fun x => ev (bf (nB + k)) x * ev e x ^ 2) (by fun_prop)).mul (pwt k * gA (nB + k) 0))) fun x => by
      --> x : Space
      --> ⊢ (1 + lam) * (Lam x * (ev e x * ev e x)) + LG x * (ev e x * ev e x) ≤ kap2 * ev e x ^ 2 + ∑ i ∈ range nPc, pwt i * gA (nB + i) 0 * (ev (bf (nB + i)) x * ev e x ^ 2)
      simp only [← mul_assoc, ← sum_mul]; /-> ⊢ (1 + lam) * Lam x * ev e x * ev e x + LG x * ev e x * ev e x ≤ kap2 * ev e x ^ 2 + (∑ i ∈ range nPc, pwt i * gA (nB + i) 0 * ev (bf (nB + i)) x) * ev e x ^ 2 -/ linarith [mul_le_mul_of_nonneg_right (t1 x) (sq_nonneg (ev e x))]
  --> b : ((1 + lam) * ∫ (x : Space), Lam x * (ev e x * ev e x)) + ∫ (x : Space), LG x * (ev e x * ev e x) ≤ (kap2 * ∫ (x : Space), ev e x ^ 2) + ∑ i ∈ range nPc, pwt i * gA (nB + i) 0 * ∫ (x : Space), ev (bf (nB + i)) x * ev e x ^ 2
  have c : ∑ k ∈ range nPc, pwt k * gA (nB + k) 0 * ∫ x, ev (bf (nB + k)) x * ev e x ^ 2 ≤
      ∑ k ∈ range nPc, ((pwt k * ∫ x, ev (bf (nB + k)) x * gradSq (ev e) x) / 2 + pF k * ov (bf (nB + k)) e ^ 2) := by
    refine sum_le_sum fun k hk => ?_
    --> k : ℕ;  hk : k ∈ range nPc  ⊢ … ≤ … + pF k * (ov (bf (nB + k))) e ^ 2
    have hk := mem_range.1 hk
    --> hk : k < nPc
    have ha := (hG.1 k (by omega) 0 (by omega)).2.2
    --> ha : 0 < gA (nB + k) 0
    have g (x) : ev (bf (nB + k)) x = exp (-gA (nB + k) 0 * ‖x - pt (gC (nB + k))‖ ^ 2) := by
      rw [bf_G3 hB hG (by omega), ← G3_iso]; /-> ⊢ G3 (gA (nB + k)) (gC (nB + k)) x = G3 (fun x => gA (nB + k) 0) (gC (nB + k)) x -/ exact prod_congr rfl fun j _ => by rw [(hG.2.1 k hk j j.2).2]
    simp only [ov_eq, g, pF]
    --> ⊢ pwt k * gA (nB + k) 0 * ∫ (x : Space), rexp (-gA (nB + k) 0 * ‖x - pt (gC (nB + k))‖ ^ 2) * ev e x ^ 2 ≤ (pwt k * ∫ (x : Space), rexp (-gA (nB + k) 0 * ‖x - pt (gC (nB + k))‖ ^ 2) * gradSq (ev e) x) / 2 + pwt k * gA (nB + k) 0 * √(gA (nB + k) 0 / π) ^ 3 * (∫ (x : Space), rexp (-gA (nB + k) 0 * ‖x - pt (gC (nB + k))‖ ^ 2) * ev e x) ^ 2
    generalize gA (nB + k) 0 = a at *; generalize pt (gC (nB + k)) = c
    --> a : ℝ;  ha : 0 < a;  g : ∀ (x : Space), ev (bf (nB + k)) x = rexp (-a * ‖x - pt (gC (nB + k))‖ ^ 2)
    --> c : Space
    --> ⊢ pwt k * a * ∫ (x : Space), rexp (-a * ‖x - c‖ ^ 2) * ev e x ^ 2 ≤ (pwt k * ∫ (x : Space), rexp (-a * ‖x - c‖ ^ 2) * gradSq (ev e) x) / 2 + pwt k * a * √(a / π) ^ 3 * (∫ (x : Space), rexp (-a * ‖x - c‖ ^ 2) * ev e x) ^ 2
    have := gaussian_poincare ha c 1 (trial_ev e)
    --> this : (2 * a * ↑1 * ∫ (x : Space), rexp (-a * ‖x - c‖ ^ 2) * ev e x ^ 2) - ∑ m ∈ shellsBelow 1, 2 * a * (↑1 - ↑(m 0) - ↑(m 1) - ↑(m 2)) * (∫ (x : Space), oscillatorState (fun x => a) c m x * rexp (-(a / 2) * ‖x - c‖ ^ 2) * ev e x) ^ 2 ≤ ∫ (x : Space), rexp (-a * ‖x - c‖ ^ 2) * gradSq (ev e) x
    have o (x : Space) : oscillatorState (fun _ => a) c ![0, 0, 0] x * exp (-(a / 2) * ‖x - c‖ ^ 2) * ev e x =
        √√(a / π) ^ 3 * (exp (-a * ‖x - c‖ ^ 2) * ev e x) := by
      rw [show -a * ‖x - c‖ ^ 2 = -(a / 2) * ‖x - c‖ ^ 2 + -(a / 2) * ‖x - c‖ ^ 2 by ring, exp_add, HermiteGaussian.exp_norm_sq]
      --> ⊢ (… * ∏ k, rexp (-(a / 2) * (x - c).ofLp k ^ 2)) * ev e x = √√(a / π) ^ 3 * (((∏ k, rexp (-(a / 2) * (x - c).ofLp k ^ 2)) * ∏ k, rexp (-(a / 2) * (x - c).ofLp k ^ 2)) * ev e x)
      simp [oscillatorState, oscillatorMode, Fin.prod_univ_three, -sqrt_div', -sqrt_div]; ring
    --> o : ∀ (x : Space), oscillatorState (fun x => a) c ![0, 0, 0] x * rexp (-(a / 2) * ‖x - c‖ ^ 2) * ev e x = √√(a / π) ^ 3 * (rexp (-a * ‖x - c‖ ^ 2) * ev e x)
    simp only [sum_shellsBelow, sum_range_one, Nat.sub_zero, o, integral_const_mul] at this
    --> this : … - 2 * a * (↑1 - ↑(![0, 0, 0] 0) - ↑(![0, 0, 0] 1) - ↑(![0, 0, 0] 2)) * (√√(a / π) ^ 3 * ∫ (a_1 : Space), rexp (-a * ‖a_1 - c‖ ^ 2) * ev e a_1) ^ 2 ≤ …
    rw [mul_pow, pow_right_comm, sq_sqrt (sqrt_nonneg _)] at this
    --> this : … - … * (√(a / π) ^ 3 * (∫ (a_1 : Space), …) ^ 2) ≤ …
    simp only [Matrix.cons_val_zero, Matrix.cons_val_one, Matrix.cons_val_two, Matrix.tail_cons, Matrix.head_cons,
      Nat.cast_zero, Nat.cast_one] at this
    --> this : (2 * a * 1 * …) - 2 * a * (1 - 0 - 0 - 0) * … ≤ …
    linarith [mul_le_mul_of_nonneg_left this (hG.2.1 k hk 0 (by omega)).1]
  rw [sum_add_distrib, ← sum_div] at c
  --> c : … ≤ (∑ i ∈ range nPc, pwt i * ∫ (x : Space), ev (bf (nB + i)) x * gradSq (ev e) x) / 2 + ∑ x ∈ range nPc, pF x * (ov (bf (nB + x))) e ^ 2
  rw [ov_self]; /-> ⊢ … ≤ ((kap2 * ∫ (x : Space), ev e x ^ 2) + …) + … -/ linarith

end G
end
end

-- Module Ker
section
open Finset U QM Real Filter Topology
noncomputable section
namespace K

section
variable {X : Type} {K : X → X → ℝ}
def kb (K : X → X → ℝ) : Bi (X →₀ ℝ) := Finsupp.linearCombination ℝ fun x => Finsupp.linearCombination ℝ (K x)
def δ (x : X) : X →₀ ℝ := Finsupp.single x 1
@[simp] theorem kb_δ (x y : X) : kb K (δ x) (δ y) = K x y := by simp [kb, δ]
theorem kb_eq (u v : X →₀ ℝ) : kb K u v = ∑ x ∈ u.support, ∑ y ∈ v.support, u x * K x y * v y := by
  simp only [kb, Finsupp.linearCombination_apply, Finsupp.sum, LinearMap.sum_apply, LinearMap.smul_apply, smul_eq_mul, mul_sum]
  --> ⊢ ∑ x ∈ u.support, ∑ i ∈ v.support, u x * (v i * K x i) = ∑ x ∈ u.support, ∑ y ∈ v.support, u x * K x y * v y
  sums []
theorem kb_nonneg (h : PosKernel K) (u) : 0 ≤ kb K u u := by rw [kb_eq]; /-> ⊢ 0 ≤ ∑ x ∈ u.support, ∑ y ∈ u.support, u x * K x y * u y -/ exact h.sum_nonneg _ _ id
theorem kb_comm (h : PosKernel K) (u v) : kb K u v = kb K v u := by
  rw [kb_eq, kb_eq, sum_comm]; sum_in; rw [h.symm]; /-> x✝¹ : X;  a✝¹ : x✝¹ ∈ v.support;  x✝ : X;  a✝ : x✝ ∈ u.support  ⊢ u x✝ * K x✝¹ x✝ * v x✝¹ = v x✝¹ * K x✝¹ x✝ * u x✝ -/ ring
end

theorem bessel {V : Type} [AddCommGroup V] [Module ℝ V] (B : Bi V) (pos : ∀ u, 0 ≤ B u u) (sy : ∀ u v, B u v = B v u)
    {n : ℕ} {f : ℕ → V} (h : Numerics.psd n fun i j => (if i = j then 1 else 0) - B (f i) (f j)) (ρ : V) :
    ∑ i ∈ range n, B ρ (f i) ^ 2 ≤ B ρ ρ := by
  have a := pos (ρ - lc n (fun i => B ρ (f i)) f)
  --> a : 0 ≤ (B (ρ - lc n (fun i => (B ρ) (f i)) f)) (ρ - lc n (fun i => (B ρ) (f i)) f)
  have b := quad_le h fun i => B ρ (f i)
  --> b : (quad n (fun i j => (B (f i)) (f j)) fun i => (B ρ) (f i)) ≤ quad n (fun i j => if i = j then 1 else 0) fun i => (B ρ) (f i)
  have e : B (lc n (fun i => B ρ (f i)) f) (lc n (fun i => B ρ (f i)) f) = quad n (fun i j => B (f i) (f j)) fun i => B ρ (f i) := by
    rw [lc_lr, tr, quad]; /-> ⊢ ∑ a ∈ range n, ∑ b ∈ range n, (B ρ) (f a) * (B ρ) (f b) * (B (f a)) (f b) = ∑ i ∈ range n, ∑ j ∈ range n, (B ρ) (f i) * (B (f i)) (f j) * (B ρ) (f j) -/ sums []
  simp only [map_sub, LinearMap.sub_apply, sy (lc _ _ _) ρ, e] at a
  --> a : 0 ≤ (B ρ) ρ - (B ρ) (lc n (fun i => (B ρ) (f i)) f) - ((B ρ) (lc n (fun i => (B ρ) (f i)) f) - quad n (fun i j => (B (f i)) (f j)) fun i => (B ρ) (f i))
  rw [quad_diagonal] at b
  --> b : (quad n (fun i j => (B (f i)) (f j)) fun i => (B ρ) (f i)) ≤ ∑ i ∈ range n, 1 * (B ρ) (f i) ^ 2
  simp only [lc_r, one_mul, sq] at a b ⊢; /-> a : 0 ≤ (B ρ) ρ - ∑ i ∈ range n, (B ρ) (f i) * (B ρ) (f i) - (∑ i ∈ range n, (B ρ) (f i) * (B ρ) (f i) - …);  b : (quad n (fun i j => (B (f i)) (f j)) fun i => (B ρ) (f i)) ≤ ∑ x ∈ range n, (B ρ) (f x) * (B ρ) (f x)  ⊢ ∑ x ∈ range n, (B ρ) (f x) * (B ρ) (f x) ≤ (B ρ) ρ -/ linarith

def φ : ℕ → ℝ → ℝ → ℝ
  | 0, r, s => softCoulomb (1 / √s) r
  | 1, r, s => -(exp (-r ^ 2 / s) / √s ^ 3 / √π)
  | _, r, s => exp (-r ^ 2 / s) * (1.5 - r ^ 2 / s) / √s ^ 5 / √π

theorem d0 (r : ℝ) {s : ℝ} (h : 0 < s) : HasDerivAt (φ 0 r) (φ 1 r s) s := by
  have : φ 0 r = fun s => softCoulomb (√s)⁻¹ r := by ext; /-> ⊢ φ 0 r x✝ = softCoulomb (√x✝)⁻¹ r -/ simp [φ]
  rw [this]
  --> ⊢ HasDerivAt (fun s => softCoulomb (√s)⁻¹ r) (φ 1 r s) s
  refine ((Kernel.hasDerivAt_soft _ r).comp s (((hasDerivAt_id' s).sqrt h.ne').fun_inv (by positivity))).congr_deriv ?_
  --> ⊢ 2 / √π * rexp (-(√s)⁻¹ ^ 2 * r ^ 2) * (-(1 / (2 * √s)) / √s ^ 2) = φ 1 r s
  rw [show -(√s)⁻¹ ^ 2 * r ^ 2 = -r ^ 2 / s by rw [inv_pow, sq_sqrt h.le]; ring, φ]
  --> ⊢ 2 / √π * rexp (-r ^ 2 / s) * (-(1 / (2 * √s)) / √s ^ 2) = -(rexp (-r ^ 2 / s) / √s ^ 3 / √π)
  field_simp

theorem d1 (r : ℝ) {s : ℝ} (h : 0 < s) : HasDerivAt (φ 1 r) (φ 2 r s) s := by
  refine ((((hasDerivAt_const s (-r ^ 2)).fun_div (hasDerivAt_id' s) h.ne').exp.fun_div
    (((hasDerivAt_id' s).sqrt h.ne').fun_pow 3) (by positivity)).div_const (√π)).neg.congr_deriv ?_
  --> ⊢ -((rexp (-r ^ 2 / s) * ((0 * s - -r ^ 2 * 1) / s ^ 2) * √s ^ 3 - rexp (-r ^ 2 / s) * (↑3 * √s ^ (3 - 1) * (1 / (2 * √s)))) / (√s ^ 3) ^ 2 / √π) = φ 2 r s
  simp only [φ]
  --> ⊢ … = rexp (-r ^ 2 / s) * (1.5 - r ^ 2 / s) / √s ^ 5 / √π
  generalize exp (-r ^ 2 / s) = E
  --> E : ℝ
  --> ⊢ -((E * ((0 * s - -r ^ 2 * 1) / s ^ 2) * √s ^ 3 - E * …) / (√s ^ 3) ^ 2 / √π) = E * (1.5 - r ^ 2 / s) / √s ^ 5 / √π
  obtain ⟨t, ht, rfl⟩ : ∃ t, 0 < t ∧ s = t ^ 2 := ⟨√s, by positivity, (sq_sqrt h.le).symm⟩
  --> ⊢ -((E * ((0 * t ^ 2 - -r ^ 2 * 1) / (t ^ 2) ^ 2) * √(t ^ 2) ^ 3 - E * (↑3 * √(t ^ 2) ^ (3 - 1) * (1 / (2 * √(t ^ 2))))) / (√(t ^ 2) ^ 3) ^ 2 / √π) = E * (1.5 - r ^ 2 / t ^ 2) / √(t ^ 2) ^ 5 / √π
  rw [sqrt_sq ht.le]; norm_num; field_simp; /-> ⊢ -(E * (r ^ 2 * 2 - t ^ 2 * 3)) = E * (t ^ 2 * 3 - r ^ 2 * 2) -/ ring

theorem slope {f : ℝ → ℝ} {s d : ℝ} (h : HasDerivAt f d s) (c : ℝ) :
    Tendsto (fun t => (f (s + c * t) - f s) / t) (𝓝[>] 0) (𝓝 (d * c)) := by
  have : HasDerivAt (fun t => f (s + c * t)) (d * c) 0 := by
    have a : HasDerivAt (fun t => s + c * t) c 0 := by simpa using ((hasDerivAt_id' (0 : ℝ)).const_mul c).const_add s
    exact h.comp_of_eq 0 a (by simp)
  simpa [div_eq_inv_mul] using this.tendsto_slope_zero_right

theorem second (r : ℝ) {s : ℝ} (h : 0 < s) :
    Tendsto (fun t => (φ 0 r (s + 2 * t) - 2 * φ 0 r (s + 1 * t) + φ 0 r s) / t ^ 2) (𝓝[>] 0) (𝓝 (φ 2 r s)) := by
  have d (t : ℝ) (ht : 0 ≤ t) : HasDerivAt (fun t => φ 0 r (s + 2 * t) - 2 * φ 0 r (s + 1 * t) + φ 0 r s)
      (φ 1 r (s + 2 * t) * (2 * 1) - 2 * (φ 1 r (s + 1 * t) * (1 * 1))) t :=
    (((d0 r (s := s + 2 * t) (by positivity)).comp t (((hasDerivAt_id' t).const_mul 2).const_add s)).sub
      (((d0 r (s := s + 1 * t) (by positivity)).comp t (((hasDerivAt_id' t).const_mul 1).const_add s)).const_mul 2)).add_const _
  refine HasDerivAt.lhopital_zero_nhdsGT (g' := fun t => 2 * t) (eventually_nhdsWithin_of_forall fun t ht => d t (le_of_lt ht))
    (.of_forall fun t => by simpa using hasDerivAt_pow 2 t) (eventually_nhdsWithin_of_forall fun t (ht : 0 < t) => by positivity)
    (tendsto_nhdsWithin_of_tendsto_nhds ?_) (tendsto_nhdsWithin_of_tendsto_nhds ((continuous_pow 2).tendsto' _ _ (by simp))) ?_
  --> ⊢ Tendsto (fun t => φ 0 r (s + 2 * t) - 2 * φ 0 r (s + 1 * t) + φ 0 r s) (𝓝 0) (𝓝 0)
  · convert (d 0 le_rfl).continuousAt.tendsto using 2; simp; /-> ⊢ 0 = φ 0 r s - 2 * φ 0 r s + φ 0 r s -/ ring
  --> ⊢ Tendsto (fun x => (φ 1 r (s + 2 * x) * (2 * 1) - 2 * (φ 1 r (s + 1 * x) * (1 * 1))) / (2 * x)) (𝓝[>] 0) (𝓝 (φ 2 r s))
  · convert (slope (d1 r h) 2).sub (slope (d1 r h) 1) using 2 <;> ring

abbrev X := Fin 2 × Space × {s : ℝ // 0 < s}
def KK (a b : X) : ℝ := φ (a.1.val + b.1.val) ‖a.2.1 - b.2.1‖ (a.2.2 + b.2.2)

theorem pos_KK : PosKernel KK := by
  let K0 (a b : Space × {s : ℝ // 0 < s}) := φ 0 ‖a.1 - b.1‖ (a.2 + b.2)
  have p0 : PosKernel K0 := posKernel_cloud_coulomb (fun a : Space × {s : ℝ // 0 < s} => a.1) fun a => a.2.2
  let e (t : ℝ) (a : X) : (Space × {s : ℝ // 0 < s}) →₀ ℝ :=
    if a.1 = 0 then δ a.2 else t⁻¹ • (δ (a.2.1, ⟨a.2.2 + |t|, add_pos_of_pos_of_nonneg a.2.2.2 (abs_nonneg t)⟩) - δ a.2)
  refine PosKernel.of_tendsto (F := fun t a b => kb K0 (e t a) (e t b)) (l := 𝓝[>] 0)
    (fun t => ⟨fun _ _ => kb_comm p0 _ _, fun n c x => (kb_nonneg p0 (∑ i, c i • e t (x i))).trans_eq ?_⟩) ?_
  --> t : ℝ;  n : ℕ;  c : Fin n → ℝ;  x : Fin n → X
  --> ⊢ ((kb K0) (∑ i, c i • e t (x i))) (∑ i, c i • e t (x i)) = ∑ i, ∑ j, c i * ((kb K0) (e t (x i))) (e t (x j)) * c j
  · simp only [map_sum, map_smul, LinearMap.sum_apply, LinearMap.smul_apply, smul_eq_mul, mul_sum]; /-> ⊢ ∑ x_1, ∑ i, c x_1 * (c i * ((kb K0) (e t (x i))) (e t (x x_1))) = … -/ sums [1, 0]
  --> ⊢ ∀ (x y : X), Tendsto (fun x_1 => ((kb K0) (e x_1 x)) (e x_1 y)) (𝓝[>] 0) (𝓝 (KK x y))
  rintro ⟨i, x, a, ha⟩ ⟨j, y, b, hb⟩
  --> i : Fin 2;  x : Space;  a : ℝ;  ha : 0 < a;  j : Fin 2;  y : Space;  b : ℝ;  hb : 0 < b
  --> ⊢ Tendsto (fun x_1 => ((kb K0) (e x_1 (i, x, ⟨a, ha⟩))) (e x_1 (j, y, ⟨b, hb⟩))) (𝓝[>] 0) (𝓝 (KK (i, x, ⟨a, ha⟩) (j, y, ⟨b, hb⟩)))
  have s1 := slope (d0 ‖x - y‖ (add_pos ha hb)) 1
  --> s1 : Tendsto (fun t => (φ 0 ‖x - y‖ (a + b + 1 * t) - φ 0 ‖x - y‖ (a + b)) / t) (𝓝[>] 0) (𝓝 (φ 1 ‖x - y‖ (a + b) * 1))
  rw [mul_one] at s1
  --> s1 : Tendsto (fun t => (φ 0 ‖x - y‖ (a + b + 1 * t) - φ 0 ‖x - y‖ (a + b)) / t) (𝓝[>] 0) (𝓝 (φ 1 ‖x - y‖ (a + b)))
  fin_cases i <;> fin_cases j
  --> ⊢ Tendsto (fun x_1 => ((kb K0) (e x_1 ((fun i => i) ⟨0, ⋯⟩, x, ⟨a, ha⟩))) (e x_1 ((fun i => i) ⟨0, ⋯⟩, y, ⟨b, hb⟩))) (𝓝[>] 0) (𝓝 (KK ((fun i => i) ⟨0, ⋯⟩, x, ⟨a, ha⟩) ((fun i => i) ⟨0, ⋯⟩, y, ⟨b, hb⟩)))
  · simp [e, KK, K0]
  --> ⊢ Tendsto (fun x_1 => ((kb K0) (e x_1 ((fun i => i) ⟨0, ⋯⟩, x, ⟨a, ha⟩))) (e x_1 ((fun i => i) ⟨1, ⋯⟩, y, ⟨b, hb⟩))) (𝓝[>] 0) (𝓝 (KK ((fun i => i) ⟨0, ⋯⟩, x, ⟨a, ha⟩) ((fun i => i) ⟨1, ⋯⟩, y, ⟨b, hb⟩)))
  all_goals
    first | refine s1.congr' ?_ | refine (second ‖x - y‖ (add_pos ha hb)).congr' ?_
    refine eventually_nhdsWithin_of_forall fun t (ht : 0 < t) => ?_
    simp [e, K0, abs_of_pos ht]; ring_nf

def pw (s : ℝ) : {s : ℝ // 0 < s} := if h : 0 < s then ⟨s, h⟩ else 1
def cl (x : Space) (s : ℝ) : X →₀ ℝ := δ (0, x, pw s)
def fl (w : ℝ) (x : Space) (a : ℝ) : X →₀ ℝ := (-(√π * √(1 / a) ^ 3)) • δ (1, x, pw (1 / a - w))

variable {s t w a b : ℝ} {x y : Space}
theorem cl_cl (hs : 0 < s) (ht : 0 < t) : kb KK (cl x s) (cl y t) = softCoulomb (1 / √(s + t)) ‖x - y‖ := by
  simp [cl, KK, pw, hs, ht, φ]
theorem cl_fl (hs : 0 < s) (ht : 0 < 1 / a - w) : kb KK (cl x s) (fl w y a) =
    √(1 / a) ^ 3 * exp (-‖x - y‖ ^ 2 / (s + (1 / a - w))) / √(s + (1 / a - w)) ^ 3 := by
  simp only [cl, fl, map_smul, kb_δ, KK, pw, dif_pos hs, dif_pos ht, smul_eq_mul]
  --> ⊢ -(√π * √(1 / a) ^ 3) * φ (↑0 + ↑1) ‖x - y‖ (s + (1 / a - w)) = …
  change _ * φ 1 _ _ = _
  --> ⊢ -(√π * √(1 / a) ^ 3) * φ 1 ‖x - y‖ (s + (1 / a - w)) = …
  rw [φ]; generalize 1 / a - w = t at *; /-> t : ℝ;  ht : 0 < t  ⊢ -(√π * √(1 / a) ^ 3) * -(rexp (-‖x - y‖ ^ 2 / (s + t)) / √(s + t) ^ 3 / √π) = √(1 / a) ^ 3 * rexp (-‖x - y‖ ^ 2 / (s + t)) / √(s + t) ^ 3 -/ field_simp
theorem cl_fl' (hs : 0 < w) (ht : 0 < 1 / a - w) : kb KK (cl x w) (fl w y a) = exp (-a * ‖x - y‖ ^ 2) := by
  have : 0 < 1 / a := by linarith
  rw [cl_fl hs ht, add_sub_cancel, mul_div_cancel_left₀ _ (by positivity), div_div_eq_mul_div]; congr 1; /-> ⊢ -‖x - y‖ ^ 2 * a / 1 = -a * ‖x - y‖ ^ 2 -/ ring
theorem fl_fl (hs : 0 < 1 / a - w) (ht : 0 < 1 / b - w) : kb KK (fl w x a) (fl w y b) =
    √π * √(1 / a) ^ 3 * √(1 / b) ^ 3 * (exp (-‖x - y‖ ^ 2 / (1 / a - w + (1 / b - w))) *
      (1.5 - ‖x - y‖ ^ 2 / (1 / a - w + (1 / b - w))) / √(1 / a - w + (1 / b - w)) ^ 5) := by
  simp only [fl, map_smul, LinearMap.smul_apply, kb_δ, KK, pw, dif_pos hs, dif_pos ht, smul_eq_mul]
  --> ⊢ -(√π * √(1 / b) ^ 3) * (-(√π * √(1 / a) ^ 3) * φ (↑1 + ↑1) ‖x - y‖ (1 / a - w + (1 / b - w))) = …
  change _ * (_ * φ 2 _ _) = _
  --> ⊢ -(√π * √(1 / b) ^ 3) * (-(√π * √(1 / a) ^ 3) * φ 2 ‖x - y‖ (1 / a - w + (1 / b - w))) = …
  simp only [φ]; generalize 1 / a - w = t at *; generalize 1 / b - w = t' at *; /-> t : ℝ;  hs : 0 < t;  t' : ℝ;  ht : 0 < t'  ⊢ -(√π * √(1 / b) ^ 3) * (-(√π * √(1 / a) ^ 3) * (rexp (-‖x - y‖ ^ 2 / (t + t')) * (1.5 - ‖x - y‖ ^ 2 / (t + t')) / √(t + t') ^ 5 / √π)) = √π * √(1 / a) ^ 3 * √(1 / b) ^ 3 * (rexp (-‖x - y‖ ^ 2 / (t + t')) * (1.5 - ‖x - y‖ ^ 2 / (t + t')) / √(t + t') ^ 5) -/ field_simp

theorem point_le {n : ℕ} {a : ℕ → ℝ} (hs : 0 < s) (ha : ∀ i < n, 0 < 1 / a i - s) (C : ℕ → Space) (c : ℕ → ℝ) (x : Space) :
    (∑ i ∈ range n, c i * exp (-a i * ‖x - C i‖ ^ 2)) ^ 2 ≤ ∑ i ∈ range n, ∑ j ∈ range n,
      √(1 / a i) ^ 3 * √(1 / a j) ^ 3 * (exp (-‖C i - C j‖ ^ 2 / (1 / a i - s + (1 / a j - s))) /
        √(1 / a i - s + (1 / a j - s)) ^ 3) / √(s + s) ^ 3 * (c i * c j) := by
  have p := posKernel_cloud_overlap (fun a : Space × ℝ => a.1) fun a => (pw a.2).2
  --> p : PosKernel fun x y => rexp (-‖x.1 - y.1‖ ^ 2 / (↑(pw x.2) + ↑(pw y.2))) / √(↑(pw x.2) + ↑(pw y.2)) ^ 3
  set F := ∑ i ∈ range n, c i * exp (-a i * ‖x - C i‖ ^ 2) with hF
  --> ⊢ F ^ 2 ≤ ∑ i ∈ range n, ∑ j ∈ range n, √(1 / a i) ^ 3 * √(1 / a j) ^ 3 * (rexp (-‖C i - C j‖ ^ 2 / (1 / a i - s + (1 / a j - s))) / √(1 / a i - s + (1 / a j - s)) ^ 3) / √(s + s) ^ 3 * (c i * c j)
  have e (t) (h : 0 < t) : (pw t : ℝ) = t := by simp [pw, h]
  generalize hK : (fun x y : Space × ℝ => exp (-‖x.1 - y.1‖ ^ 2 / (pw x.2 + pw y.2 : ℝ)) / √(pw x.2 + pw y.2 : ℝ) ^ 3) = K at p
  --> K : Space × ℝ → Space × ℝ → ℝ
  --> hK : (fun x y => rexp (-‖x.1 - y.1‖ ^ 2 / (↑(pw x.2) + ↑(pw y.2))) / √(↑(pw x.2) + ↑(pw y.2)) ^ 3) = K
  --> p : PosKernel K
  let f := lc n (fun i => c i * √(1 / a i) ^ 3) fun i => δ (C i, 1 / a i - s)
  have e1 : kb K (δ (x, s)) f = F := by
    rw [lc_r]; refine sum_lt fun i hi => ?_
    --> i : ℕ;  hi : i < n
    --> ⊢ c i * √(1 / a i) ^ 3 * ((kb K) (δ (x, s))) (δ (C i, 1 / a i - s)) = c i * rexp (-a i * ‖x - C i‖ ^ 2)
    have : 0 < 1 / a i := by linarith [ha i hi]
    simp only [kb_δ, ← hK, e _ hs, e _ (ha i hi), add_sub_cancel]
    --> ⊢ c i * √(1 / a i) ^ 3 * (rexp (-‖x - C i‖ ^ 2 / (1 / a i)) / √(1 / a i) ^ 3) = c i * rexp (-a i * ‖x - C i‖ ^ 2)
    rw [mul_assoc, mul_div_cancel₀ _ (by positivity), div_div_eq_mul_div]; congr 2; /-> ⊢ -‖x - C i‖ ^ 2 * a i / 1 = -a i * ‖x - C i‖ ^ 2 -/ ring
  have e2 : kb K (δ (x, s)) (δ (x, s)) = 1 / √(s + s) ^ 3 := by simp [← hK, e _ hs]
  have := kb_nonneg p (f - (F * √(s + s) ^ 3) • δ (x, s))
  --> this : 0 ≤ ((kb K) (f - (F * √(s + s) ^ 3) • δ (x, s))) (f - (F * √(s + s) ^ 3) • δ (x, s))
  simp only [map_sub, map_smul, LinearMap.sub_apply, LinearMap.smul_apply, kb_comm p f (δ _), e1, e2, smul_eq_mul] at this
  --> this : 0 ≤ ((kb K) f) f - F * √(s + s) ^ 3 * F - F * √(s + s) ^ 3 * (F - F * √(s + s) ^ 3 * (1 / √(s + s) ^ 3))
  have q : 0 < √(s + s) ^ 3 := by positivity
  rw [mul_one_div, mul_div_cancel_right₀ _ q.ne'] at this
  --> this : 0 ≤ ((kb K) f) f - F * √(s + s) ^ 3 * F - F * √(s + s) ^ 3 * (F - F)
  refine ((le_div_iff₀ q).2 (by linarith : F ^ 2 * √(s + s) ^ 3 ≤ kb K f f)).trans_eq ?_
  --> ⊢ ((kb K) f) f / √(s + s) ^ 3 = …
  simp only [f, lc_lr, tr, sum_div]
  --> ⊢ ∑ x ∈ range n, ∑ i ∈ range n, c x * √(1 / a x) ^ 3 * (c i * √(1 / a i) ^ 3) * ((kb K) (δ (C x, 1 / a x - s))) (δ (C i, 1 / a i - s)) / √(s + s) ^ 3 = …
  refine sum_lt fun i hi => sum_lt fun j hj => ?_
  --> i : ℕ;  hi : i < n;  j : ℕ;  hj : j < n
  --> ⊢ c i * √(1 / a i) ^ 3 * (c j * √(1 / a j) ^ 3) * ((kb K) (δ (C i, 1 / a i - s))) (δ (C j, 1 / a j - s)) / √(s + s) ^ 3 = …
  simp only [kb_δ, ← hK, e _ (ha i hi), e _ (ha j hj)]; /-> ⊢ … * … / √(s + s) ^ 3 = √(1 / a i) ^ 3 * √(1 / a j) ^ 3 * (rexp (-‖C i - C j‖ ^ 2 / (1 / a i - s + (1 / a j - s))) / √(1 / a i - s + (1 / a j - s)) ^ 3) / √(s + s) ^ 3 * (c i * c j) -/ ring

end K
end
end

-- Module Flu
def Flu.Facts : Prop :=
  (∀ «A» : ℕ, «A» < (10 : ℕ) → (∀ «j» : ℕ, «j» < (6 : ℕ) → ((0 : ℝ) < (((1 : ℝ) / (Numerics.«va» «A» «j»)) - (Numerics.«wE»))))) ∧
  (((0 : ℝ) < (Numerics.«gsp»)) ∧ (∀ «m» : ℕ, «m» < (Numerics.«gM») → (((0 : ℝ) ≤ (Numerics.«ga» «m»)) ∧ (((0 : ℝ) < (((1 : ℝ) / (Numerics.«ga» … (the rest restates the numerics in Lean)
section
open Finset U QM Real G L K
noncomputable section
set_option maxHeartbeats 400000
namespace G
open Numerics hiding erf

def gfun (m : ℕ) (x : Space) : ℝ := exp (-|ga m| * ‖x - pt (gc m)‖ ^ 2)
@[fun_prop] theorem gfun_temp (m : ℕ) : Tempered (gfun m) := by unfold gfun; /-> ⊢ Tempered fun x => rexp (-|ga m| * ‖x - pt (gc m)‖ ^ 2) -/ fun_prop (disch := positivity)
def ffun (f : ℕ) (x : Space) : ℝ := ∑ m ∈ range gM, gF m f * gfun m x
@[fun_prop] theorem ffun_temp (f : ℕ) : Tempered (ffun f) := by unfold ffun; /-> ⊢ Tempered fun x => ∑ m ∈ range gM, gF m f * gfun m x -/ fun_prop
def mulG (m : ℕ) : V →ₗ[ℝ] V where
  toFun f := ⟨fun x => gfun m x * ev f x, (trial_ev f).tempered_mul (gfun_temp m)⟩
  map_add' _ _ := by ext; /-> x✝ : Space  ⊢ ↑⟨fun x => gfun m x * ev (x✝² + x✝¹) x, ⋯⟩ x✝ = ↑(⟨fun x => gfun m x * ev x✝² x, ⋯⟩ + ⟨fun x => gfun m x * ev x✝¹ x, ⋯⟩) x✝ -/ simp [mul_add]
  map_smul' _ _ := by ext; simp; /-> x✝ : Space  ⊢ gfun m x✝ * (x✝² * ev x✝¹ x✝) = x✝² * (gfun m x✝ * ev x✝¹ x✝) -/ ring
theorem ev_mulG (m f x) : ev (mulG m f) x = gfun m x * ev f x := rfl
def ao (a : ℕ) : V := lc (aon a) (aoc a) fun t => bf (aoi a t)
def Uf (i : ℕ) : V := lc gv (gU i) ao
def uf (f k : ℕ) : V := lc gm (gu f k) Uf
def vf (f k : ℕ) : V := lc gv (gw f k) ao
def Yf (m i : ℕ) : V := lc gv (gY m i) ao
def Com (β : Bi V) : ℝ := ∑ m ∈ range gM, ∑ i ∈ range gm, (β (Uf i) (mulG m (Yf m i)) - β (Yf m i) (mulG m (Uf i)))
theorem fr_Com : Fr Com := Fr.sum (fun _ => Fr.sum (fun _ => (Fr.one _ _).sub (Fr.one _ _)) _) _
theorem uf_eq (f k : ℕ) : uf f k = lc gv (gua f k) ao := lc_lc

theorem bil_l {n m k : ℕ} (C M : ℕ → ℕ → ℝ) (x y : ℕ → ℝ) :
    bil n m (fun a b => ∑ p ∈ range k, C p a * M p b) x y = bil k m M (fun p => ∑ a ∈ range n, C p a * x a) y :=
  (tr_l (LinearMap.mul ℝ ℝ)).symm
theorem bil_r {n m k : ℕ} (C M : ℕ → ℕ → ℝ) (x y : ℕ → ℝ) :
    bil n m (fun a b => ∑ p ∈ range k, M a p * C p b) x y = bil n k M x (fun p => ∑ a ∈ range m, C p a * y a) :=
  (tr_r (LinearMap.mul ℝ ℝ)).symm

variable (hB : Bas.Facts) (hP : Pot.Facts) (hG : Grid.Facts) (hF : Flu.Facts)

include hP hF in
theorem onsager_ext : ∃ t : ℕ → ℝ, ∀ x : Config 46, ∑ i, Phi (x i) + cOns + (∑ f ∈ range gK, (∑ i, ffun f (x i) - t f) ^ 2) / 2 ≤
    ∑ i, ∑ j ∈ Iio i, softCoulomb (1 / √(wE + wE)) ‖x i - x j‖ := by
  obtain ⟨w0, w1, -⟩ := hP.1
  --> w0 : 0 < wE;  w1 : 0 < wR
  obtain ⟨f1, ⟨-, f2⟩, f3, -⟩ := hF
  --> f1 : ∀ A < 10, ∀ j < 6, 0 < 1 / va A j - wE
  --> f2 : ∀ m < gM, 0 ≤ ga m ∧ 0 < 1 / ga m - wE ∧ 0 < 1 / ga m - gsp
  --> f3 : psd gK fun i j => (if i = j then 1.0 else 0) - ∑ m ∈ range gM, gF m i * gGF j m
  let σ1 := lc 10 nZ fun A => cl (Rn A) wR
  let σ2 := ∑ A ∈ range 10, lc 6 (vu A) fun j => fl wE (Rn A) (va A j)
  let F (f) := lc gM (fun m => gF m f) fun m => fl wE (pt (gc m)) (ga m)
  refine ⟨fun f => kb KK (σ1 - σ2) (F f), fun x => ?_⟩
  --> x : Config 46
  --> ⊢ ∑ i, Phi (x i) + cOns + (∑ f ∈ range gK, (∑ i, ffun f (x i) - (fun f => ((kb KK) (σ1 - σ2)) (F f)) f) ^ 2) / 2 ≤ …
  have B := bessel (kb KK) (kb_nonneg pos_KK) (kb_comm pos_KK) (f := F) (psd_congr f3 fun i _ j _ => by
    --> i : ℕ;  x✝¹ : i < gK;  j : ℕ;  x✝ : j < gK
    --> ⊢ (if i = j then 1.0 else 0) - ∑ m ∈ range gM, gF m i * gGF j m = (if i = j then 1 else 0) - ((kb KK) (F i)) (F j)
    congr 1
    --> ⊢ (if i = j then 1.0 else 0) = if i = j then 1 else 0
    · norm_num
    --> ⊢ ∑ m ∈ range gM, gF m i * gGF j m = ((kb KK) (F i)) (F j)
    rw [lc_l]; refine sum_lt fun m hm => ?_
    --> m : ℕ;  hm : m < gM  ⊢ gF m i * gGF j m = gF m i * ((kb KK) (fl wE (pt (gc m)) (ga m))) (F j)
    rw [lc_r, gGF]; congr 1; refine sum_lt fun n hn => ?_
    --> n : ℕ;  hn : n < gM
    --> ⊢ gF n j * gGr m n = gF n j * ((kb KK) (fl wE (pt (gc m)) (ga m))) (fl wE (pt (gc n)) (ga n))
    rw [fl_fl (f2 m hm).2.1 (f2 n hn).2.1, pt_dist]; rfl) (∑ i, cl (x i) wE - (σ1 - σ2))
  --> B : ∑ i ∈ range gK, ((kb KK) (∑ i, cl (x i) wE - (σ1 - σ2))) (F i) ^ 2 ≤ ((kb KK) (∑ i, cl (x i) wE - (σ1 - σ2))) (∑ i, cl (x i) wE - (σ1 - σ2))
  have e1 (y f) : kb KK (cl y wE) (F f) = ffun f y := by
    rw [lc_r]; /-> ⊢ ∑ i ∈ range gM, gF i f * ((kb KK) (cl y wE)) (fl wE (pt (gc i)) (ga i)) = ffun f y -/ exact sum_lt fun m hm => by rw [cl_fl' w0 (f2 m hm).2.1, gfun, abs_of_nonneg (f2 m hm).1]
  have e2 (y) : kb KK (cl y wE) (σ1 - σ2) = Phi y := by
    rw [map_sub, lc_r, map_sum, ← sum_sub_distrib]
    --> ⊢ ∑ x ∈ range 10, (nZ x * ((kb KK) (cl y wE)) (cl (Rn x) wR) - ((kb KK) (cl y wE)) (lc 6 (vu x) fun j => fl wE (Rn x) (va x j))) = Phi y
    refine sum_lt fun A hA => ?_
    --> A : ℕ;  hA : A < 10
    --> ⊢ nZ A * ((kb KK) (cl y wE)) (cl (Rn A) wR) - ((kb KK) (cl y wE)) (lc 6 (vu A) fun j => fl wE (Rn A) (va A j)) = nZ A * softCoulomb (1 / √(wE + wR)) ‖y - Rn A‖ - ∑ j ∈ range 6, vu A j * rexp (-va A j * ‖y - Rn A‖ ^ 2)
    rw [cl_cl w0 w1, lc_r, sum_lt fun j hj => by rw [cl_fl' w0 (f1 A hA j hj)]]
  have e3 : kb KK (σ1 - σ2) (σ1 - σ2) = Dsig := by
    have : kb KK (σ1 - σ2) (σ1 - σ2) = kb KK σ1 σ1 - 2 * kb KK σ1 σ2 + kb KK σ2 σ2 := by
      simp only [map_sub, LinearMap.sub_apply, kb_comm pos_KK σ2 σ1]; /-> ⊢ ((kb KK) σ1) σ1 - ((kb KK) σ1) σ2 - (((kb KK) σ1) σ2 - ((kb KK) σ2) σ2) = … -/ ring
    rw [this, Dsig]
    --> ⊢ ((kb KK) σ1) σ1 - 2 * ((kb KK) σ1) σ2 + ((kb KK) σ2) σ2 = ∑ A ∈ range 10, ∑ B ∈ range 10, nZ A * nZ B * (2 * (1 / √(wR + wR)) / √π * boys 0 ((1 / √(wR + wR)) ^ 2 * ndist A B ^ 2)) - 2 * ∑ A ∈ range 10, nZ A * ∑ B ∈ range 10, ∑ j ∈ range 6, vu B j * kcf (va B j) (ndist A B) + ∑ A ∈ range 10, ∑ i ∈ range 6, vu A i * ∑ B ∈ range 10, ∑ j ∈ range 6, vu B j * kff (va A i) (va B j) (ndist A B)
    refine congrArg₂ _ (congrArg₂ _ ?_ (congrArg _ ?_)) ?_
    --> ⊢ ((kb KK) σ1) σ1 = …
    · rw [lc_lr]; /-> ⊢ (tr (kb KK) 10 10 (fun a b => nZ a * nZ b) (fun A => cl (Rn A) wR) fun A => cl (Rn A) wR) = … -/ exact sum_lt fun A _ => sum_lt fun B _ => by rw [cl_cl w1 w1, softCoulomb_eq_boys, Rn, Rn, pt_dist]; /-> A : ℕ;  x✝¹ : A < 10;  B : ℕ;  x✝ : B < 10  ⊢ (fun a b => nZ a * nZ b) A B * (2 * (1 / √(wR + wR)) / √π * boys 0 ((1 / √(wR + wR)) ^ 2 * √(∑ k ∈ range 3, (nX A k - nX B k) ^ 2) ^ 2)) = … -/ rfl
    --> ⊢ ((kb KK) σ1) σ2 = ∑ A ∈ range 10, nZ A * ∑ B ∈ range 10, ∑ j ∈ range 6, vu B j * kcf (va B j) (ndist A B)
    · rw [lc_l]; simp only [σ2, map_sum, lc_r]
      --> ⊢ ∑ x ∈ range 10, nZ x * ∑ x_1 ∈ range 10, ∑ i ∈ range 6, vu x_1 i * ((kb KK) (cl (Rn x) wR)) (fl wE (Rn x_1) (va x_1 i)) = …
      exact sum_lt fun A _ => congrArg _ (sum_lt fun B hB => sum_lt fun j hj => by rw [cl_fl w1 (f1 B hB j hj), Rn, Rn, pt_dist]; /-> A : ℕ;  x✝ : A < 10;  B : ℕ;  hB : B < 10;  j : ℕ;  hj : j < 6  ⊢ vu B j * (√(1 / va B j) ^ 3 * rexp (-√(∑ k ∈ range 3, (nX A k - nX B k) ^ 2) ^ 2 / (wR + (1 / va B j - wE))) / √(wR + (1 / va B j - wE)) ^ 3) = vu B j * kcf (va B j) (ndist A B) -/ rfl)
    --> ⊢ ((kb KK) σ2) σ2 = …
    · rw [map_sum (kb KK), LinearMap.sum_apply]; simp only [lc_l]; simp only [σ2, map_sum, lc_r]
      --> ⊢ ∑ x ∈ range 10, ∑ x_1 ∈ range 6, vu x x_1 * ∑ x_2 ∈ range 10, ∑ i ∈ range 6, vu x_2 i * ((kb KK) (fl wE (Rn x) (va x x_1))) (fl wE (Rn x_2) (va x_2 i)) = …
      exact sum_lt fun A hA => sum_lt fun i hi => congrArg _ (sum_lt fun B hB => sum_lt fun j hj => by
        --> A : ℕ;  hA : A < 10;  i : ℕ;  hi : i < 6;  B : ℕ;  hB : B < 10;  j : ℕ;  hj : j < 6
        --> ⊢ vu B j * ((kb KK) (fl wE (Rn A) (va A i))) (fl wE (Rn B) (va B j)) = …
        rw [fl_fl (f1 A hA i hi) (f1 B hB j hj), Rn, Rn, pt_dist]; /-> ⊢ vu B j * (√π * √(1 / va A i) ^ 3 * √(1 / va B j) ^ 3 * (rexp (-√(∑ k ∈ range 3, (nX A k - nX B k) ^ 2) ^ 2 / (1 / va A i - wE + (1 / va B j - wE))) * (1.5 - √(∑ k ∈ range 3, (nX A k - nX B k) ^ 2) ^ 2 / (1 / va A i - wE + (1 / va B j - wE))) / √(1 / va A i - wE + (1 / va B j - wE)) ^ 5)) = … -/ rfl)
  beta_reduce
  --> ⊢ ∑ i, Phi (x i) + cOns + (∑ f ∈ range gK, (∑ i, ffun f (x i) - ((kb KK) (σ1 - σ2)) (F f)) ^ 2) / 2 ≤ …
  generalize σ1 - σ2 = σ at *
  --> σ : X →₀ ℝ
  --> B : ∑ i ∈ range gK, ((kb KK) (∑ i, cl (x i) wE - σ)) (F i) ^ 2 ≤ ((kb KK) (∑ i, cl (x i) wE - σ)) (∑ i, cl (x i) wE - σ)
  --> e2 : ∀ (y : Space), ((kb KK) (cl y wE)) σ = Phi y;  e3 : ((kb KK) σ) σ = Dsig
  --> ⊢ ∑ i, Phi (x i) + cOns + (∑ f ∈ range gK, (∑ i, ffun f (x i) - ((kb KK) σ) (F f)) ^ 2) / 2 ≤ …
  simp only [map_sub, LinearMap.sub_apply, map_sum, LinearMap.sum_apply, kb_comm pos_KK σ (cl _ _), e1, e2, e3, cl_cl w0 w0,
    sum_sub_distrib] at B
  --> B : ∑ x_1 ∈ range gK, (∑ x_2, ffun x_1 (x x_2) - ((kb KK) σ) (F x_1)) ^ 2 ≤ ∑ x_1, ∑ x_2, softCoulomb (1 / √(wE + wE)) ‖x x_2 - x x_1‖ - ∑ x_1, Phi (x x_1) - (∑ x_1, Phi (x x_1) - Dsig)
  have := Kernel.sum_pairs (fun i j : Fin 46 => softCoulomb (1 / √(wE + wE)) ‖x i - x j‖) fun _ _ => by rw [norm_sub_rev]
  --> this : ∑ i, ∑ j, softCoulomb (1 / √(wE + wE)) ‖x i - x j‖ = 2 * ∑ i, ∑ j < i, softCoulomb (1 / √(wE + wE)) ‖x i - x j‖ + ∑ i, softCoulomb (1 / √(wE + wE)) ‖x i - x i‖
  simp only [sub_self, norm_zero, softCoulomb_zero, sum_const, card_univ, Fintype.card_fin, nsmul_eq_mul, Nat.cast_ofNat] at this
  --> this : … = … + 46 * (2 * (1 / √(wE + wE)) / √π)
  rw [sum_comm (s := (univ : Finset (Fin 46))) (t := (univ : Finset (Fin 46)))] at B
  --> B : … ≤ ∑ y, ∑ x_1, softCoulomb (1 / √(wE + wE)) ‖x y - x x_1‖ - ∑ x_1, Phi (x x_1) - (∑ x_1, Phi (x x_1) - Dsig)
  rw [cOns]; simp only [div_eq_mul_inv] at *; linarith

include hB hF in
theorem ao_ov (c d : ℕ → ℝ) : ov (lc gv c ao) (lc gv d ao) = ∑ a ∈ range gv, c a * ∑ b ∈ range gv, d b * aoS a b := by
  rw [lc_l]; simp only [lc_r]
  --> ⊢ ∑ x ∈ range gv, c x * ∑ i ∈ range gv, d i * (ov (ao x)) (ao i) = …
  refine sum_lt fun a ha => congrArg _ (sum_lt fun b hb => congrArg _ ?_)
  --> a : ℕ;  ha : a < gv;  b : ℕ;  hb : b < gv  ⊢ (ov (ao a)) (ao b) = aoS a b
  rw [ao, lc_l]; simp only [ao, lc_r]
  --> ⊢ ∑ x ∈ range (aon a), aoc a x * ∑ i ∈ range (aon b), aoc b i * (ov (bf (aoi a x))) (bf (aoi b i)) = aoS a b
  refine sum_lt fun t ht => congrArg _ (sum_lt fun s hs => ?_)
  --> t : ℕ;  ht : t < aon a;  s : ℕ;  hs : s < aon b
  --> ⊢ aoc b s * (ov (bf (aoi a t))) (bf (aoi b s)) = aoc b s * SG (aoi a t) (aoi b s)
  rw [SG_eq hB (by have := hF.2.2.2.1 a ha t ht; omega) (hF.2.2.2.1 b hb s hs)]

include hB hF in
theorem fluct (s : St) (t : ℕ → ℝ) : 2 * Com s.C.γ - (cFlu + tr s.C.γ gv gv WFa ao ao) ≤
    ∑ f ∈ range gK, ∫ x, (∑ i, ffun f (x i) - t f) ^ 2 * s.ψ x ^ 2 := by
  have uu (f k l) : ov (uf f k) (uf f l) = guu f k l := by
    rw [uf_eq, uf_eq, ao_ov hB hF]; refine sum_lt fun a _ => congrArg _ ?_
    --> a : ℕ;  x✝ : a < gv  ⊢ ∑ b ∈ range gv, gua f l b * aoS a b = gSu f l a
    simp only [gSu, gSU, gua, sum_mul, mul_sum]; /-> ⊢ ∑ b ∈ range gv, ∑ i ∈ range gm, gu f l i * gU i b * aoS a b = ∑ i ∈ range gm, ∑ i_1 ∈ range gv, gu f l i * (gU i i_1 * aoS a i_1) -/ sums [1, 0]
  have uv (f k l) : ov (uf f k) (vf f l) = guv f k l := by rw [uf_eq, vf, ao_ov hB hF]; /-> ⊢ ∑ a ∈ range gv, gua f k a * ∑ b ∈ range gv, gw f l b * aoS a b = guv f k l -/ rfl
  have vv (f k l) : ov (vf f k) (vf f l) = gvv f k l := by rw [vf, vf, ao_ov hB hF]; /-> ⊢ ∑ a ∈ range gv, gw f k a * ∑ b ∈ range gv, gw f l b * aoS a b = gvv f k l -/ rfl
  refine le_trans ?_ (sum_le_sum fun f _ => s.var (ffun_temp f).measurable (B := ∑ m ∈ range gM, |gF m f|)
    (fun y => (abs_sum_le_sum_abs _ _).trans (sum_le_sum fun m _ => by
      --> f : ℕ;  x✝¹ : f ∈ range gK;  y : Space;  m : ℕ;  x✝ : m ∈ range gM  ⊢ |gF m f * gfun m y| ≤ |gF m f|
      rw [abs_mul, gfun, abs_exp]
      --> ⊢ |gF m f| * rexp (-|ga m| * ‖y - pt (gc m)‖ ^ 2) ≤ |gF m f|
      exact mul_le_of_le_one_right (abs_nonneg _) (exp_le_one_iff.2 (by rw [neg_mul, neg_nonpos]; /-> ⊢ 0 ≤ |ga m| * ‖y - pt (gc m)‖ ^ 2 -/ positivity))))
    (fun v => lc gM (fun m => gF m f) fun m => mulG m v) (fun v x => by simp only [ev_lc, ev_mulG, ffun, sum_mul, mul_assoc])
    gr (uf f) (vf f) (t f))
  --> ⊢ … ≤ ∑ i ∈ range gK, (2 * ∑ k ∈ range gr, ((s.C.γ (uf i k)) (lc gM (fun m => gF m i) fun m => (mulG m) (vf i k)) - (s.C.γ (vf i k)) (lc gM (fun m => gF m i) fun m => (mulG m) (uf i k))) - inner ℝ (s.C.Y gr (uf i) (vf i)) (s.C.Y gr (uf i) (vf i)))
  rw [sum_sub_distrib, ← mul_sum]
  --> ⊢ … ≤ 2 * ∑ i ∈ range gK, … - ∑ x ∈ range gK, inner ℝ (s.C.Y gr (uf x) (vf x)) (s.C.Y gr (uf x) (vf x))
  refine sub_le_sub (le_of_eq (congrArg _ ?_)) ?_
  --> ⊢ Com s.C.γ = …
  · have e (m i) : Yf m i = lc gK (gF m) fun f => lc gr (fun k => gu f k i) (vf f) := by
      unfold vf; simp only [lc_lc]; /-> ⊢ Yf m i = lc gv (fun a => ∑ p ∈ range gK, gF m p * ∑ p_1 ∈ range gr, gu p p_1 i * gw p p_1 a) ao -/ rfl
    simp only [Com, e, uf, lc, map_sum, map_smul, LinearMap.sum_apply, LinearMap.smul_apply, smul_eq_mul, mul_sum, sum_sub_distrib]
    congr 1 <;> sums [2, 3, 0, 1]
  --> ⊢ ∑ x ∈ range gK, inner ℝ (s.C.Y gr (uf x) (vf x)) (s.C.Y gr (uf x) (vf x)) ≤ cFlu + tr s.C.γ gv gv WFa ao ao
  refine (sum_le_sum fun f hf => s.C.Y_le gr (uf f) (vf f) (gth f) (gp f) (gq f) (gg f) (fun _ => rfl)
    (hF.2.2.2.2.1 f (mem_range.1 hf))).trans_eq ?_
  simp only [uu, uv, vv]
  change ∑ f ∈ range gK, (_ + tr s.C.γ gr gr (Auu f) _ _ + tr s.C.γ gr gr (Avv f) _ _ + tr s.C.γ gr gr (Auv f) _ _) = _
  --> ⊢ ∑ f ∈ range gK, (∑ x ∈ range gr, 2 * gg f x * (guu f x x * gvv f x x - guv f x x * guv f x x) + tr s.C.γ gr gr (Auu f) (uf f) (uf f) + tr s.C.γ gr gr (Avv f) (vf f) (vf f) + tr s.C.γ gr gr (Auv f) (uf f) (vf f)) = cFlu + tr s.C.γ gv gv WFa ao ao
  have e : tr s.C.γ gv gv WFa ao ao = ∑ f ∈ range gK, (tr s.C.γ gr gr (Auu f) (uf f) (uf f) + tr s.C.γ gr gr (Auv f) (uf f) (vf f))
      + ∑ f ∈ range gK, tr s.C.γ gr gr (Avv f) (vf f) (vf f) := by
    unfold WFa; rw [tr_add, ← tr_l]; unfold gWu; rw [tr_sum, tr_sum]
    --> ⊢ ∑ i ∈ range gK, tr s.C.γ gm gv (fun i_1 b => ∑ k ∈ range gr, gu i k i_1 * gLu b i k) (fun p => lc gv (gU p) ao) ao + ∑ i ∈ range gK, tr s.C.γ gv gv (fun a b => ∑ k ∈ range gr, gwt a i k * gLv b i k) ao ao = …
    congr 1 <;> refine sum_lt fun f _ => ?_
    --> f : ℕ;  x✝ : f < gK
    --> ⊢ tr s.C.γ gm gv (fun i b => ∑ k ∈ range gr, gu f k i * gLu b f k) (fun p => lc gv (gU p) ao) ao = … + …
    · rw [← tr_l]; unfold gLu; rw [tr_add, ← tr_r, ← tr_r]; simp only [← uf_eq]; /-> ⊢ ((tr s.C.γ gr gr (Auu f) (fun p => lc gm (gu f p) fun p => lc gv (gU p) ao) fun p => uf f p) + tr s.C.γ gr gr (Auv f) (fun p => lc gm (gu f p) fun p => lc gv (gU p) ao) fun p => lc gv (gw f p) ao) = … -/ rfl
    --> f : ℕ;  x✝ : f < gK
    --> ⊢ tr s.C.γ gv gv (fun a b => ∑ k ∈ range gr, gwt a f k * gLv b f k) ao ao = tr s.C.γ gr gr (Avv f) (vf f) (vf f)
    · rw [← tr_l]; unfold gLv; rw [← tr_r]; /-> ⊢ (tr s.C.γ gr gr (Avv f) (fun p => lc gv (fun a => gwt a f p) ao) fun p => lc gv (gw f p) ao) = … -/ rfl
  rw [e, cFlu]; simp only [sum_add_distrib]; ring

include hB hG hF in
theorem crude (w : ℕ → ℕ → ℝ) (e : V) {t : ℝ} (ht : 0 < t) : ov (∑ m ∈ range gM, mulG m (lc gv (w m) ao)) e ≤
    t * (∫ x, LG x * (ev e x * ev e x)) + 1 / (4 * t * lgc) * ∑ m ∈ range gM, ∑ n ∈ range gM, gG2 m n *
      ∑ a ∈ range gv, w m a * ∑ b ∈ range gv, w n b * aoO a b := by
  have lg := LG_temp hG
  --> lg : Tempered LG
  have k (a) (ha : a < gv) (b) (hb : b < gv) : HI (fun x => G3 (fun k => -lga k) lgp x * (ev (ao a) x * ev (ao b) x)) (aoO a b) :=
    (HI.bil (fun t ht s hs => bf_tri hB (hF.2.2.2.1 a ha t ht) (hF.2.2.2.1 b hb s hs) (c := fun k => -lga k) lgp
      fun k hk => .inr (hF.2.2.2.2.2.1 a ha t ht b hb s hs k hk)) (aoc a) (aoc b)).congr (fun x => by simp only [ao, ev_lc]) rfl
  rw [ov_eq]
  --> ⊢ ∫ (x : Space), ev … x * ev e x ≤ …
  refine (HI.of (by fun_prop)).le' (((HI.of (by fun_prop)).mul t).add
    ((HI.sum fun m _ => HI.sum fun n _ => (HI.bil k (w m) (w n)).mul (gG2 m n)).mul _)) fun x => ?_
  --> x : Space
  --> ⊢ … ≤ t * (LG x * (ev e x * ev e x)) + 1 / (4 * t * lgc) * ∑ i ∈ range gM, ∑ i_1 ∈ range gM, gG2 i i_1 * (G3 (fun k => -lga k) lgp x * ((∑ i_2 ∈ range gv, w i i_2 * ev (ao i_2) x) * ∑ j ∈ range gv, w i_1 j * ev (ao j) x))
  simp only [← ev_lc, mul_left_comm (gG2 _ _) (G3 _ _ _), ← mul_sum]
  --> ⊢ … ≤ t * (LG x * (ev e x * ev e x)) + 1 / (4 * t * lgc) * (G3 (fun k => -lga k) lgp x * ∑ i ∈ range gM, ∑ i_1 ∈ range gM, gG2 i i_1 * (ev (lc gv (w i) ao) x * ev (lc gv (w i_1) ao) x))
  have p : ev (∑ m ∈ range gM, mulG m (lc gv (w m) ao)) x ^ 2 ≤ ∑ m ∈ range gM, ∑ n ∈ range gM, gG2 m n *
      (ev (lc gv (w m) ao) x * ev (lc gv (w n) ao) x) := by
    have := point_le hF.2.1.1 (fun m hm => (hF.2.1.2 m hm).2.2) (fun m => pt (gc m)) (fun m => ev (lc gv (w m) ao) x) x
    --> this : (∑ i ∈ range gM, ev (lc gv (w i) ao) x * rexp (-ga i * ‖x - pt (gc i)‖ ^ 2)) ^ 2 ≤ ∑ i ∈ range gM, ∑ j ∈ range gM, √(1 / ga i) ^ 3 * √(1 / ga j) ^ 3 * (rexp (-‖pt (gc i) - pt (gc j)‖ ^ 2 / (1 / ga i - gsp + (1 / ga j - gsp))) / √(1 / ga i - gsp + (1 / ga j - gsp)) ^ 3) / √(gsp + gsp) ^ 3 * (ev (lc gv (w i) ao) x * ev (lc gv (w j) ao) x)
    simp only [pt_dist] at this
    --> this : … ≤ ∑ x_1 ∈ range gM, ∑ x_2 ∈ range gM, √(1 / ga x_1) ^ 3 * √(1 / ga x_2) ^ 3 * (rexp (-√(∑ k ∈ range 3, (gc x_1 k - gc x_2 k) ^ 2) ^ 2 / (1 / ga x_1 - gsp + (1 / ga x_2 - gsp))) / √(1 / ga x_1 - gsp + (1 / ga x_2 - gsp)) ^ 3) / √(gsp + gsp) ^ 3 * (ev (lc gv (w x_1) ao) x * ev (lc gv (w x_2) ao) x)
    rwa [ev_sum, sum_lt fun m hm => by rw [ev_mulG, gfun, abs_of_nonneg (hF.2.1.2 m hm).1, mul_comm]]
  have i : G3 (fun k => -lga k) lgp x = (G3 lga lgp x)⁻¹ := by simp [G3, exp_neg]
  have g := G3_pos lga lgp x
  --> g : 0 < G3 lga lgp x
  have l := hG.2.2.1.2.1
  --> l : 0 < lgc
  rw [i, LG]
  --> ⊢ … ≤ t * (lgc * G3 lga lgp x * (ev e x * ev e x)) + 1 / (4 * t * lgc) * ((G3 lga lgp x)⁻¹ * …)
  grw [← p]
  --> ⊢ … ≤ … + 1 / (4 * t * lgc) * ((G3 lga lgp x)⁻¹ * ev (∑ m ∈ range gM, (mulG m) (lc gv (w m) ao)) x ^ 2)
  generalize ev (∑ m ∈ range gM, mulG m (lc gv (w m) ao)) x = χ
  --> χ : ℝ
  --> ⊢ χ * ev e x ≤ t * (lgc * G3 lga lgp x * (ev e x * ev e x)) + 1 / (4 * t * lgc) * ((G3 lga lgp x)⁻¹ * χ ^ 2)
  refine sub_nonneg.1 (le_of_le_of_eq (b := (χ - 2 * t * lgc * G3 lga lgp x * ev e x) ^ 2 / (4 * t * lgc * G3 lga lgp x)) (by positivity) ?_)
  --> ⊢ (χ - 2 * t * lgc * G3 lga lgp x * ev e x) ^ 2 / (4 * t * lgc * G3 lga lgp x) = … - χ * ev e x
  field_simp; /-> ⊢ … = t ^ 2 * lgc ^ 2 * G3 lga lgp x ^ 2 * ev e x ^ 2 * 4 + χ ^ 2 - χ * t * lgc * G3 lga lgp x * ev e x * 4 -/ ring

include hB hG hF in
theorem com_le (c : ℕ → ℝ) (e u : V) (hu : u = lb c + e) :
    bil nB nB XG (fun a => ov (bf a) u) c - tb (bu u) WG - ∫ x, LG x * (ev e x * ev e x) ≤
      Com (bu u) - 0.5 * tr (bu u) gv gv WFa ao ao := by
  let x (a) := ov (ao a) u
  have hx (p) (hp : p < gv) : ∑ a ∈ range nB, aoD a p * ov (bf a) u = x p := by
    simp only [x, ao, lc_l, aoD, sum_mul]; rw [sum_comm]
    --> ⊢ ∑ y ∈ range (aon p), ∑ x ∈ range nB, (if aoi p y = x then aoc p y else 0) * (ov (bf x)) u = ∑ i ∈ range (aon p), aoc p i * (ov (bf (aoi p i))) u
    exact sum_lt fun t ht => by simp [hF.2.2.2.1 p hp t ht]
  have hU (i) : ∑ a ∈ range gv, gU i a * x a = ov (Uf i) u := (lc_l _).symm
  have hY (m i) : ∑ a ∈ range gv, gY m i a * x a = ov (Yf m i) u := (lc_l _).symm
  have e1 : bil nB nB XG (fun a => ov (bf a) u) c = bil gv nB (fun a b => XFa b a) x c := by
    unfold XG; rw [bil_l]; /-> ⊢ bil gv nB (fun p b => XFa b p) (fun p => ∑ a ∈ range nB, aoD a p * (ov (bf a)) u) c = bil gv nB (fun a b => XFa b a) x c -/ exact sum_lt fun p hp => by simp only [hx p hp]
  have e2 : tb (bu u) WG = 0.5 * tr (bu u) gv gv WFa ao ao + bil gv gv WCa x x := by
    rw [tb, tr_bu, tr_bu, ← bil_mul, ← bil_add]; unfold WG; rw [bil_l]; unfold WGh; rw [bil_r]
    --> ⊢ (bil gv gv WGa (fun p => ∑ a ∈ range nB, aoD a p * (ov (bf a)) u) fun p => ∑ a ∈ range nB, aoD a p * (ov (bf a)) u) = bil gv gv (fun a b => 0.5 * WFa a b + WCa a b) (fun a => (ov (ao a)) u) fun a => (ov (ao a)) u
    exact sum_lt fun p hp => sum_lt fun q hq => by simp only [hx p hp, hx q hq]; /-> p : ℕ;  hp : p < gv;  q : ℕ;  hq : q < gv  ⊢ WGa p q * (x p * x q) = (0.5 * WFa p q + WCa p q) * ((ov (ao p)) u * (ov (ao q)) u) -/ rfl
  have t3 (m) (hm : m < gM) (w : ℕ → ℝ) : ∑ b ∈ range nB, (∑ a ∈ range gv, w a * gT3 m b a) * c b = ov (mulG m (lc gv w ao)) (lb c) := by
    rw [lc_r]; refine sum_lt fun b hb => ?_
    --> b : ℕ;  hb : b < nB
    --> ⊢ (∑ a ∈ range gv, w a * gT3 m b a) * c b = c b * (ov ((mulG m) (lc gv w ao))) (bf b)
    rw [mul_comm, lc_map, lc_l]; refine congrArg _ (sum_lt fun a ha => congrArg _ ?_)
    --> a : ℕ;  ha : a < gv  ⊢ gT3 m b a = (ov ((mulG m) (ao a))) (bf b)
    rw [ao, lc_map, lc_l]; refine sum_lt fun t ht => congrArg _ ?_
    --> t : ℕ;  ht : t < aon a
    --> ⊢ TFt m 0 (bq b (aoi a t) 0) * TFt m 1 (bq b (aoi a t) 1) * TFt m 2 (bq b (aoi a t) 2) = (ov ((mulG m) (bf (aoi a t)))) (bf b)
    have g := (hF.2.1.2 m hm).1
    --> g : 0 ≤ ga m
    refine (bf_iso hB hb (hF.2.2.2.1 a ha t ht) (gc m) fun _ _ => .inl g).2.symm.trans ?_
    --> ⊢ ∫ (x : Space), (fun x => rexp (-ga m * ‖x - pt (gc m)‖ ^ 2) * (ev (bf b) x * ev (bf (aoi a t)) x)) x = …
    simp only [ov_eq, ev_mulG, gfun, abs_of_nonneg g]; congr 1; ext; /-> x✝ : Space  ⊢ rexp (-ga m * ‖x✝ - pt (gc m)‖ ^ 2) * (ev (bf b) x✝ * ev (bf (aoi a t)) x✝) = rexp (-ga m * ‖x✝ - pt (gc m)‖ ^ 2) * ev (bf (aoi a t)) x✝ * ev (bf b) x✝ -/ ring
  let w1 (m a) := ∑ i ∈ range gm, ov (Uf i) u * gY m i a
  let w2 (m a) := ∑ i ∈ range gm, ov (Yf m i) u * gU i a
  have c1 (v) : ov (∑ m ∈ range gM, mulG m (lc gv (w1 m) ao)) v = ∑ m ∈ range gM, ∑ i ∈ range gm, ov (Uf i) u * ov (mulG m (Yf m i)) v := by
    rw [map_sum, LinearMap.sum_apply]; /-> ⊢ ∑ d ∈ range gM, (ov ((mulG d) (lc gv (w1 d) ao))) v = … -/ exact sum_lt fun m _ => by rw [← lc_lc, lc_map, lc_l]; /-> m : ℕ;  x✝ : m < gM  ⊢ ∑ i ∈ range gm, (ov (Uf i)) u * (ov ((mulG m) (lc gv (gY m i) ao))) v = … -/ rfl
  have c2 (v) : ov (∑ m ∈ range gM, mulG m (lc gv (w2 m) ao)) v = ∑ m ∈ range gM, ∑ i ∈ range gm, ov (Yf m i) u * ov (mulG m (Uf i)) v := by
    rw [map_sum, LinearMap.sum_apply]; /-> ⊢ ∑ d ∈ range gM, (ov ((mulG d) (lc gv (w2 d) ao))) v = … -/ exact sum_lt fun m _ => by rw [← lc_lc, lc_map, lc_l]; /-> m : ℕ;  x✝ : m < gM  ⊢ ∑ i ∈ range gm, (ov (Yf m i)) u * (ov ((mulG m) (lc gv (gU i) ao))) v = … -/ rfl
  have r1 := crude hB hG hF w1 ((-1 : ℝ) • e) (t := 0.8) (by norm_num)
  --> r1 : (ov (∑ m ∈ range gM, (mulG m) (lc gv (w1 m) ao))) (-1 • e) ≤ (0.8 * ∫ (x : Space), LG x * (ev (-1 • e) x * ev (-1 • e) x)) + 1 / (4 * 0.8 * lgc) * ∑ m ∈ range gM, ∑ n ∈ range gM, gG2 m n * ∑ a ∈ range gv, w1 m a * ∑ b ∈ range gv, w1 n b * aoO a b
  have r2 := crude hB hG hF w2 e (t := 0.2) (by norm_num)
  --> r2 : (ov (∑ m ∈ range gM, (mulG m) (lc gv (w2 m) ao))) e ≤ (0.2 * ∫ (x : Space), LG x * (ev e x * ev e x)) + 1 / (4 * 0.2 * lgc) * ∑ m ∈ range gM, ∑ n ∈ range gM, gG2 m n * ∑ a ∈ range gv, w2 m a * ∑ b ∈ range gv, w2 n b * aoO a b
  set χ1 := ∑ m ∈ range gM, mulG m (lc gv (w1 m) ao)
  set χ2 := ∑ m ∈ range gM, mulG m (lc gv (w2 m) ao)
  have e3 : Com (bu u) = ov χ1 u - ov χ2 u := by simp only [c1, c2, Com, bu_eq, sum_sub_distrib]
  have e4 : bil gv nB (fun a b => XFa b a) x c = ov χ1 (lb c) - ov χ2 (lb c) := by
    simp only [XFa, gchi, mul_sum, bil_sub, bil_sum, bil_outer, c1, c2, gYs, hU, hY]
    --> ⊢ ∑ x ∈ range gm, ∑ x_1 ∈ range gM, ∑ i ∈ range nB, (ov (Uf x)) u * (gTy x_1 i x * c i) - ∑ x ∈ range gM, ∑ x_1 ∈ range gm, ∑ i ∈ range nB, (ov (Yf x x_1)) u * (gTu i x x_1 * c i) = ∑ m ∈ range gM, ∑ i ∈ range gm, (ov (Uf i)) u * (ov ((mulG m) (Yf m i))) (lb c) - ∑ m ∈ range gM, ∑ i ∈ range gm, (ov (Yf m i)) u * (ov ((mulG m) (Uf i))) (lb c)
    rw [sum_comm]
    --> ⊢ ∑ y ∈ range gM, ∑ x ∈ range gm, ∑ i ∈ range nB, (ov (Uf x)) u * (gTy y i x * c i) - … = …
    congr 1 <;> exact sum_lt fun m hm => sum_lt fun i _ => (mul_sum _ _ _).symm.trans (congrArg _ (t3 m hm _))
  have e5 : ∑ m ∈ range gM, ∑ n ∈ range gM, gG2 m n * ∑ a ∈ range gv, w1 m a * ∑ b ∈ range gv, w1 n b * aoO a b =
      bil gv gv (fun a b => ∑ i ∈ range gm, gU i a * gCU i b) x x := by
    rw [bil_l]; unfold gCU; rw [bil_r]; simp only [hU, w1, bil, gCu, gYO, gGY, gYt]
    --> ⊢ ∑ x ∈ range gM, ∑ x_1 ∈ range gM, gG2 x x_1 * ∑ x_2 ∈ range gv, (∑ i ∈ range gm, (ov (Uf i)) u * gY x i x_2) * ∑ x ∈ range gv, (∑ i ∈ range gm, (ov (Uf i)) u * gY x_1 i x) * aoO x_2 x = ∑ x ∈ range gm, ∑ b ∈ range gm, (∑ b_1 ∈ range gv, ∑ m ∈ range gM, (∑ a ∈ range gv, gY m x a * aoO a b_1) * ∑ n ∈ range gM, gG2 m n * gY n b b_1) * ((ov (Uf x)) u * (ov (Uf b)) u)
    simp only [sum_mul]; simp only [mul_sum, sum_mul]; /-> ⊢ ∑ x ∈ range gM, ∑ x_1 ∈ range gM, ∑ x_2 ∈ range gv, ∑ x_3 ∈ range gm, ∑ x_4 ∈ range gv, ∑ i ∈ range gm, gG2 x x_1 * ((ov (Uf x_3)) u * gY x x_3 x_2 * ((ov (Uf i)) u * gY x_1 i x_4 * aoO x_2 x_4)) = ∑ x ∈ range gm, ∑ x_1 ∈ range gm, ∑ x_2 ∈ range gv, ∑ x_3 ∈ range gM, ∑ x_4 ∈ range gv, ∑ i ∈ range gM, gY x_3 x x_4 * aoO x_4 x_2 * (gG2 x_3 i * gY i x_1 x_2) * ((ov (Uf x)) u * (ov (Uf x_1)) u) -/ sums [3, 5, 4, 0, 2, 1]
  have e6 : ∑ m ∈ range gM, ∑ n ∈ range gM, gG2 m n * ∑ a ∈ range gv, w2 m a * ∑ b ∈ range gv, w2 n b * aoO a b =
      bil gv gv (fun a b => ∑ m ∈ range gM, ∑ j ∈ range gm, gOY a m j * gGY b m j) x x := by
    simp only [w2, ← hY, bil, gOY, gOu, gUO, gGY, gYt, gYs]
    simp only [sum_mul]; simp only [mul_sum _ _ (gY _ _ _), sum_mul]; simp only [mul_sum, sum_mul]; sums [4, 7, 0, 6, 3, 5, 2, 1]
  rw [e5] at r1; rw [e6] at r2
  --> r1 : (ov χ1) (-1 • e) ≤ … + 1 / (4 * 0.8 * lgc) * bil gv gv (fun a b => ∑ i ∈ range gm, gU i a * gCU i b) x x
  --> r2 : (ov χ2) e ≤ … + 1 / (4 * 0.2 * lgc) * bil gv gv (fun a b => ∑ m ∈ range gM, ∑ j ∈ range gm, gOY a m j * gGY b m j) x x
  simp only [map_smul, ev_smul, smul_eq_mul, neg_one_mul, neg_mul_neg] at r1
  --> r1 : -(ov χ1) e ≤ (0.8 * ∫ (x : Space), LG x * (ev e x * ev e x)) + …
  rw [e1, e2, e3, e4]; unfold WCa; rw [bil_add, bil_mul, bil_mul]
  --> ⊢ (ov χ1) (lb c) - (ov χ2) (lb c) - (0.5 * tr (bu u) gv gv WFa ao ao + (1 / (4 * 0.8 * lgc) * bil gv gv (fun a b => ∑ i ∈ range gm, gU i a * gCU i b) x x + 1 / (4 * 0.2 * lgc) * bil gv gv (fun a b => ∑ m ∈ range gM, ∑ j ∈ range gm, gOY a m j * gGY b m j) x x)) - … ≤ (ov χ1) u - (ov χ2) u - 0.5 * tr (bu u) gv gv WFa ao ao
  have s (χ) : ov χ u = ov χ (lb c) + ov χ e := by rw [hu, map_add]
  linarith [s χ1, s χ2]

end G
end
end

-- Module Baz
def Baz.Facts : Prop :=
  (∀ «j» : ℕ, «j» < (Numerics.«nVg») → (((0 : ℝ) ≤ (Numerics.«vga» «j»)) ∧ ((0 : ℝ) ≤ (Numerics.«vgc» «j»)))) ∧
  (((0 : ℝ) ≤ (-(Numerics.«wg» (0 : ℕ)))) ∧ (∀ «j» : ℕ, «j» < (Numerics.«nW») → ((0 : ℝ) ≤ ((Numerics.«wg» «j») - (Numerics.«wg» (0 : ℕ)))))) ∧
  (∀ «i» : ℕ, «i» < … (the rest restates the numerics in Lean)
section
open Finset U QM Real G L
noncomputable section
set_option maxHeartbeats 400000
namespace G
open Numerics hiding erf

def vsr (r : ℝ) : ℝ := 1 / r - softCoulomb (1 / √(wE + wE)) r + eps0
def omg (r : ℝ) : ℝ := ∑ j ∈ range nW, wc j * exp (-wg j * r ^ 2)
def wB (B : ℕ) (y : Config 2) : ℝ := exp (2 * BV B + ∑ k : Fin 3, DV B k * (y 0 k + y 1 k))
def θ (A : ℕ) (y : Config 2) : ℝ := wB A y / ∑ B ∈ range 6, wB B y

theorem wB_sum (y) : 0 < ∑ B ∈ range 6, wB B y := sum_pos (fun _ _ => exp_pos _) (by simp)
theorem θ_pos (A y) : 0 < θ A y := div_pos (exp_pos _) (wB_sum y)
theorem θ_sum (y) : ∑ A ∈ range 6, θ A y = 1 := by simp only [θ, ← sum_div, div_self (wB_sum y).ne']
theorem θ_slow {A} (h : A < 6) : Slow (θ A) := Slow.of_bounded (by unfold θ wB; fun_prop) 1 fun y => by
  --> ⊢ |θ A y| ≤ 1
  rw [abs_of_pos (θ_pos A y), ← θ_sum y]; /-> ⊢ θ A y ≤ ∑ A ∈ range 6, θ A y -/ exact single_le_sum (fun B _ => (θ_pos B y).le) (mem_range.2 h)
theorem soft_slow {N : ℕ} (i j : Fin N) : Slow fun y : Config N => softCoulomb (1 / √(wE + wE)) ‖y i - y j‖ :=
  Slow.of_bounded (by fun_prop) _ fun x => abs_softCoulomb_le (by positivity) _
theorem vsr_weight {N : ℕ} (i j : Fin N) : Weight fun y : Config N => vsr ‖y i - y j‖ :=
  (Weight.sub (by fun_prop) (soft_slow i j).weight).add (by fun_prop)

theorem baz_point (hZ : Baz.Facts) {r t : ℝ} (hr : 0 < r) (ht : 0 < t) (X u : ℝ) :
    2 * (X * u) - omg r / t * (X * X) ≤ t * (vsr r * u ^ 2) := by
  obtain ⟨a, ⟨b0, b⟩, c, d, -⟩ := hZ
  --> a : ∀ j < nVg, 0 ≤ vga j ∧ 0 ≤ vgc j;  b0 : 0 ≤ -wg 0;  b : ∀ j < nW, 0 ≤ wg j - wg 0
  --> c : ∀ i < meshn 2 + 1, -eps0 ≤ PB1 (mesh 2 i) (mesh 2 (i + 1)) 0 + ∑ k ∈ range 8, min 0 (PB1 (mesh 2 i) (mesh 2 (i + 1)) (k + 1))
  --> d : ∀ i < meshn 3 + 1, 0 ≤ PB2 (mesh 3 i) (mesh 3 (i + 1)) 0 + ∑ k ∈ range 8, min 0 (PB2 (mesh 3 i) (mesh 3 (i + 1)) (k + 1))
  have h1 := on_mesh (((minorant_poles 0 1 (by simp)).add (minorant_soft (-1) (1 / √(wE + wE)))).add
    (.sum fun j hj => min_bgs (-vgc j) (a j hj).1)) c hr
  --> h1 : -eps0 ≤ 0 / r ^ 2 + 1 / r + -1 * softCoulomb (1 / √(wE + wE)) r + ∑ j ∈ range nVg, -vgc j * rexp (-vga j * r ^ 2)
  have h2 := on_mesh ((min_bgs (-1) b0).add (.sum fun i hi => .sum fun j hj =>
    min_bgs (vgc i * wc j) (add_nonneg (a i hi).1 (b j hj)))) d hr
  --> h2 : 0 ≤ -1 * rexp (- -wg 0 * r ^ 2) + ∑ j ∈ range nVg, ∑ j_1 ∈ range nW, vgc j * wc j_1 * rexp (-(vga j + (wg j_1 - wg 0)) * r ^ 2)
  set g := ∑ j ∈ range nVg, vgc j * exp (-vga j * r ^ 2) with hg
  have g0 : 0 ≤ g := sum_nonneg fun j hj => mul_nonneg (a j (mem_range.1 hj)).2 (exp_pos _).le
  have g1 : g ≤ vsr r := by simp only [neg_mul (vgc _), sum_neg_distrib, zero_div] at h1; rw [vsr]; /-> h1 : -eps0 ≤ 0 + 1 / r + -1 * softCoulomb (1 / √(wE + wE)) r + -∑ x ∈ range nVg, vgc x * rexp (-vga x * r ^ 2)  ⊢ g ≤ 1 / r - softCoulomb (1 / √(wE + wE)) r + eps0 -/ linarith
  have e : ∑ i ∈ range nVg, ∑ j ∈ range nW, vgc i * wc j * exp (-(vga i + (wg j - wg 0)) * r ^ 2) =
      exp (- -wg 0 * r ^ 2) * (g * omg r) := by
    rw [hg, omg, sum_mul_sum]; simp only [mul_sum]; sum_in
    --> x✝¹ : ℕ;  a✝¹ : x✝¹ ∈ range nVg;  x✝ : ℕ;  a✝ : x✝ ∈ range nW
    --> ⊢ vgc x✝¹ * wc x✝ * rexp (-(vga x✝¹ + (wg x✝ - wg 0)) * r ^ 2) = rexp (- -wg 0 * r ^ 2) * (vgc x✝¹ * rexp (-vga x✝¹ * r ^ 2) * (wc x✝ * rexp (-wg x✝ * r ^ 2)))
    simp only [sub_eq_add_neg, neg_add, add_mul, exp_add]; /-> ⊢ vgc x✝¹ * wc x✝ * (rexp (-vga x✝¹ * r ^ 2) * (rexp (-wg x✝ * r ^ 2) * rexp (- -wg 0 * r ^ 2))) = … -/ ring
  rw [e] at h2
  --> h2 : 0 ≤ -1 * rexp (- -wg 0 * r ^ 2) + rexp (- -wg 0 * r ^ 2) * (g * omg r)
  have g2 : 1 ≤ g * omg r := le_of_mul_le_mul_left (by linarith) (exp_pos (- -wg 0 * r ^ 2))
  have o : 0 < omg r := by by_contra! h; /-> h : omg r ≤ 0  ⊢ False -/ nlinarith
  have g3 : 1 / omg r ≤ vsr r := ((div_le_iff₀ o).2 g2).trans g1
  grw [← g3]
  --> ⊢ 2 * (X * u) - omg r / t * (X * X) ≤ t * (1 / omg r * u ^ 2)
  refine sub_nonneg.1 (le_of_le_of_eq (b := (t * u - omg r * X) ^ 2 / (t * omg r)) (by positivity) ?_)
  --> ⊢ (t * u - omg r * X) ^ 2 / (t * omg r) = t * (1 / omg r * u ^ 2) - (2 * (X * u) - omg r / t * (X * X))
  field_simp; /-> ⊢ (t * u - omg r * X) ^ 2 = t ^ 2 * u ^ 2 - omg r * X * (t * u * 2 - omg r * X) -/ ring

theorem mono_g1 {i : ℕ} {c : ℝ} (h : isMonom i c = 1) (x : ℝ) : 1 / fn i * g1 i x = (x - c) ^ fd i * exp (-fa i * (x - c) ^ 2) := by
  simp only [isMonom, ite_eq_left_iff, zero_ne_one, one_ne_zero, imp_false, not_not, sum_eq_zero_iff] at h
  --> h : fc i = c ∧ fn i ≠ 0 ∧ ∀ i_1 ∈ range (fd i), fr i i_1 = c
  obtain ⟨a, b, r⟩ := h
  --> a : fc i = c;  b : fn i ≠ 0;  r : ∀ i_1 ∈ range (fd i), fr i i_1 = c
  rw [g1, a, prod_congr rfl fun t ht => by rw [r t ht], prod_const, card_range]; /-> ⊢ 1 / fn i * (fn i * (x - c) ^ fd i * rexp (-fa i * (x - c) ^ 2)) = (x - c) ^ fd i * rexp (-fa i * (x - c) ^ 2) -/ field_simp

theorem okq_H {P i j : ℕ} (h : okq P i j = 1) : 0 < hp P ∧
    ∀ x, H P x = 1 / fn (pI i) * H i x * (1 / fn (pI j) * H j x) * exp (pl P * x) := by
  simp only [okq, ite_eq_left_iff, zero_ne_one, imp_false, not_not] at h
  --> h : oks i = 1 ∧ oks j = 1 ∧ 0 < hp P ∧ isMonom (pI P) (fc (pI P)) = 1 ∧ isMonom (pJ P) (fc (pI P)) = 1 ∧ isMonom (pI i) (fc (pI P)) = 1 ∧ isMonom (pI j) (fc (pI P)) = 1 ∧ fn (pI P) = 1 ∧ fn (pJ P) = 1 ∧ fa (pI P) + fa (pJ P) = fa (pI i) + fa (pI j) ∧ fd (pI P) + fd (pJ P) = fd (pI i) + fd (pI j)
  obtain ⟨a, b, p, m1, m2, m3, m4, n1, n2, ea, ed⟩ := h
  --> a : oks i = 1;  b : oks j = 1;  p : 0 < hp P;  m1 : isMonom (pI P) (fc (pI P)) = 1
  --> m2 : isMonom (pJ P) (fc (pI P)) = 1;  m3 : isMonom (pI i) (fc (pI P)) = 1
  --> m4 : isMonom (pI j) (fc (pI P)) = 1;  n1 : fn (pI P) = 1;  n2 : fn (pJ P) = 1
  --> ea : fa (pI P) + fa (pJ P) = fa (pI i) + fa (pI j)
  --> ed : fd (pI P) + fd (pJ P) = fd (pI i) + fd (pI j)
  refine ⟨p, fun x => ?_⟩
  --> x : ℝ
  have e1 := mono_g1 m1 x
  --> e1 : 1 / fn (pI P) * g1 (pI P) x = (x - fc (pI P)) ^ fd (pI P) * rexp (-fa (pI P) * (x - fc (pI P)) ^ 2)
  have e2 := mono_g1 m2 x
  --> e2 : 1 / fn (pJ P) * g1 (pJ P) x = (x - fc (pI P)) ^ fd (pJ P) * rexp (-fa (pJ P) * (x - fc (pI P)) ^ 2)
  rw [n1, div_one, one_mul] at e1; rw [n2, div_one, one_mul] at e2
  --> e1 : g1 (pI P) x = (x - fc (pI P)) ^ fd (pI P) * rexp (-fa (pI P) * (x - fc (pI P)) ^ 2)
  --> e2 : g1 (pJ P) x = (x - fc (pI P)) ^ fd (pJ P) * rexp (-fa (pJ P) * (x - fc (pI P)) ^ 2)
  rw [H_eq p, (oks_H a).2, (oks_H b).2, e1, e2, mono_g1 m3, mono_g1 m4]
  --> ⊢ (x - fc (pI P)) ^ fd (pI P) * rexp (-fa (pI P) * (x - fc (pI P)) ^ 2) * ((x - fc (pI P)) ^ fd (pJ P) * rexp (-fa (pJ P) * (x - fc (pI P)) ^ 2)) * rexp (pl P * x) = (x - fc (pI P)) ^ fd (pI i) * rexp (-fa (pI i) * (x - fc (pI P)) ^ 2) * ((x - fc (pI P)) ^ fd (pI j) * rexp (-fa (pI j) * (x - fc (pI P)) ^ 2)) * rexp (pl P * x)
  simp only [mul_mul_mul_comm (_ ^ _) (exp _) (_ ^ _), ← pow_add, ← exp_add, ← add_mul, ← neg_add, ea, ed]

def wt (A : ℕ) (y : Config 2) : ℝ := omg ‖y 0 - y 1‖ / θ A y

theorem HI.two {F : Space × Space → ℝ} {v : ℝ} (h : HI F v) :
    HI (fun y : Config 2 => F (y 0, y 1)) v ∧ HI (fun y : Config 2 => F (y 1, y 0)) v := by
  have k {F : Space × Space → ℝ} (h : HI F v) : HI (fun y : Config 2 => F (y 0, y 1)) v :=
    ⟨((volume_preserving_finTwoArrow Space).integrable_comp_emb (MeasurableEquiv.measurableEmbedding _)).2 h.1,
      ((volume_preserving_finTwoArrow Space).integral_comp' F).trans h.2⟩
  exact ⟨k h, k (F := F ∘ Prod.swap) ⟨h.1.swap, (integral_prod_swap F).trans h.2⟩⟩

theorem baz_int (A : ℕ) {f1 f2 f3 f4 : V} {P Q : ℕ → ℕ → ℕ}
    (hP : ∀ B < 6, ∀ x, S3 (P B) x = ev f1 x * ev f3 x * ∏ k : Fin 3, exp ((DV B k - DV A k) * x k))
    (hQ : ∀ B < 6, ∀ x, S3 (Q B) x = ev f2 x * ev f4 x * ∏ k : Fin 3, exp ((DV B k - DV A k) * x k))
    (gP : ∀ B < 6, ∀ j < nW, ∀ k < 3, Good (P B k) (wg j)) (gQ : ∀ B < 6, ∀ j < nW, ∀ k < 3, Good (Q B k) (wg j)) {v : ℝ}
    (hv : v = ∑ B ∈ range 6, ∑ j ∈ range nW, exp (2 * (BV B - BV A)) * wc j *
      (two (P B 0) (Q B 0) (wg j) * two (P B 1) (Q B 1) (wg j) * two (P B 2) (Q B 2) (wg j))) :
    HI (fun y => wt A y * (ev (ten f1 f2) y * ev (ten f3 f4) y)) v ∧
      HI (fun y => wt A y * (ev (ten f2 f1) y * ev (ten f4 f3) y)) v := by
  have h := (HI.sum fun B hB => HI.sum fun j hj =>
    HI.mul (int_two (gP B hB j hj) (gQ B hB j hj)) (exp (2 * (BV B - BV A)) * wc j)).two
  have e (y) : wt A y = ∑ B ∈ range 6, ∑ j ∈ range nW, wc j * exp (-wg j * ‖y 0 - y 1‖ ^ 2) * (exp (2 * (BV B - BV A)) *
      (∏ k : Fin 3, exp ((DV B k - DV A k) * y 0 k)) * ∏ k : Fin 3, exp ((DV B k - DV A k) * y 1 k)) := by
    rw [wt, θ, div_div_eq_mul_div, mul_div_assoc, sum_div, mul_sum]
    --> ⊢ ∑ i ∈ range 6, omg ‖y 0 - y 1‖ * (wB i y / wB A y) = …
    refine sum_lt fun B _ => ?_
    --> B : ℕ;  x✝ : B < 6  ⊢ omg ‖y 0 - y 1‖ * (wB B y / wB A y) = …
    rw [← sum_mul]; congr 1
    --> ⊢ wB B y / wB A y = … * …
    simp only [wB, ← exp_sub, Fin.prod_univ_three, Fin.sum_univ_three, ← exp_add]; congr 1; ring
  refine ⟨h.1.congr (fun y => ?_) hv.symm, h.2.congr (fun y => ?_) hv.symm⟩ <;>
  · simp only [e, sum_mul, norm_sub_rev (y 1) (y 0)]
    exact sum_lt fun B hB => sum_lt fun j _ => by rw [hP B hB, hQ B hB, ev_ten, ev_ten]; ring

def SiteOK (A : ℕ) (c : ℝ) (W : ℕ → ℕ → ℝ) : Prop := ∃ Φ : Bi (TV (Config 2)) → ℝ, Fr Φ ∧
  (∀ u, Φ (bu u) ≤ ∫ y, θ A y * (vsr ‖y 0 - y 1‖ * ev u y ^ 2)) ∧ ∀ s : St, 2 * (c + tb s.C.γ W) ≤ Φ s.Γ2

theorem bazley (hZ : Baz.Facts) {A n : ℕ} (hA : A < 6) {X : ℕ → TV (Config 2)} {M : ℕ → ℕ → ℝ}
    (h : ∀ I < n, ∀ J < n, HI (fun y => wt A y * (ev (X I) y * ev (X J) y)) ((M I J + M J I) / 2)) (c : ℕ → ℝ) (u) :
    2 * ∑ I ∈ range n, c I * ov (X I) u - quad n M c ≤ ∫ y, θ A y * (vsr ‖y 0 - y 1‖ * ev u y ^ 2) := by
  have s := θ_slow hA
  --> s : Slow (θ A)
  have w := vsr_weight (N := 2) 0 1
  --> w : Weight fun y => vsr ‖y 0 - y 1‖
  have i : Integrable fun y => θ A y * (vsr ‖y 0 - y 1‖ * ev u y ^ 2) := ((w.mul_rapid (by fun_prop)).slow_mul s).integrable
  refine le_trans (le_of_eq ?_) ((((HI.of (f := fun y => ev (lc n c X) y * ev u y) (by fun_prop)).mul 2).sub (HI.bil h c c)).le (HI.of i) ?_)
  --> ⊢ … = (2 * ∫ (x : Config 2), ev (lc n c X) x * ev u x) - ∑ i ∈ range n, c i * ∑ j ∈ range n, c j * ((M i j + M j i) / 2)
  · rw [← ov_eq, lc_l]; congr 1
    --> ⊢ quad n M c = ∑ i ∈ range n, c i * ∑ j ∈ range n, c j * ((M i j + M j i) / 2)
    have : quad n M c = ∑ i ∈ range n, ∑ j ∈ range n, c j * M j i * c i := sum_comm
    rw [← add_halves (quad n M c)]; nth_rw 2 [this]
    --> ⊢ quad n M c / 2 + (∑ i ∈ range n, ∑ j ∈ range n, c j * M j i * c i) / 2 = …
    simp only [quad, mul_sum, sum_div, ← sum_add_distrib]; /-> ⊢ ∑ x ∈ range n, ∑ x_1 ∈ range n, (c x * M x x_1 * c x_1 / 2 + c x_1 * M x_1 x * c x / 2) = ∑ x ∈ range n, ∑ i ∈ range n, c x * (c i * ((M x i + M i x) / 2)) -/ sums []
  --> ⊢ ∀ᵐ (x : Config 2), 2 * (ev (lc n c X) x * ev u x) - wt A x * ((∑ i ∈ range n, c i * ev (X i) x) * ∑ j ∈ range n, c j * ev (X j) x) ≤ θ A x * (vsr ‖x 0 - x 1‖ * ev u x ^ 2)
  · filter_upwards [ae_distinct (N := 2)] with y hy
    --> y : Config 2;  hy : ∀ (i j : Fin 2), i ≠ j → y i ≠ y j
    --> ⊢ 2 * (ev (lc n c X) y * ev u y) - wt A y * ((∑ i ∈ range n, c i * ev (X i) y) * ∑ j ∈ range n, c j * ev (X j) y) ≤ θ A y * (vsr ‖y 0 - y 1‖ * ev u y ^ 2)
    rw [← ev_lc]
    --> ⊢ 2 * (ev (lc n c X) y * ev u y) - wt A y * (ev (lc n c X) y * ev (lc n c X) y) ≤ …
    exact baz_point hZ (norm_pos_iff.2 (sub_ne_zero.2 (hy 0 1 (by decide)))) (θ_pos A y) _ _

def sym2 (n : ℕ) (σ : ℝ) (z : ℕ → ℕ → ℝ) (b : ℕ → V) : TV (Config 2) :=
  ∑ p ∈ range n, lc (p + 1) (z p) fun q => ten (b p) (b q) + σ • ten (b q) (b p)

def half (n : ℕ) (σ : ℝ) (W : ℕ → ℕ → ℕ → ℕ → ℝ) (z z' : ℕ → ℕ → ℝ) : ℝ :=
  ∑ p ∈ range n, ∑ q ∈ range (p + 1), z p q * ∑ r ∈ range (p + 1), (if p = r then 0.5 else 1) *
    ∑ s ∈ range (r + 1), (W p r q s + σ * W p s q r) * z' r s

theorem sym2_int {n A : ℕ} {b : ℕ → V} {W : ℕ → ℕ → ℕ → ℕ → ℝ}
    (h : ∀ p < n, ∀ q < n, ∀ r < n, ∀ s < n, HI (fun y => wt A y * (ev (ten (b p) (b q)) y * ev (ten (b r) (b s)) y)) (W p r q s) ∧
      HI (fun y => wt A y * (ev (ten (b q) (b p)) y * ev (ten (b s) (b r)) y)) (W p r q s))
    {σ τ : ℝ} (hσ : σ = 1 ∨ σ = -1) (hτ : τ = 1 ∨ τ = -1) (z z' : ℕ → ℕ → ℝ) :
    HI (fun y => wt A y * (ev (sym2 n σ z b) y * ev (sym2 n τ z' b) y)) ((1 + σ * τ) * (half n τ W z z' + half n σ W z' z)) := by
  have s1 {p q r s} (hp : p < n) (hq : q < n) (hr : r < n) (hs : s < n) : W q s p r = W p r q s :=
    (h q hq p hp s hs r hr).1.2.symm.trans (h p hp q hq r hr s hs).2.2
  have s2 {p q r s} (hp : p < n) (hq : q < n) (hr : r < n) (hs : s < n) : W r p s q = W p r q s := by
    rw [← (h p hp q hq r hr s hs).1.2, ← (h r hr s hs p hp q hq).1.2]; congr 1; ext; /-> x✝ : Config 2  ⊢ (fun y => wt A y * (ev ((ten (b r)) (b s)) y * ev ((ten (b p)) (b q)) y)) x✝ = (fun y => wt A y * (ev ((ten (b p)) (b q)) y * ev ((ten (b r)) (b s)) y)) x✝ -/ ring
  refine (HI.sum fun p (hp : p < n) => HI.sum fun r (hr : r < n) => HI.sum fun q (hq : q < p + 1) => HI.sum fun s (hs : s < r + 1) =>
    ((((h p hp q (by omega) r hr s (by omega)).1.add ((h p hp q (by omega) r hr s (by omega)).2.mul (σ * τ))).add
      (((h p hp q (by omega) s (by omega) r hr).1.mul τ).add ((h p hp q (by omega) s (by omega) r hr).2.mul σ))).mul (z p q * z' r s))).congr
      (fun y => ?_) ?_
  --> y : Config 2
  --> ⊢ ∑ i ∈ range n, ∑ i_1 ∈ range n, ∑ i_2 ∈ range (i + 1), ∑ i_3 ∈ range (i_1 + 1), z i i_2 * z' i_1 i_3 * (wt A y * (ev ((ten (b i)) (b i_2)) y * ev ((ten (b i_1)) (b i_3)) y) + σ * τ * (wt A y * (ev ((ten (b i_2)) (b i)) y * ev ((ten (b i_3)) (b i_1)) y)) + (τ * (wt A y * (ev ((ten (b i)) (b i_2)) y * ev ((ten (b i_3)) (b i_1)) y)) + σ * (wt A y * (ev ((ten (b i_2)) (b i)) y * ev ((ten (b i_1)) (b i_3)) y)))) = …
  · simp only [sym2, ev_sum, ev_lc, ev_add, ev_smul, sum_mul]; simp only [mul_sum]; /-> ⊢ … = ∑ x ∈ range n, ∑ x_1 ∈ range (x + 1), ∑ x_2 ∈ range n, ∑ i ∈ range (x_2 + 1), wt A y * (z x x_1 * (ev ((ten (b x)) (b x_1)) y + σ * ev ((ten (b x_1)) (b x)) y) * (z' x_2 i * (ev ((ten (b x_2)) (b i)) y + τ * ev ((ten (b i)) (b x_2)) y))) -/ sums [0, 2, 1, 3]
  --> ⊢ ∑ i ∈ range n, ∑ i_1 ∈ range n, ∑ i_2 ∈ range (i + 1), ∑ i_3 ∈ range (i_1 + 1), z i i_2 * z' i_1 i_3 * (W i i_1 i_2 i_3 + σ * τ * W i i_1 i_2 i_3 + (τ * W i i_3 i_2 i_1 + σ * W i i_3 i_2 i_1)) = (1 + σ * τ) * (half n τ W z z' + half n σ W z' z)
  have e (σ z z') : half n σ W z z' = ∑ p ∈ range n, ∑ r ∈ range (p + 1), (if p = r then 0.5 else 1) *
      ∑ q ∈ range (p + 1), ∑ s ∈ range (r + 1), z p q * (W p r q s + σ * W p s q r) * z' r s := by
    simp only [half, mul_sum]; /-> ⊢ ∑ x ∈ range n, ∑ x_1 ∈ range (x + 1), ∑ x_2 ∈ range (x + 1), ∑ i ∈ range (x_2 + 1), z x x_1 * ((if x = x_2 then 0.5 else 1) * ((W x x_2 x_1 i + σ * W x i x_1 x_2) * z' x_2 i)) = ∑ x ∈ range n, ∑ x_1 ∈ range (x + 1), ∑ x_2 ∈ range (x + 1), ∑ i ∈ range (x_1 + 1), (if x = x_1 then 0.5 else 1) * (z x x_2 * (W x x_1 x_2 i + σ * W x i x_2 x_1) * z' x_1 i) -/ sums [0, 2, 1, 3]
  rw [sum_tri, e, e, ← sum_add_distrib, mul_sum]
  refine sum_lt fun p hp => ?_
  --> p : ℕ;  hp : p < n  ⊢ (long)
  rw [← sum_add_distrib, mul_sum]
  refine sum_lt fun r hr => ?_
  --> r : ℕ;  hr : r < p + 1  ⊢ (long)
  rw [sum_comm (s := range (r + 1)), ← mul_add]
  simp only [← sum_add_distrib, mul_sum]
  refine sum_lt fun q hq => sum_lt fun s hs => ?_
  --> q : ℕ;  hq : q < p + 1;  s : ℕ;  hs : s < r + 1
  --> ⊢ (if p = r then 0.5 else 1) * (z p q * z' r s * (W p r q s + σ * τ * W p r q s + (τ * W p s q r + σ * W p s q r)) + z r s * z' p q * (W r p s q + σ * τ * W r p s q + (τ * W r q s p + σ * W r q s p))) = (1 + σ * τ) * ((if p = r then 0.5 else 1) * (z p q * (W p r q s + τ * W p s q r) * z' r s + z' p q * (W p r q s + σ * W p s q r) * z r s))
  have hq' : q < n := by omega
  have hr' : r < n := by omega
  have hs' : s < n := by omega
  rw [s2 hp hq' hr' hs', s2 hq' hp hr' hs', s1 hp hq' hs' hr']
  --> ⊢ (if p = r then 0.5 else 1) * (… + z r s * z' p q * (W p r q s + σ * τ * W p r q s + (τ * W p s q r + σ * W p s q r))) = …
  rcases hσ with rfl | rfl <;> rcases hτ with rfl | rfl <;> ring

theorem sym2_pair (s : St) (n m : ℕ) {σ : ℝ} (F ξ : ℕ → ℕ → ℝ) (b S : ℕ → V) (β : Bi V)
    (hβ : ∀ f g, β f g = ∑ i ∈ range m, ∑ j ∈ range m, F i j * s.C.Γ f g (S i) (S j)) (sy : ∀ f g, β g f = σ * β f g) :
    s.Γ2 (sym2 n σ (fun p q => (if p = q then 0.5 else 1) * (ξ p q + σ * ξ q p) / 2) b)
      (∑ i ∈ range m, lc m (F i) fun j => ten (S i) (S j)) = tr β n n ξ b b := by
  have e (f g) : s.Γ2 (ten f g) (∑ i ∈ range m, lc m (F i) fun j => ten (S i) (S j)) = β f g := by
    simp only [hβ, map_sum, lc_r, s.Γ_eq]
  generalize (∑ i ∈ range m, lc m (F i) fun j => ten (S i) (S j)) = T at e
  --> T : ↥(TV (Config 2));  e : ∀ (f g : ↥V), (s.Γ2 ((ten f) g)) T = (β f) g
  --> ⊢ (s.Γ2 (sym2 n σ (fun p q => (if p = q then 0.5 else 1) * (ξ p q + σ * ξ q p) / 2) b)) T = tr β n n ξ b b
  rw [tr, sum_tri]
  --> ⊢ … = ∑ p ∈ range n, ∑ q ∈ range (p + 1), (if p = q then 0.5 else 1) * (ξ p q * (β (b p)) (b q) + ξ q p * (β (b q)) (b p))
  simp only [sym2, map_sum, LinearMap.sum_apply, lc_l, map_add, map_smul, LinearMap.add_apply, LinearMap.smul_apply, e, smul_eq_mul]
  --> ⊢ ∑ x ∈ range n, ∑ x_1 ∈ range (x + 1), (if x = x_1 then 0.5 else 1) * (ξ x x_1 + σ * ξ x_1 x) / 2 * ((β (b x)) (b x_1) + σ * (β (b x_1)) (b x)) = …
  refine sum_lt fun p _ => sum_lt fun q _ => ?_
  --> p : ℕ;  x✝¹ : p < n;  q : ℕ;  x✝ : q < p + 1
  --> ⊢ (if p = q then 0.5 else 1) * (ξ p q + σ * ξ q p) / 2 * ((β (b p)) (b q) + σ * (β (b q)) (b p)) = …
  rw [← sy, sy (b p) (b q)]; /-> ⊢ … * ((β (b p)) (b q) + (β (b p)) (b q)) = (if p = q then 0.5 else 1) * (ξ p q * (β (b p)) (b q) + ξ q p * (σ * (β (b p)) (b q))) -/ ring

theorem tr_flip (β : Bi V) {σ : ℝ} (sy : ∀ f g, β g f = σ * β f g) (n m M u v) :
    tr β n m M u v = σ * tr β m n (fun a b => M b a) v u := by
  simp only [tr, mul_sum]; sum_perm [1, 0]; sum_in; rw [sy]; /-> a✝¹ : x✝¹ ∈ range m;  a✝ : x✝ ∈ range n  ⊢ M x✝ x✝¹ * (σ * (β (v x✝¹)) (u x✝)) = σ * (M x✝ x✝¹ * (β (v x✝¹)) (u x✝)) -/ ring

theorem tr_subl (β : Bi V) (n m M) (u u' v : ℕ → V) : tr β n m M (fun p => u p - u' p) v = tr β n m M u v - tr β n m M u' v := by
  simp only [tr, map_sub, LinearMap.sub_apply, mul_sub, sum_sub_distrib]
theorem tr_subr (β : Bi V) (n m M) (u u' v : ℕ → V) : tr β n m M v (fun p => u p - u' p) = tr β n m M v u - tr β n m M v u' := by
  simp only [tr, map_sub, mul_sub, sum_sub_distrib]

theorem quad_frob {n : ℕ} {M D : ℕ → ℕ → ℝ} {e : ℝ} (he : 0 ≤ e) (h : ∑ i ∈ range n, ∑ j ∈ range n, (M i j - D i j) ^ 2 ≤ e ^ 2) (c : ℕ → ℝ) :
    quad n M c ≤ bil n n (fun i j => D i j + if i = j then e else 0) c c := by
  have a := (quad_sq_le (n := n) (A := fun i j => M i j - D i j) c).trans (mul_le_mul_of_nonneg_right h (sq_nonneg _))
  --> a : quad n (fun i j => M i j - D i j) c ^ 2 ≤ e ^ 2 * (∑ i ∈ range n, c i ^ 2) ^ 2
  rw [← mul_pow, quad_sub] at a
  --> a : (quad n M c - quad n D c) ^ 2 ≤ (e * ∑ i ∈ range n, c i ^ 2) ^ 2
  have b := (abs_le_of_sq_le_sq' a (by positivity)).2
  --> b : quad n M c - quad n D c ≤ e * ∑ i ∈ range n, c i ^ 2
  have : bil n n (fun i j => D i j + if i = j then e else 0) c c = quad n (fun i j => D i j + if i = j then e else 0) c := by
    unfold bil quad; /-> ⊢ ∑ a ∈ range n, ∑ b ∈ range n, … a b * (c a * c b) = ∑ i ∈ range n, ∑ j ∈ range n, c i * … i j * c j -/ sums []
  rw [this, quad_add, quad_diagonal, ← mul_sum]; /-> ⊢ quad n M c ≤ quad n D c + e * ∑ i ∈ range n, c i ^ 2 -/ linarith

end G
end
end

-- Module SiteC
def SiteC.Facts : Prop :=
  (((Numerics.«sb_C») ≤ (Numerics.«se_C»)) ∧ (∀ «A» : ℕ, «A» < (Numerics.«sN_C») → (((Numerics.«sA_C» «A») < (6 : ℕ)) ∧ ((((Numerics.«so_C» «A») + (Numerics.«sb_C»)) ≤ (Numerics.«nB»)) ∧ ((0 : ℝ) ≤ (Numerics.«sMe_C» «A»)))))) ∧
  (∀ «A» : ℕ, «A» < (Numerics.«sN_C») → (∀ … (the rest restates the numerics in Lean)
section
open Finset U QM Real G L
noncomputable section
set_option maxHeartbeats 400000
namespace S_C
open Numerics hiding erf

variable (A : ℕ)
def pb (a : ℕ) : V := binv (so_C A + a) • bf (so_C A + a)
def S (k : ℕ) : V := lb (sU_C A k)
def d (p : ℕ) : V := lb fun b => dco_C A b p
def x (w p : ℕ) : V := lb (xco_C A w p)
def Xi (I : ℕ) := sym2 sb_C (sg_C I) (xz_C A I) (pb A)
def Ai (I : ℕ) := ∑ i ∈ range sm_C, lc sm_C (sF_C A I i) fun j => ten (S A i) (S A j)

theorem sg_or (I : ℕ) : sg_C I = 1 ∨ sg_C I = -1 := by unfold sg_C; /-> ⊢ (if I < sk0_C then 1 else -1) = 1 ∨ (if I < sk0_C then 1 else -1) = -1 -/ split_ifs <;> simp
theorem x_eq (w : ℕ) : x A w = fun p => d A p - lc sm_C (sK_C A w p) (S A) := by
  ext1 p; unfold S; rw [lc_lc, d, ← lc_sub]; /-> p : ℕ  ⊢ x A w p = lc nB (fun i => dco_C A i p - ∑ p_1 ∈ range sm_C, sK_C A w p p_1 * sU_C A p_1 i) bf -/ rfl

variable {A} (hB : Bas.Facts) (hZ : Baz.Facts) (h : SiteC.Facts) (hA : A < sN_C)
include hB h hA

theorem orth : CAR.Orth ov sm_C (S A) := by
  have := orbitals_of_gramSchmidt (M := nB) (n := sm_C) (b := fun a => ev (bf a)) (U := sU_C A) (fun _ _ => trial_ev _) SG (sS_C A) (sWg_C A)
    (fun p hp q hq => by rw [SG_eq hB (by omega) hq, ov_eq]) (fun j _ i _ => by rw [sWg_C]; rfl) (fun i p => by rw [sU_C]) (h.2.2.2.2.1 A hA)
  --> this : Orbitals sm_C (combine nB (fun a => ev (bf a)) (sU_C A))
  intro i j
  --> i j : Fin sm_C  ⊢ (ov (S A ↑i)) (S A ↑j) = if i = j then 1 else 0
  simpa only [ov_eq, S, ev_lc, combine, Fin.val_inj] using this.overlap i i.2 j j.2

include hZ in
theorem part1 (u) : 2 * ∑ I ∈ range sk_C, bu u (Xi A I) (Ai A I) -
    tr (bu u) sk_C sk_C (fun I J => sMd_C A I J + if I = J then sMe_C A else 0) (Ai A) (Ai A) ≤
      ∫ y, θ (sA_C A) y * (vsr ‖y 0 - y 1‖ * ev u y ^ 2) := by
  obtain ⟨⟨-, h1⟩, h2, h3, h4, -⟩ := h
  --> h1 : ∀ A < sN_C, sA_C A < 6 ∧ so_C A + sb_C ≤ nB ∧ 0 ≤ sMe_C A
  --> h2 : ∀ A < sN_C, ∀ a < sb_C, ∀ b < sb_C, ∀ B < 6, ∀ k < 3, okq (sPP_C A a b B k) (bx (so_C A + a) k) (bx (so_C A + b) k) = 1 ∧ pl (sPP_C A a b B k) = DV B k - DV (sA_C A) k ∧ 0 < hp (sPP_C A a b B k) + 2 * wg 0
  --> h3 : ∀ p < sb_C, ∀ q < p + 1, trp (p * (p + 1) / 2 + q) = p ∧ trq (p * (p + 1) / 2 + q) = q
  --> h4 : ∀ A < sN_C, Merr_C A ≤ sMe_C A ^ 2
  obtain ⟨a1, a2, a3⟩ := h1 A hA
  --> a1 : sA_C A < 6;  a2 : so_C A + sb_C ≤ nB;  a3 : 0 ≤ sMe_C A
  let T (k u v B j : ℕ) := (if k = 0 then exp (2 * (BV B - BV (sA_C A))) * wc j else 1) * two (sP_C A B k u) (sP_C A B k v) (wg j)
  let W0 (u v : ℕ) := ∑ B ∈ range 6, ∑ j ∈ range nW, T 0 (s3_C u 0) (s3_C v 0) B j * T 1 (s3_C u 1) (s3_C v 1) B j * T 2 (s3_C u 2) (s3_C v 2) B j
  let W (p r q s : ℕ) := W0 (sid_C p r) (sid_C q s)
  have pr {a b} (ha : a < sb_C) (hb : b < sb_C) (B) (hB' : B < 6) (y) : S3 (sPP_C A a b B) y =
      ev (pb A a) y * ev (pb A b) y * ∏ k : Fin 3, exp ((DV B k - DV (sA_C A) k) * y k) := by
    have := h2 A hA a ha b hb B hB'
    --> this : ∀ k < 3, okq (sPP_C A a b B k) (bx (so_C A + a) k) (bx (so_C A + b) k) = 1 ∧ pl (sPP_C A a b B k) = DV B k - DV (sA_C A) k ∧ 0 < hp (sPP_C A a b B k) + 2 * wg 0
    rw [pb, pb, ev_smul, ev_smul, ev_bf hB (by omega), ev_bf hB (by omega)]
    --> ⊢ S3 (sPP_C A a b B) y = binv (so_C A + a) * S3 (bx (so_C A + a)) y * (binv (so_C A + b) * S3 (bx (so_C A + b)) y) * …
    simp only [S3, binv, Finset.prod_range, ← prod_mul_distrib]
    --> ⊢ ∏ x, H (sPP_C A a b B ↑x) (y.ofLp x) = ∏ x, 1 / fn (pI (bx (so_C A + a) ↑x)) * H (bx (so_C A + a) ↑x) (y.ofLp x) * (1 / fn (pI (bx (so_C A + b) ↑x)) * H (bx (so_C A + b) ↑x) (y.ofLp x)) * rexp ((DV B ↑x - DV (sA_C A) ↑x) * y.ofLp x)
    exact prod_congr rfl fun k _ => by rw [(okq_H (this k k.2).1).2, (this k k.2).2.1]
  have gd {a b} (ha : a < sb_C) (hb : b < sb_C) (B) (hB' : B < 6) (j) (hj : j < nW) (k) (hk : k < 3) : Good (sPP_C A a b B k) (wg j) := by
    have := h2 A hA a ha b hb B hB' k hk
    --> this : okq (sPP_C A a b B k) (bx (so_C A + a) k) (bx (so_C A + b) k) = 1 ∧ pl (sPP_C A a b B k) = DV B k - DV (sA_C A) k ∧ 0 < hp (sPP_C A a b B k) + 2 * wg 0
    exact ⟨(okq_H this.1).1, by linarith [this.2.2, hZ.2.1.2 j hj]⟩
  let M (I J : ℕ) := 2 * (1 + sg_C I * sg_C J) * half sb_C (sg_C J) W (xz_C A I) (xz_C A J)
  have b := G.bazley hZ a1 (n := sk_C) (X := Xi A) (M := M) (fun I _ J _ => (sym2_int (W := W) (fun p hp q hq r hr s hs =>
    baz_int (sA_C A) (pr hp hr) (pr hq hs) (gd hp hr) (gd hq hs) (sum_lt fun B _ => sum_lt fun j _ => by simp [T, sPP_C]; /-> I : ℕ;  x✝³ : I < sk_C;  J : ℕ;  x✝² : J < sk_C;  p : ℕ;  hp : p < sb_C;  q : ℕ;  hq : q < sb_C;  r : ℕ;  hr : r < sb_C;  s : ℕ;  hs : s < sb_C;  B : ℕ;  x✝¹ : B < 6;  j : ℕ;  x✝ : j < nW  ⊢ (long) -/ ring))
    (sg_or I) (sg_or J) _ _).congr (fun _ => rfl) (by simp only [M]; ring)) (fun I => ov (Ai A I) u) u
  --> b : (2 * ∑ I ∈ range sk_C, (ov (Ai A I)) u * (ov (Xi A I)) u - quad sk_C M fun I => (ov (Ai A I)) u) ≤ ∫ (y : Config 2), θ (sA_C A) y * (vsr ‖y 0 - y 1‖ * ev u y ^ 2)
  have f := quad_frob (n := sk_C) (M := M) (D := sMd_C A) a3 (le_of_eq_of_le (by
    --> ⊢ ∑ i ∈ range sk_C, ∑ j ∈ range sk_C, (M i j - sMd_C A i j) ^ 2 = Merr_C A
    refine sum_lt fun I _ => sum_lt fun J _ => ?_
    --> I : ℕ;  x✝¹ : I < sk_C;  J : ℕ;  x✝ : J < sk_C  ⊢ (long)
    refine congrArg (fun t => (2 * (1 + sg_C I * sg_C J) * t - sMd_C A I J) ^ 2) (sum_lt fun p hp => sum_lt fun q hq => ?_)
    --> p : ℕ;  hp : p < sb_C;  q : ℕ;  hq : q < p + 1  ⊢ (long)
    beta_reduce
    rw [if_neg (show ¬p < q by omega), if_neg (show ¬p < q by omega)]
    refine congrArg _ (sum_lt fun r hr => congrArg _ (sum_lt fun s hs => ?_))
    --> r : ℕ;  hr : r < p + 1;  s : ℕ;  hs : s < r + 1  ⊢ (long)
    rw [(h3 p hp q hq).1, (h3 p hp q hq).2, (h3 r (by omega) s hs).1, (h3 r (by omega) s hs).2,
      if_neg (show ¬p < r by omega), if_neg (show ¬r < s by omega),
      show (if (if J < sk0_C then 0 else 1) = 0 then (1 : ℝ) else -1) = sg_C J by unfold sg_C; split_ifs <;> simp_all]) (h4 A hA))
    fun I => ov (Ai A I) u
  --> f : (quad sk_C M fun I => (ov (Ai A I)) u) ≤ bil sk_C sk_C (fun i j => sMd_C A i j + if i = j then sMe_C A else 0) (fun I => (ov (Ai A I)) u) fun I => (ov (Ai A I)) u
  refine le_trans (sub_le_sub (le_of_eq ?_) f) b
  --> ⊢ 2 * ∑ I ∈ range sk_C, ((bu u) (Xi A I)) (Ai A I) = 2 * ∑ I ∈ range sk_C, (ov (Ai A I)) u * (ov (Xi A I)) u
  simp only [bu_eq, mul_comm (ov (Xi A _) u)]

def β (s : St) (A I : ℕ) : Bi V := ∑ i ∈ range sm_C, ∑ j ∈ range sm_C, sF_C A I i j • s.C.Γ (S A i) (S A j)

variable (s : St)

omit hB h hA in
theorem β_eq (I f g) : β s A I f g = ∑ i ∈ range sm_C, ∑ j ∈ range sm_C, sF_C A I i j * s.C.Γ f g (S A i) (S A j) := by
  simp only [β, LinearMap.sum_apply, LinearMap.smul_apply, smul_eq_mul, s.C.Γ_comm f g]

omit hB h hA in
theorem β_sy (I f g) : β s A I g f = sg_C I * β s A I f g := by
  simp only [β_eq, mul_sum, s.C.Γ_swap g f]; sum_perm [1, 0]; sum_in
  --> a✝¹ : x✝¹ ∈ range sm_C;  a✝ : x✝ ∈ range sm_C
  --> ⊢ sF_C A I x✝ x✝¹ * (((s.C.Γ f) g) (S A x✝¹)) (S A x✝) = sg_C I * (sF_C A I x✝¹ x✝ * (((s.C.Γ f) g) (S A x✝¹)) (S A x✝))
  unfold sF_C; /-> ⊢ (sf_C A I x✝ x✝¹ + sg_C I * sf_C A I x✝¹ x✝) * (((s.C.Γ f) g) (S A x✝¹)) (S A x✝) = sg_C I * ((sf_C A I x✝¹ x✝ + sg_C I * sf_C A I x✝ x✝¹) * (((s.C.Γ f) g) (S A x✝¹)) (S A x✝)) -/ rcases sg_or I with e | e <;> rw [e] <;> ring

theorem split (I : ℕ) : s.Γ2 (Xi A I) (Ai A I) = tr (β s A I) se_C se_C (xx_C A I) (x A 0) (x A 2) +
    tr (β s A I) se_C sm_C (eta_C A I) (x A 1) (S A) + tr (β s A I) sm_C sm_C (sSS_C A I) (S A) (S A) := by
  refine (sym2_pair s _ _ _ (xp_C A I) _ _ _ (β_eq s I) (β_sy s I)).trans ?_
  --> ⊢ tr (β s A I) sb_C sb_C (xp_C A I) (pb A) (pb A) = …
  have fl := tr_flip _ (β_sy (A := A) s I)
  --> fl : ∀ (n m : ℕ) (M : ℕ → ℕ → ℝ) (u v : ℕ → ↥V), tr (β s A I) n m M u v = sg_C I * tr (β s A I) m n (fun a b => M b a) v u
  have e1 : tr (β s A I) sb_C sb_C (xp_C A I) (pb A) (pb A) = tr (β s A I) se_C se_C (xx_C A I) (d A) (d A) := by
    unfold xp_C xx_C; rw [← tr_l]; unfold xh_C
    --> ⊢ tr (β s A I) sb_C sb_C (fun p b => ∑ q ∈ range sb_C, xi_C A I p q * sX_C A q b) (fun p => lc sb_C (sX_C A p) (pb A)) (pb A) = tr (β s A I) se_C se_C (fun p q => (if p < sb_C ∧ q < sb_C then xi_C A I p q else 0) + (ze_C A I p q - sg_C I * ze_C A I q p)) (d A) (d A)
    rw [← tr_r, tr_add, tr_sub, tr_mul, ← fl, sub_self, add_zero]
    --> ⊢ (tr (β s A I) sb_C sb_C (xi_C A I) … fun p => lc sb_C (sX_C A p) (pb A)) = tr (β s A I) se_C se_C (fun p q => if p < sb_C ∧ q < sb_C then xi_C A I p q else 0) (d A) (d A)
    obtain ⟨r, hr⟩ := Nat.exists_eq_add_of_le h.1.1
    --> r : ℕ;  hr : se_C = sb_C + r
    have e (p) (hp : p < sb_C) : lc sb_C (sX_C A p) (pb A) = d A p := by
      simp only [d, lb, lc, dco_C, if_pos hp, sum_smul]; rw [sum_comm]
      --> ⊢ ∑ i ∈ range sb_C, sX_C A p i • pb A i = ∑ y ∈ range sb_C, ∑ x ∈ range nB, (if so_C A + y = x then sX_C A p y * binv (so_C A + y) else 0) • bf x
      exact sum_lt fun a ha => by have := (h.1.2 A hA).2.1; /-> a : ℕ;  ha : a < sb_C;  this : so_C A + sb_C ≤ nB  ⊢ sX_C A p a • pb A a = ∑ x ∈ range nB, (if so_C A + a = x then sX_C A p a * binv (so_C A + a) else 0) • bf x -/ simp [pb, mul_smul, show so_C A + a < nB by omega]
    simp only [tr, hr, sum_range_add, add_lt_iff_neg_left, Nat.not_lt_zero, false_and, and_false, if_false, zero_mul, sum_const_zero, add_zero]
    --> ⊢ ∑ x ∈ range sb_C, ∑ x_1 ∈ range sb_C, xi_C A I x x_1 * ((β s A I) (lc sb_C (sX_C A x) (pb A))) (lc sb_C (sX_C A x_1) (pb A)) = ∑ x ∈ range sb_C, ∑ x_1 ∈ range sb_C, (if x < sb_C ∧ x_1 < sb_C then xi_C A I x x_1 else 0) * ((β s A I) (d A x)) (d A x_1)
    exact sum_lt fun p hp => sum_lt fun q hq => by rw [if_pos ⟨hp, hq⟩, e p hp, e q hq]
  rw [e1]
  --> ⊢ tr (β s A I) se_C se_C (xx_C A I) (d A) (d A) = …
  simp only [x_eq, tr_subl, tr_subr]
  simp only [tr_r]; simp only [tr_l]
  have e2 : tr (β s A I) se_C sm_C (eta_C A I) (d A) (S A) = tr (β s A I) se_C sm_C (xo_C A I) (d A) (S A) +
      tr (β s A I) sm_C se_C (fun k p => ∑ q ∈ range se_C, sK_C A 0 q k * xx_C A I q p) (S A) (d A) := by
    unfold eta_C; /-> ⊢ tr (β s A I) se_C sm_C (fun p k => xo_C A I p k + sg_C I * …) (d A) (S A) = tr (β s A I) se_C sm_C (xo_C A I) (d A) (S A) + tr (β s A I) sm_C se_C (fun k p => ∑ q ∈ range se_C, sK_C A 0 q k * xx_C A I q p) (S A) (d A) -/ rw [tr_add, tr_mul, fl sm_C]
  rw [e2]; unfold sSS_C; rw [tr_sub]; unfold xo_C; ring

omit hB h hA in
theorem sq_eq {n : ℕ} (M : ℕ → ℕ → ℕ → ℝ) (u v : ℕ → V) : ∑ a ∈ range se_C, ∑ i ∈ range sm_C, ∑ j ∈ range sm_C,
    s.C.Γ (u a) (lc sk_C (fun I => sF_C A I i j) fun I => lc n (M I a) v) (S A i) (S A j) =
      ∑ I ∈ range sk_C, tr (β s A I) se_C n (M I) u v := by
  simp only [tr_row, β_eq, s.C.Γ2 sk_C]; /-> ⊢ ∑ x ∈ range se_C, ∑ x_1 ∈ range sm_C, ∑ x_2 ∈ range sm_C, ∑ i ∈ range sk_C, sF_C A i x_1 x_2 * (((s.C.Γ (u x)) (lc n (M i x) v)) (S A x_1)) (S A x_2) = ∑ x ∈ range sk_C, ∑ x_1 ∈ range se_C, ∑ i ∈ range sm_C, ∑ j ∈ range sm_C, sF_C A x i j * (((s.C.Γ (u x_1)) (lc n (M x x_1) v)) (S A i)) (S A j) -/ sums [3, 0, 1, 2]

omit hB h hA in
theorem lc_swap {n m k : ℕ} (c e : ℕ → ℝ) (M : ℕ → ℕ → ℕ → ℝ) (v : ℕ → V) :
    lc n c (fun a => lc m e fun I => lc k (M I a) v) = lc m e fun I => lc k (fun q => ∑ a ∈ range n, c a * M I a q) v := by
  simp only [← lc_lc]; simp only [lc, smul_sum]; sum_perm [1, 0]; sum_in; /-> a✝² : x✝² ∈ range m;  a✝¹ : x✝¹ ∈ range n;  a✝ : x✝ ∈ range k  ⊢ c x✝¹ • e x✝² • M x✝² x✝¹ x✝ • v x✝ = e x✝² • c x✝¹ • M x✝² x✝¹ x✝ • v x✝ -/ rw [smul_comm]

def FF (s : St) (A : ℕ) (M : ℕ → ℕ → ℝ) : ℝ :=
  s.C.G2 sm_C (S A) fun b l j d => ∑ J ∈ range sk_C, (∑ I ∈ range sk_C, M I J * sF_C A I b l) * sF_C A J j d

omit hB h hA in
theorem FF_eq (M : ℕ → ℕ → ℝ) : FF s A M = tr s.Γ2 sk_C sk_C M (Ai A) (Ai A) := by
  have e (I J) : s.Γ2 (Ai A I) (Ai A J) = ∑ b ∈ range sm_C, ∑ l ∈ range sm_C, sF_C A I b l * ∑ j ∈ range sm_C, ∑ d ∈ range sm_C,
      sF_C A J j d * s.C.Γ (S A b) (S A l) (S A j) (S A d) := by
    rw [Ai, map_sum, LinearMap.sum_apply]; simp only [lc_l]; /-> ⊢ ∑ x ∈ range sm_C, ∑ i ∈ range sm_C, sF_C A I x i * (s.Γ2 ((ten (S A x)) (S A i))) (Ai A J) = … -/ simp only [Ai, map_sum, lc_r, s.Γ_eq]
  simp only [FF, CAR.G2, tr, e, sum_mul, mul_sum]; sums [5, 4, 0, 1, 2, 3]

theorem sq1 : 0 ≤ tr s.C.γ se_C se_C (se3_C A 0) (x A 0) (x A 0) + ∑ I ∈ range sk_C, tr (β s A I) se_C se_C (xx_C A I) (x A 0) (x A 2)
    + (tr s.Γ2 sk_C sk_C (fun I J => ∑ α ∈ range se_C, ∑ p ∈ range se_C, tI_C A α I p * tg_C A α J p) (Ai A) (Ai A)
    + tr s.C.γ se_C se_C (se3_C A 2) (x A 2) (x A 2)) := by
  have a := s.C.square (m := sm_C) (S := S A) (n := se_C) (ε := se3_C A 0) (R := sR_C A 0) (h.2.2.2.2.2.1 A hA 0 (by omega)) (x A 0)
    fun a i j => lc sk_C (fun I => sF_C A I i j) fun I => lc se_C (xx_C A I a) (x A 2)
  rw [sq_eq] at a
  refine a.trans ?_
  gcongr 1
  --> ⊢ ∑ α ∈ range se_C, ∑ σ, inner ℝ (s.C.T sm_C (S A) σ fun i j => lc se_C (fun a => sR_C A 0 α a / 2) fun a => lc sk_C (fun I => sF_C A I i j) fun I => lc se_C (xx_C A I a) (x A 2)) (s.C.T sm_C (S A) σ fun i j => lc se_C (fun a => sR_C A 0 α a / 2) fun a => lc sk_C (fun I => sF_C A I i j) fun I => lc se_C (xx_C A I a) (x A 2)) ≤ … + …
  rw [show se3_C A 2 = fun p q => ∑ α ∈ range se_C, ∑ I ∈ range sk_C, tI_C A α I p * Nt_C A q α I from rfl, tr_sum, tr_sum, ← sum_add_distrib]
  --> ⊢ … ≤ ∑ x ∈ range se_C, (tr s.Γ2 sk_C sk_C (fun I J => ∑ p ∈ range se_C, tI_C A x I p * tg_C A x J p) (Ai A) (Ai A) + tr s.C.γ se_C se_C (fun p q => ∑ I ∈ range sk_C, tI_C A x I p * Nt_C A q x I) (S_C.x A 2) (S_C.x A 2))
  refine sum_le_sum fun α hα => ?_
  --> α : ℕ;  hα : α ∈ range se_C
  --> ⊢ … ≤ tr s.Γ2 sk_C sk_C (fun I J => ∑ p ∈ range se_C, tI_C A α I p * tg_C A α J p) (Ai A) (Ai A) + tr s.C.γ se_C se_C (fun p q => ∑ I ∈ range sk_C, tI_C A α I p * Nt_C A q α I) (x A 2) (x A 2)
  obtain ⟨z1, z2⟩ := h.2.2.2.2.2.2.1 A hA α (mem_range.1 hα)
  --> z1 : psd (sm_C + sm_C) fun i j => if i < sm_C then if j < sm_C then sLa_C A α (trin i j) else if i + sm_C = j then 2.0 else 0 else if j < sm_C then 0 else sZa_C A α (trin (i - sm_C) (j - sm_C))
  --> z2 : ∑ j ∈ range sm_C, sLa_C A α (trin j j) ≤ 1
  simp only [lc_swap (n := se_C) (m := sk_C) (M := fun I a => xx_C A I a)]
  --> ⊢ ∑ x, inner ℝ (s.C.T sm_C (S A) x fun i j => lc sk_C (fun I => sF_C A I i j) fun I => lc se_C (fun q => ∑ a ∈ range se_C, sR_C A 0 α a / 2 * xx_C A I a q) (S_C.x A 2)) (s.C.T sm_C (S A) x fun i j => lc sk_C (fun I => sF_C A I i j) fun I => lc se_C (fun q => ∑ a ∈ range se_C, sR_C A 0 α a / 2 * xx_C A I a q) (S_C.x A 2)) ≤ …
  let τ (I) := lc se_C (tI_C A α I) (x A 2)
  refine (s.C.T_le (orth hB h hA) (Λ := fun i j => sLa_C A α (trin i j)) (Z := fun i j => sZa_C A α (trin i j)) z1 z2
    fun i j => lc sk_C (fun I => sF_C A I i j) τ).trans_eq (congrArg₂ _ ?_ ?_)
  --> ⊢ ∑ i ∈ range sm_C, ∑ j ∈ range sm_C, ∑ k ∈ range sm_C, ∑ l ∈ range sm_C, (ov (lc sk_C (fun I => sF_C A I i j) τ)) (lc sk_C (fun I => sF_C A I k l) τ) * (((s.C.Γ (S A i)) (S A j)) (S A k)) (S A l) = …
  · have e (I J) : ∑ p ∈ range se_C, tI_C A α I p * tg_C A α J p = ov (τ I) (τ J) := by
      rw [lc_l]; simp only [τ, lc_r _ (n := se_C), tg_C, gE_C, eS_C, SG_lblb hB]; /-> ⊢ ∑ x ∈ range se_C, tI_C A α I x * ∑ x_1 ∈ range se_C, tI_C A α J x_1 * (ov (lb (xco_C A 2 x))) (lb (xco_C A 2 x_1)) = ∑ x ∈ range se_C, tI_C A α I x * ∑ i ∈ range se_C, tI_C A α J i * (ov (S_C.x A 2 x)) (S_C.x A 2 i) -/ rfl
    rw [← FF_eq]; simp only [e, FF, CAR.G2]; sum_in
    --> a✝³ : x✝³ ∈ range sm_C;  a✝² : x✝² ∈ range sm_C;  a✝¹ : x✝¹ ∈ range sm_C;  a✝ : x✝ ∈ range sm_C
    --> ⊢ (ov (lc sk_C (fun I => sF_C A I x✝³ x✝²) τ)) (lc sk_C (fun I => sF_C A I x✝¹ x✝) τ) * (((s.C.Γ (S A x✝³)) (S A x✝²)) (S A x✝¹)) (S A x✝) = (∑ x ∈ range sk_C, (∑ x_1 ∈ range sk_C, (ov (τ x_1)) (τ x) * sF_C A x_1 x✝³ x✝²) * sF_C A x x✝¹ x✝) * (((s.C.Γ (S A x✝³)) (S A x✝²)) (S A x✝¹)) (S A x✝)
    rw [lc_lr, tr]; congr 1; simp only [sum_mul]; /-> ⊢ ∑ a ∈ range sk_C, ∑ b ∈ range sk_C, sF_C A a x✝³ x✝² * sF_C A b x✝¹ x✝ * (ov (τ a)) (τ b) = ∑ x ∈ range sk_C, ∑ i ∈ range sk_C, (ov (τ i)) (τ x) * sF_C A i x✝³ x✝² * sF_C A x x✝¹ x✝ -/ sums [1, 0]
  · rw [← tr_l]; unfold Nt_C; rw [← tr_r]
    change _ = tr _ _ _ _ τ τ
    unfold Nal_C
    simp only [tr_sum, ← lc_lr, ← lc_mul (n := sk_C), ← lc_sub (n := sk_C), lc_lc (n := sk_C), ← lc_add (n := sk_C)]; rfl

theorem sq2 : 0 ≤ tr s.C.γ se_C se_C (se3_C A 1) (x A 1) (x A 1) + ∑ I ∈ range sk_C, tr (β s A I) se_C sm_C (eta_C A I) (x A 1) (S A)
    + ∑ α ∈ range se_C, ∑ σ, inner ℝ (s.C.T sm_C (S A) σ fun i j => lc sm_C (su_C A α i j) (S A))
      (s.C.T sm_C (S A) σ fun i j => lc sm_C (su_C A α i j) (S A)) := by
  have a := s.C.square (m := sm_C) (S := S A) (n := se_C) (ε := se3_C A 1) (R := sR_C A 1) (h.2.2.2.2.2.1 A hA 1 (by omega)) (x A 1)
    fun a i j => lc sk_C (fun I => sF_C A I i j) fun I => lc sm_C (eta_C A I a) (S A)
  rw [sq_eq] at a
  simp only [lc_swap (n := se_C) (m := sk_C) (M := fun I a => eta_C A I a)] at a
  simp only [lc_lc] at a; exact a

omit hB h hA in
theorem one_eq (γ : Bi V) : tb γ (WS_C A) = tr γ sm_C sm_C (shs_C A) (S A) (S A) - ∑ w ∈ range 3, tr γ se_C se_C (se3_C A w) (x A w) (x A w) := by
  have e (w) : tr γ se_C se_C (se3_C A w) (x A w) (x A w) = tr γ se_C nB (sl_C A w) (d A) bf -
      tr γ sm_C nB (fun k b => ∑ p ∈ range se_C, sK_C A w p k * sl_C A w p b) (S A) bf := by
    rw [← tr_l, ← tr_subl, ← x_eq]; /-> ⊢ tr γ se_C se_C (se3_C A w) (x A w) (x A w) = tr γ se_C nB (sl_C A w) (x A w) bf -/ exact tr_r γ
  unfold WS_C; rw [tb, tr_sub, ← tr_l, ← tr_l]; unfold sl1_C sl2_C
  --> ⊢ tr γ sm_C nB (fun k b => ∑ l ∈ range sm_C, shs_C A k l * sU_C A l b + ∑ w ∈ range 3, ∑ p ∈ range se_C, sK_C A w p k * sl_C A w p b) (fun p => lc nB (sU_C A p) bf) bf - tr γ se_C nB (fun p b => ∑ w ∈ range 3, sl_C A w p b) (fun p => lc nB (fun a => dco_C A a p) bf) bf = …
  rw [tr_add, ← tr_r, tr_sum, tr_sum]
  --> ⊢ (tr γ sm_C sm_C (shs_C A) (fun p => lc nB (sU_C A p) bf) fun p => lc nB (sU_C A p) bf) + ∑ i ∈ range 3, tr γ sm_C nB (fun k b => ∑ p ∈ range se_C, sK_C A i p k * sl_C A i p b) (fun p => lc nB (sU_C A p) bf) bf - ∑ i ∈ range 3, tr γ se_C nB (sl_C A i) … bf = …
  simp only [e, sum_sub_distrib]; unfold S d lb; /-> ⊢ … = (tr γ sm_C sm_C (shs_C A) (fun k => lc nB (sU_C A k) bf) fun k => lc nB (sU_C A k) bf) - (∑ x ∈ range 3, tr γ se_C nB (sl_C A x) (fun p => lc nB (fun b => dco_C A b p) bf) bf - ∑ x ∈ range 3, tr γ sm_C nB (fun k b => ∑ p ∈ range se_C, sK_C A x p k * sl_C A x p b) (fun k => lc nB (sU_C A k) bf) bf) -/ ring

include hZ in
theorem ok : SiteOK (sA_C A) (cS_C A) (WS_C A) := by
  refine ⟨fun B => 2 * ∑ I ∈ range sk_C, B (Xi A I) (Ai A I) - tr B sk_C sk_C (fun I J => sMd_C A I J + if I = J then sMe_C A else 0) (Ai A) (Ai A),
    ((Fr.sum (fun _ => Fr.one _ _) _).mul 2).sub (Fr.tr ..), part1 hB hZ h hA, fun s => ?_⟩
  --> s : St
  --> ⊢ 2 * (cS_C A + tb s.C.γ (WS_C A)) ≤ (fun B => 2 * ∑ I ∈ range sk_C, (B (Xi A I)) (Ai A I) - tr B sk_C sk_C (fun I J => sMd_C A I J + if I = J then sMe_C A else 0) (Ai A) (Ai A)) s.Γ2
  have o := orth hB h hA
  --> o : CAR.Orth ov sm_C (S A)
  have a1 := sq1 hB h hA s
  --> a1 : 0 ≤ tr s.C.γ se_C se_C (se3_C A 0) (x A 0) (x A 0) + ∑ I ∈ range sk_C, tr (β s A I) se_C se_C (xx_C A I) (x A 0) (x A 2) + (tr s.Γ2 sk_C sk_C (fun I J => ∑ α ∈ range se_C, ∑ p ∈ range se_C, tI_C A α I p * tg_C A α J p) (Ai A) (Ai A) + tr s.C.γ se_C se_C (se3_C A 2) (x A 2) (x A 2))
  have a2 := sq2 hB h hA s
  --> a2 : 0 ≤ tr s.C.γ se_C se_C (se3_C A 1) (x A 1) (x A 1) + ∑ I ∈ range sk_C, tr (β s A I) se_C sm_C (eta_C A I) (x A 1) (S A) + ∑ α ∈ range se_C, ∑ σ, inner ℝ (s.C.T sm_C (S A) σ fun i j => lc sm_C (su_C A α i j) (S A)) (s.C.T sm_C (S A) σ fun i j => lc sm_C (su_C A α i j) (S A))
  have a3 := sum_le_sum fun α (_ : α ∈ range se_C) => s.C.TS_le o (su_C A α) (sy_C A α)
  have a4 := sum_nonneg fun α (_ : α ∈ range sq_C) => add_nonneg (add_nonneg (s.C.Q_le o (sQ_C A 0 α)) (s.C.G_le o (sQ_C A 1 α) (sa0_C A α)))
    (s.C.Gt_le o (sQ_C A 2 α))
  have a5 := s.C.D_le (S := S A) (W := sW2_C A) (h.2.2.2.2.2.2.2.1 A hA)
  --> a5 : 0 ≤ s.C.G2 sm_C (S A) (sW2_C A)
  have e : s.C.G2 sm_C (S A) (fun b l j d => ∑ J ∈ range sk_C, sLf_C A J b l * sF_C A J j d) =
      ∑ I ∈ range sk_C, tr (β s A I) sm_C sm_C (sSS_C A I) (S A) (S A) - FF s A (sMt_C A) := by
    simp only [sLf_C, sub_mul, sum_sub_distrib, CAR.G2_sub]; congr 1
    --> ⊢ (s.C.G2 sm_C (S A) fun p q r s => ∑ x ∈ range sk_C, sSS_C A x p q * sF_C A x r s) = …
    rw [CAR.G2_sum]; simp only [CAR.G2, tr, β_eq, mul_sum]; /-> ⊢ ∑ α ∈ range sk_C, ∑ x ∈ range sm_C, ∑ x_1 ∈ range sm_C, ∑ x_2 ∈ range sm_C, ∑ x_3 ∈ range sm_C, sSS_C A α x x_1 * sF_C A α x_2 x_3 * (((s.C.Γ (S A x)) (S A x_1)) (S A x_2)) (S A x_3) = ∑ I ∈ range sk_C, ∑ x ∈ range sm_C, ∑ x_1 ∈ range sm_C, ∑ x_2 ∈ range sm_C, ∑ i ∈ range sm_C, sSS_C A I x x_1 * (sF_C A I x_2 i * (((s.C.Γ (S A x)) (S A x_1)) (S A x_2)) (S A i)) -/ sums []
  rw [FF_eq] at e; unfold sMt_C at e; rw [tr_add, tr_mul] at e
  --> e : … = … - (0.5 * tr s.Γ2 sk_C sk_C (fun I J => sMd_C A I J + if I = J then sMe_C A else 0) (Ai A) (Ai A) + tr s.Γ2 sk_C sk_C (fun I J => ∑ al ∈ range se_C, ∑ p ∈ range se_C, tI_C A al I p * tg_C A al J p) (Ai A) (Ai A))
  unfold sW2_C at a5
  rw [CAR.G2_sub, CAR.G2_sub, e, CAR.G2_sum, CAR.G2_sum, sum_lt (n := sq_C) fun _ _ => by rw [CAR.G2_sub, CAR.G2_add],
    sum_sub_distrib (s := range sq_C), sum_add_distrib (s := range sq_C)] at a5
  rw [one_eq]; unfold shs_C
  rw [tr_sub, tr_sum, tr_sum, sum_lt (n := sq_C) fun _ _ => by rw [tr_sub, tr_sub]]
  simp only [split hB h hA, cS_C, sum_add_distrib (s := range sk_C), sum_add_distrib (s := range sq_C), sum_sub_distrib (s := range sq_C),
    sum_add_distrib (s := range se_C), sum_range_succ _ 2, sum_range_succ _ 1, sum_range_one] at a3 a4 ⊢
  linarith

end S_C
end
end

-- Module SiteO
def SiteO.Facts : Prop :=
  (((Numerics.«sb_O») ≤ (Numerics.«se_O»)) ∧ (∀ «A» : ℕ, «A» < (Numerics.«sN_O») → (((Numerics.«sA_O» «A») < (6 : ℕ)) ∧ ((((Numerics.«so_O» «A») + (Numerics.«sb_O»)) ≤ (Numerics.«nB»)) ∧ ((0 : ℝ) ≤ (Numerics.«sMe_O» «A»)))))) ∧
  (∀ «A» : ℕ, «A» < (Numerics.«sN_O») → (∀ … (the rest restates the numerics in Lean)
section
open Finset U QM Real G L
noncomputable section
set_option maxHeartbeats 400000
namespace S_O
open Numerics hiding erf

variable (A : ℕ)
def pb (a : ℕ) : V := binv (so_O A + a) • bf (so_O A + a)
def S (k : ℕ) : V := lb (sU_O A k)
def d (p : ℕ) : V := lb fun b => dco_O A b p
def x (w p : ℕ) : V := lb (xco_O A w p)
def Xi (I : ℕ) := sym2 sb_O (sg_O I) (xz_O A I) (pb A)
def Ai (I : ℕ) := ∑ i ∈ range sm_O, lc sm_O (sF_O A I i) fun j => ten (S A i) (S A j)

theorem sg_or (I : ℕ) : sg_O I = 1 ∨ sg_O I = -1 := by unfold sg_O; /-> ⊢ (if I < sk0_O then 1 else -1) = 1 ∨ (if I < sk0_O then 1 else -1) = -1 -/ split_ifs <;> simp
theorem x_eq (w : ℕ) : x A w = fun p => d A p - lc sm_O (sK_O A w p) (S A) := by
  ext1 p; unfold S; rw [lc_lc, d, ← lc_sub]; /-> p : ℕ  ⊢ x A w p = lc nB (fun i => dco_O A i p - ∑ p_1 ∈ range sm_O, sK_O A w p p_1 * sU_O A p_1 i) bf -/ rfl

variable {A} (hB : Bas.Facts) (hZ : Baz.Facts) (h : SiteO.Facts) (hA : A < sN_O)
include hB h hA

theorem orth : CAR.Orth ov sm_O (S A) := by
  have := orbitals_of_gramSchmidt (M := nB) (n := sm_O) (b := fun a => ev (bf a)) (U := sU_O A) (fun _ _ => trial_ev _) SG (sS_O A) (sWg_O A)
    (fun p hp q hq => by rw [SG_eq hB (by omega) hq, ov_eq]) (fun j _ i _ => by rw [sWg_O]; rfl) (fun i p => by rw [sU_O]) (h.2.2.2.2.1 A hA)
  --> this : Orbitals sm_O (combine nB (fun a => ev (bf a)) (sU_O A))
  intro i j
  --> i j : Fin sm_O  ⊢ (ov (S A ↑i)) (S A ↑j) = if i = j then 1 else 0
  simpa only [ov_eq, S, ev_lc, combine, Fin.val_inj] using this.overlap i i.2 j j.2

include hZ in
theorem part1 (u) : 2 * ∑ I ∈ range sk_O, bu u (Xi A I) (Ai A I) -
    tr (bu u) sk_O sk_O (fun I J => sMd_O A I J + if I = J then sMe_O A else 0) (Ai A) (Ai A) ≤
      ∫ y, θ (sA_O A) y * (vsr ‖y 0 - y 1‖ * ev u y ^ 2) := by
  obtain ⟨⟨-, h1⟩, h2, h3, h4, -⟩ := h
  --> h1 : ∀ A < sN_O, sA_O A < 6 ∧ so_O A + sb_O ≤ nB ∧ 0 ≤ sMe_O A
  --> h2 : ∀ A < sN_O, ∀ a < sb_O, ∀ b < sb_O, ∀ B < 6, ∀ k < 3, okq (sPP_O A a b B k) (bx (so_O A + a) k) (bx (so_O A + b) k) = 1 ∧ pl (sPP_O A a b B k) = DV B k - DV (sA_O A) k ∧ 0 < hp (sPP_O A a b B k) + 2 * wg 0
  --> h3 : ∀ p < sb_O, ∀ q < p + 1, trp (p * (p + 1) / 2 + q) = p ∧ trq (p * (p + 1) / 2 + q) = q
  --> h4 : ∀ A < sN_O, Merr_O A ≤ sMe_O A ^ 2
  obtain ⟨a1, a2, a3⟩ := h1 A hA
  --> a1 : sA_O A < 6;  a2 : so_O A + sb_O ≤ nB;  a3 : 0 ≤ sMe_O A
  let T (k u v B j : ℕ) := (if k = 0 then exp (2 * (BV B - BV (sA_O A))) * wc j else 1) * two (sP_O A B k u) (sP_O A B k v) (wg j)
  let W0 (u v : ℕ) := ∑ B ∈ range 6, ∑ j ∈ range nW, T 0 (s3_O u 0) (s3_O v 0) B j * T 1 (s3_O u 1) (s3_O v 1) B j * T 2 (s3_O u 2) (s3_O v 2) B j
  let W (p r q s : ℕ) := W0 (sid_O p r) (sid_O q s)
  have pr {a b} (ha : a < sb_O) (hb : b < sb_O) (B) (hB' : B < 6) (y) : S3 (sPP_O A a b B) y =
      ev (pb A a) y * ev (pb A b) y * ∏ k : Fin 3, exp ((DV B k - DV (sA_O A) k) * y k) := by
    have := h2 A hA a ha b hb B hB'
    --> this : ∀ k < 3, okq (sPP_O A a b B k) (bx (so_O A + a) k) (bx (so_O A + b) k) = 1 ∧ pl (sPP_O A a b B k) = DV B k - DV (sA_O A) k ∧ 0 < hp (sPP_O A a b B k) + 2 * wg 0
    rw [pb, pb, ev_smul, ev_smul, ev_bf hB (by omega), ev_bf hB (by omega)]
    --> ⊢ S3 (sPP_O A a b B) y = binv (so_O A + a) * S3 (bx (so_O A + a)) y * (binv (so_O A + b) * S3 (bx (so_O A + b)) y) * …
    simp only [S3, binv, Finset.prod_range, ← prod_mul_distrib]
    --> ⊢ ∏ x, H (sPP_O A a b B ↑x) (y.ofLp x) = ∏ x, 1 / fn (pI (bx (so_O A + a) ↑x)) * H (bx (so_O A + a) ↑x) (y.ofLp x) * (1 / fn (pI (bx (so_O A + b) ↑x)) * H (bx (so_O A + b) ↑x) (y.ofLp x)) * rexp ((DV B ↑x - DV (sA_O A) ↑x) * y.ofLp x)
    exact prod_congr rfl fun k _ => by rw [(okq_H (this k k.2).1).2, (this k k.2).2.1]
  have gd {a b} (ha : a < sb_O) (hb : b < sb_O) (B) (hB' : B < 6) (j) (hj : j < nW) (k) (hk : k < 3) : Good (sPP_O A a b B k) (wg j) := by
    have := h2 A hA a ha b hb B hB' k hk
    --> this : okq (sPP_O A a b B k) (bx (so_O A + a) k) (bx (so_O A + b) k) = 1 ∧ pl (sPP_O A a b B k) = DV B k - DV (sA_O A) k ∧ 0 < hp (sPP_O A a b B k) + 2 * wg 0
    exact ⟨(okq_H this.1).1, by linarith [this.2.2, hZ.2.1.2 j hj]⟩
  let M (I J : ℕ) := 2 * (1 + sg_O I * sg_O J) * half sb_O (sg_O J) W (xz_O A I) (xz_O A J)
  have b := G.bazley hZ a1 (n := sk_O) (X := Xi A) (M := M) (fun I _ J _ => (sym2_int (W := W) (fun p hp q hq r hr s hs =>
    baz_int (sA_O A) (pr hp hr) (pr hq hs) (gd hp hr) (gd hq hs) (sum_lt fun B _ => sum_lt fun j _ => by simp [T, sPP_O]; /-> I : ℕ;  x✝³ : I < sk_O;  J : ℕ;  x✝² : J < sk_O;  p : ℕ;  hp : p < sb_O;  q : ℕ;  hq : q < sb_O;  r : ℕ;  hr : r < sb_O;  s : ℕ;  hs : s < sb_O;  B : ℕ;  x✝¹ : B < 6;  j : ℕ;  x✝ : j < nW  ⊢ (long) -/ ring))
    (sg_or I) (sg_or J) _ _).congr (fun _ => rfl) (by simp only [M]; ring)) (fun I => ov (Ai A I) u) u
  --> b : (2 * ∑ I ∈ range sk_O, (ov (Ai A I)) u * (ov (Xi A I)) u - quad sk_O M fun I => (ov (Ai A I)) u) ≤ ∫ (y : Config 2), θ (sA_O A) y * (vsr ‖y 0 - y 1‖ * ev u y ^ 2)
  have f := quad_frob (n := sk_O) (M := M) (D := sMd_O A) a3 (le_of_eq_of_le (by
    --> ⊢ ∑ i ∈ range sk_O, ∑ j ∈ range sk_O, (M i j - sMd_O A i j) ^ 2 = Merr_O A
    refine sum_lt fun I _ => sum_lt fun J _ => ?_
    --> I : ℕ;  x✝¹ : I < sk_O;  J : ℕ;  x✝ : J < sk_O  ⊢ (long)
    refine congrArg (fun t => (2 * (1 + sg_O I * sg_O J) * t - sMd_O A I J) ^ 2) (sum_lt fun p hp => sum_lt fun q hq => ?_)
    --> p : ℕ;  hp : p < sb_O;  q : ℕ;  hq : q < p + 1  ⊢ (long)
    beta_reduce
    rw [if_neg (show ¬p < q by omega), if_neg (show ¬p < q by omega)]
    refine congrArg _ (sum_lt fun r hr => congrArg _ (sum_lt fun s hs => ?_))
    --> r : ℕ;  hr : r < p + 1;  s : ℕ;  hs : s < r + 1  ⊢ (long)
    rw [(h3 p hp q hq).1, (h3 p hp q hq).2, (h3 r (by omega) s hs).1, (h3 r (by omega) s hs).2,
      if_neg (show ¬p < r by omega), if_neg (show ¬r < s by omega),
      show (if (if J < sk0_O then 0 else 1) = 0 then (1 : ℝ) else -1) = sg_O J by unfold sg_O; split_ifs <;> simp_all]) (h4 A hA))
    fun I => ov (Ai A I) u
  --> f : (quad sk_O M fun I => (ov (Ai A I)) u) ≤ bil sk_O sk_O (fun i j => sMd_O A i j + if i = j then sMe_O A else 0) (fun I => (ov (Ai A I)) u) fun I => (ov (Ai A I)) u
  refine le_trans (sub_le_sub (le_of_eq ?_) f) b
  --> ⊢ 2 * ∑ I ∈ range sk_O, ((bu u) (Xi A I)) (Ai A I) = 2 * ∑ I ∈ range sk_O, (ov (Ai A I)) u * (ov (Xi A I)) u
  simp only [bu_eq, mul_comm (ov (Xi A _) u)]

def β (s : St) (A I : ℕ) : Bi V := ∑ i ∈ range sm_O, ∑ j ∈ range sm_O, sF_O A I i j • s.C.Γ (S A i) (S A j)

variable (s : St)

omit hB h hA in
theorem β_eq (I f g) : β s A I f g = ∑ i ∈ range sm_O, ∑ j ∈ range sm_O, sF_O A I i j * s.C.Γ f g (S A i) (S A j) := by
  simp only [β, LinearMap.sum_apply, LinearMap.smul_apply, smul_eq_mul, s.C.Γ_comm f g]

omit hB h hA in
theorem β_sy (I f g) : β s A I g f = sg_O I * β s A I f g := by
  simp only [β_eq, mul_sum, s.C.Γ_swap g f]; sum_perm [1, 0]; sum_in
  --> a✝¹ : x✝¹ ∈ range sm_O;  a✝ : x✝ ∈ range sm_O
  --> ⊢ sF_O A I x✝ x✝¹ * (((s.C.Γ f) g) (S A x✝¹)) (S A x✝) = sg_O I * (sF_O A I x✝¹ x✝ * (((s.C.Γ f) g) (S A x✝¹)) (S A x✝))
  unfold sF_O; /-> ⊢ (sf_O A I x✝ x✝¹ + sg_O I * sf_O A I x✝¹ x✝) * (((s.C.Γ f) g) (S A x✝¹)) (S A x✝) = sg_O I * ((sf_O A I x✝¹ x✝ + sg_O I * sf_O A I x✝ x✝¹) * (((s.C.Γ f) g) (S A x✝¹)) (S A x✝)) -/ rcases sg_or I with e | e <;> rw [e] <;> ring

theorem split (I : ℕ) : s.Γ2 (Xi A I) (Ai A I) = tr (β s A I) se_O se_O (xx_O A I) (x A 0) (x A 2) +
    tr (β s A I) se_O sm_O (eta_O A I) (x A 1) (S A) + tr (β s A I) sm_O sm_O (sSS_O A I) (S A) (S A) := by
  refine (sym2_pair s _ _ _ (xp_O A I) _ _ _ (β_eq s I) (β_sy s I)).trans ?_
  --> ⊢ tr (β s A I) sb_O sb_O (xp_O A I) (pb A) (pb A) = …
  have fl := tr_flip _ (β_sy (A := A) s I)
  --> fl : ∀ (n m : ℕ) (M : ℕ → ℕ → ℝ) (u v : ℕ → ↥V), tr (β s A I) n m M u v = sg_O I * tr (β s A I) m n (fun a b => M b a) v u
  have e1 : tr (β s A I) sb_O sb_O (xp_O A I) (pb A) (pb A) = tr (β s A I) se_O se_O (xx_O A I) (d A) (d A) := by
    unfold xp_O xx_O; rw [← tr_l]; unfold xh_O
    --> ⊢ tr (β s A I) sb_O sb_O (fun p b => ∑ q ∈ range sb_O, xi_O A I p q * sX_O A q b) (fun p => lc sb_O (sX_O A p) (pb A)) (pb A) = tr (β s A I) se_O se_O (fun p q => (if p < sb_O ∧ q < sb_O then xi_O A I p q else 0) + (ze_O A I p q - sg_O I * ze_O A I q p)) (d A) (d A)
    rw [← tr_r, tr_add, tr_sub, tr_mul, ← fl, sub_self, add_zero]
    --> ⊢ (tr (β s A I) sb_O sb_O (xi_O A I) … fun p => lc sb_O (sX_O A p) (pb A)) = tr (β s A I) se_O se_O (fun p q => if p < sb_O ∧ q < sb_O then xi_O A I p q else 0) (d A) (d A)
    obtain ⟨r, hr⟩ := Nat.exists_eq_add_of_le h.1.1
    --> r : ℕ;  hr : se_O = sb_O + r
    have e (p) (hp : p < sb_O) : lc sb_O (sX_O A p) (pb A) = d A p := by
      simp only [d, lb, lc, dco_O, if_pos hp, sum_smul]; rw [sum_comm]
      --> ⊢ ∑ i ∈ range sb_O, sX_O A p i • pb A i = ∑ y ∈ range sb_O, ∑ x ∈ range nB, (if so_O A + y = x then sX_O A p y * binv (so_O A + y) else 0) • bf x
      exact sum_lt fun a ha => by have := (h.1.2 A hA).2.1; /-> a : ℕ;  ha : a < sb_O;  this : so_O A + sb_O ≤ nB  ⊢ sX_O A p a • pb A a = ∑ x ∈ range nB, (if so_O A + a = x then sX_O A p a * binv (so_O A + a) else 0) • bf x -/ simp [pb, mul_smul, show so_O A + a < nB by omega]
    simp only [tr, hr, sum_range_add, add_lt_iff_neg_left, Nat.not_lt_zero, false_and, and_false, if_false, zero_mul, sum_const_zero, add_zero]
    --> ⊢ ∑ x ∈ range sb_O, ∑ x_1 ∈ range sb_O, xi_O A I x x_1 * ((β s A I) (lc sb_O (sX_O A x) (pb A))) (lc sb_O (sX_O A x_1) (pb A)) = ∑ x ∈ range sb_O, ∑ x_1 ∈ range sb_O, (if x < sb_O ∧ x_1 < sb_O then xi_O A I x x_1 else 0) * ((β s A I) (d A x)) (d A x_1)
    exact sum_lt fun p hp => sum_lt fun q hq => by rw [if_pos ⟨hp, hq⟩, e p hp, e q hq]
  rw [e1]
  --> ⊢ tr (β s A I) se_O se_O (xx_O A I) (d A) (d A) = …
  simp only [x_eq, tr_subl, tr_subr]
  simp only [tr_r]; simp only [tr_l]
  have e2 : tr (β s A I) se_O sm_O (eta_O A I) (d A) (S A) = tr (β s A I) se_O sm_O (xo_O A I) (d A) (S A) +
      tr (β s A I) sm_O se_O (fun k p => ∑ q ∈ range se_O, sK_O A 0 q k * xx_O A I q p) (S A) (d A) := by
    unfold eta_O; /-> ⊢ tr (β s A I) se_O sm_O (fun p k => xo_O A I p k + sg_O I * …) (d A) (S A) = tr (β s A I) se_O sm_O (xo_O A I) (d A) (S A) + tr (β s A I) sm_O se_O (fun k p => ∑ q ∈ range se_O, sK_O A 0 q k * xx_O A I q p) (S A) (d A) -/ rw [tr_add, tr_mul, fl sm_O]
  rw [e2]; unfold sSS_O; rw [tr_sub]; unfold xo_O; ring

omit hB h hA in
theorem sq_eq {n : ℕ} (M : ℕ → ℕ → ℕ → ℝ) (u v : ℕ → V) : ∑ a ∈ range se_O, ∑ i ∈ range sm_O, ∑ j ∈ range sm_O,
    s.C.Γ (u a) (lc sk_O (fun I => sF_O A I i j) fun I => lc n (M I a) v) (S A i) (S A j) =
      ∑ I ∈ range sk_O, tr (β s A I) se_O n (M I) u v := by
  simp only [tr_row, β_eq, s.C.Γ2 sk_O]; /-> ⊢ ∑ x ∈ range se_O, ∑ x_1 ∈ range sm_O, ∑ x_2 ∈ range sm_O, ∑ i ∈ range sk_O, sF_O A i x_1 x_2 * (((s.C.Γ (u x)) (lc n (M i x) v)) (S A x_1)) (S A x_2) = ∑ x ∈ range sk_O, ∑ x_1 ∈ range se_O, ∑ i ∈ range sm_O, ∑ j ∈ range sm_O, sF_O A x i j * (((s.C.Γ (u x_1)) (lc n (M x x_1) v)) (S A i)) (S A j) -/ sums [3, 0, 1, 2]

omit hB h hA in
theorem lc_swap {n m k : ℕ} (c e : ℕ → ℝ) (M : ℕ → ℕ → ℕ → ℝ) (v : ℕ → V) :
    lc n c (fun a => lc m e fun I => lc k (M I a) v) = lc m e fun I => lc k (fun q => ∑ a ∈ range n, c a * M I a q) v := by
  simp only [← lc_lc]; simp only [lc, smul_sum]; sum_perm [1, 0]; sum_in; rw [smul_comm]

def FF (s : St) (A : ℕ) (M : ℕ → ℕ → ℝ) : ℝ :=
  s.C.G2 sm_O (S A) fun b l j d => ∑ J ∈ range sk_O, (∑ I ∈ range sk_O, M I J * sF_O A I b l) * sF_O A J j d

omit hB h hA in
theorem FF_eq (M : ℕ → ℕ → ℝ) : FF s A M = tr s.Γ2 sk_O sk_O M (Ai A) (Ai A) := by
  have e (I J) : s.Γ2 (Ai A I) (Ai A J) = ∑ b ∈ range sm_O, ∑ l ∈ range sm_O, sF_O A I b l * ∑ j ∈ range sm_O, ∑ d ∈ range sm_O,
      sF_O A J j d * s.C.Γ (S A b) (S A l) (S A j) (S A d) := by
    rw [Ai, map_sum, LinearMap.sum_apply]; simp only [lc_l]; /-> ⊢ ∑ x ∈ range sm_O, ∑ i ∈ range sm_O, sF_O A I x i * (s.Γ2 ((ten (S A x)) (S A i))) (Ai A J) = … -/ simp only [Ai, map_sum, lc_r, s.Γ_eq]
  simp only [FF, CAR.G2, tr, e, sum_mul, mul_sum]; sums [5, 4, 0, 1, 2, 3]

theorem sq1 : 0 ≤ tr s.C.γ se_O se_O (se3_O A 0) (x A 0) (x A 0) + ∑ I ∈ range sk_O, tr (β s A I) se_O se_O (xx_O A I) (x A 0) (x A 2)
    + (tr s.Γ2 sk_O sk_O (fun I J => ∑ α ∈ range se_O, ∑ p ∈ range se_O, tI_O A α I p * tg_O A α J p) (Ai A) (Ai A)
    + tr s.C.γ se_O se_O (se3_O A 2) (x A 2) (x A 2)) := by
  have a := s.C.square (m := sm_O) (S := S A) (n := se_O) (ε := se3_O A 0) (R := sR_O A 0) (h.2.2.2.2.2.1 A hA 0 (by omega)) (x A 0)
    fun a i j => lc sk_O (fun I => sF_O A I i j) fun I => lc se_O (xx_O A I a) (x A 2)
  rw [sq_eq] at a
  refine a.trans ?_
  gcongr 1
  --> ⊢ ∑ α ∈ range se_O, ∑ σ, inner ℝ (s.C.T sm_O (S A) σ fun i j => lc se_O (fun a => sR_O A 0 α a / 2) fun a => lc sk_O (fun I => sF_O A I i j) fun I => lc se_O (xx_O A I a) (x A 2)) (s.C.T sm_O (S A) σ fun i j => lc se_O (fun a => sR_O A 0 α a / 2) fun a => lc sk_O (fun I => sF_O A I i j) fun I => lc se_O (xx_O A I a) (x A 2)) ≤ … + …
  rw [show se3_O A 2 = fun p q => ∑ α ∈ range se_O, ∑ I ∈ range sk_O, tI_O A α I p * Nt_O A q α I from rfl, tr_sum, tr_sum, ← sum_add_distrib]
  --> ⊢ … ≤ ∑ x ∈ range se_O, (tr s.Γ2 sk_O sk_O (fun I J => ∑ p ∈ range se_O, tI_O A x I p * tg_O A x J p) (Ai A) (Ai A) + tr s.C.γ se_O se_O (fun p q => ∑ I ∈ range sk_O, tI_O A x I p * Nt_O A q x I) (S_O.x A 2) (S_O.x A 2))
  refine sum_le_sum fun α hα => ?_
  --> α : ℕ;  hα : α ∈ range se_O
  --> ⊢ … ≤ tr s.Γ2 sk_O sk_O (fun I J => ∑ p ∈ range se_O, tI_O A α I p * tg_O A α J p) (Ai A) (Ai A) + tr s.C.γ se_O se_O (fun p q => ∑ I ∈ range sk_O, tI_O A α I p * Nt_O A q α I) (x A 2) (x A 2)
  obtain ⟨z1, z2⟩ := h.2.2.2.2.2.2.1 A hA α (mem_range.1 hα)
  --> z1 : psd (sm_O + sm_O) fun i j => if i < sm_O then if j < sm_O then sLa_O A α (trin i j) else if i + sm_O = j then 2.0 else 0 else if j < sm_O then 0 else sZa_O A α (trin (i - sm_O) (j - sm_O))
  --> z2 : ∑ j ∈ range sm_O, sLa_O A α (trin j j) ≤ 1
  simp only [lc_swap (n := se_O) (m := sk_O) (M := fun I a => xx_O A I a)]
  --> ⊢ ∑ x, inner ℝ (s.C.T sm_O (S A) x fun i j => lc sk_O (fun I => sF_O A I i j) fun I => lc se_O (fun q => ∑ a ∈ range se_O, sR_O A 0 α a / 2 * xx_O A I a q) (S_O.x A 2)) (s.C.T sm_O (S A) x fun i j => lc sk_O (fun I => sF_O A I i j) fun I => lc se_O (fun q => ∑ a ∈ range se_O, sR_O A 0 α a / 2 * xx_O A I a q) (S_O.x A 2)) ≤ …
  let τ (I) := lc se_O (tI_O A α I) (x A 2)
  refine (s.C.T_le (orth hB h hA) (Λ := fun i j => sLa_O A α (trin i j)) (Z := fun i j => sZa_O A α (trin i j)) z1 z2
    fun i j => lc sk_O (fun I => sF_O A I i j) τ).trans_eq (congrArg₂ _ ?_ ?_)
  --> ⊢ ∑ i ∈ range sm_O, ∑ j ∈ range sm_O, ∑ k ∈ range sm_O, ∑ l ∈ range sm_O, (ov (lc sk_O (fun I => sF_O A I i j) τ)) (lc sk_O (fun I => sF_O A I k l) τ) * (((s.C.Γ (S A i)) (S A j)) (S A k)) (S A l) = …
  · have e (I J) : ∑ p ∈ range se_O, tI_O A α I p * tg_O A α J p = ov (τ I) (τ J) := by
      rw [lc_l]; simp only [τ, lc_r _ (n := se_O), tg_O, gE_O, eS_O, SG_lblb hB]; /-> ⊢ ∑ x ∈ range se_O, tI_O A α I x * ∑ x_1 ∈ range se_O, tI_O A α J x_1 * (ov (lb (xco_O A 2 x))) (lb (xco_O A 2 x_1)) = ∑ x ∈ range se_O, tI_O A α I x * ∑ i ∈ range se_O, tI_O A α J i * (ov (S_O.x A 2 x)) (S_O.x A 2 i) -/ rfl
    rw [← FF_eq]; simp only [e, FF, CAR.G2]; sum_in
    --> a✝³ : x✝³ ∈ range sm_O;  a✝² : x✝² ∈ range sm_O;  a✝¹ : x✝¹ ∈ range sm_O;  a✝ : x✝ ∈ range sm_O
    --> ⊢ (ov (lc sk_O (fun I => sF_O A I x✝³ x✝²) τ)) (lc sk_O (fun I => sF_O A I x✝¹ x✝) τ) * (((s.C.Γ (S A x✝³)) (S A x✝²)) (S A x✝¹)) (S A x✝) = (∑ x ∈ range sk_O, (∑ x_1 ∈ range sk_O, (ov (τ x_1)) (τ x) * sF_O A x_1 x✝³ x✝²) * sF_O A x x✝¹ x✝) * (((s.C.Γ (S A x✝³)) (S A x✝²)) (S A x✝¹)) (S A x✝)
    rw [lc_lr, tr]; congr 1; simp only [sum_mul]; /-> ⊢ ∑ a ∈ range sk_O, ∑ b ∈ range sk_O, sF_O A a x✝³ x✝² * sF_O A b x✝¹ x✝ * (ov (τ a)) (τ b) = ∑ x ∈ range sk_O, ∑ i ∈ range sk_O, (ov (τ i)) (τ x) * sF_O A i x✝³ x✝² * sF_O A x x✝¹ x✝ -/ sums [1, 0]
  · rw [← tr_l]; unfold Nt_O; rw [← tr_r]
    change _ = tr _ _ _ _ τ τ
    unfold Nal_O
    simp only [tr_sum, ← lc_lr, ← lc_mul (n := sk_O), ← lc_sub (n := sk_O), lc_lc (n := sk_O), ← lc_add (n := sk_O)]; rfl

theorem sq2 : 0 ≤ tr s.C.γ se_O se_O (se3_O A 1) (x A 1) (x A 1) + ∑ I ∈ range sk_O, tr (β s A I) se_O sm_O (eta_O A I) (x A 1) (S A)
    + ∑ α ∈ range se_O, ∑ σ, inner ℝ (s.C.T sm_O (S A) σ fun i j => lc sm_O (su_O A α i j) (S A))
      (s.C.T sm_O (S A) σ fun i j => lc sm_O (su_O A α i j) (S A)) := by
  have a := s.C.square (m := sm_O) (S := S A) (n := se_O) (ε := se3_O A 1) (R := sR_O A 1) (h.2.2.2.2.2.1 A hA 1 (by omega)) (x A 1)
    fun a i j => lc sk_O (fun I => sF_O A I i j) fun I => lc sm_O (eta_O A I a) (S A)
  rw [sq_eq] at a
  simp only [lc_swap (n := se_O) (m := sk_O) (M := fun I a => eta_O A I a)] at a
  simp only [lc_lc] at a; exact a

omit hB h hA in
theorem one_eq (γ : Bi V) : tb γ (WS_O A) = tr γ sm_O sm_O (shs_O A) (S A) (S A) - ∑ w ∈ range 3, tr γ se_O se_O (se3_O A w) (x A w) (x A w) := by
  have e (w) : tr γ se_O se_O (se3_O A w) (x A w) (x A w) = tr γ se_O nB (sl_O A w) (d A) bf -
      tr γ sm_O nB (fun k b => ∑ p ∈ range se_O, sK_O A w p k * sl_O A w p b) (S A) bf := by
    rw [← tr_l, ← tr_subl, ← x_eq]; /-> ⊢ tr γ se_O se_O (se3_O A w) (x A w) (x A w) = tr γ se_O nB (sl_O A w) (x A w) bf -/ exact tr_r γ
  unfold WS_O; rw [tb, tr_sub, ← tr_l, ← tr_l]; unfold sl1_O sl2_O
  --> ⊢ tr γ sm_O nB (fun k b => ∑ l ∈ range sm_O, shs_O A k l * sU_O A l b + ∑ w ∈ range 3, ∑ p ∈ range se_O, sK_O A w p k * sl_O A w p b) (fun p => lc nB (sU_O A p) bf) bf - tr γ se_O nB (fun p b => ∑ w ∈ range 3, sl_O A w p b) (fun p => lc nB (fun a => dco_O A a p) bf) bf = …
  rw [tr_add, ← tr_r, tr_sum, tr_sum]
  --> ⊢ (tr γ sm_O sm_O (shs_O A) (fun p => lc nB (sU_O A p) bf) fun p => lc nB (sU_O A p) bf) + ∑ i ∈ range 3, tr γ sm_O nB (fun k b => ∑ p ∈ range se_O, sK_O A i p k * sl_O A i p b) (fun p => lc nB (sU_O A p) bf) bf - ∑ i ∈ range 3, tr γ se_O nB (sl_O A i) … bf = …
  simp only [e, sum_sub_distrib]; unfold S d lb; /-> ⊢ … = (tr γ sm_O sm_O (shs_O A) (fun k => lc nB (sU_O A k) bf) fun k => lc nB (sU_O A k) bf) - (∑ x ∈ range 3, tr γ se_O nB (sl_O A x) (fun p => lc nB (fun b => dco_O A b p) bf) bf - ∑ x ∈ range 3, tr γ sm_O nB (fun k b => ∑ p ∈ range se_O, sK_O A x p k * sl_O A x p b) (fun k => lc nB (sU_O A k) bf) bf) -/ ring

include hZ in
theorem ok : SiteOK (sA_O A) (cS_O A) (WS_O A) := by
  refine ⟨fun B => 2 * ∑ I ∈ range sk_O, B (Xi A I) (Ai A I) - tr B sk_O sk_O (fun I J => sMd_O A I J + if I = J then sMe_O A else 0) (Ai A) (Ai A),
    ((Fr.sum (fun _ => Fr.one _ _) _).mul 2).sub (Fr.tr ..), part1 hB hZ h hA, fun s => ?_⟩
  --> s : St
  --> ⊢ 2 * (cS_O A + tb s.C.γ (WS_O A)) ≤ (fun B => 2 * ∑ I ∈ range sk_O, (B (Xi A I)) (Ai A I) - tr B sk_O sk_O (fun I J => sMd_O A I J + if I = J then sMe_O A else 0) (Ai A) (Ai A)) s.Γ2
  have o := orth hB h hA
  --> o : CAR.Orth ov sm_O (S A)
  have a1 := sq1 hB h hA s
  --> a1 : 0 ≤ tr s.C.γ se_O se_O (se3_O A 0) (x A 0) (x A 0) + ∑ I ∈ range sk_O, tr (β s A I) se_O se_O (xx_O A I) (x A 0) (x A 2) + (tr s.Γ2 sk_O sk_O (fun I J => ∑ α ∈ range se_O, ∑ p ∈ range se_O, tI_O A α I p * tg_O A α J p) (Ai A) (Ai A) + tr s.C.γ se_O se_O (se3_O A 2) (x A 2) (x A 2))
  have a2 := sq2 hB h hA s
  --> a2 : 0 ≤ tr s.C.γ se_O se_O (se3_O A 1) (x A 1) (x A 1) + ∑ I ∈ range sk_O, tr (β s A I) se_O sm_O (eta_O A I) (x A 1) (S A) + ∑ α ∈ range se_O, ∑ σ, inner ℝ (s.C.T sm_O (S A) σ fun i j => lc sm_O (su_O A α i j) (S A)) (s.C.T sm_O (S A) σ fun i j => lc sm_O (su_O A α i j) (S A))
  have a3 := sum_le_sum fun α (_ : α ∈ range se_O) => s.C.TS_le o (su_O A α) (sy_O A α)
  have a4 := sum_nonneg fun α (_ : α ∈ range sq_O) => add_nonneg (add_nonneg (s.C.Q_le o (sQ_O A 0 α)) (s.C.G_le o (sQ_O A 1 α) (sa0_O A α)))
    (s.C.Gt_le o (sQ_O A 2 α))
  have a5 := s.C.D_le (S := S A) (W := sW2_O A) (h.2.2.2.2.2.2.2.1 A hA)
  --> a5 : 0 ≤ s.C.G2 sm_O (S A) (sW2_O A)
  have e : s.C.G2 sm_O (S A) (fun b l j d => ∑ J ∈ range sk_O, sLf_O A J b l * sF_O A J j d) =
      ∑ I ∈ range sk_O, tr (β s A I) sm_O sm_O (sSS_O A I) (S A) (S A) - FF s A (sMt_O A) := by
    simp only [sLf_O, sub_mul, sum_sub_distrib, CAR.G2_sub]; congr 1
    --> ⊢ (s.C.G2 sm_O (S A) fun p q r s => ∑ x ∈ range sk_O, sSS_O A x p q * sF_O A x r s) = …
    rw [CAR.G2_sum]; simp only [CAR.G2, tr, β_eq, mul_sum]; /-> ⊢ ∑ α ∈ range sk_O, ∑ x ∈ range sm_O, ∑ x_1 ∈ range sm_O, ∑ x_2 ∈ range sm_O, ∑ x_3 ∈ range sm_O, sSS_O A α x x_1 * sF_O A α x_2 x_3 * (((s.C.Γ (S A x)) (S A x_1)) (S A x_2)) (S A x_3) = ∑ I ∈ range sk_O, ∑ x ∈ range sm_O, ∑ x_1 ∈ range sm_O, ∑ x_2 ∈ range sm_O, ∑ i ∈ range sm_O, sSS_O A I x x_1 * (sF_O A I x_2 i * (((s.C.Γ (S A x)) (S A x_1)) (S A x_2)) (S A i)) -/ sums []
  rw [FF_eq] at e; unfold sMt_O at e; rw [tr_add, tr_mul] at e
  --> e : … = … - (0.5 * tr s.Γ2 sk_O sk_O (fun I J => sMd_O A I J + if I = J then sMe_O A else 0) (Ai A) (Ai A) + tr s.Γ2 sk_O sk_O (fun I J => ∑ al ∈ range se_O, ∑ p ∈ range se_O, tI_O A al I p * tg_O A al J p) (Ai A) (Ai A))
  unfold sW2_O at a5
  rw [CAR.G2_sub, CAR.G2_sub, e, CAR.G2_sum, CAR.G2_sum, sum_lt (n := sq_O) fun _ _ => by rw [CAR.G2_sub, CAR.G2_add],
    sum_sub_distrib (s := range sq_O), sum_add_distrib (s := range sq_O)] at a5
  rw [one_eq]; unfold shs_O
  rw [tr_sub, tr_sum, tr_sum, sum_lt (n := sq_O) fun _ _ => by rw [tr_sub, tr_sub]]
  simp only [split hB h hA, cS_O, sum_add_distrib (s := range sk_O), sum_add_distrib (s := range sq_O), sum_sub_distrib (s := range sq_O),
    sum_add_distrib (s := range se_O), sum_range_succ _ 2, sum_range_succ _ 1, sum_range_one] at a3 a4 ⊢
  linarith

end S_O
end
end

-- Module Dual
section
open Finset QM Real Filter Topology
open scoped FourierTransform ComplexConjugate SchwartzMap
noncomputable section
namespace Du

def ft (h : Space → ℝ) : Space → ℂ := 𝓕 fun x => (h x : ℂ)

theorem ft_eq (h : Space → ℝ) (k : Space) :
    ft h k = ∫ x, Complex.exp (↑(-2 * π * inner ℝ x k) * Complex.I) * h x := Real.fourier_eq' _ _

theorem conj_ft (h : Space → ℝ) (k : Space) :
    conj (ft h k) = ∫ x, Complex.exp (↑(2 * π * inner ℝ k x) * Complex.I) * h x := by
  rw [ft_eq, ← integral_conj]
  --> ⊢ ∫ (x : Space), (starRingEnd ℂ) (Complex.exp (↑(-2 * π * inner ℝ x k) * Complex.I) * ↑(h x)) = …
  congr 1; ext x
  --> x : Space
  --> ⊢ (starRingEnd ℂ) (Complex.exp (↑(-2 * π * inner ℝ x k) * Complex.I) * ↑(h x)) = Complex.exp (↑(2 * π * inner ℝ k x) * Complex.I) * ↑(h x)
  rw [map_mul, ← Complex.exp_conj, map_mul, Complex.conj_ofReal, Complex.conj_ofReal, Complex.conj_I, real_inner_comm]
  --> ⊢ Complex.exp (↑(-2 * π * inner ℝ k x) * -Complex.I) * ↑(h x) = …
  congr 2; push_cast; /-> ⊢ -2 * ↑π * ↑(inner ℝ k x) * -Complex.I = 2 * ↑π * ↑(inner ℝ k x) * Complex.I -/ ring

variable {h u : Space → ℝ}

theorem ft_cont (hh : Integrable h) : Continuous (ft h) :=
  VectorFourier.fourierIntegral_continuous Real.continuous_fourierChar (by exact continuous_inner) hh.ofReal

theorem ft_bdd (k : Space) : ‖ft h k‖ ≤ ∫ x, ‖(h x : ℂ)‖ := VectorFourier.norm_fourierIntegral_le_integral_norm ..

theorem flip (hh : Integrable h) {g : Space → ℂ} (hg : Integrable g) :
    ∫ k, g k * conj (ft h k) = ∫ x, (𝓕⁻ g : Space → ℂ) x * (h x : ℂ) := by
  simp only [conj_ft, Real.fourierInv_eq', ← integral_const_mul, ← integral_mul_const, smul_eq_mul]
  --> ⊢ ∫ (k : Space) (a : Space), g k * (Complex.exp (↑(2 * π * inner ℝ k a) * Complex.I) * ↑(h a)) = ∫ (x : Space) (a : Space), Complex.exp (↑(2 * π * inner ℝ a x) * Complex.I) * g a * ↑(h x)
  rw [integral_integral_swap]
  --> ⊢ ∫ (y : Space) (x : Space), g x * (Complex.exp (↑(2 * π * inner ℝ x y) * Complex.I) * ↑(h y)) = …
  · congr 1; ext x; congr 1; ext k; /-> x k : Space  ⊢ g k * (Complex.exp (↑(2 * π * inner ℝ k x) * Complex.I) * ↑(h x)) = Complex.exp (↑(2 * π * inner ℝ k x) * Complex.I) * g k * ↑(h x) -/ ring
  --> ⊢ Integrable (Function.uncurry fun k a => …) (volume.prod volume)
  · have := (hg.mul_prod (hh.ofReal (𝕜 := ℂ))).bdd_mul (c := 1)
      (f := fun z : Space × Space => Complex.exp (↑(2 * π * inner ℝ z.1 z.2) * Complex.I))
      (Continuous.aestronglyMeasurable (by fun_prop)) (.of_forall fun z => (Complex.norm_exp_ofReal_mul_I _).le)
    --> this : Integrable (fun x => Complex.exp (↑(2 * π * inner ℝ x.1 x.2) * Complex.I) * (g x.1 * ↑(h x.2))) (volume.prod volume)
    refine this.congr (.of_forall fun z => ?_)
    --> z : Space × Space
    --> ⊢ (fun x => Complex.exp (↑(2 * π * inner ℝ x.1 x.2) * Complex.I) * (g x.1 * ↑(h x.2))) z = Function.uncurry (fun k a => …) z
    simp only [Function.uncurry]; /-> ⊢ Complex.exp (↑(2 * π * inner ℝ z.1 z.2) * Complex.I) * (g z.1 * ↑(h z.2)) = g z.1 * (Complex.exp (↑(2 * π * inner ℝ z.1 z.2) * Complex.I) * ↑(h z.2)) -/ exact mul_left_comm ..

def heat (s : ℝ) (x : Space) : ℝ := √(1 / (2 * π * s)) ^ 3 * exp (-(1 / (2 * s)) * ‖x‖ ^ 2)
def gk (s : ℝ) (k : Space) : ℝ := exp (-(2 * π ^ 2 * s) * ‖k‖ ^ 2)

variable {s : ℝ}
theorem gk_int (hs : 0 < s) : Integrable (gk s) := (Trial.gaussian Proper.id (by positivity)).integrable
theorem heat_int (hs : 0 < s) : Integrable (heat s) := (Trial.gaussian Proper.id (by positivity)).integrable.const_mul _

theorem rp (x : ℝ) (hx : 0 ≤ x) : x ^ ((3 : ℝ) / 2) = √x ^ 3 := by
  rw [sqrt_eq_rpow, ← rpow_natCast, ← rpow_mul hx]; norm_num

theorem heat_one (hs : 0 < s) : ∫ x, heat s x = 1 := by
  unfold heat
  --> ⊢ ∫ (x : Space), √(1 / (2 * π * s)) ^ 3 * rexp (-(1 / (2 * s)) * ‖x‖ ^ 2) = 1
  rw [integral_const_mul, GaussianFourier.integral_rexp_neg_mul_sq_norm (by positivity)]
  --> ⊢ √(1 / (2 * π * s)) ^ 3 * (π / (1 / (2 * s))) ^ (↑(Module.finrank ℝ Space) / 2) = 1
  simp only [finrank_euclideanSpace_fin, Nat.cast_ofNat]
  --> ⊢ √(1 / (2 * π * s)) ^ 3 * (π / (1 / (2 * s))) ^ (3 / 2) = 1
  rw [rp _ (by positivity), ← mul_pow, ← sqrt_mul (by positivity), show 1 / (2 * π * s) * (π / (1 / (2 * s))) = 1 by field_simp]
  --> ⊢ √1 ^ 3 = 1
  simp

theorem gk_ft (hs : 0 < s) (x : Space) : ft (gk s) x = heat s x := by
  have b : 0 < 2 * π ^ 2 * s := by positivity
  have := fourier_gaussian_innerProductSpace (b := ((2 * π ^ 2 * s : ℝ) : ℂ)) (by rwa [Complex.ofReal_re]) x
  --> this : 𝓕 (fun v => Complex.exp (-↑(2 * π ^ 2 * s) * ↑‖v‖ ^ 2)) x = (↑π / ↑(2 * π ^ 2 * s)) ^ (↑(Module.finrank ℝ Space) / 2) * Complex.exp (-↑π ^ 2 * ↑‖x‖ ^ 2 / ↑(2 * π ^ 2 * s))
  have e : ((π : ℂ) / ((2 * π ^ 2 * s : ℝ) : ℂ)) ^ ((Module.finrank ℝ Space : ℂ) / 2) = ((√(1 / (2 * π * s)) ^ 3 : ℝ) : ℂ) := by
    rw [← rp _ (by positivity), Complex.ofReal_cpow (by positivity), show 1 / (2 * π * s) = π / (2 * π ^ 2 * s) by field_simp]
    --> ⊢ (↑π / ↑(2 * π ^ 2 * s)) ^ (↑(Module.finrank ℝ Space) / 2) = ↑(π / (2 * π ^ 2 * s)) ^ ↑(3 / 2)
    simp
  rw [e] at this
  --> this : … = ↑(√(1 / (2 * π * s)) ^ 3) * …
  unfold ft gk heat
  --> ⊢ 𝓕 (fun x => ↑(rexp (-(2 * π ^ 2 * s) * ‖x‖ ^ 2))) x = ↑(√(1 / (2 * π * s)) ^ 3 * rexp (-(1 / (2 * s)) * ‖x‖ ^ 2))
  push_cast at this ⊢
  --> this : 𝓕 (fun v => Complex.exp (-(2 * ↑π ^ 2 * ↑s) * ↑‖v‖ ^ 2)) x = ↑√(1 / (2 * π * s)) ^ 3 * Complex.exp (-↑π ^ 2 * ↑‖x‖ ^ 2 / (2 * ↑π ^ 2 * ↑s))
  --> ⊢ 𝓕 (fun x => Complex.exp (-(2 * ↑π ^ 2 * ↑s) * ↑‖x‖ ^ 2)) x = ↑√(1 / (2 * π * s)) ^ 3 * Complex.exp (-(1 / (2 * ↑s)) * ↑‖x‖ ^ 2)
  rw [this]
  --> ⊢ ↑√(1 / (2 * π * s)) ^ 3 * Complex.exp (-↑π ^ 2 * ↑‖x‖ ^ 2 / (2 * ↑π ^ 2 * ↑s)) = …
  have : (s : ℂ) ≠ 0 := by exact_mod_cast hs.ne'
  congr 2; /-> ⊢ -↑π ^ 2 * ↑‖x‖ ^ 2 / (2 * ↑π ^ 2 * ↑s) = -(1 / (2 * ↑s)) * ↑‖x‖ ^ 2 -/ field_simp

theorem conv_eq (hh : Integrable h) (hs : 0 < s) :
    ∫ k, gk s k * ‖ft h k‖ ^ 2 = ∫ x, ∫ y, h x * h y * heat s (x - y) := by
  have i : Integrable fun k => (gk s k : ℂ) * ft h k :=
    (gk_int hs).ofReal.mul_bdd (ft_cont hh).aestronglyMeasurable (.of_forall ft_bdd)
  apply Complex.ofReal_injective
  --> ⊢ ↑(∫ (k : Space), gk s k * ‖ft h k‖ ^ 2) = ↑(∫ (x : Space) (y : Space), h x * h y * heat s (x - y))
  simp only [← integral_complex_ofReal]
  --> ⊢ ∫ (x : Space), ↑(gk s x * ‖ft h x‖ ^ 2) = ∫ (x : Space) (x_1 : Space), ↑(h x * h x_1 * heat s (x - x_1))
  refine Eq.trans ?_ ((flip hh i).trans ?_)
  --> ⊢ ∫ (x : Space), ↑(gk s x * ‖ft h x‖ ^ 2) = ∫ (k : Space), ↑(gk s k) * ft h k * (starRingEnd ℂ) (ft h k)
  · congr 1; ext k; rw [mul_assoc, Complex.mul_conj']; push_cast; /-> k : Space  ⊢ ↑(gk s k) * ↑‖ft h k‖ ^ 2 = ↑(gk s k) * ↑‖ft h k‖ ^ 2 -/ rfl
  --> ⊢ ∫ (x : Space), 𝓕⁻ (fun k => ↑(gk s k) * ft h k) x * ↑(h x) = …
  congr 1; ext x
  --> x : Space
  --> ⊢ 𝓕⁻ (fun k => ↑(gk s k) * ft h k) x * ↑(h x) = ∫ (x_1 : Space), ↑(h x * h x_1 * heat s (x - x_1))
  have i2 : Integrable fun k => Complex.exp (↑(-2 * π * inner ℝ k x) * Complex.I) * (gk s k : ℂ) :=
    (gk_int hs).ofReal.bdd_mul (Continuous.aestronglyMeasurable (by fun_prop))
      (.of_forall fun z => (Complex.norm_exp_ofReal_mul_I _).le)
  have e (y : Space) : (𝓕⁻ (fun k : Space => Complex.exp (↑(-2 * π * inner ℝ k x) * Complex.I) * (gk s k : ℂ)) : Space → ℂ) y = heat s (x - y) := by
    rw [← gk_ft hs, ft_eq, Real.fourierInv_eq']
    --> ⊢ ∫ (v : Space), Complex.exp (↑(2 * π * inner ℝ v y) * Complex.I) • (Complex.exp (↑(-2 * π * inner ℝ v x) * Complex.I) * ↑(gk s v)) = ∫ (x_1 : Space), Complex.exp (↑(-2 * π * inner ℝ x_1 (x - y)) * Complex.I) * ↑(gk s x_1)
    congr 1; ext k
    --> k : Space
    --> ⊢ Complex.exp (↑(2 * π * inner ℝ k y) * Complex.I) • (Complex.exp (↑(-2 * π * inner ℝ k x) * Complex.I) * ↑(gk s k)) = Complex.exp (↑(-2 * π * inner ℝ k (x - y)) * Complex.I) * ↑(gk s k)
    rw [smul_eq_mul, ← mul_assoc, ← Complex.exp_add, inner_sub_right]; congr 2; push_cast; /-> ⊢ 2 * ↑π * ↑(inner ℝ k y) * Complex.I + -2 * ↑π * ↑(inner ℝ k x) * Complex.I = -2 * ↑π * (↑(inner ℝ k x) - ↑(inner ℝ k y)) * Complex.I -/ ring
  have := congrArg conj (flip hh i2)
  --> this : (starRingEnd ℂ) (∫ (k : Space), Complex.exp (↑(-2 * π * inner ℝ k x) * Complex.I) * ↑(gk s k) * (starRingEnd ℂ) (ft h k)) = (starRingEnd ℂ) (∫ (x_1 : Space), 𝓕⁻ (fun k => Complex.exp (↑(-2 * π * inner ℝ k x) * Complex.I) * ↑(gk s k)) x_1 * ↑(h x_1))
  simp only [e, ← integral_conj, map_mul, Complex.conj_ofReal, Complex.conj_conj, ← Complex.exp_conj, Complex.conj_I] at this
  --> this : ∫ (x_1 : Space), Complex.exp (↑(-2 * π * inner ℝ x_1 x) * -Complex.I) * ↑(gk s x_1) * ft h x_1 = ∫ (x_1 : Space), ↑(heat s (x - x_1)) * ↑(h x_1)
  have e2 : (𝓕⁻ (fun k => (gk s k : ℂ) * ft h k) : Space → ℂ) x = ∫ y, (heat s (x - y) : ℂ) * h y := by
    rw [← this, Real.fourierInv_eq']; congr 1; ext k
    --> k : Space
    --> ⊢ Complex.exp (↑(2 * π * inner ℝ k x) * Complex.I) • (↑(gk s k) * ft h k) = Complex.exp (↑(-2 * π * inner ℝ k x) * -Complex.I) * ↑(gk s k) * ft h k
    rw [smul_eq_mul, ← mul_assoc]; congr 3; push_cast; /-> ⊢ 2 * ↑π * ↑(inner ℝ k x) * Complex.I = -2 * ↑π * ↑(inner ℝ k x) * -Complex.I -/ ring
  rw [e2, ← integral_mul_const]; congr 1; ext y; push_cast; /-> y : Space  ⊢ ↑(heat s (x - y)) * ↑(h y) * ↑(h x) = ↑(h x) * ↑(h y) * ↑(heat s (x - y)) -/ ring

theorem pair_int (hh : Trial h) (hs : 0 < s) : Integrable fun z : Space × Space => h z.1 * h z.2 * heat s (z.1 - z.2) := by
  refine (hh.integrable.mul_prod hh.integrable).mul_bdd (c := √(1 / (2 * π * s)) ^ 3)
    (Continuous.aestronglyMeasurable (by unfold heat; fun_prop)) (.of_forall fun z => ?_)
  --> z : Space × Space  ⊢ ‖heat s (z.1 - z.2)‖ ≤ √(1 / (2 * π * s)) ^ 3
  rw [heat, norm_of_nonneg (by positivity)]
  --> ⊢ √(1 / (2 * π * s)) ^ 3 * rexp (-(1 / (2 * s)) * ‖z.1 - z.2‖ ^ 2) ≤ √(1 / (2 * π * s)) ^ 3
  exact mul_le_of_le_one_right (by positivity) (exp_le_one_iff.2 (by rw [neg_mul, neg_nonpos]; /-> ⊢ 0 ≤ 1 / (2 * s) * ‖z.1 - z.2‖ ^ 2 -/ positivity))

theorem conv_le (hh : Trial h) (hs : 0 < s) : ∫ k, gk s k * ‖ft h k‖ ^ 2 ≤ ∫ x, h x ^ 2 := by
  have sq : Integrable fun x => h x ^ 2 := by fun_prop
  have i1 : Integrable (fun z : Space × Space => h z.2 ^ 2 * heat s (z.1 - z.2)) (volume.prod volume) :=
    sq.convolution_integrand (ContinuousLinearMap.mul ℝ ℝ) (heat_int hs)
  have e : ∫ z : Space × Space, h z.2 ^ 2 * heat s (z.1 - z.2) ∂(volume.prod volume) = ∫ x, h x ^ 2 := by
    rw [integral_prod_symm _ i1]
    --> ⊢ ∫ (y : Space) (x : Space), h (x, y).2 ^ 2 * heat s ((x, y).1 - (x, y).2) = ∫ (x : Space), h x ^ 2
    simp only [integral_const_mul, integral_sub_right_eq_self (heat s), heat_one hs, mul_one]
  have := integral_mono ((pair_int hh hs).const_mul 2) (i1.add i1.swap) fun z => by
    --> z : Space × Space
    --> ⊢ 2 * (h z.1 * h z.2 * heat s (z.1 - z.2)) ≤ ((fun z => h z.2 ^ 2 * heat s (z.1 - z.2)) + (fun z => h z.2 ^ 2 * heat s (z.1 - z.2)) ∘ Prod.swap) z
    have a : heat s (z.2 - z.1) = heat s (z.1 - z.2) := by rw [heat, norm_sub_rev, heat]
    have b : 0 ≤ heat s (z.1 - z.2) := by unfold heat; /-> ⊢ 0 ≤ √(1 / (2 * π * s)) ^ 3 * rexp (-(1 / (2 * s)) * ‖z.1 - z.2‖ ^ 2) -/ positivity
    simp [a]; /-> ⊢ 2 * (h z.1 * h z.2 * heat s (z.1 - z.2)) ≤ h z.2 ^ 2 * heat s (z.1 - z.2) + h z.1 ^ 2 * heat s (z.1 - z.2) -/ nlinarith [mul_nonneg b (sq_nonneg (h z.1 - h z.2))]
  --> this : ∫ (x : Space × Space), 2 * (h x.1 * h x.2 * heat s (x.1 - x.2)) ≤ ∫ (x : Space × Space), ((fun z => h z.2 ^ 2 * heat s (z.1 - z.2)) + (fun z => h z.2 ^ 2 * heat s (z.1 - z.2)) ∘ Prod.swap) x
  rw [integral_const_mul, Measure.volume_eq_prod, integral_add' i1 i1.swap] at this
  --> this : 2 * ∫ (a : Space × Space), h a.1 * h a.2 * heat s (a.1 - a.2) ∂volume.prod volume ≤ ∫ (a : Space × Space), h a.2 ^ 2 * heat s (a.1 - a.2) ∂volume.prod volume + ∫ (a : Space × Space), (… ∘ Prod.swap) a ∂volume.prod volume
  have e2 := integral_prod_swap (μ := volume) (ν := volume) fun z : Space × Space => h z.2 ^ 2 * heat s (z.1 - z.2)
  --> e2 : ∫ (z : Space × Space), h z.swap.2 ^ 2 * heat s (z.swap.1 - z.swap.2) ∂volume.prod volume = ∫ (z : Space × Space), h z.2 ^ 2 * heat s (z.1 - z.2) ∂volume.prod volume
  rw [conv_eq hh.integrable hs, ← integral_prod _ (pair_int hh hs)]
  --> ⊢ ∫ (z : Space × Space), h z.1 * h z.2 * heat s (z.1 - z.2) ∂volume.prod volume ≤ ∫ (x : Space), h x ^ 2
  simp only [Function.comp] at this
  --> this : … ≤ … + ∫ (a : Space × Space), h a.swap.2 ^ 2 * heat s (a.swap.1 - a.swap.2) ∂volume.prod volume
  linarith

theorem gk_sq_int (hh : Integrable h) (hs : 0 < s) : Integrable fun k => gk s k * ‖ft h k‖ ^ 2 :=
  (gk_int hs).mul_bdd (c := (∫ x, ‖(h x : ℂ)‖) ^ 2) ((ft_cont hh).norm.pow 2).aestronglyMeasurable
    (.of_forall fun k => by rw [norm_pow, norm_norm]; gcongr; /-> ⊢ ‖ft h k‖ ≤ ∫ (x : Space), ‖↑(h x)‖ -/ exact ft_bdd k)

theorem planch (hh : Trial h) : Integrable (fun k => ‖ft h k‖ ^ 2) ∧ ∫ k, ‖ft h k‖ ^ 2 ≤ ∫ x, h x ^ 2 := by
  have c := ft_cont hh.integrable
  --> c : Continuous (ft h)
  have key : ∫⁻ k, ENNReal.ofReal (‖ft h k‖ ^ 2) ≤ ENNReal.ofReal (∫ x, h x ^ 2) := by
    have lim (k) : ENNReal.ofReal (‖ft h k‖ ^ 2) =
        liminf (fun n : ℕ => ENNReal.ofReal (gk (1 / (n + 1)) k * ‖ft h k‖ ^ 2)) atTop := by
      refine (Tendsto.liminf_eq (ENNReal.tendsto_ofReal ?_)).symm
      --> ⊢ Tendsto (fun n => gk (1 / (↑n + 1)) k * ‖ft h k‖ ^ 2) atTop (𝓝 (‖ft h k‖ ^ 2))
      have : Continuous fun s => gk s k * ‖ft h k‖ ^ 2 := by unfold gk; /-> ⊢ Continuous fun s => rexp (-(2 * π ^ 2 * s) * ‖k‖ ^ 2) * ‖ft h k‖ ^ 2 -/ fun_prop
      exact (this.tendsto' 0 _ (by simp [gk])).comp tendsto_one_div_add_atTop_nhds_zero_nat
    rw [lintegral_congr lim]
    --> ⊢ ∫⁻ (a : Space), liminf (fun n => ENNReal.ofReal (gk (1 / (↑n + 1)) a * ‖ft h a‖ ^ 2)) atTop ≤ …
    refine (lintegral_liminf_le fun n => (Continuous.measurable (by unfold gk; fun_prop)).ennreal_ofReal).trans ?_
    --> ⊢ liminf (fun i => ∫⁻ (a : Space), ENNReal.ofReal (gk (1 / (↑i + 1)) a * ‖ft h a‖ ^ 2)) atTop ≤ …
    refine liminf_le_of_frequently_le' (.of_forall fun n => ?_)
    --> n : ℕ
    --> ⊢ ∫⁻ (a : Space), ENNReal.ofReal (gk (1 / (↑n + 1)) a * ‖ft h a‖ ^ 2) ≤ ENNReal.ofReal (∫ (x : Space), h x ^ 2)
    rw [← ofReal_integral_eq_lintegral_ofReal (gk_sq_int hh.integrable (by positivity))
      (.of_forall fun k => by simp only [gk, Pi.zero_apply]; /-> k : Space  ⊢ 0 ≤ rexp (-(2 * π ^ 2 * (1 / (↑n + 1))) * ‖k‖ ^ 2) * ‖ft h k‖ ^ 2 -/ positivity)]
    --> ⊢ ENNReal.ofReal (∫ (x : Space), gk (1 / (↑n + 1)) x * ‖ft h x‖ ^ 2) ≤ ENNReal.ofReal (∫ (x : Space), h x ^ 2)
    exact ENNReal.ofReal_le_ofReal (conv_le hh (by positivity))
  have i : Integrable (fun k => ‖ft h k‖ ^ 2) :=
    ⟨(c.norm.pow 2).aestronglyMeasurable, (hasFiniteIntegral_iff_ofReal (.of_forall fun _ => sq_nonneg _)).2
      (key.trans_lt ENNReal.ofReal_lt_top)⟩
  rw [← ofReal_integral_eq_lintegral_ofReal i (.of_forall fun _ => sq_nonneg _)] at key
  --> key : ENNReal.ofReal (∫ (x : Space), ‖ft h x‖ ^ 2) ≤ ENNReal.ofReal (∫ (x : Space), h x ^ 2)
  exact ⟨i, (ENNReal.ofReal_le_ofReal_iff (integral_nonneg fun _ => sq_nonneg _)).1 key⟩

def sw (hu : Test u) : 𝓢(Space, ℂ) :=
  (hu.compact.comp_left Complex.ofReal_zero).toSchwartzMap (Complex.ofRealCLM.contDiff.comp hu.smooth)

theorem sw_ft (hu : Test u) : ⇑(𝓕 (sw hu) : 𝓢(Space, ℂ)) = ft u := rfl

open LineDeriv in
theorem ft_pd (hu : Test u) (j : Fin 3) (k : Space) : ‖ft (pd (unit j) u) k‖ ^ 2 = (2 * π * k j) ^ 2 * ‖ft u k‖ ^ 2 := by
  have t : Test (pd (unit j) u) := by fun_prop
  have e : sw t = ∂_{unit j} (sw hu) := by
    ext x
    --> x : Space  ⊢ (sw t) x = (∂_{unit j} (sw hu)) x
    rw [SchwartzMap.lineDerivOp_apply_eq_fderiv]
    --> ⊢ (sw t) x = (fderiv ℝ (⇑(sw hu)) x) (unit j)
    have : HasFDerivAt (sw hu) _ x := Complex.ofRealCLM.hasFDerivAt.comp x (hu.differentiable x).hasFDerivAt
    --> this : HasFDerivAt (⇑(sw hu)) (Complex.ofRealCLM ∘SL fderiv ℝ u x) x
    rw [this.fderiv]; /-> ⊢ (sw t) x = (Complex.ofRealCLM ∘SL fderiv ℝ u x) (unit j) -/ rfl
  --> e : sw t = ∂_{unit j} (sw hu)
  rw [← sw_ft t, e, SchwartzMap.fourier_lineDerivOp_eq]
  --> ⊢ ‖((2 * ↑π * Complex.I) • (SchwartzMap.smulLeftCLM ℂ fun x => inner ℝ x (unit j)) (𝓕 (sw hu))) k‖ ^ 2 = …
  have g : Function.HasTemperateGrowth fun x : Space => inner ℝ x (unit j) := by fun_prop
  rw [SchwartzMap.smul_apply, SchwartzMap.smulLeftCLM_apply_apply g, sw_ft]
  --> ⊢ ‖(2 * ↑π * Complex.I) • inner ℝ k (unit j) • ft u k‖ ^ 2 = (2 * π * k.ofLp j) ^ 2 * ‖ft u k‖ ^ 2
  simp [unit, EuclideanSpace.inner_single_right, mul_pow]; /-> ⊢ 2 ^ 2 * π ^ 2 * (k.ofLp j ^ 2 * ‖ft u k‖ ^ 2) = 2 ^ 2 * π ^ 2 * k.ofLp j ^ 2 * ‖ft u k‖ ^ 2 -/ ring

theorem dual {n : ℕ} {c s : ℕ → ℝ} {ε κ : ℝ} (hε : 0 ≤ ε) (hκ : 0 < κ) (hs : ∀ j < n, 0 < s j)
    (H : ∀ y ≥ 0, 1 / (y + κ) ≤ ε + ∑ j ∈ range n, c j * exp (-s j * y)) (hh : Trial h) (hu : Trial u) :
    2 * ∫ x, h x * u x ≤ form₁ (fun _ => κ) u u + (ε * (∫ x, h x ^ 2) +
      ∑ j ∈ range n, c j * ∫ z : Space × Space, h z.1 * h z.2 * heat (s j) (z.1 - z.2)) := by
  obtain ⟨F, hF⟩ := hu.exists_approximates
  --> F : ℕ → Space → ℝ;  hF : Approximates F u
  refine le_of_tendsto_of_tendsto' ((hF.value.integral_mul hh.weight).const_mul 2)
    ((hF.tendsto_form₁ hF (by fun_prop)).add_const _) fun m => ?_
  --> m : ℕ  ⊢ 2 * ∫ (x : Space), h x * F m x ≤ form₁ (fun x => κ) (F m) (F m) + …
  have hu := hF.test m
  --> hu : Test (F m)
  generalize F m = u at hu
  --> hu✝ : Trial u✝;  hF : Approximates F u✝;  hu : Test u
  --> ⊢ 2 * ∫ (x : Space), h x * u x ≤ form₁ (fun x => κ) u u + …
  have iu : Integrable (ft u) := (𝓕 (sw hu) : 𝓢(Space, ℂ)).integrable (μ := volume)
  have inv : 𝓕⁻ (ft u) = fun x => (u x : ℂ) :=
    Continuous.fourierInv_fourier_eq (Complex.continuous_ofReal.comp hu.continuous) hu.integrable.ofReal iu
  have a : ∫ x, h x * u x ≤ ∫ k, ‖ft u k * conj (ft h k)‖ := by
    refine le_trans ?_ (norm_integral_le_integral_norm _)
    --> ⊢ ∫ (x : Space), h x * u x ≤ ‖∫ (a : Space), ft u a * (starRingEnd ℂ) (ft h a)‖
    simp only [flip hh.integrable iu, inv, ← Complex.ofReal_mul, integral_complex_ofReal, Complex.norm_real, mul_comm (u _)]
    --> ⊢ ∫ (x : Space), h x * u x ≤ ‖∫ (x : Space), h x * u x‖
    exact le_abs_self _
  have p (j : Fin 3) := planch (h := pd (unit j) u) (Test.trial (by fun_prop))
  --> p : ∀ (j : Fin 3), Integrable (fun k => ‖ft (pd (unit j) u) k‖ ^ 2) volume ∧ ∫ (k : Space), ‖ft (pd (unit j) u) k‖ ^ 2 ≤ ∫ (x : Space), pd (unit j) u x ^ 2
  have i1 := (integrable_finsetSum univ fun j _ => (p j).1).div_const 2
  --> i1 : Integrable (fun x => (∑ i, ‖ft (pd (unit i) u) x‖ ^ 2) / 2) volume
  have i2 := (planch hu.trial).1.const_mul κ
  --> i2 : Integrable (fun x => κ * ‖ft u x‖ ^ 2) volume
  have i3 := (planch hh).1.const_mul ε
  --> i3 : Integrable (fun x => ε * ‖ft h x‖ ^ 2) volume
  have i4' (j) (hj : j ∈ range n) := (gk_sq_int hh.integrable (hs j (mem_range.1 hj))).const_mul (c j)
  --> i4' : ∀ j ∈ range n, Integrable (fun x => c j * (gk (s j) x * ‖ft h x‖ ^ 2)) volume
  have i4 := integrable_finsetSum _ i4'
  --> i4 : Integrable (fun a => ∑ i ∈ range n, c i * (gk (s i) a * ‖ft h a‖ ^ 2)) volume
  have b := integral_mono_of_nonneg (f := fun k => 2 * ‖ft u k * conj (ft h k)‖)
    (.of_forall fun _ => by simp only [Pi.zero_apply]; positivity) ((i1.add i2).add (i3.add i4)) (.of_forall fun k => by
      --> k : Space
      --> ⊢ (fun k => 2 * ‖ft u k * (starRingEnd ℂ) (ft h k)‖) k ≤ (((fun x => (∑ i, ‖ft (pd (unit i) u) x‖ ^ 2) / 2) + fun x => κ * ‖ft u x‖ ^ 2) + ((fun x => ε * ‖ft h x‖ ^ 2) + fun a => ∑ i ∈ range n, c i * (gk (s i) a * ‖ft h a‖ ^ 2))) k
      have y0 : 0 < 2 * π ^ 2 * ‖k‖ ^ 2 + κ := by positivity
      have := mul_le_mul_of_nonneg_right (H (2 * π ^ 2 * ‖k‖ ^ 2) (by positivity)) (sq_nonneg ‖ft h k‖)
      --> this : 1 / (2 * π ^ 2 * ‖k‖ ^ 2 + κ) * ‖ft h k‖ ^ 2 ≤ (ε + ∑ j ∈ range n, c j * rexp (-s j * (2 * π ^ 2 * ‖k‖ ^ 2))) * ‖ft h k‖ ^ 2
      have e1 : (∑ j, (2 * π * k j) ^ 2 * ‖ft u k‖ ^ 2) / 2 + κ * ‖ft u k‖ ^ 2 = (2 * π ^ 2 * ‖k‖ ^ 2 + κ) * ‖ft u k‖ ^ 2 := by
        simp only [EuclideanSpace.real_norm_sq_eq k, Fin.sum_univ_three]; /-> ⊢ ((2 * π * k.ofLp 0) ^ 2 * ‖ft u k‖ ^ 2 + (2 * π * k.ofLp 1) ^ 2 * ‖ft u k‖ ^ 2 + (2 * π * k.ofLp 2) ^ 2 * ‖ft u k‖ ^ 2) / 2 + κ * ‖ft u k‖ ^ 2 = (2 * π ^ 2 * (k.ofLp 0 ^ 2 + k.ofLp 1 ^ 2 + k.ofLp 2 ^ 2) + κ) * ‖ft u k‖ ^ 2 -/ ring
      have e2 (j) : gk (s j) k = exp (-s j * (2 * π ^ 2 * ‖k‖ ^ 2)) := by rw [gk]; congr 1; /-> ⊢ -(2 * π ^ 2 * s j) * ‖k‖ ^ 2 = -s j * (2 * π ^ 2 * ‖k‖ ^ 2) -/ ring
      simp only [Pi.add_apply, ft_pd hu, e1, e2, norm_mul, RCLike.norm_conj, ← mul_assoc (c _), ← sum_mul]
      --> ⊢ 2 * (‖ft u k‖ * ‖ft h k‖) ≤ (∑ i, (2 * π * k.ofLp i) ^ 2) * ‖ft u k‖ ^ 2 / 2 + κ * ‖ft u k‖ ^ 2 + (ε * ‖ft h k‖ ^ 2 + (∑ x ∈ range n, c x * rexp (-s x * (2 * π ^ 2 * ‖k‖ ^ 2))) * ‖ft h k‖ ^ 2)
      rw [sum_mul, e1]
      --> ⊢ 2 * (‖ft u k‖ * ‖ft h k‖) ≤ (2 * π ^ 2 * ‖k‖ ^ 2 + κ) * ‖ft u k‖ ^ 2 + …
      generalize 2 * π ^ 2 * ‖k‖ ^ 2 + κ = y at *
      --> y : ℝ;  y0 : 0 < y
      --> this : 1 / y * ‖ft h k‖ ^ 2 ≤ (ε + ∑ j ∈ range n, c j * rexp (-s j * (2 * π ^ 2 * ‖k‖ ^ 2))) * ‖ft h k‖ ^ 2
      --> e1 : (∑ j, (2 * π * k.ofLp j) ^ 2 * ‖ft u k‖ ^ 2) / 2 + κ * ‖ft u k‖ ^ 2 = y * ‖ft u k‖ ^ 2
      --> ⊢ 2 * (‖ft u k‖ * ‖ft h k‖) ≤ y * ‖ft u k‖ ^ 2 + …
      have : 0 ≤ y * ‖ft u k‖ ^ 2 + 1 / y * ‖ft h k‖ ^ 2 - 2 * (‖ft u k‖ * ‖ft h k‖) := by
        refine (div_nonneg (sq_nonneg (y * ‖ft u k‖ - ‖ft h k‖)) y0.le).trans_eq ?_; field_simp; /-> ⊢ (y * ‖ft u k‖ - ‖ft h k‖) ^ 2 = y ^ 2 * ‖ft u k‖ ^ 2 + ‖ft h k‖ ^ 2 - y * ‖ft u k‖ * ‖ft h k‖ * 2 -/ ring
      linarith)
  --> b : ∫ (a : Space), 2 * ‖ft u a * (starRingEnd ℂ) (ft h a)‖ ≤ ∫ (a : Space), (((fun x => (∑ i, ‖ft (pd (unit i) u) x‖ ^ 2) / 2) + fun x => κ * ‖ft u x‖ ^ 2) + ((fun x => ε * ‖ft h x‖ ^ 2) + fun a => ∑ i ∈ range n, c i * (gk (s i) a * ‖ft h a‖ ^ 2))) a
  rw [integral_add' (i1.add i2) (i3.add i4), integral_add' i1 i2, integral_add' i3 i4, integral_div,
    integral_finsetSum _ i4', integral_finsetSum _ fun j _ => (p j).1] at b
  --> b : … ≤ ((∑ i, ∫ (a : Space), ‖ft (pd (unit i) u) a‖ ^ 2) / 2 + ∫ (a : Space), κ * ‖ft u a‖ ^ 2) + ((∫ (a : Space), ε * ‖ft h a‖ ^ 2) + ∑ i ∈ range n, ∫ (a : Space), c i * (gk (s i) a * ‖ft h a‖ ^ 2))
  simp only [integral_const_mul] at b
  --> b : 2 * ∫ (a : Space), ‖ft u a * (starRingEnd ℂ) (ft h a)‖ ≤ (… + κ * ∫ (a : Space), ‖ft u a‖ ^ 2) + ((ε * ∫ (a : Space), ‖ft h a‖ ^ 2) + ∑ x ∈ range n, c x * ∫ (a : Space), gk (s x) a * ‖ft h a‖ ^ 2)
  rw [sum_congr (s₁ := range n) rfl fun j hj => by
    --> j : ℕ;  hj : j ∈ range n  ⊢ c j * ∫ (a : Space), gk (s j) a * ‖ft h a‖ ^ 2 = ?m.1172 j
    rw [conv_eq hh.integrable (hs j (mem_range.1 hj)), ← integral_prod _ (pair_int hh (hs j (mem_range.1 hj)))]] at b
  --> b : … ≤ … + ((ε * ∫ (a : Space), ‖ft h a‖ ^ 2) + ∑ j ∈ range n, c j * ∫ (z : Space × Space), h z.1 * h z.2 * heat (s j) (z.1 - z.2) ∂volume.prod volume)
  have g : ∑ j, ∫ k, ‖ft (pd (unit j) u) k‖ ^ 2 ≤ ∫ x, gradSq u x := by
    unfold gradSq
    --> ⊢ ∑ j, ∫ (k : Space), ‖ft (pd (unit j) u) k‖ ^ 2 ≤ ∫ (x : Space), ∑ k, pd (unit k) u x ^ 2
    rw [integral_finsetSum _ fun j _ => by fun_prop]
    --> ⊢ ∑ j, ∫ (k : Space), ‖ft (pd (unit j) u) k‖ ^ 2 ≤ ∑ i, ∫ (a : Space), pd (unit i) u a ^ 2
    exact sum_le_sum fun j _ => (p j).2
  rw [form₁_self (by fun_prop) hu.trial, integral_const_mul, Measure.volume_eq_prod]
  --> ⊢ 2 * ∫ (x : Space), h x * u x ≤ ((∫ (x : Space), gradSq u x) / 2 + κ * ∫ (a : Space), u a ^ 2) + ((ε * ∫ (x : Space), h x ^ 2) + ∑ j ∈ range n, c j * ∫ (z : Space × Space), … ∂volume.prod volume)
  linarith [mul_le_mul_of_nonneg_left (planch hh).2 hε, mul_le_mul_of_nonneg_left (planch hu.trial).2 hκ.le]

end Du
end
end

-- Module One
def One.Facts : Prop :=
  (((0 : ℝ) < (Numerics.«kap»)) ∧ (((0 : ℝ) ≤ (Numerics.«deps»)) ∧ (((0 : ℝ) < Numerics.«theta») ∧ (((0 : ℝ) ≤ (Numerics.«tau»)) ∧ ((Numerics.«kin» ≤ (1 : ℝ)) ∧ (((Numerics.«nS») ≤ (1000 : ℕ)) ∧ (∀ «j» : ℕ, «j» < (Numerics.«dn») → ((0 : ℝ) < (Numerics.«dsj» «j»))))))))) ∧
  … (the rest restates the numerics in Lean)
section
open Finset U QM Real G L
noncomputable section
set_option maxHeartbeats 400000
namespace G
open Numerics hiding erf

theorem project {W : Type} [AddCommGroup W] [Module ℝ W] (T : Bi W) (pos : ∀ u, 0 ≤ T u u) (sy : ∀ u v, T u v = T v u)
    (b : ℕ → W) (n : ℕ) (u : W) : ∃ c, ∀ a < n, T (b a) (u - lc n c b) = 0 := by
  induction n generalizing u with
  --> ⊢ ∃ c, ∀ a < 0, (T (b a)) (u - lc 0 c b) = 0
  | zero => exact ⟨0, by simp⟩
  | succ n ih =>
    --> ih : ∀ (u : W), ∃ c, ∀ a < n, (T (b a)) (u - lc n c b) = 0
    --> ⊢ ∃ c, ∀ a < n + 1, (T (b a)) (u - lc (n + 1) c b) = 0
    obtain ⟨c, hc⟩ := ih u
    --> c : ℕ → ℝ;  hc : ∀ a < n, (T (b a)) (u - lc n c b) = 0
    obtain ⟨d, hd⟩ := ih (b n)
    --> d : ℕ → ℝ;  hd : ∀ a < n, (T (b a)) (b n - lc n d b) = 0
    set e := u - lc n c b with he
    set w := b n - lc n d b with hw
    have k (v) (hv : ∀ a < n, T (b a) v = 0) : T (b n) v = T w v := by
      rw [hw, map_sub, LinearMap.sub_apply, lc_l, sum_lt (g := fun _ => (0 : ℝ)) fun a ha => by rw [hv a ha, mul_zero]]; /-> ⊢ (T (b n)) v = (T (b n)) v - ∑ i ∈ range n, 0 -/ simp
    obtain ⟨t, ht⟩ : ∃ t, T w e = t * T w w := by
      by_cases z : T w w = 0
      --> z : (T w) w = 0
      · refine ⟨0, ?_⟩
        --> ⊢ (T w) e = 0 * (T w) w
        by_contra ne
        --> ne : ¬(T w) e = 0 * (T w) w  ⊢ False
        rw [zero_mul] at ne
        --> ne : ¬(T w) e = 0
        have := pos (e - ((T e e + 1) / T w e) • w)
        --> this : 0 ≤ (T (e - (((T e) e + 1) / (T w) e) • w)) (e - (((T e) e + 1) / (T w) e) • w)
        simp only [map_sub, map_smul, LinearMap.sub_apply, LinearMap.smul_apply, smul_eq_mul, z, sy e w, mul_zero, sub_zero,
          div_mul_cancel₀ _ ne] at this
        --> this : 0 ≤ (T e) e - ((T e) e + 1) - ((T e) e + 1)
        linarith [pos e]
      --> z : ¬(T w) w = 0
      · exact ⟨T w e / T w w, by field_simp⟩
    refine ⟨fun a => if a = n then t else c a - t * d a, fun a ha => ?_⟩
    --> a : ℕ;  ha : a < n + 1
    --> ⊢ (T (b a)) (u - lc (n + 1) (fun a => if a = n then t else c a - t * d a) b) = 0
    have : u - lc (n + 1) (fun a => if a = n then t else c a - t * d a) b = e - t • w := by
      rw [lc, sum_range_succ, ← lc, lc_congr (d := fun a => c a - t * d a) fun a ha => if_neg ha.ne, lc_sub, lc_mul, if_pos rfl, he, hw]
      --> ⊢ u - (lc n c b - t • lc n d b + t • b n) = u - lc n c b - t • (b n - lc n d b)
      module
    rw [this, map_sub, map_smul]
    --> ⊢ (T (b a)) e - t • (T (b a)) w = 0
    rcases Nat.lt_succ_iff_lt_or_eq.1 ha with ha | rfl
    --> ha : a < n
    · simp [hc a ha, hd a ha]
    --> ih : ∀ (u : W), ∃ c, ∀ a_1 < a, (T (b a_1)) (u - lc a c b) = 0;  hc : ∀ a_1 < a, (T (b a_1)) e = 0
    --> he : e = u - lc a c b;  hd : ∀ a_1 < a, (T (b a_1)) w = 0;  hw : w = b a - lc a d b
    --> k : ∀ (v : W), (∀ a_1 < a, (T (b a_1)) v = 0) → (T (b a)) v = (T w) v;  ha : a < a + 1
    --> this : u - lc (a + 1) (fun a_1 => if a_1 = a then t else c a_1 - t * d a_1) b = e - t • w
    · rw [k e hc, k w hd, ht]; /-> ⊢ t * (T w) w - t • (T w) w = 0 -/ simp

def Tf : Bi V := LinearMap.mk₂ ℝ (fun f g => form₁ (fun _ => kap) (ev f) (ev g))
  (fun f g h => form₁_add (by fun_prop) (trial_ev f) (trial_ev g) (trial_ev h))
  (fun c f h => form₁_const_mul c)
  (fun h f g => by
    --> ⊢ form₁ (fun x => kap) (ev h) (ev (f + g)) = form₁ (fun x => kap) (ev h) (ev f) + form₁ (fun x => kap) (ev h) (ev g)
    simp only [form₁_comm (φ := ev h)]; /-> ⊢ form₁ (fun x => kap) (ev (f + g)) (ev h) = form₁ (fun x => kap) (ev f) (ev h) + form₁ (fun x => kap) (ev g) (ev h) -/ exact form₁_add (by fun_prop) (trial_ev f) (trial_ev g) (trial_ev h))
  (fun c h f => by simp only [form₁_comm (φ := ev h)]; /-> ⊢ form₁ (fun x => kap) (ev (c • f)) (ev h) = c • form₁ (fun x => kap) (ev f) (ev h) -/ exact form₁_const_mul c)
theorem Tf_eq (f g : V) : Tf f g = form₁ (fun _ => kap) (ev f) (ev g) := rfl
theorem Tf_comm (f g : V) : Tf f g = Tf g f := by rw [Tf_eq, Tf_eq, form₁_comm]
theorem Tf_self (f : V) : Tf f f = (∫ x, gradSq (ev f) x) / 2 + kap * ov f f := by
  rw [Tf_eq, form₁_self (by fun_prop) (trial_ev f), integral_const_mul, ov_self]

theorem cv_int (γ : ℝ) (f g : V) : Integrable fun z : Space × Space => ev f z.1 * ev g z.2 * exp (-|γ| * ‖z.1 - z.2‖ ^ 2) :=
  ((trial_ev f).integrable.mul_prod (trial_ev g).integrable).mul_bdd (c := 1) (Continuous.aestronglyMeasurable (by fun_prop))
    (.of_forall fun z => by rw [norm_eq_abs, abs_exp, exp_le_one_iff, neg_mul, neg_nonpos]; /-> ⊢ 0 ≤ |γ| * ‖z.1 - z.2‖ ^ 2 -/ positivity)
def cv (γ : ℝ) : Bi V := LinearMap.mk₂ ℝ (fun f g => ∫ z : Space × Space, ev f z.1 * ev g z.2 * exp (-|γ| * ‖z.1 - z.2‖ ^ 2))
  (by intros; rw [← integral_add (cv_int ..) (cv_int ..)]; /-> m₁✝ m₂✝ n✝ : ↥V  ⊢ ∫ (z : Space × Space), ev (m₁✝ + m₂✝) z.1 * ev n✝ z.2 * rexp (-|γ| * ‖z.1 - z.2‖ ^ 2) = ∫ (a : Space × Space), ev m₁✝ a.1 * ev n✝ a.2 * rexp (-|γ| * ‖a.1 - a.2‖ ^ 2) + ev m₂✝ a.1 * ev n✝ a.2 * rexp (-|γ| * ‖a.1 - a.2‖ ^ 2) -/ simp only [ev_add, add_mul])
  (by intros; rw [smul_eq_mul, ← integral_const_mul]; /-> m✝ n✝ : ↥V  ⊢ ∫ (z : Space × Space), ev (c✝ • m✝) z.1 * ev n✝ z.2 * rexp (-|γ| * ‖z.1 - z.2‖ ^ 2) = ∫ (a : Space × Space), c✝ * (ev m✝ a.1 * ev n✝ a.2 * rexp (-|γ| * ‖a.1 - a.2‖ ^ 2)) -/ simp only [ev_smul, mul_assoc])
  (by intros; rw [← integral_add (cv_int ..) (cv_int ..)]; /-> m✝ n₁✝ n₂✝ : ↥V  ⊢ ∫ (z : Space × Space), ev m✝ z.1 * ev (n₁✝ + n₂✝) z.2 * rexp (-|γ| * ‖z.1 - z.2‖ ^ 2) = ∫ (a : Space × Space), ev m✝ a.1 * ev n₁✝ a.2 * rexp (-|γ| * ‖a.1 - a.2‖ ^ 2) + ev m✝ a.1 * ev n₂✝ a.2 * rexp (-|γ| * ‖a.1 - a.2‖ ^ 2) -/ simp only [ev_add, add_mul, mul_add])
  (by intros; rw [smul_eq_mul, ← integral_const_mul]; simp only [ev_smul]; congr 1; ext; /-> m✝ n✝ : ↥V;  x✝ : Space × Space  ⊢ ev m✝ x✝.1 * (c✝ * ev n✝ x✝.2) * rexp (-|γ| * ‖x✝.1 - x✝.2‖ ^ 2) = c✝ * (ev m✝ x✝.1 * ev n✝ x✝.2 * rexp (-|γ| * ‖x✝.1 - x✝.2‖ ^ 2)) -/ ring)
theorem cv_eq (γ f g) : cv γ f g = ∫ z : Space × Space, ev f z.1 * ev g z.2 * exp (-|γ| * ‖z.1 - z.2‖ ^ 2) := rfl
theorem cv_comm (γ f g) : cv γ f g = cv γ g f := by
  rw [cv_eq, cv_eq]; refine (integral_prod_swap _).symm.trans (congrArg _ (funext fun z => ?_))
  --> z : Space × Space
  --> ⊢ ev f z.swap.1 * ev g z.swap.2 * rexp (-|γ| * ‖z.swap.1 - z.swap.2‖ ^ 2) = ev g z.1 * ev f z.2 * rexp (-|γ| * ‖z.1 - z.2‖ ^ 2)
  simp only [Prod.fst_swap, Prod.snd_swap]; rw [norm_sub_rev]; /-> ⊢ ev f z.2 * ev g z.1 * rexp (-|γ| * ‖z.1 - z.2‖ ^ 2) = ev g z.1 * ev f z.2 * rexp (-|γ| * ‖z.1 - z.2‖ ^ 2) -/ ring
def ph (j : ℕ) : V := lc (j + 1) (phi j) bf
def C0 : Bi V := deps • ov + ∑ j ∈ range dn, dw j • cv (dg j)
theorem C0_eq (f g) : C0 f g = deps * ov f g + ∑ j ∈ range dn, dw j * cv (dg j) f g := by simp [C0]
theorem C0_comm (f g) : C0 f g = C0 g f := by simp only [C0_eq, ov_comm f g, cv_comm _ f g]
def Cf : Bi V := C0 - ∑ j ∈ range nB, bu (ph j)
theorem Cf_eq (f g) : Cf f g = C0 f g - ∑ j ∈ range nB, ov f (ph j) * ov g (ph j) := by simp [Cf, bu_eq]
theorem Cf_comm (f g) : Cf f g = Cf g f := by simp only [Cf_eq, C0_comm f g, mul_comm (ov f (ph _))]

def sf (s : ℕ) : V := bf (nB + (nPc + s))
def et2 (j : ℕ) : V := lc nS (shR j) sf

theorem mulhi_err {a b : ℕ} {x y : ℝ} (hx : |x| ≤ 0.999 ∧ |(x + 1) * 2251799813685248 - a| ≤ 1)
    (hy : |y| ≤ 0.999 ∧ |(y + 1) * 2251799813685248 - b| ≤ 1) :
    |(2 * (mulhi a b : ℝ) - a - b) / 2251799813685248 + 1 - x * y| ≤ 6 / 2251799813685248 := by
  have e : a * b = 67108864 * 67108864 * (a / 67108864 * (b / 67108864)) +
      67108864 * (a / 67108864 * (b % 67108864) + a % 67108864 * (b / 67108864)) + a % 67108864 * (b % 67108864) := by
    conv_lhs => rw [← Nat.div_add_mod a 67108864, ← Nat.div_add_mod b 67108864]
    --> ⊢ (67108864 * (a / 67108864) + a % 67108864) * (67108864 * (b / 67108864) + b % 67108864) = …
    ring
  have l : a % 67108864 * (b % 67108864) ≤ 67108864 * 67108864 := Nat.mul_le_mul (by omega) (by omega)
  have k : 4503599627370496 * mulhi a b ≤ a * b ∧ a * b ≤ 4503599627370496 * (mulhi a b + 2) := by
    unfold mulhi; rw [e]
    generalize a / 67108864 * (b / 67108864) = p; generalize a % 67108864 * (b % 67108864) = r at l
    --> p r : ℕ;  l : r ≤ 67108864 * 67108864
    --> ⊢ 4503599627370496 * (p + (a / 67108864 * (b % 67108864) + a % 67108864 * (b / 67108864)) / 67108864) ≤ 67108864 * 67108864 * p + 67108864 * (a / 67108864 * (b % 67108864) + a % 67108864 * (b / 67108864)) + r ∧ 67108864 * 67108864 * p + 67108864 * (a / 67108864 * (b % 67108864) + a % 67108864 * (b / 67108864)) + r ≤ 4503599627370496 * (p + (a / 67108864 * (b % 67108864) + a % 67108864 * (b / 67108864)) / 67108864 + 2)
    generalize a / 67108864 * (b % 67108864) + a % 67108864 * (b / 67108864) = q
    --> q : ℕ
    --> ⊢ 4503599627370496 * (p + q / 67108864) ≤ 67108864 * 67108864 * p + 67108864 * q + r ∧ 67108864 * 67108864 * p + 67108864 * q + r ≤ 4503599627370496 * (p + q / 67108864 + 2)
    clear e; omega
  have k1 : (4503599627370496 : ℝ) * mulhi a b ≤ a * b := by exact_mod_cast k.1
  have k2 : (a : ℝ) * b ≤ 4503599627370496 * (mulhi a b + 2) := by exact_mod_cast k.2
  have m {p q s t : ℝ} (h : |p| ≤ s) (k : |q| ≤ t) : -(s * t) ≤ p * q ∧ p * q ≤ s * t :=
    abs_le.1 (by rw [abs_mul]; /-> p q s t : ℝ;  h : |p| ≤ s;  k : |q| ≤ t  ⊢ |p| * |q| ≤ s * t -/ exact mul_le_mul h k (abs_nonneg _) ((abs_nonneg _).trans h))
  obtain ⟨p1, p2⟩ := m hx.1 hy.2
  --> p1 : -(0.999 * 1) ≤ x * ((y + 1) * 2251799813685248 - ↑b)
  --> p2 : x * ((y + 1) * 2251799813685248 - ↑b) ≤ 0.999 * 1
  obtain ⟨p3, p4⟩ := m hx.2 hy.1
  --> p3 : -(1 * 0.999) ≤ ((x + 1) * 2251799813685248 - ↑a) * y
  --> p4 : ((x + 1) * 2251799813685248 - ↑a) * y ≤ 1 * 0.999
  obtain ⟨p5, p6⟩ := m hx.2 hy.2
  --> p5 : -(1 * 1) ≤ ((x + 1) * 2251799813685248 - ↑a) * ((y + 1) * 2251799813685248 - ↑b)
  --> p6 : ((x + 1) * 2251799813685248 - ↑a) * ((y + 1) * 2251799813685248 - ↑b) ≤ 1 * 1
  rw [abs_le]; /-> ⊢ -(6 / 2251799813685248) ≤ … ∧ (2 * ↑(mulhi a b) - ↑a - ↑b) / 2251799813685248 + 1 - x * y ≤ 6 / 2251799813685248 -/ constructor <;> linarith

theorem tri_solve {n : ℕ} {Y : ℕ → ℕ → ℝ} (h : ∀ j < n, 0 < Y j j) (ν : ℕ → ℝ) : ∃ ζ : ℕ → ℝ, ∀ x : ℕ → ℝ,
    ∑ j ∈ range n, (∑ a ∈ range (j + 1), Y j a * ζ a) * ∑ a ∈ range (j + 1), Y j a * x a = ∑ a ∈ range n, ν a * x a := by
  let M : Matrix (Fin n) (Fin n) ℝ := .of fun j a => if a ≤ j then Y j a else 0
  have d : M.det ≠ 0 := by
    rw [Matrix.det_of_lowerTriangular M fun i j hij => if_neg (not_le.2 hij)]
    --> ⊢ ∏ i, M i i ≠ 0
    exact prod_ne_zero_iff.2 fun j _ => by simpa [M] using (h j j.2).ne'
  obtain ⟨ζ, hζ⟩ := (Matrix.mulVec_surjective_iff_isUnit (A := M.transpose * M)).2
    ((Matrix.isUnit_iff_isUnit_det _).2 (by simp [d])) fun a => ν a
  --> ζ : Fin n → ℝ;  hζ : (M.transpose * M).mulVec ζ = fun a => ν ↑a
  have e (x : ℕ → ℝ) (j : Fin n) : ∑ a ∈ range (j + 1), Y j a * x a = M.mulVec (fun a => x a) j := by
    trans ∑ a ∈ range n, (if a ≤ j then Y j a else 0) * x a
    --> ⊢ ∑ a ∈ range (↑j + 1), Y (↑j) a * x a = ∑ a ∈ range n, (if a ≤ ↑j then Y (↑j) a else 0) * x a
    · refine Eq.trans (sum_lt fun a ha => by rw [if_pos (by omega)]) (sum_subset (range_subset_range.2 j.2) fun a _ ha => ?_)
      --> a : ℕ;  x✝ : a ∈ range n;  ha : a ∉ range (↑j + 1)  ⊢ (if a ≤ ↑j then Y (↑j) a else 0) * x a = 0
      rw [if_neg (by simpa using ha), zero_mul]
    --> ⊢ ∑ a ∈ range n, (if a ≤ ↑j then Y (↑j) a else 0) * x a = M.mulVec (fun a => x ↑a) j
    · rw [Finset.sum_range]; /-> ⊢ ∑ i, (if ↑i ≤ ↑j then Y ↑j ↑i else 0) * x ↑i = M.mulVec (fun a => x ↑a) j -/ rfl
  refine ⟨fun a => if h : a < n then ζ ⟨a, h⟩ else 0, fun x => ?_⟩
  --> x : ℕ → ℝ
  --> ⊢ ∑ j ∈ range n, (∑ a ∈ range (j + 1), Y j a * (fun a => if h : a < n then ζ ⟨a, h⟩ else 0) a) * ∑ a ∈ range (j + 1), Y j a * x a = ∑ a ∈ range n, ν a * x a
  rw [Finset.sum_range, Finset.sum_range (n := n)]
  --> ⊢ ∑ i, (∑ a ∈ range (↑i + 1), Y (↑i) a * …) * ∑ a ∈ range (↑i + 1), Y (↑i) a * x a = ∑ i, ν ↑i * x ↑i
  simp only [e, Fin.is_lt, dif_pos]
  --> ⊢ ∑ x_1, M.mulVec (fun a => ζ ⟨↑a, ⋯⟩) x_1 * M.mulVec (fun a => x ↑a) x_1 = ∑ i, ν ↑i * x ↑i
  change M.mulVec ζ ⬝ᵥ M.mulVec _ = (fun a : Fin n => ν a) ⬝ᵥ fun a => x a
  --> ⊢ (M.mulVec ζ ⬝ᵥ M.mulVec fun a => x ↑a) = (fun a => ν ↑a) ⬝ᵥ fun a => x ↑a
  rw [← hζ, Matrix.dotProduct_mulVec, ← Matrix.mulVec_transpose, Matrix.mulVec_mulVec]

theorem Gap_le (hO : One.Facts) (z : ℕ → ℝ) : bil nT nT (fun i j => Gap (max i j) (min i j)) z z ≤
    ∑ k ∈ range (nB + nS), (∑ i ∈ range nT, UU i k * z i) ^ 2 + uerr * ∑ i ∈ range nT, uwt i * usc i ^ 2 * z i ^ 2 := by
  have H := hO.2.2.2.2.2.2.2.1
  --> H : ∀ i < nT, 0 < usc i ∧ ∀ k < nB + nS, |UU i k / usc i| ≤ 0.999 ∧ |(UU i k / usc i + 1) * 2251799813685248 - ↑(UN i k)| ≤ 1
  obtain ⟨ε, hε⟩ : ∃ ε : ℝ, ε = (nB + nS : ℕ) * (6 / 2251799813685248) := ⟨_, rfl⟩
  have k {i j} (hi : i < nT) (hj : j < nT) : |Gap i j - ∑ k ∈ range (nB + nS), UU i k * UU j k| ≤ usc i * usc j * ε := by
    obtain ⟨a0, a⟩ := H i hi
    --> a0 : 0 < usc i
    --> a : ∀ k < nB + nS, |UU i k / usc i| ≤ 0.999 ∧ |(UU i k / usc i + 1) * 2251799813685248 - ↑(UN i k)| ≤ 1
    obtain ⟨b0, b⟩ := H j hj
    --> b0 : 0 < usc j
    --> b : ∀ k < nB + nS, |UU j k / usc j| ≤ 0.999 ∧ |(UU j k / usc j + 1) * 2251799813685248 - ↑(UN j k)| ≤ 1
    have := (abs_sum_le_sum_abs _ _).trans (sum_le_sum fun k hk => mulhi_err (a k (mem_range.1 hk)) (b k (mem_range.1 hk)))
    --> this : |∑ i_1 ∈ range (nB + nS), ((2 * ↑(mulhi (UN i i_1) (UN j i_1)) - ↑(UN i i_1) - ↑(UN j i_1)) / 2251799813685248 + 1 - UU i i_1 / usc i * (UU j i_1 / usc j))| ≤ ∑ i ∈ range (nB + nS), 6 / 2251799813685248
    rw [sum_const, card_range, nsmul_eq_mul, ← hε] at this
    --> this : |∑ i_1 ∈ range (nB + nS), ((2 * ↑(mulhi (UN i i_1) (UN j i_1)) - ↑(UN i i_1) - ↑(UN j i_1)) / 2251799813685248 + 1 - UU i i_1 / usc i * (UU j i_1 / usc j))| ≤ ε
    refine le_trans (le_of_eq ?_) (mul_le_mul_of_nonneg_left this (mul_pos a0 b0).le)
    --> ⊢ … = usc i * usc j * |∑ i_1 ∈ range (nB + nS), ((2 * ↑(mulhi (UN i i_1) (UN j i_1)) - ↑(UN i i_1) - ↑(UN j i_1)) / 2251799813685248 + 1 - UU i i_1 / usc i * (UU j i_1 / usc j))|
    rw [← abs_of_pos (mul_pos a0 b0), ← abs_mul]; refine congrArg _ ?_
    --> ⊢ … = usc i * usc j * …
    unfold Gap UNs
    --> ⊢ usc i * usc j * ((2 * ↑(∑ k ∈ range (nB + nS), mulhi (UN i k) (UN j k)) - ↑(∑ k ∈ range (nB + nS), UN i k) - ↑(∑ k ∈ range (nB + nS), UN j k)) / 2251799813685248 + ↑(nB + nS)) - … = …
    simp only [sum_sub_distrib, sum_add_distrib, div_mul_div_comm, ← sum_div, ← mul_sum, Nat.cast_sum, sum_const, card_range, nsmul_eq_mul]
    field_simp
  have w (i) : 0 < uwt i := by unfold uwt; /-> ⊢ 0 < ↑(if i < nB + nB then 1 else 1000) -/ split_ifs <;> norm_num
  have cs := sum_sq_le_sum_mul_sum_of_sq_le_mul (range nT) (r := fun i => usc i * |z i|) (f := fun i => 1 / uwt i)
    (g := fun i => uwt i * usc i ^ 2 * z i ^ 2) (fun i _ => (one_div_pos.2 (w i)).le) (fun i _ => by have := w i; /-> i : ℕ;  x✝ : i ∈ range nT;  this : 0 < uwt i  ⊢ 0 ≤ uwt i * usc i ^ 2 * z i ^ 2 -/ positivity)
    fun i _ => by have := w i; rw [mul_pow, sq_abs]; /-> i : ℕ;  x✝ : i ∈ range nT;  this : 0 < uwt i  ⊢ usc i ^ 2 * z i ^ 2 ≤ 1 / uwt i * (uwt i * usc i ^ 2 * z i ^ 2) -/ exact le_of_eq (by field_simp)
  --> cs : (∑ i ∈ range nT, usc i * |z i|) ^ 2 ≤ (∑ i ∈ range nT, 1 / uwt i) * ∑ i ∈ range nT, uwt i * usc i ^ 2 * z i ^ 2
  rw [uerr, ← hε, mul_assoc]
  --> ⊢ … ≤ … + ε * ((∑ i ∈ range nT, 1 / uwt i) * …)
  refine le_trans ?_ (add_le_add le_rfl (mul_le_mul_of_nonneg_left cs (by rw [hε]; /-> ⊢ 0 ≤ ↑(nB + nS) * (6 / 2251799813685248) -/ positivity)))
  --> ⊢ … ≤ … + ε * (∑ i ∈ range nT, usc i * |z i|) ^ 2
  simp only [sq, ← bil_outer, ← bil_sum, ← bil_mul]
  --> ⊢ … ≤ bil nT nT (fun a b => ∑ i ∈ range (nB + nS), UU a i * UU b i) z z + bil nT nT (fun a b => ε * (usc a * usc b)) (fun a => |z a|) fun a => |z a|
  simp only [bil, ← sum_add_distrib]
  --> ⊢ ∑ x ∈ range nT, ∑ x_1 ∈ range nT, Gap (max x x_1) (min x x_1) * (z x * z x_1) ≤ ∑ x ∈ range nT, ∑ x_1 ∈ range nT, ((∑ i ∈ range (nB + nS), UU x i * UU x_1 i) * (z x * z x_1) + ε * (usc x * usc x_1) * (|z x| * |z x_1|))
  refine sum_le_sum fun i hi => sum_le_sum fun j hj => ?_
  --> i : ℕ;  hi : i ∈ range nT;  j : ℕ;  hj : j ∈ range nT
  --> ⊢ Gap (max i j) (min i j) * (z i * z j) ≤ (∑ i_1 ∈ range (nB + nS), UU i i_1 * UU j i_1) * (z i * z j) + ε * (usc i * usc j) * (|z i| * |z j|)
  have : |Gap (max i j) (min i j) - ∑ k ∈ range (nB + nS), UU i k * UU j k| ≤ usc i * usc j * ε := by
    rcases le_total j i with h | h
    --> h : j ≤ i
    · simpa only [max_eq_left h, min_eq_right h] using k (mem_range.1 hi) (mem_range.1 hj)
    --> h : i ≤ j
    · simpa only [max_eq_right h, min_eq_left h, mul_comm (usc j), mul_comm (UU j _)] using k (mem_range.1 hj) (mem_range.1 hi)
  have := (le_abs_self _).trans ((abs_mul _ (z i * z j)).trans_le (mul_le_mul_of_nonneg_right this (abs_nonneg _)))
  --> this : (Gap (max i j) (min i j) - …) * (z i * z j) ≤ usc i * usc j * ε * |z i * z j|
  rw [abs_mul] at this; /-> this : … ≤ usc i * usc j * ε * (|z i| * |z j|) -/ linarith

theorem GG_eq (z : ℕ → ℝ) : bil nT nT (fun i j => GG (max i j) (min i j)) z z =
    1 / theta * bil nT nT (fun i j => Gap (max i j) (min i j)) z z +
      ∑ k ∈ range nB, (∑ i ∈ range nT, (if i < nB + nB then YU i k else 0) * z i) ^ 2 := by
  simp only [sq, ← bil_outer, ← bil_sum, ← bil_mul, ← bil_add]
  --> ⊢ … = bil nT nT (fun a b => 1 / theta * Gap (max a b) (min a b) + ∑ i ∈ range nB, (if a < nB + nB then YU a i else 0) * if b < nB + nB then YU b i else 0) z z
  refine congrArg (bil nT nT · z z) (funext₂ fun i j => ?_)
  --> i j : ℕ
  --> ⊢ GG (max i j) (min i j) = 1 / theta * Gap (max i j) (min i j) + ∑ i_1 ∈ range nB, (if i < nB + nB then YU i i_1 else 0) * if j < nB + nB then YU j i_1 else 0
  wlog h : j ≤ i
  --> this : ∀ (z : ℕ → ℝ) (i j : ℕ), j ≤ i → GG (max i j) (min i j) = 1 / theta * Gap (max i j) (min i j) + ∑ i_1 ∈ range nB, (if i < nB + nB then YU i i_1 else 0) * if j < nB + nB then YU j i_1 else 0
  --> h : ¬j ≤ i
  · rw [max_comm, min_comm, this z j i (by omega)]; /-> ⊢ (1 / theta * Gap (max j i) (min j i) + ∑ i_1 ∈ range nB, (if j < nB + nB then YU j i_1 else 0) * if i < nB + nB then YU i i_1 else 0) = 1 / theta * Gap (max j i) (min j i) + … -/ simp only [mul_comm (ite (j < _) _ _)]
  --> h : j ≤ i
  rw [max_eq_left h, min_eq_right h, GG, if_neg (by omega), add_right_inj]
  --> ⊢ (if i < nB + nB then ∑ k ∈ range (nB - (i - nB)), YU i (i - nB + k) * YU j (i - nB + k) else 0) = …
  by_cases c : i < nB + nB
  --> c : i < nB + nB
  · simp only [if_pos c, if_pos (h.trans_lt c)]
    --> ⊢ ∑ k ∈ range (nB - (i - nB)), YU i (i - nB + k) * YU j (i - nB + k) = ∑ x ∈ range nB, YU i x * YU j x
    conv_rhs => rw [show range nB = range (i - nB + (nB - (i - nB))) by congr 1; omega, sum_range_add]
    --> ⊢ … = ∑ x ∈ range (i - nB), YU i x * YU j x + ∑ x ∈ range (nB - (i - nB)), YU i (i - nB + x) * YU j (i - nB + x)
    rw [sum_eq_zero (s := range (i - nB)) fun k hk => by
      --> k : ℕ;  hk : k ∈ range (i - nB)  ⊢ YU i k * YU j k = 0
      have := mem_range.1 hk; rw [YU, if_neg (by omega), if_neg (by omega), zero_mul], zero_add]
  --> c : ¬i < nB + nB
  · simp [c]

theorem quad_bil (n M) (z : ℕ → ℝ) : quad n M z = bil n n M z z := by unfold bil quad; /-> ⊢ ∑ i ∈ range n, ∑ j ∈ range n, z i * M i j * z j = ∑ a ∈ range n, ∑ b ∈ range n, M a b * (z a * z b) -/ sums []
theorem bil_form {β : Bi V} {n m : ℕ} {M : ℕ → ℕ → ℝ} {u v : ℕ → V} (h : ∀ a < n, ∀ b < m, M a b = β (u a) (v b)) (x y : ℕ → ℝ) :
    bil n m M x y = β (lc n x u) (lc m y v) := by
  rw [lc_lr]; /-> ⊢ bil n m M x y = tr β n m (fun a b => x a * y b) u v -/ exact sum_lt fun a ha => sum_lt fun b hb => by rw [h a ha b hb, mul_comm]

variable (hB : Bas.Facts) (hP : Pot.Facts) (hG : Grid.Facts) (hF : Flu.Facts) (hO : One.Facts)
include hB

theorem Tb_eq {a b : ℕ} (ha : a < nB) (hb : b < nB) : Tb a b = Tf (bf a) (bf b) := by
  rw [Tf_eq, form₁_eq (by fun_prop) (trial_ev _) (trial_ev _), integral_const_mul, ← ov_eq, ← SG_eq hB (by omega) hb,
    ev_bf hB (by omega), ev_bf hB (by omega), Tb, Finset.sum_range]
  --> ⊢ (∑ i, ∏ k ∈ range 3, if k = ↑i then slo (bx a k) (bx b k) else ovl (bx a k) (bx b k)) / 2 + kap * SG a b = ∑ k, (∫ (x : Space), pd (unit k) (S3 (bx a)) x * pd (unit k) (S3 (bx b)) x) / 2 + kap * SG a b
  simp only [int_slo (bx_pos hB (g := a) (by omega)) (bx_pos hB (g := b) (by omega)), sum_div]

include hO
theorem Tf_pos (f : V) : 0 ≤ Tf f f := by
  have := hO.1.1; have := ov_nonneg f; rw [Tf_self]; unfold gradSq; /-> this✝ : 0 < kap;  this : 0 ≤ (ov f) f  ⊢ 0 ≤ (∫ (x : Space), ∑ k, pd (unit k) (ev f) x ^ 2) / 2 + kap * (ov f) f -/ positivity

theorem dual_e (h e : V) (he : ∀ a < nB, Tf (bf a) e = 0) : 2 * ov h e - 1 / theta * Cf h h ≤ theta * Tf e e := by
  obtain ⟨⟨k0, e0, t0, -, -, -, s0⟩, ⟨m0, m1, m2, m3⟩, -, -, p, -⟩ := hO
  --> k0 : 0 < kap;  e0 : 0 ≤ deps;  t0 : 0 < theta;  s0 : ∀ j < dn, 0 < dsj j;  m0 : 0 < meshd 1 0
  --> m1 : meshd 1 0 ^ 2 ≤ kap;  m2 : meshd 1 (meshn 1 + 1) = 0
  --> m3 : ∀ i < meshn 1 + 1, -deps ≤ PD (meshd 1 i) (meshd 1 (i + 1)) 0 + ∑ k ∈ range 8, min 0 (PD (meshd 1 i) (meshd 1 (i + 1)) (k + 1))
  --> p : psd nB fun i j => (if i = j then 1.0 else 0) - ∑ a ∈ range (min i j + 1), phi (min i j) a * phT (max i j) a
  let d (j) := ov h (ph j)
  have D := Du.dual (n := dn) (c := fun j => dcf j * exp (-dsj j * kap)) e0 k0 s0 (fun y hy => by
    --> y : ℝ;  hy : y ≥ 0
    --> ⊢ 1 / (y + kap) ≤ deps + ∑ j ∈ range dn, dcf j * rexp (-dsj j * kap) * rexp (-dsj j * y)
    have := ((minorant_power (-1) 2 m0).add (.sum fun j hj => min_bgs (dcf j) (s0 j hj).le)).le (g := meshd 1) (x := √(y + kap)) m3
      (by omega) m0.le (by positivity) (le_sqrt_of_sq_le (by linarith)) (.inl m2)
    --> this : -deps ≤ -1 / √(y + kap) ^ 2 + ∑ j ∈ range dn, dcf j * rexp (-dsj j * √(y + kap) ^ 2)
    simp only [sq_sqrt (show 0 ≤ y + kap by positivity), neg_div] at this
    --> this : -deps ≤ -(1 / (y + kap)) + ∑ x ∈ range dn, dcf x * rexp (-dsj x * (y + kap))
    simp only [mul_assoc, ← exp_add, ← mul_add, add_comm kap y]; linarith) (trial_ev h) (trial_ev (theta • e + lc nB d ph))
  --> D : 2 * ∫ (x : Space), ev h x * ev (theta • e + lc nB d ph) x ≤ form₁ (fun x => kap) (ev (theta • e + lc nB d ph)) (ev (theta • e + lc nB d ph)) + ((deps * ∫ (x : Space), ev h x ^ 2) + ∑ j ∈ range dn, dcf j * rexp (-dsj j * kap) * ∫ (z : Space × Space), ev h z.1 * ev h z.2 * Du.heat (dsj j) (z.1 - z.2))
  rw [← ov_eq, ← Tf_eq, ← ov_self, sum_lt (g := fun j => dw j * cv (dg j) h h) fun j hj => by
    --> D : 2 * (ov h) (theta • e + lc nB d ph) ≤ (Tf (theta • e + lc nB d ph)) (theta • e + lc nB d ph) + (deps * (ov h) h + …)
    --> j : ℕ;  hj : j < dn
    --> ⊢ dcf j * rexp (-dsj j * kap) * ∫ (z : Space × Space), ev h z.1 * ev h z.2 * Du.heat (dsj j) (z.1 - z.2) = dw j * ((cv (dg j)) h) h
    have := s0 j hj
    --> this : 0 < dsj j
    rw [dw, cv_eq, mul_assoc (dcf j * _), ← integral_const_mul (_ ^ 3), dg, abs_of_pos (by positivity)]
    --> ⊢ … = dcf j * rexp (-dsj j * kap) * ∫ (a : Space × Space), √(1 / (2 * π * dsj j)) ^ 3 * (ev h a.1 * ev h a.2 * rexp (-(1 / (2 * dsj j)) * ‖a.1 - a.2‖ ^ 2))
    congr 2; ext z; rw [Du.heat]; ring] at D
  --> D : 2 * (ov h) (theta • e + lc nB d ph) ≤ (Tf (theta • e + lc nB d ph)) (theta • e + lc nB d ph) + (deps * (ov h) h + ∑ i ∈ range dn, dw i * ((cv (dg i)) h) h)
  have z : Tf (lc nB d ph) e = 0 := by
    rw [lc_l]; refine sum_eq_zero fun j hj => ?_
    --> j : ℕ;  hj : j ∈ range nB  ⊢ d j * (Tf (ph j)) e = 0
    rw [ph, lc_l, sum_eq_zero fun a ha => by rw [he a (by have := mem_range.1 ha; have := mem_range.1 hj; omega), mul_zero], mul_zero]
  have q := quad_le p d
  --> q : quad nB (fun i j => ∑ a ∈ range (min i j + 1), phi (min i j) a * phT (max i j) a) d ≤ quad nB (fun i j => if i = j then 1.0 else 0) d
  have k (i j) (hi : i ≤ j) (hj : j < nB) : ∑ a ∈ range (i + 1), phi i a * phT j a = Tf (ph i) (ph j) := by
    rw [ph, lc_l]; refine sum_lt fun a ha => congrArg _ ?_
    --> a : ℕ;  ha : a < i + 1  ⊢ phT j a = (Tf (bf a)) (ph j)
    rw [ph, lc_r, phT, if_neg (by omega)]; /-> ⊢ ∑ b ∈ range (j + 1), phi j b * Tb a b = ∑ i ∈ range (j + 1), phi j i * (Tf (bf a)) (bf i) -/ exact sum_lt fun b hb => by rw [Tb_eq hB (by omega) (by omega)]
  rw [quad_diagonal, quad_bil, bil_form (β := Tf) (u := ph) (v := ph) fun i hi j hj => by
    --> q : bil nB nB … d d ≤ ∑ i ∈ range nB, 1.0 * d i ^ 2;  i : ℕ;  hi : i < nB;  j : ℕ;  hj : j < nB
    --> ⊢ ∑ a ∈ range (min i j + 1), phi (min i j) a * phT (max i j) a = (Tf (ph i)) (ph j)
    rw [k _ _ (by omega) (by omega)]; rcases le_total i j with h | h <;> simp [h, Tf_comm (ph j)]] at q
  --> q : (Tf (lc nB d ph)) (lc nB d ph) ≤ ∑ i ∈ range nB, 1.0 * d i ^ 2
  have e1 : ov h (lc nB d ph) = ∑ j ∈ range nB, ov h (ph j) * ov h (ph j) := lc_r _
  simp only [map_add, map_smul, LinearMap.add_apply, LinearMap.smul_apply, smul_eq_mul, Tf_comm e (lc _ _ _), z, e1] at D
  --> D : 2 * (theta * (ov h) e + ∑ j ∈ range nB, (ov h) (ph j) * (ov h) (ph j)) ≤ theta * (theta * (Tf e) e + 0) + (theta * 0 + (Tf (lc nB d ph)) (lc nB d ph)) + …
  simp only [show (1.0 : ℝ) = 1 by norm_num, one_mul, sq] at q
  --> q : (Tf (lc nB d ph)) (lc nB d ph) ≤ ∑ x ∈ range nB, d x * d x
  refine le_of_mul_le_mul_left ?_ t0
  --> ⊢ theta * (2 * (ov h) e - 1 / theta * (Cf h) h) ≤ theta * (theta * (Tf e) e)
  rw [mul_sub, ← mul_assoc theta (1 / theta), mul_one_div_cancel t0.ne', Cf_eq, C0_eq]; /-> ⊢ theta * (2 * (ov h) e) - 1 * (deps * (ov h) h + ∑ j ∈ range dn, dw j * ((cv (dg j)) h) h - ∑ j ∈ range nB, (ov h) (ph j) * (ov h) (ph j)) ≤ theta * (theta * (Tf e) e) -/ linarith

theorem CG_eq {g h : ℕ} (hg : g < nB + nPc + nS) (hh' : h < nB + nPc + nS) : CG g h = C0 (bf g) (bf h) := by
  wlog l : h ≤ g
  --> this : Bas.Facts → One.Facts → ∀ {g h : ℕ}, g < nB + nPc + nS → h < nB + nPc + nS → h ≤ g → CG g h = (C0 (bf g)) (bf h)
  --> l : ¬h ≤ g
  · rw [C0_comm, ← this hB hO hh' hg (by omega), CG, CG, max_comm, min_comm]
  --> l : h ≤ g
  rw [CG, max_eq_left l, min_eq_right l, CG0, if_neg (by omega), C0_comm, C0_eq, ov_eq, ev_bf hB hg, ev_bf hB hh',
    int_ovl (bx_pos hB hh') (bx_pos hB hg), add_right_inj]
  --> ⊢ Csum h g = ∑ j ∈ range dn, dw j * ((cv (dg j)) (bf h)) (bf g)
  have p {j} (hj : j < dn) : 0 < dg j := by have := hO.1.2.2.2.2.2.2 j hj; unfold dg; /-> this : 0 < dsj j  ⊢ 0 < 1 / (2 * dsj j) -/ positivity
  have G {j} (hj : j < dn) {g} (hg : g < nB + nPc + nS) (k) (hk : k < 3) : Good (bx g k) (dg j) :=
    ⟨bx_pos hB hg k hk, by linarith [bx_pos hB hg k hk, p hj]⟩
  rw [sum_lt (n := dn) fun j hj => by rw [cv_eq, ev_bf hB hg, ev_bf hB hh', abs_of_pos (p hj), (int_two (G hj hh') (G hj hg)).2]]
  --> ⊢ Csum h g = ∑ i ∈ range dn, dw i * (two (bx h 0) (bx g 0) (dg i) * two (bx h 1) (bx g 1) (dg i) * two (bx h 2) (bx g 2) (dg i))
  unfold Csum; split_ifs with c1 c2
  --> c1 : isoF h = 1 ∧ isoF g = 1
  --> ⊢ (PI ^ 3 * ∏ k ∈ range 3, hC (bx g k) 0 * hC (bx h k) 0) * iso2 (hp (bx h 0) * hp (bx g 0)) (hp (bx h 0) + hp (bx g 0)) (-(hp (bx h 0) * hp (bx g 0) * ∑ k ∈ range 3, (hc (bx h k) - hc (bx g k)) ^ 2)) = …
  · simp only [isoF, ite_eq_left_iff, zero_ne_one, imp_false, not_not] at c1
    --> c1 : (hd (bx h 0) = 0 ∧ hd (bx h 1) = 0 ∧ hd (bx h 2) = 0 ∧ hp (bx h 1) = hp (bx h 0) ∧ hp (bx h 2) = hp (bx h 0)) ∧ hd (bx g 0) = 0 ∧ hd (bx g 1) = 0 ∧ hd (bx g 2) = 0 ∧ hp (bx g 1) = hp (bx g 0) ∧ hp (bx g 2) = hp (bx g 0)
    obtain ⟨⟨a0, a1, a2, a3, a4⟩, b0, b1, b2, b3, b4⟩ := c1
    --> a0 : hd (bx h 0) = 0;  a1 : hd (bx h 1) = 0;  a2 : hd (bx h 2) = 0;  a3 : hp (bx h 1) = hp (bx h 0)
    --> a4 : hp (bx h 2) = hp (bx h 0);  b0 : hd (bx g 0) = 0;  b1 : hd (bx g 1) = 0;  b2 : hd (bx g 2) = 0
    --> b3 : hp (bx g 1) = hp (bx g 0);  b4 : hp (bx g 2) = hp (bx g 0)
    have e {P Q} (a : hd P = 0) (b : hd Q = 0) (α X) : hh P Q α X = hC Q 0 * hC P 0 := by
      rw [hh, hs2, if_pos b, hs1, if_pos a]; /-> ⊢ hC Q 0 * (hC P 0 * 1.0) = hC Q 0 * hC P 0 -/ norm_num
    rw [iso2, mul_sum]; refine sum_lt fun j hj => ?_
    --> j : ℕ;  hj : j < dn
    --> ⊢ … * (dw j * iso1 (hp (bx h 0) * hp (bx g 0)) (hp (bx h 0) + hp (bx g 0)) … (dg j)) = dw j * (two (bx h 0) (bx g 0) (dg j) * two (bx h 1) (bx g 1) (dg j) * two (bx h 2) (bx g 2) (dg j))
    have D := twoD_pos (G hj hh' 0 (by omega)) (G hj hg 0 (by omega))
    --> D : 0 < twoD (bx h 0) (bx g 0) (dg j)
    simp only [two, twoD, iso1, e a0 b0, e a1 b1, e a2 b2, a3, a4, b3, b4, prod_range_succ, sum_range_succ, prod_range_zero, sum_range_zero] at D ⊢
    --> D : 0 < hp (bx h 0) * hp (bx g 0) + dg j * (hp (bx h 0) + hp (bx g 0))  ⊢ (long)
    generalize hp (bx h 0) * hp (bx g 0) + dg j * (hp (bx h 0) + hp (bx g 0)) = d at D ⊢
    --> d : ℝ;  D : 0 < d  ⊢ (long)
    obtain ⟨t, ht, rfl⟩ : ∃ t, 0 < t ∧ d = t ^ 2 := ⟨√d, by positivity, (sq_sqrt D.le).symm⟩
    have k {x a b c : ℝ} (h : x = a + b + c) (w p c0 c1 c2 : ℝ) : p ^ 3 * (1 * c0 * c1 * c2) * (w * (1 / t ^ 2 * √(1 / t ^ 2) * exp x)) =
        w * (p / √(t ^ 2) * (exp a * c0) * (p / √(t ^ 2) * (exp b * c1)) * (p / √(t ^ 2) * (exp c * c2))) := by
      rw [h, exp_add, exp_add, one_div, sqrt_inv, sqrt_sq ht.le]; /-> ⊢ p ^ 3 * (1 * c0 * c1 * c2) * (w * ((t ^ 2)⁻¹ * t⁻¹ * (rexp a * rexp b * rexp c))) = w * (p / t * (rexp a * c0) * (p / t * (rexp b * c1)) * (p / t * (rexp c * c2))) -/ ring
    exact k (by ring) ..
  --> c1 : ¬(isoF h = 1 ∧ isoF g = 1)
  --> c2 : h < nB ∧ nB ≤ g ∧ bso 0 ≤ bx h 0 ∧ bso 1 ≤ bx h 1 ∧ bso 2 ≤ bx h 2
  --> ⊢ ∑ j ∈ range dn, dw j * (GT (g - nB) 0 (bx h 0 - bso 0) j * GT (g - nB) 1 (bx h 1 - bso 1) j * GT (g - nB) 2 (bx h 2 - bso 2) j) = …
  · simp only [GT, Nat.add_sub_cancel' c2.2.1, Nat.add_sub_cancel' c2.2.2.1, Nat.add_sub_cancel' c2.2.2.2.1, Nat.add_sub_cancel' c2.2.2.2.2]
  --> c1 : ¬(isoF h = 1 ∧ isoF g = 1)
  --> c2 : ¬(h < nB ∧ nB ≤ g ∧ bso 0 ≤ bx h 0 ∧ bso 1 ≤ bx h 1 ∧ bso 2 ≤ bx h 2)
  --> ⊢ ∑ j ∈ range dn, dw j * two3 (bx h 0) (bx h 1) (bx h 2) (bx g 0) (bx g 1) (bx g 2) (dg j) = …
  · exact sum_lt fun j hj => by rw [two3_eq (G hj hh') (G hj hg)]

omit hO in
theorem Sp_eq {g j} (hg : g < nB + nPc + nS) (hj : j < nB) : Sp g j = ov (bf g) (ph j) := by
  rw [ph, lc_r]; /-> ⊢ Sp g j = ∑ i ∈ range (j + 1), phi j i * (ov (bf g)) (bf i) -/ exact sum_lt fun a ha => by rw [SG_eq hB hg (by omega)]

theorem CR_eq {g} (hg : g < nB + nPc + nS) (j) : CR g j = Cf (bf g) (et2 j) := by
  rw [et2, lc_r]; refine sum_lt fun s hs => ?_
  --> s : ℕ;  hs : s < nS  ⊢ shR j s * CS g s = shR j s * (Cf (bf g)) (sf s)
  rw [CS, CG_eq hB hO hg (by omega), Cf_eq, sum_lt fun j hj => by rw [Sp_eq hB hg hj, Sp_eq hB (by omega) hj], sf]

include hG in
theorem wall (z : ℕ → ℝ) (u : V) (hu : ∀ x, ev u x ≠ 0 → x ∈ region) :
    0 ≤ 2 * ov (lc nS z et2) u + leak * ∑ i ∈ range nS, z i ^ 2 + 0.00000001 * ov u u := by
  have e : lc nS z et2 = lc nS (fun s => ∑ i ∈ range nS, z i * shR i s) sf := lc_lc
  have k : 0 ≤ ∑ s ∈ range nS, (2 * ((∑ i ∈ range nS, z i * shR i s) * ov (sf s) u) +
      mass (nB + (nPc + s)) * (∑ i ∈ range nS, shR i s ^ 2) / 10 ^ 24 * ∑ i ∈ range nS, z i ^ 2 +
      ov u u / 10 ^ 12) := by
    refine sum_nonneg fun s hs => ?_
    --> s : ℕ;  hs : s ∈ range nS  ⊢ 0 ≤ … + (ov u) u / 10 ^ 12
    have hs := mem_range.1 hs
    --> hs : s < nS
    have cs := sum_mul_sq_le_sq_mul_sq (range nS) z fun i => shR i s
    --> cs : (∑ i ∈ range nS, z i * shR i s) ^ 2 ≤ (∑ i ∈ range nS, z i ^ 2) * ∑ i ∈ range nS, shR i s ^ 2
    generalize (∑ i ∈ range nS, z i * shR i s) = h at *
    --> h : ℝ;  cs : h ^ 2 ≤ (∑ i ∈ range nS, z i ^ 2) * ∑ i ∈ range nS, shR i s ^ 2
    --> ⊢ 0 ≤ 2 * (h * (ov (sf s)) u) + … + (ov u) u / 10 ^ 12
    generalize ∑ i ∈ range nS, z i ^ 2 = a at *
    --> a : ℝ;  cs : h ^ 2 ≤ a * ∑ i ∈ range nS, shR i s ^ 2
    --> ⊢ 0 ≤ 2 * (h * (ov (sf s)) u) + … * a + (ov u) u / 10 ^ 12
    generalize ∑ i ∈ range nS, shR i s ^ 2 = b at *
    --> b : ℝ;  cs : h ^ 2 ≤ a * b
    --> ⊢ 0 ≤ 2 * (h * (ov (sf s)) u) + mass (nB + (nPc + s)) * b / 10 ^ 24 * a + (ov u) u / 10 ^ 12
    have m : HI (ev (sf s)) (mass (nB + (nPc + s))) := HI.congr (int_tri (u := bx (nB + (nPc + s))) (c := fun _ => 0) (fun _ => 0)
      fun k hk => by simpa using bx_pos hB (by omega) k hk) (fun x => by rw [sf, ev_bf hB (by omega)]; simp [G3]) rfl
    have io (f g : V) : HI (fun x => ev f x * ev g x) (ov f g) := ⟨by fun_prop, (ov_eq _ _).symm⟩
    have := (m.mul 0).le' ((((io (sf s) u).mul (2 * h)).add (m.mul (a * b / 10 ^ 24))).add ((io u u).mul (1 / 10 ^ 12))) fun x => by
      --> x : Space
      --> ⊢ 0 * ev (sf s) x ≤ 2 * h * (ev (sf s) x * ev u x) + a * b / 10 ^ 24 * ev (sf s) x + 1 / 10 ^ 12 * (ev u x * ev u x)
      have g := bf_G3 hB hG (k := nPc + s) (by omega) x
      --> g : ev (bf (nB + (nPc + s))) x = G3 (gA (nB + (nPc + s))) (gC (nB + (nPc + s))) x
      have g0 : 0 ≤ ev (sf s) x := (G3_pos ..).le.trans_eq g.symm
      have g1 : ev (sf s) x * ev u x ^ 2 ≤ 1 / 10 ^ 36 * ev u x ^ 2 := by
        by_cases z : ev u x = 0
        --> e : lc nS z✝ et2 = lc nS (fun s => ∑ i ∈ range nS, z✝ i * shR i s) sf;  z : ev u x = 0
        · simp [z]
        --> e : lc nS z✝ et2 = lc nS (fun s => ∑ i ∈ range nS, z✝ i * shR i s) sf;  z : ¬ev u x = 0
        obtain ⟨c1, c2⟩ := hO.2.2.1 s hs
        --> c1 : 3 ≤ |gC (nB + (nPc + s)) 0|
        --> c2 : rexp (-gA (nB + (nPc + s)) 0 * (|gC (nB + (nPc + s)) 0| - 3) ^ 2) ≤ 1 / 10 ^ 36
        have p (k) (hk : k < 3) := (hG.1 (nPc + s) (by omega) k hk).2.2.le
        --> p : ∀ k < 3, 0 ≤ gA (nB + (nPc + s)) k
        refine mul_le_mul_of_nonneg_right (g.trans_le ((G3_le _ p x 0).trans (le_trans ?_ c2))) (sq_nonneg _)
        --> ⊢ rexp (-gA (nB + (nPc + s)) ↑0 * (x.ofLp 0 - gC (nB + (nPc + s)) ↑0) ^ 2) ≤ rexp (-gA (nB + (nPc + s)) 0 * (|gC (nB + (nPc + s)) 0| - 3) ^ 2)
        have r : |x 0| < 3 := hu x z
        rw [exp_le_exp, neg_mul, neg_mul, neg_le_neg_iff, ← sq_abs (x 0 - _), abs_sub_comm]
        --> ⊢ gA (nB + (nPc + s)) 0 * (|gC (nB + (nPc + s)) 0| - 3) ^ 2 ≤ gA (nB + (nPc + s)) ↑0 * |gC (nB + (nPc + s)) ↑0 - x.ofLp 0| ^ 2
        exact mul_le_mul_of_nonneg_left (pow_le_pow_left₀ (by linarith) (le_trans (by simp; linarith) (abs_sub_abs_le_abs_sub _ _)) 2) (p 0 (by omega))
      linarith [mul_nonneg g0 (sq_nonneg (h / 10 ^ 12 + 10 ^ 12 * ev u x)), mul_le_mul_of_nonneg_left cs g0]
    --> this : 0 * mass (nB + (nPc + s)) ≤ 2 * h * (ov (sf s)) u + a * b / 10 ^ 24 * mass (nB + (nPc + s)) + 1 / 10 ^ 12 * (ov u) u
    linarith
  rw [sum_add_distrib, sum_add_distrib, ← mul_sum, ← sum_mul, ← sum_div, ← lc_l, ← e, sum_const, card_range, nsmul_eq_mul] at k
  --> k : 0 ≤ 2 * (ov (lc nS z et2)) u + (∑ i ∈ range nS, mass (nB + (nPc + i)) * ∑ i_1 ∈ range nS, shR i_1 i ^ 2) / 10 ^ 24 * ∑ i ∈ range nS, z i ^ 2 + ↑nS * ((ov u) u / 10 ^ 12)
  have n : (nS : ℝ) ≤ 1000 := by exact_mod_cast hO.1.2.2.2.2.2.1
  rw [leak]; /-> ⊢ 0 ≤ 2 * (ov (lc nS z et2)) u + (∑ s ∈ range nS, mass (nB + (nPc + s)) * ∑ j ∈ range nS, shR j s ^ 2) / 10 ^ 24 * ∑ i ∈ range nS, z i ^ 2 + 1e-8 * (ov u) u -/ linarith [mul_le_mul_of_nonneg_right n (ov_nonneg u), ov_nonneg u]

include hP hG hF in
theorem one_body (u : V) (ht : Test (ev u)) (hu : ∀ x, ev u x ≠ 0 → x ∈ region) :
    muc * ov u u ≤ (∫ x, gradSq (ev u) x) / 2 + (∫ x, (Phi x - Att x) * ev u x ^ 2) +
      (Com (bu u) - 0.5 * tr (bu u) gv gv WFa ao ao + (tb (bu u) Wt + tb (bu u) WG)) := by
  obtain ⟨c, hc⟩ := project Tf (Tf_pos hB hO) Tf_comm bf nB u
  --> c : ℕ → ℝ;  hc : ∀ a < nB, (Tf (bf a)) (u - lc nB c bf) = 0
  obtain ⟨e, he⟩ : ∃ e, u = lb c + e := ⟨u - lb c, by abel⟩
  rw [show u - lc nB c bf = e by rw [he]; abel] at hc
  --> hc : ∀ a < nB, (Tf (bf a)) e = 0
  let ν (g) := ov (bf g) e
  let p (g) := ∑ a ∈ range nB, SG a g * c a
  obtain ⟨ζ, hζ⟩ := tri_solve hO.2.2.2.1.2 ν
  --> ζ : ℕ → ℝ
  --> hζ : ∀ (x : ℕ → ℝ), ∑ j ∈ range nB, (∑ a ∈ range (j + 1), Yv j a * ζ a) * ∑ a ∈ range (j + 1), Yv j a * x a = ∑ a ∈ range nB, ν a * x a
  let w (j) := ∑ a ∈ range (j + 1), Yv j a * ζ a
  let h (g) := if g < nB then ζ g - ∑ b ∈ range nB, Jt b g * c b else pF (g - nB) * ν g
  let z (i) := if i < nB then c i else h (i - nB)
  obtain ⟨hv, hhv⟩ : ∃ hv, hv = lc (nB + nPc) h bf := ⟨_, rfl⟩
  let l (j) := theta * ov (et2 j) (lb c) + Cf hv (et2 j)
  have θ0 := hO.1.2.2.1
  --> θ0 : 0 < theta
  have a1 := pot_lower hP u ht
  --> a1 : (-∫ (x : Space), Lam x * (ev u x * ev u x)) - (∑ A ∈ range 10, vB A) * (ov u) u - (4 * ∑ A ∈ range 10, veta A) * ∫ (x : Space), gradSq (ev u) x ≤ ∫ (x : Space), (Phi x - Att x) * ev u x ^ 2
  have a2 := pot_split hB hP c e
  --> a2 : ∫ (x : Space), Lam x * (ev (lb c + e) x * ev (lb c + e) x) ≤ (1 + 1 / lam) * bil nB nB Lm c c - 1 / lam * bil nB nB Jm (fun g => ∑ a ∈ range nB, SG a g * c a) c + 2 * bil nB nB Jm (fun a => (ov (bf a)) e) c + (1 + lam) * ∫ (x : Space), Lam x * (ev e x * ev e x)
  have a3 := apriori hB hP hG e
  --> a3 : ((1 + lam) * ∫ (x : Space), Lam x * (ev e x * ev e x)) + ∫ (x : Space), LG x * (ev e x * ev e x) ≤ (kap2 * (ov e) e + tau / 2 * ∫ (x : Space), gradSq (ev e) x) + ∑ k ∈ range nPc, pF k * (ov (bf (nB + k))) e ^ 2
  have a4 := com_le hB hG hF c e u he
  --> a4 : bil nB nB XG (fun a => (ov (bf a)) u) c - tb (bu u) WG - ∫ (x : Space), LG x * (ev e x * ev e x) ≤ Com (bu u) - 0.5 * tr (bu u) gv gv WFa ao ao
  rw [← he] at a2
  --> a2 : ∫ (x : Space), Lam x * (ev u x * ev u x) ≤ …
  have add (f : V) : ov f u = ov f (lb c) + ov f e := by rw [he, map_add]
  have a5 : 2 * ov hv e - 1 / theta * Cf hv hv + 1 / theta * ∑ j ∈ range nS, l j ^ 2 ≤ theta * Tf e e + 0.00000001 * ov u u := by
    have a5 := dual_e hB hO (hv + lc nS (fun j => -l j) et2) e hc
    --> a5 : 2 * (ov (hv + lc nS (fun j => -l j) et2)) e - 1 / theta * (Cf (hv + lc nS (fun j => -l j) et2)) (hv + lc nS (fun j => -l j) et2) ≤ theta * (Tf e) e
    have a6 := wall hB hG hO (fun j => -l j) u hu
    --> a6 : 0 ≤ 2 * (ov (lc nS (fun j => -l j) et2)) u + leak * ∑ i ∈ range nS, (-l i) ^ 2 + 1e-8 * (ov u) u
    have q := quad_le hO.2.2.2.2.2.1 fun j => -l j
    --> q : (quad nS (fun i j => ∑ s ∈ range nS, shR i s * CR (nB + (nPc + s)) j) fun j => -l j) ≤ quad nS (fun i j => if i = j then 1 - theta * leak else 0) fun j => -l j
    rw [quad_diagonal, quad_bil, bil_form (β := Cf) (M := fun i j => ∑ s ∈ range nS, shR i s * CR (nB + (nPc + s)) j) (u := et2) (v := et2)
      fun i _ j _ => by rw [et2, lc_l]; exact sum_lt fun s hs => by rw [CR_eq hB hO (by omega), sf], ← mul_sum] at q
    --> q : (Cf (lc nS (fun j => -l j) et2)) (lc nS (fun j => -l j) et2) ≤ (1 - theta * leak) * ∑ i ∈ range nS, (-l i) ^ 2
    have r : theta * ov (lc nS (fun j => -l j) et2) (lb c) + Cf hv (lc nS (fun j => -l j) et2) = -∑ j ∈ range nS, l j ^ 2 := by
      rw [lc_l, lc_r Cf, mul_sum, ← sum_add_distrib, ← sum_neg_distrib]; simp only [l]; /-> ⊢ ∑ x ∈ range nS, (theta * (-(theta * (ov (et2 x)) (lb c) + (Cf hv) (et2 x)) * (ov (et2 x)) (lb c)) + -(theta * (ov (et2 x)) (lb c) + (Cf hv) (et2 x)) * (Cf hv) (et2 x)) = ∑ x ∈ range nS, -(theta * (ov (et2 x)) (lb c) + (Cf hv) (et2 x)) ^ 2 -/ sums []
    generalize lc nS (fun j => -l j) et2 = σ at *
    --> σ : ↥V;  a5 : 2 * (ov (hv + σ)) e - 1 / theta * (Cf (hv + σ)) (hv + σ) ≤ theta * (Tf e) e
    --> a6 : 0 ≤ 2 * (ov σ) u + leak * ∑ i ∈ range nS, (-l i) ^ 2 + 1e-8 * (ov u) u
    --> q : (Cf σ) σ ≤ (1 - theta * leak) * ∑ i ∈ range nS, (-l i) ^ 2
    --> r : theta * (ov σ) (lb c) + (Cf hv) σ = -∑ j ∈ range nS, l j ^ 2
    simp only [neg_sq, add σ, map_add, LinearMap.add_apply, Cf_comm σ hv] at a5 a6 q
    --> a5 : 2 * ((ov hv) e + (ov σ) e) - 1 / theta * ((Cf hv) hv + (Cf hv) σ + ((Cf hv) σ + (Cf σ) σ)) ≤ theta * (Tf e) e
    --> a6 : 0 ≤ 2 * ((ov σ) (lb c) + (ov σ) e) + leak * ∑ x ∈ range nS, l x ^ 2 + 1e-8 * (ov u) u
    --> q : (Cf σ) σ ≤ (1 - theta * leak) * ∑ x ∈ range nS, l x ^ 2
    have i := one_div_mul_cancel θ0.ne'
    --> i : 1 / theta * theta = 1
    linarith [mul_le_mul_of_nonneg_left q (one_div_pos.2 θ0).le, congrArg (1 / theta * ·) r, congrArg (· * ov σ (lb c)) i,
      congrArg (· * (leak * ∑ j ∈ range nS, l j ^ 2)) i]
  have a7 : 0 ≤ quad _ _ _ := hO.2.2.2.2.2.2.2.2.1 z
  --> a7 : 0 ≤ quad nT (fun i j => (Qm i j + if i = j then Qd i else 0) + GG (max i j) (min i j)) z
  rw [quad_add, quad_add, quad_diagonal, quad_bil, quad_bil, GG_eq] at a7
  --> a7 : 0 ≤ bil nT nT Qm z z + ∑ i ∈ range nT, Qd i * z i ^ 2 + (1 / theta * bil nT nT (fun i j => Gap (max i j) (min i j)) z z + ∑ k ∈ range nB, (∑ i ∈ range nT, (if i < nB + nB then YU i k else 0) * z i) ^ 2)
  have a8 := mul_le_mul_of_nonneg_left (Gap_le hO z) (one_div_pos.2 θ0).le
  --> a8 : 1 / theta * bil nT nT (fun i j => Gap (max i j) (min i j)) z z ≤ 1 / theta * (∑ k ∈ range (nB + nS), (∑ i ∈ range nT, UU i k * z i) ^ 2 + uerr * ∑ i ∈ range nT, uwt i * usc i ^ 2 * z i ^ 2)
  have sp (f : ℕ → ℝ) : ∑ i ∈ range nT, f i * z i = ∑ i ∈ range nB, f i * c i + ∑ g ∈ range (nB + nPc), f (nB + g) * h g := by
    rw [nT, sum_range_add]; /-> ⊢ ∑ x ∈ range nB, f x * z x + ∑ x ∈ range (nB + nPc), f (nB + x) * z (nB + x) = … -/ exact congrArg₂ _ (sum_lt fun i hi => by simp only [z, if_pos hi]) (by simp [z])
  have u1 : ∑ k ∈ range (nB + nS), (∑ i ∈ range nT, UU i k * z i) ^ 2 =
      ∑ j ∈ range nB, ov hv (ph j) * ov hv (ph j) + ∑ j ∈ range nS, l j ^ 2 := by
    rw [sum_range_add]; simp only [← sq, sp]
    --> ⊢ ∑ x ∈ range nB, (∑ i ∈ range nB, UU i x * c i + ∑ g ∈ range (nB + nPc), UU (nB + g) x * h g) ^ 2 + ∑ x ∈ range nS, (∑ i ∈ range nB, UU i (nB + x) * c i + ∑ g ∈ range (nB + nPc), UU (nB + g) (nB + x) * h g) ^ 2 = ∑ x ∈ range nB, (ov hv) (ph x) ^ 2 + ∑ j ∈ range nS, l j ^ 2
    refine congrArg₂ _ (sum_lt fun k hk => congrArg (· ^ 2) ?_) (sum_lt fun k hk => congrArg (· ^ 2) (congrArg₂ _ ?_ ?_))
    --> k : ℕ;  hk : k < nB
    --> ⊢ ∑ i ∈ range nB, UU i k * c i + ∑ g ∈ range (nB + nPc), UU (nB + g) k * h g = (ov hv) (ph k)
    · rw [sum_eq_zero fun i hi => by simp [UU, hk, mem_range.1 hi], zero_add, hhv, lc_l]
      --> ⊢ ∑ g ∈ range (nB + nPc), UU (nB + g) k * h g = ∑ i ∈ range (nB + nPc), h i * (ov (bf i)) (ph k)
      exact sum_lt fun g hg => by rw [← Sp_eq hB (by omega) hk]; /-> g : ℕ;  hg : g < nB + nPc  ⊢ UU (nB + g) k * h g = h g * Sp g k -/ simp [UU, hk, mul_comm]
    --> k : ℕ;  hk : k < nS  ⊢ ∑ i ∈ range nB, UU i (nB + k) * c i = theta * (ov (et2 k)) (lb c)
    · rw [lc_r, mul_sum]; refine sum_lt fun i hi => ?_
      --> i : ℕ;  hi : i < nB  ⊢ UU i (nB + k) * c i = theta * (c i * (ov (et2 k)) (bf i))
      rw [et2, lc_l, sum_lt fun s hs => by rw [sf, ← SG_eq hB (by omega) hi]]; simp [UU, hi]; /-> ⊢ (theta * ∑ x ∈ range nS, shR k x * SG (nB + (nPc + x)) i) * c i = theta * (c i * ∑ x ∈ range nS, shR k x * SG (nB + (nPc + x)) i) -/ ring
    --> k : ℕ;  hk : k < nS  ⊢ ∑ g ∈ range (nB + nPc), UU (nB + g) (nB + k) * h g = (Cf hv) (et2 k)
    · rw [hhv, lc_l]; /-> ⊢ ∑ g ∈ range (nB + nPc), UU (nB + g) (nB + k) * h g = ∑ i ∈ range (nB + nPc), h i * (Cf (bf i)) (et2 k) -/ exact sum_lt fun g hg => by rw [← CR_eq hB hO (by omega)]; /-> g : ℕ;  hg : g < nB + nPc  ⊢ UU (nB + g) (nB + k) * h g = h g * CR g k -/ simp [UU, mul_comm]
  have u2 : ∑ k ∈ range nB, (∑ i ∈ range nT, (if i < nB + nB then YU i k else 0) * z i) ^ 2 = ∑ k ∈ range nB, w k ^ 2 := by
    refine sum_lt fun k hk => congrArg (· ^ 2) ?_
    --> k : ℕ;  hk : k < nB  ⊢ ∑ i ∈ range nT, (if i < nB + nB then YU i k else 0) * z i = w k
    rw [sp, ← sum_subset (s₁ := range (k + 1)) (s₂ := range (nB + nPc)) (range_subset_range.2 (by omega)) fun g _ hg => by
      --> g : ℕ;  x✝ : g ∈ range (nB + nPc);  hg : g ∉ range (k + 1)
      --> ⊢ (if nB + g < nB + nB then YU (nB + g) k else 0) * h g = 0
      simp [YU, show ¬g ≤ k by simpa using hg],
      sum_lt (n := k + 1) (g := fun g => Yv k g * (ζ g - ∑ b ∈ range nB, Jt b g * c b)) fun g hg => by
        --> g : ℕ;  hg : g < k + 1
        --> ⊢ (if nB + g < nB + nB then YU (nB + g) k else 0) * h g = Yv k g * (ζ g - ∑ b ∈ range nB, Jt b g * c b)
        simp [YU, h, show g < nB by omega, show g ≤ k by omega],
      sum_lt (n := nB) (g := fun i => (∑ g ∈ range (k + 1), Yv k g * Jt i g) * c i) fun i hi => by rw [if_pos (by omega), YU, if_pos hi]]
    --> ⊢ ∑ i ∈ range nB, (∑ g ∈ range (k + 1), Yv k g * Jt i g) * c i + ∑ i ∈ range (k + 1), Yv k i * (ζ i - ∑ b ∈ range nB, Jt b i * c b) = w k
    simp only [w, mul_sub, sum_sub_distrib, mul_sum, sum_mul, mul_assoc]; rw [sum_comm]; /-> ⊢ ∑ y ∈ range (k + 1), ∑ x ∈ range nB, Yv k y * (Jt x y * c x) + (∑ x ∈ range (k + 1), Yv k x * ζ x - ∑ x ∈ range (k + 1), ∑ i ∈ range nB, Yv k x * (Jt i x * c i)) = ∑ a ∈ range (k + 1), Yv k a * ζ a -/ ring
  have sb (k) : nB + (nB + k) - (nB + nB) = k := by omega
  have u3 : ∑ i ∈ range nT, Qd i * z i ^ 2 = ∑ k ∈ range nPc, pF k * ov (bf (nB + k)) e ^ 2 -
      1 / theta * uerr * ∑ i ∈ range nT, uwt i * usc i ^ 2 * z i ^ 2 := by
    simp only [Qd, sub_mul, sum_sub_distrib, mul_assoc (1 / theta * uerr), ← mul_sum]
    --> ⊢ ∑ x ∈ range nT, (if x < nB + nB then 0 else 1 / pF (x - (nB + nB))) * z x ^ 2 - … = ∑ k ∈ range nPc, pF k * (ov (bf (nB + k))) e ^ 2 - 1 / theta * uerr * ∑ i ∈ range nT, uwt i * usc i ^ 2 * z i ^ 2
    rw [sub_left_inj, nT, sum_range_add, sum_range_add, sum_eq_zero fun i hi => by rw [if_pos (by have := mem_range.1 hi; omega), zero_mul],
      sum_eq_zero fun i hi => by rw [if_pos (by have := mem_range.1 hi; omega), zero_mul], zero_add, zero_add]
    --> ⊢ ∑ x ∈ range nPc, (if nB + (nB + x) < nB + nB then 0 else 1 / pF (nB + (nB + x) - (nB + nB))) * z (nB + (nB + x)) ^ 2 = …
    refine sum_lt fun k hk => ?_
    --> k : ℕ;  hk : k < nPc
    --> ⊢ (if nB + (nB + k) < nB + nB then 0 else 1 / pF (nB + (nB + k) - (nB + nB))) * z (nB + (nB + k)) ^ 2 = pF k * (ov (bf (nB + k))) e ^ 2
    have := hO.2.2.2.1.1 k hk
    --> this : 0 < pF k
    simp [z, h, sb, ν]; /-> ⊢ (pF k)⁻¹ * (pF k * (ov (bf (nB + k))) e) ^ 2 = pF k * (ov (bf (nB + k))) e ^ 2 -/ field_simp
  have u4 : 0 ≤ ∑ k ∈ range nB, w k ^ 2 + bil nB nB Ws ν ν := by
    have q : 0 ≤ quad _ _ _ := hO.2.2.2.2.2.2.1 w
    --> q : 0 ≤ quad nB (fun i j => (if i = j then 1.0 else 0) + ∑ a ∈ range (min i j + 1), Yv (min i j) a * YW (max i j) a) w
    rw [quad_add, quad_diagonal] at q
    --> q : 0 ≤ ∑ i ∈ range nB, 1.0 * w i ^ 2 + quad nB (fun i j => …) w
    refine q.trans_eq (congrArg₂ _ (by norm_num) ?_)
    --> ⊢ quad nB (fun i j => ∑ a ∈ range (min i j + 1), Yv (min i j) a * YW (max i j) a) w = bil nB nB Ws ν ν
    trans ∑ i ∈ range nB, w i * ∑ a ∈ range (i + 1), Yv i a * ∑ j ∈ range nB, w j * ∑ b ∈ range (j + 1), Yv j b * Ws a b
    --> ⊢ … = ∑ i ∈ range nB, w i * ∑ a ∈ range (i + 1), Yv i a * ∑ j ∈ range nB, w j * ∑ b ∈ range (j + 1), Yv j b * Ws a b
    · have k (i j) : ∑ a ∈ range (min i j + 1), Yv (min i j) a * YW (max i j) a =
          ∑ a ∈ range (i + 1), Yv i a * ∑ b ∈ range (j + 1), Yv j b * Ws a b := by
        rw [sum_lt fun a ha => by rw [YW, if_neg (by omega)]]
        --> ⊢ ∑ i_1 ∈ range (min i j + 1), Yv (min i j) i_1 * ∑ b ∈ range (max i j + 1), Yv (max i j) b * Ws i_1 b = …
        rcases le_total i j with h | h
        --> hhv : hv = lc (nB + nPc) h✝ bf
        --> sp : ∀ (f : ℕ → ℝ), ∑ i ∈ range nT, f i * z i = ∑ i ∈ range nB, f i * c i + ∑ g ∈ range (nB + nPc), f (nB + g) * h✝ g
        --> h : i ≤ j
        · rw [max_eq_right h, min_eq_left h]
        --> hhv : hv = lc (nB + nPc) h✝ bf
        --> sp : ∀ (f : ℕ → ℝ), ∑ i ∈ range nT, f i * z i = ∑ i ∈ range nB, f i * c i + ∑ g ∈ range (nB + nPc), f (nB + g) * h✝ g
        --> h : j ≤ i
        · simp only [max_eq_left h, min_eq_right h, mul_sum, Ws]; /-> ⊢ ∑ x ∈ range (j + 1), ∑ i_1 ∈ range (i + 1), Yv j x * (Yv i i_1 * (0.5 * (Wt x i_1 + Wt i_1 x))) = ∑ a ∈ range (i + 1), ∑ i_1 ∈ range (j + 1), Yv i a * (Yv j i_1 * (0.5 * (Wt a i_1 + Wt i_1 a))) -/ sums [1, 0]
      generalize w = t
      --> t : ℕ → ℝ
      --> ⊢ quad nB … t = ∑ i ∈ range nB, t i * ∑ a ∈ range (i + 1), Yv i a * ∑ j ∈ range nB, t j * …
      simp only [quad, k]; simp only [mul_sum, sum_mul]; /-> ⊢ ∑ x ∈ range nB, ∑ x_1 ∈ range nB, ∑ x_2 ∈ range (x + 1), ∑ i ∈ range (x_1 + 1), t x * (Yv x x_2 * (Yv x_1 i * Ws x_2 i)) * t x_1 = ∑ x ∈ range nB, ∑ x_1 ∈ range (x + 1), ∑ x_2 ∈ range nB, ∑ i ∈ range (x_2 + 1), t x * (Yv x x_1 * (t x_2 * (Yv x_2 i * Ws x_1 i))) -/ sums [0, 2, 1, 3]
    --> ⊢ ∑ i ∈ range nB, w i * ∑ a ∈ range (i + 1), Yv i a * ∑ j ∈ range nB, w j * ∑ b ∈ range (j + 1), Yv j b * Ws a b = bil nB nB Ws ν ν
    · simp only [w, hζ]; simp only [bil, mul_sum]; /-> ⊢ ∑ x ∈ range nB, ∑ i ∈ range nB, ν x * (ν i * Ws x i) = ∑ a ∈ range nB, ∑ b ∈ range nB, Ws a b * (ν a * ν b) -/ sums []
  have b2 : bil nT nT Qm z z = bil nB nB Numerics.Acc c c + -(1 / theta) * C0 hv hv := by
    rw [hhv, ← bil_form (M := CG) fun a ha b hb => CG_eq hB hO (by omega) (by omega), ← bil_mul]
    --> ⊢ bil nT nT Qm z z = bil nB nB Numerics.Acc c c + bil (nB + nPc) (nB + nPc) (fun a b => -(1 / theta) * CG a b) h h
    simp only [bil, nT, z]; generalize nB + nPc = m; generalize h = t
    --> m : ℕ;  t : ℕ → ℝ
    --> ⊢ ∑ a ∈ range (nB + m), ∑ b ∈ range (nB + m), Qm a b * ((if a < nB then c a else t (a - nB)) * if b < nB then c b else t (b - nB)) = ∑ a ∈ range nB, ∑ b ∈ range nB, Numerics.Acc a b * (c a * c b) + ∑ x ∈ range m, ∑ x_1 ∈ range m, -(1 / theta) * CG x x_1 * (t x * t x_1)
    simp only [sum_range_add]; simp [Finset.sum_range, Qm]
  have b3 : ov hv e = ∑ k ∈ range nB, w k ^ 2 - bil nB nB (fun g b => Jt b g) ν c + ∑ k ∈ range nPc, pF k * ov (bf (nB + k)) e ^ 2 := by
    rw [hhv, lc_l, sum_range_add]
    --> ⊢ ∑ x ∈ range nB, h x * (ov (bf x)) e + ∑ x ∈ range nPc, h (nB + x) * (ov (bf (nB + x))) e = …
    refine congrArg₂ _ ?_ (sum_lt fun k _ => by simp [h, ν]; /-> k : ℕ;  x✝ : k < nPc  ⊢ pF k * (ov (bf (nB + k))) e * (ov (bf (nB + k))) e = pF k * (ov (bf (nB + k))) e ^ 2 -/ ring)
    --> ⊢ ∑ x ∈ range nB, h x * (ov (bf x)) e = ∑ k ∈ range nB, w k ^ 2 - bil nB nB (fun g b => Jt b g) ν c
    simp only [sq, w, hζ, bil, ← sum_sub_distrib]
    --> ⊢ ∑ x ∈ range nB, h x * (ov (bf x)) e = ∑ x ∈ range nB, (ν x * ζ x - ∑ x_1 ∈ range nB, Jt x_1 x * (ν x * c x_1))
    refine sum_lt fun g hg => ?_
    --> g : ℕ;  hg : g < nB  ⊢ h g * (ov (bf g)) e = ν g * ζ g - ∑ x ∈ range nB, Jt x g * (ν g * c x)
    simp only [h, if_pos hg, sub_mul, sum_mul, ν]; /-> ⊢ ζ g * (ov (bf g)) e - ∑ i ∈ range nB, Jt i g * c i * (ov (bf g)) e = (ov (bf g)) e * ζ g - ∑ x ∈ range nB, Jt x g * ((ov (bf g)) e * c x) -/ exact congrArg₂ _ (mul_comm _ _) (by sums [])
  rw [u1] at a8; rw [u2, u3] at a7; rw [Cf_eq] at a5
  --> a5 : 2 * (ov hv) e - 1 / theta * ((C0 hv) hv - ∑ j ∈ range nB, (ov hv) (ph j) * (ov hv) (ph j)) + 1 / theta * ∑ j ∈ range nS, l j ^ 2 ≤ theta * (Tf e) e + 1e-8 * (ov u) u
  --> a7 : 0 ≤ bil nT nT Qm z z + (∑ k ∈ range nPc, pF k * (ov (bf (nB + k))) e ^ 2 - 1 / theta * uerr * ∑ i ∈ range nT, uwt i * usc i ^ 2 * z i ^ 2) + (… + ∑ k ∈ range nB, w k ^ 2)
  --> a8 : … ≤ 1 / theta * (∑ j ∈ range nB, (ov hv) (ph j) * (ov hv) (ph j) + ∑ j ∈ range nS, l j ^ 2 + …)
  unfold Jt at b3; unfold Numerics.Acc at b2
  --> b2 : bil nT nT Qm z z = bil nB nB (fun a b => kin * Tb a b - (1 + 1 / lam) * Lm a b + kap2 * SG a b + ∑ g ∈ range nB, SG a g * XW b g) c c + -(1 / theta) * (C0 hv) hv
  --> b3 : (ov hv) e = ∑ k ∈ range nB, w k ^ 2 - bil nB nB (fun g b => (if g = b then kap2 else 0) - Jm g b + 0.5 * XG g b + WSm b g) ν c + …
  simp only [bil_add, bil_sub, bil_mul] at b2 b3
  --> b2 : bil nT nT Qm z z = kin * bil nB nB Tb c c - (1 + 1 / lam) * bil nB nB Lm c c + kap2 * bil nB nB SG c c + bil nB nB (fun a b => ∑ g ∈ range nB, SG a g * XW b g) c c + -(1 / theta) * (C0 hv) hv
  --> b3 : (ov hv) e = ∑ k ∈ range nB, w k ^ 2 - (bil nB nB (fun a b => if a = b then kap2 else 0) ν c - bil nB nB Jm ν c + 0.5 * bil nB nB XG ν c + bil nB nB (fun a b => WSm b a) ν c) + …
  rw [bil_l] at b2; unfold XW at b2; rw [bil_add, bil_add, bil_mul] at b2
  --> b2 : bil nT nT Qm z z = … + (bil nB nB XG (fun p => ∑ a ∈ range nB, SG a p * c a) c + bil nB nB (fun g b => WSm b g) (fun p => ∑ a ∈ range nB, SG a p * c a) c + 1 / lam * bil nB nB Jm (fun p => ∑ a ∈ range nB, SG a p * c a) c) + -(1 / theta) * (C0 hv) hv
  have ws (x) : bil nB nB (fun a b => WSm b a) x c = bil nB nB Ws x p := bil_r ..
  have ws2 (x y) : bil nB nB Ws x y = 0.5 * (bil nB nB Wt x y + bil nB nB Wt y x) := by
    unfold Ws; /-> ⊢ bil nB nB (fun a b => 0.5 * (Wt a b + Wt b a)) x y = 0.5 * (bil nB nB Wt x y + bil nB nB Wt y x) -/ rw [bil_mul, bil_add, bil_tr (M := Wt)]
  rw [ws, ws2] at b3
  --> b3 : (ov hv) e = ∑ k ∈ range nB, w k ^ 2 - (… + 0.5 * (bil nB nB Wt ν p + bil nB nB Wt p ν)) + …
  rw [ws2] at u4
  --> u4 : 0 ≤ ∑ k ∈ range nB, w k ^ 2 + 0.5 * (bil nB nB Wt ν ν + bil nB nB Wt ν ν)
  rw [ws, ws2, bil_form (β := Tf) (M := Tb) (u := bf) (v := bf) fun a ha b hb => Tb_eq hB ha hb, bil_form (β := ov) (M := SG) (u := bf) (v := bf) (n := nB) fun a ha b hb => SG_eq hB (by omega) hb] at b2
  --> b2 : bil nT nT Qm z z = kin * (Tf (lc nB c bf)) (lc nB c bf) - (1 + 1 / lam) * bil nB nB Lm c c + kap2 * (ov (lc nB c bf)) (lc nB c bf) + (… + 0.5 * (bil nB nB Wt … p + bil nB nB Wt p fun p => ∑ a ∈ range nB, SG a p * c a) + …) + -(1 / theta) * (C0 hv) hv
  have b4 : bil nB nB (fun g b => if g = b then kap2 else 0) ν c = kap2 * ov (lb c) e := by
    rw [lc_l, mul_sum]; /-> ⊢ bil nB nB (fun g b => if g = b then kap2 else 0) ν c = ∑ i ∈ range nB, kap2 * (c i * (ov (bf i)) e) -/ exact sum_lt fun a ha => by simp [ha, ν, mul_comm]
  have m (g) (hg : g < nB) : ov (bf g) u = p g + ν g := by
    rw [add, lc_r]; congr 1; /-> ⊢ ∑ i ∈ range nB, c i * (ov (bf g)) (bf i) = p g -/ exact sum_lt fun a ha => by rw [SG_eq hB (by omega) hg, ov_comm, mul_comm]
  have b5 : bil nB nB XG (fun a => ov (bf a) u) c = bil nB nB XG p c + bil nB nB XG ν c := by
    simp only [bil, ← sum_add_distrib]; /-> ⊢ ∑ x ∈ range nB, ∑ x_1 ∈ range nB, XG x x_1 * ((ov (bf x)) u * c x_1) = ∑ x ∈ range nB, ∑ x_1 ∈ range nB, (XG x x_1 * (p x * c x_1) + XG x x_1 * (ν x * c x_1)) -/ exact sum_lt fun a ha => sum_lt fun b _ => by rw [m a ha]; /-> a : ℕ;  ha : a < nB;  b : ℕ;  x✝ : b < nB  ⊢ XG a b * ((p a + ν a) * c b) = XG a b * (p a * c b) + XG a b * (ν a * c b) -/ ring
  have b6 : tb (bu u) Wt = bil nB nB Wt p p + bil nB nB Wt p ν + bil nB nB Wt ν p + bil nB nB Wt ν ν := by
    simp only [tb, tr_bu, bil, ← sum_add_distrib]; /-> ⊢ ∑ x ∈ range nB, ∑ x_1 ∈ range nB, Wt x x_1 * ((ov (bf x)) u * (ov (bf x_1)) u) = ∑ x ∈ range nB, ∑ x_1 ∈ range nB, (Wt x x_1 * (p x * p x_1) + Wt x x_1 * (p x * ν x_1) + Wt x x_1 * (ν x * p x_1) + Wt x x_1 * (ν x * ν x_1)) -/ exact sum_lt fun a ha => sum_lt fun b hb => by rw [m a ha, m b hb]; /-> a : ℕ;  ha : a < nB;  b : ℕ;  hb : b < nB  ⊢ Wt a b * ((p a + ν a) * (p b + ν b)) = Wt a b * (p a * p b) + Wt a b * (p a * ν b) + Wt a b * (ν a * p b) + Wt a b * (ν a * ν b) -/ ring
  have t0 : Tf (lb c) e = 0 := by rw [lc_l]; /-> ⊢ ∑ i ∈ range nB, c i * (Tf (bf i)) e = 0 -/ exact sum_eq_zero fun a ha => by rw [hc a (mem_range.1 ha), mul_zero]
  have t1 : Tf u u = Tf (lb c) (lb c) + Tf e e := by
    rw [he]; simp only [map_add, LinearMap.add_apply, Tf_comm e (lb c), t0]; /-> ⊢ (Tf (lb c)) (lb c) + 0 + (0 + (Tf e) e) = (Tf (lb c)) (lb c) + (Tf e) e -/ ring
  have o1 : ov u u = ov (lb c) (lb c) + 2 * ov (lb c) e + ov e e := by
    rw [he]; simp only [map_add, LinearMap.add_apply, ov_comm e (lb c)]; /-> ⊢ (ov (lb c)) (lb c) + (ov (lb c)) e + ((ov (lb c)) e + (ov e) e) = … -/ ring
  obtain ⟨k0, -, -, τ0, k1, -⟩ := hO.1
  --> k0 : 0 < kap;  τ0 : 0 ≤ tau;  k1 : kin ≤ 1
  have t2 : kin * Tf (lb c) (lb c) + theta * Tf e e + tau / 2 * (∫ x, gradSq (ev e) x) ≤
      kin * ((∫ x, gradSq (ev u) x) / 2) + kap * ov u u := by
    rw [theta]
    --> ⊢ kin * (Tf (lb c)) (lb c) + (kin - tau) * (Tf e) e + … ≤ …
    linarith [congrArg (kin * ·) t1, congrArg (kin * ·) (Tf_self u), congrArg (tau * ·) (Tf_self e),
      mul_nonneg (mul_nonneg τ0 k0.le) (ov_nonneg e), mul_nonneg (mul_nonneg (sub_nonneg.2 k1) k0.le) (ov_nonneg u)]
  nth_rw 2 [kin] at t2
  --> t2 : … ≤ (1 - 8 * ∑ A ∈ range 10, veta A) * … + kap * (ov u) u
  rw [muc]
  --> ⊢ -(kap + kap2 + ∑ A ∈ range 10, vB A + 1e-8) * (ov u) u ≤ …
  linarith [congrArg (kap2 * ·) o1]

end G
end
end

-- Module Low
def Low.Facts : Prop :=
  (∀ «B» : ℕ, «B» < (6 : ℕ) → (((∑ «A» ∈ Finset.range (Numerics.«sN_C»), (if ((Numerics.«sA_C» «A») = «B») then (1 : ℕ) else (0 : ℕ))) + (∑ «A» ∈ Finset.range (Numerics.«sN_O»), (if ((Numerics.«sA_O» «A») = «B») then (1 : ℕ) else (0 : ℕ)))) = (1 : ℕ))) ∧
  True
section
open Finset U QM Real G L
noncomputable section
set_option maxHeartbeats 400000
namespace G
open Numerics hiding erf

theorem lower (hB : Bas.Facts) (hP : Pot.Facts) (hG : Grid.Facts) (hF : Flu.Facts) (hZ : Baz.Facts) (h1 : SiteC.Facts)
    (h2 : SiteO.Facts) (hO : One.Facts) (hL : Low.Facts) (s : St) :
    Elow ≤ (molecule 46 23 nuclei).energy s.ψ := by
  have sl := Phi_slow hP
  --> sl : Slow Phi
  have wv : Weight fun x => Phi x - Att x := by unfold Att; /-> ⊢ Weight fun x => Phi x - ∑ A ∈ range 10, nZ A / ‖x - Rn A‖ -/ fun_prop
  have wv' : Weight fun x => Phi x - Att x - muc := wv.sub (by fun_prop)
  have rp := s.test.rapid
  --> rp : Rapid s.ψ
  have r2 : Rapid fun x => s.ψ x ^ 2 := by fun_prop
  have a1 := s.one ((fr_Com.sub ((Fr.tr gv gv WFa ao ao).mul 0.5)).add ((Fr.tr nB nB Wt bf bf).add (Fr.tr nB nB WG bf bf))) wv'
    fun u ht hu => by
      --> u : ↥V;  ht : Test (ev u);  hu : ∀ (x : Space), ev u x ≠ 0 → x ∈ region
      --> ⊢ 0 ≤ form₁ (fun x => Phi x - Att x - muc) (ev u) (ev u) + (Com (bu u) - 0.5 * tr (bu u) gv gv WFa ao ao + (tr (bu u) nB nB Wt bf bf + tr (bu u) nB nB WG bf bf))
      have := one_body hB hP hG hF hO u ht hu
      --> this : muc * (ov u) u ≤ ((∫ (x : Space), gradSq (ev u) x) / 2 + ∫ (x : Space), (Phi x - Att x) * ev u x ^ 2) + (Com (bu u) - 0.5 * tr (bu u) gv gv WFa ao ao + (tb (bu u) Wt + tb (bu u) WG))
      rw [form₁_self wv' ht.trial]; simp only [sub_mul _ muc]
      --> ⊢ 0 ≤ ((∫ (x : Space), gradSq (ev u) x) / 2 + ∫ (x : Space), (Phi x - Att x) * ev u x ^ 2 - muc * ev u x ^ 2) + …
      rw [integral_sub (wv.mul_rapid (by fun_prop)).integrable (by fun_prop), integral_const_mul, ← ov_self]; /-> ⊢ 0 ≤ … + ((∫ (a : Space), (Phi a - Att a) * ev u a ^ 2) - muc * (ov u) u) + … -/ linarith
  --> a1 : 0 ≤ ∑ i, ((∫ (x : Config 46), gradSqOf i s.ψ x) / 2 + ∫ (x : Config 46), (Phi (x i) - Att (x i) - muc) * s.ψ x ^ 2) + (Com s.C.γ - 0.5 * tr s.C.γ gv gv WFa ao ao + (tr s.C.γ nB nB Wt bf bf + tr s.C.γ nB nB WG bf bf))
  obtain ⟨t, ons⟩ := onsager_ext hP hF
  --> t : ℕ → ℝ
  --> ons : ∀ (x : Config 46), ∑ i, Phi (x i) + cOns + (∑ f ∈ range gK, (∑ i, ffun f (x i) - t f) ^ 2) / 2 ≤ ∑ i, ∑ j < i, softCoulomb (1 / √(wE + wE)) ‖x i - x j‖
  have a2 := fluct hB hF s t
  --> a2 : 2 * Com s.C.γ - (cFlu + tr s.C.γ gv gv WFa ao ao) ≤ ∑ f ∈ range gK, ∫ (x : Config 46), (∑ i, ffun f (x i) - t f) ^ 2 * s.ψ x ^ 2
  choose! Φ1 f1 l1 g1 using fun A (hA : A < sN_C) => S_C.ok hB hZ h1 hA
  --> Φ1 : ℕ → Bi ↥(TV (Config 2)) → ℝ;  f1 : ∀ A < sN_C, Fr (Φ1 A)
  --> l1 : ∀ A < sN_C, ∀ (u : ↥(TV (Config 2))), Φ1 A (bu u) ≤ ∫ (y : Config 2), θ (sA_C A) y * (vsr ‖y 0 - y 1‖ * ev u y ^ 2)
  --> g1 : ∀ A < sN_C, ∀ (s : St), 2 * (cS_C A + tb s.C.γ (WS_C A)) ≤ Φ1 A s.Γ2
  choose! Φ2 f2 l2 g2 using fun A (hA : A < sN_O) => S_O.ok hB hZ h2 hA
  --> Φ2 : ℕ → Bi ↥(TV (Config 2)) → ℝ;  f2 : ∀ A < sN_O, Fr (Φ2 A)
  --> l2 : ∀ A < sN_O, ∀ (u : ↥(TV (Config 2))), Φ2 A (bu u) ≤ ∫ (y : Config 2), θ (sA_O A) y * (vsr ‖y 0 - y 1‖ * ev u y ^ 2)
  --> g2 : ∀ A < sN_O, ∀ (s : St), 2 * (cS_O A + tb s.C.γ (WS_O A)) ≤ Φ2 A s.Γ2
  have fs {Φ : ℕ → Bi (TV (Config 2)) → ℝ} {n} (h : ∀ A < n, Fr (Φ A)) : Fr fun β => ∑ A ∈ range n, Φ A β := by
    induction n with
    --> h : ∀ A < 0, Fr (Φ A)  ⊢ Fr fun β => ∑ A ∈ range 0, Φ A β
    | zero => simpa using (Fr.one (0 : TV (Config 2)) 0)
    --> ih : (∀ A < n, Fr (Φ A)) → Fr fun β => ∑ A ∈ range n, Φ A β;  h : ∀ A < n + 1, Fr (Φ A)
    --> ⊢ Fr fun β => ∑ A ∈ range (n + 1), Φ A β
    | succ n ih => simpa only [sum_range_succ] using (ih fun A hA => h A (by omega)).add (h n (by omega))
  have a3 := s.two ((fs f1).add (fs f2)) (vsr_weight 0 1) fun u => by
    --> u : ↥(TV (Config 2))
    --> ⊢ ∑ A ∈ range sN_C, Φ1 A (bu u) + ∑ A ∈ range sN_O, Φ2 A (bu u) ≤ ∫ (y : Config 2), vsr ‖y 0 - y 1‖ * ev u y ^ 2
    let I (B) := ∫ y, θ B y * (vsr ‖y 0 - y 1‖ * ev u y ^ 2)
    have e : ∫ y, vsr ‖y 0 - y 1‖ * ev u y ^ 2 = ∑ B ∈ range 6, I B := by
      rw [← integral_finsetSum _ fun B hB => (((vsr_weight 0 1).mul_rapid (by fun_prop)).slow_mul (θ_slow (mem_range.1 hB))).integrable]
      --> ⊢ … = ∫ (a : Config 2), ∑ i ∈ range 6, θ i a * (vsr ‖a 0 - a 1‖ * ev u a ^ 2)
      simp only [← sum_mul, θ_sum, one_mul]
    have k {n} {a : ℕ → ℕ} {x : ℕ → ℝ} (h : ∀ A < n, x A ≤ I (a A)) (ha : ∀ A < n, a A < 6) :
        ∑ A ∈ range n, x A ≤ ∑ B ∈ range 6, (∑ A ∈ range n, if a A = B then 1 else 0 : ℕ) • I B := by
      simp only [sum_smul]; rw [sum_comm]
      --> ⊢ ∑ A ∈ range n, x A ≤ ∑ y ∈ range n, ∑ x ∈ range 6, (if a y = x then 1 else 0) • I x
      exact sum_le_sum fun A hA => by simpa [ha A (mem_range.1 hA)] using h A (mem_range.1 hA)
    refine (add_le_add (k (fun A hA => l1 A hA u) fun A hA => (h1.1.2 A hA).1) (k (fun A hA => l2 A hA u) fun A hA => (h2.1.2 A hA).1)).trans_eq ?_
    --> ⊢ ∑ B ∈ range 6, (∑ A ∈ range sN_C, if sA_C A = B then 1 else 0) • I B + ∑ B ∈ range 6, (∑ A ∈ range sN_O, if sA_O A = B then 1 else 0) • I B = …
    rw [e, ← sum_add_distrib]
    --> ⊢ ∑ x ∈ range 6, ((∑ A ∈ range sN_C, if sA_C A = x then 1 else 0) • I x + (∑ A ∈ range sN_O, if sA_O A = x then 1 else 0) • I x) = ∑ B ∈ range 6, I B
    exact sum_lt fun B hB => by rw [← add_smul, hL.1 B hB, one_smul]
  --> a3 : ∑ A ∈ range sN_C, Φ1 A s.Γ2 + ∑ A ∈ range sN_O, Φ2 A s.Γ2 ≤ 2 * ∑ i, ∑ j < i, ∫ (x : Config 46), vsr ‖x i - x j‖ * s.ψ x ^ 2
  have gs {n} {c w x : ℕ → ℝ} (h : ∀ A < n, 2 * (c A + w A) ≤ x A) :
      2 * (∑ A ∈ range n, c A + ∑ A ∈ range n, w A) ≤ ∑ A ∈ range n, x A := by
    rw [← sum_add_distrib, mul_sum]; /-> ⊢ ∑ i ∈ range n, 2 * (c i + w i) ≤ ∑ A ∈ range n, x A -/ exact sum_le_sum fun A hA => h A (mem_range.1 hA)
  have a4 := sum_le_sum fun k (_ : k ∈ range nY) => s.C.γ_le (lb fun a => yv a k)
  --> a4 : ∑ i ∈ range nY, (s.C.γ (lb fun a => yv a i)) (lb fun a => yv a i) ≤ ∑ i ∈ range nY, 2 * (ov (lb fun a => yv a i)) (lb fun a => yv a i)
  simp only [← SG_lblb hB] at a4; rw [← mul_sum] at a4
  --> a4 : … ≤ 2 * ∑ i ∈ range nY, ∑ g ∈ range nB, yv g i * ∑ a ∈ range nB, yv a i * SG g a
  unfold Wt at a1
  --> a1 : 0 ≤ … + (… + (tr s.C.γ nB nB (fun a b => ∑ A ∈ range sN_C, WS_C A a b + ∑ A ∈ range sN_O, WS_O A a b + ∑ k ∈ range nY, yv a k * yv b k - WG a b) bf bf + tr s.C.γ nB nB WG bf bf))
  rw [tr_sub, tr_add, tr_add, tr_outer, tr_sum, tr_sum] at a1
  --> a1 : 0 ≤ … + (… + (∑ i ∈ range sN_C, tr s.C.γ nB nB (WS_C i) bf bf + ∑ i ∈ range sN_O, tr s.C.γ nB nB (WS_O i) bf bf + ∑ i ∈ range nY, (s.C.γ (lc nB (fun a => yv a i) bf)) (lc nB (fun b => yv b i) bf) - tr s.C.γ nB nB WG bf bf + tr s.C.γ nB nB WG bf bf))
  have iw {w : Config 46 → ℝ} (h : Weight w) := HI.of (h.mul_rapid r2).integrable
  --> iw : ∀ {w : Config 46 → ℝ}, Weight w → HI (fun x => w x * s.ψ x ^ 2) (∫ (x : Config 46), w x * s.ψ x ^ 2)
  have a5 := ((((HI.of r2.integrable).mul (Enn + cOns - 1035 * eps0 + 46 * muc)).add
    (HI.fsum (s := univ) fun (i : Fin 46) _ => iw (w := fun x => Phi (x i) - Att (x i) - muc) (wv'.comp (A := fun x : Config 46 => x i) (by fun_prop)))).add
    ((HI.fsum (s := univ) fun (i : Fin 46) _ => HI.fsum (s := Iio i) fun j _ => iw (vsr_weight i j)).add
    ((HI.sum (n := gK) fun f _ => iw (w := fun x => (∑ i, ffun f (x i) - t f) ^ 2) (Tempered.weight (by fun_prop))).mul (1 / 2)))).le'
    (iw (w := (molecule 46 23 nuclei).potential) (regular_molecule _ _ _).weight) fun x => by
      --> x : Config 46
      --> ⊢ (Enn + cOns - 1035 * eps0 + 46 * muc) * s.ψ x ^ 2 + ∑ i, (Phi (x i) - Att (x i) - muc) * s.ψ x ^ 2 + (∑ i, ∑ i_1 < i, vsr ‖x i - x i_1‖ * s.ψ x ^ 2 + 1 / 2 * ∑ i ∈ range gK, (∑ i_1, ffun i (x i_1) - t i) ^ 2 * s.ψ x ^ 2) ≤ (molecule 46 23 nuclei).potential x * s.ψ x ^ 2
      simp only [← sum_mul, ← mul_assoc, ← add_mul]
      --> ⊢ (Enn + cOns - 1035 * eps0 + 46 * muc + ∑ i, (Phi (x i) - Att (x i) - muc) + (∑ i, ∑ i_1 < i, vsr ‖x i - x i_1‖ + 1 / 2 * ∑ i ∈ range gK, (∑ i_1, ffun i (x i_1) - t i) ^ 2)) * s.ψ x ^ 2 ≤ …
      refine mul_le_mul_of_nonneg_right ?_ (sq_nonneg _)
      --> ⊢ … + … ≤ (molecule 46 23 nuclei).potential x
      have c : ∑ i : Fin 46, ∑ j ∈ Iio i, eps0 = 1035 * eps0 := by
        simp only [sum_const, ← sum_smul, Fin.card_Iio]
        --> ⊢ (∑ i, ↑i) • eps0 = 1035 * eps0
        rw [show ∑ i : Fin 46, (i : ℕ) = 1035 by decide]; /-> ⊢ 1035 • eps0 = 1035 * eps0 -/ simp
      simp only [molecule, coulomb, attr_eq, enn_eq, vsr, Att, sum_add_distrib, sum_sub_distrib, c]
      --> ⊢ Enn + cOns - 1035 * eps0 + 46 * muc + (∑ x_1, Phi (x x_1) - ∑ x_1, ∑ A ∈ range 10, nZ A / ‖x x_1 - Rn A‖ - ∑ x, muc) + (∑ x_1, ∑ x_2 < x_1, 1 / ‖x x_1 - x x_2‖ - ∑ x_1, ∑ x_2 < x_1, softCoulomb (1 / √(wE + wE)) ‖x x_1 - x x_2‖ + 1035 * eps0 + …) ≤ ∑ x_1, ∑ j < x_1, 1 / ‖x x_1 - x j‖ - ∑ x_1, ∑ A ∈ range 10, nZ A / ‖x x_1 - Rn A‖ + Enn
      have m : ∑ i : Fin 46, muc = 46 * muc := by simp
      linarith [ons x]
  --> a5 : (((Enn + cOns - 1035 * eps0 + 46 * muc) * ∫ (x : Config 46), s.ψ x ^ 2) + ∑ i, ∫ (x : Config 46), (Phi (x i) - Att (x i) - muc) * s.ψ x ^ 2) + ((∑ i, ∑ i_1 < i, ∫ (x : Config 46), vsr ‖x i - x i_1‖ * s.ψ x ^ 2) + 1 / 2 * ∑ i ∈ range gK, ∫ (x : Config 46), (∑ i_1, ffun i (x i_1) - t i) ^ 2 * s.ψ x ^ 2) ≤ ∫ (x : Config 46), (molecule 46 23 nuclei).potential x * s.ψ x ^ 2
  rw [energy_eq (regular_molecule _ _ _).weight s.test.trial, Elow]
  --> ⊢ Enn + cOns - 1035 * eps0 - cFlu / 2 + (∑ A ∈ range sN_C, cS_C A + ∑ A ∈ range sN_O, cS_O A) + 46 * muc - 2 * ∑ k ∈ range nY, ∑ g ∈ range nB, yv g k * ∑ a ∈ range nB, yv a k * SG g a ≤ ∑ i, (∫ (x : Config 46), gradSqOf i s.ψ x) / (2 * (molecule 46 23 nuclei).mass i) + ∫ (x : Fin 46 → Space), (molecule 46 23 nuclei).potential x * s.ψ x ^ 2
  rw [s.norm] at a5; rw [sum_add_distrib] at a1
  --> a1 : 0 ≤ (∑ x, (∫ (x_1 : Config 46), gradSqOf x s.ψ x_1) / 2 + ∑ x, ∫ (x_1 : Config 46), (Phi (x_1 x) - Att (x_1 x) - muc) * s.ψ x_1 ^ 2) + …
  --> a5 : ((Enn + cOns - 1035 * eps0 + 46 * muc) * 1 + ∑ i, ∫ (x : Config 46), (Phi (x i) - Att (x i) - muc) * s.ψ x ^ 2) + ((∑ i, ∑ i_1 < i, ∫ (x : Config 46), vsr ‖x i - x i_1‖ * s.ψ x ^ 2) + 1 / 2 * ∑ i ∈ range gK, ∫ (x : Config 46), (∑ i_1, ffun i (x i_1) - t i) ^ 2 * s.ψ x ^ 2) ≤ ∫ (x : Config 46), (molecule 46 23 nuclei).potential x * s.ψ x ^ 2
  simp only [show ∀ i, (molecule 46 23 nuclei).mass i = 1 from fun _ => rfl, mul_one]
  --> ⊢ … ≤ ∑ x, (∫ (x_1 : Config 46), gradSqOf x s.ψ x_1) / 2 + …
  linarith [gs fun A hA => g1 A hA s, gs fun A hA => g2 A hA s]
end G
end
end

-- Module Main
def Main.Facts : Prop :=
  ((-(350.9036 : ℝ)) ≤ Numerics.«Elow») ∧
  (Numerics.«Eup» < (-(340.4092 : ℝ))) ∧
  True
theorem Facts.Cut (h : _root_.Facts) : Cut.Facts :=
  ⟨h.1, h.2.1, h.2.2.1, h.2.2.2.1, h.2.2.2.2.1, trivial⟩
theorem Facts.Cou (h : _root_.Facts) : Cou.Facts :=
  ⟨h.2.2.2.2.2.1, h.2.2.2.2.2.2.1, trivial⟩
theorem Facts.Up (h : _root_.Facts) : Up.Facts :=
  ⟨h.2.2.2.2.2.2.2.1, h.2.2.2.2.2.2.2.2.1, h.2.2.2.2.2.2.2.2.2.1, trivial⟩
theorem Facts.Bas (h : _root_.Facts) : Bas.Facts :=
  ⟨h.2.2.2.2.2.2.2.2.2.2.1, h.2.2.2.2.2.2.2.2.2.2.2.1, trivial⟩
theorem Facts.Pot (h : _root_.Facts) : Pot.Facts := …  -- left out, as it's much like another proof
theorem Facts.Grid (h : _root_.Facts) : Grid.Facts := …  -- left out, as it's much like another proof
theorem Facts.Flu (h : _root_.Facts) : Flu.Facts :=
  ⟨h.2.2.2.2.2.2.2.2.2.2.2.2.2.2.2.2.2.2.2.2.2.2.2.2.2.2.2.1, h.2.2.2.2.2.2.2.2.2.2.2.2.2.2.2.2.2.2.2.2.2.2.2.2.2.2.2.2.1, h.2.2.2.2.2.2.2.2.2.2.2.2.2.2.2.2.2.2.2.2.2.2.2.2.2.2.2.2.2.1, h.2.2.2.2.2.2.2.2.2.2.2.2.2.2.2.2.2.2.2.2.2.2.2.2.2.2.2.2.2.2.1, h.2.2.2.2.2.2.2.2.2.2.2.2.2.2.2.2.2.2.2.2.2.2.2.2.2.2.2.2.2.2.2.1, h.2.2.2.2.2.2.2.2.2.2.2.2.2.2.2.2.2.2.2.2.2.2.2.2.2.2.2.2.2.2.2.2.1, trivial⟩
theorem Facts.Baz (h : _root_.Facts) : Baz.Facts := …  -- left out, as it's much like another proof
theorem Facts.SiteC (h : _root_.Facts) : SiteC.Facts :=
  ⟨h.2.2.2.2.2.2.2.2.2.2.2.2.2.2.2.2.2.2.2.2.2.2.2.2.2.2.2.2.2.2.2.2.2.2.2.2.2.1, h.2.2.2.2.2.2.2.2.2.2.2.2.2.2.2.2.2.2.2.2.2.2.2.2.2.2.2.2.2.2.2.2.2.2.2.2.2.2.1, h.2.2.2.2.2.2.2.2.2.2.2.2.2.2.2.2.2.2.2.2.2.2.2.2.2.2.2.2.2.2.2.2.2.2.2.2.2.2.2.1, h.2.2.2.2.2.2.2.2.2.2.2.2.2.2.2.2.2.2.2.2.2.2.2.2.2.2.2.2.2.2.2.2.2.2.2.2.2.2.2.2.1, h.2.2.2.2.2.2.2.2.2.2.2.2.2.2.2.2.2.2.2.2.2.2.2.2.2.2.2.2.2.2.2.2.2.2.2.2.2.2.2.2.2.1, h.2.2.2.2.2.2.2.2.2.2.2.2.2.2.2.2.2.2.2.2.2.2.2.2.2.2.2.2.2.2.2.2.2.2.2.2.2.2.2.2.2.2.1, h.2.2.2.2.2.2.2.2.2.2.2.2.2.2.2.2.2.2.2.2.2.2.2.2.2.2.2.2.2.2.2.2.2.2.2.2.2.2.2.2.2.2.2.1, h.2.2.2.2.2.2.2.2.2.2.2.2.2.2.2.2.2.2.2.2.2.2.2.2.2.2.2.2.2.2.2.2.2.2.2.2.2.2.2.2.2.2.2.2.1, trivial⟩
theorem Facts.SiteO (h : _root_.Facts) : SiteO.Facts :=
  ⟨h.2.2.2.2.2.2.2.2.2.2.2.2.2.2.2.2.2.2.2.2.2.2.2.2.2.2.2.2.2.2.2.2.2.2.2.2.2.2.2.2.2.2.2.2.2.1, h.2.2.2.2.2.2.2.2.2.2.2.2.2.2.2.2.2.2.2.2.2.2.2.2.2.2.2.2.2.2.2.2.2.2.2.2.2.2.2.2.2.2.2.2.2.2.1, h.2.2.2.2.2.2.2.2.2.2.2.2.2.2.2.2.2.2.2.2.2.2.2.2.2.2.2.2.2.2.2.2.2.2.2.2.2.2.2.2.2.2.2.2.2.2.2.1, h.2.2.2.2.2.2.2.2.2.2.2.2.2.2.2.2.2.2.2.2.2.2.2.2.2.2.2.2.2.2.2.2.2.2.2.2.2.2.2.2.2.2.2.2.2.2.2.2.1, h.2.2.2.2.2.2.2.2.2.2.2.2.2.2.2.2.2.2.2.2.2.2.2.2.2.2.2.2.2.2.2.2.2.2.2.2.2.2.2.2.2.2.2.2.2.2.2.2.2.1, h.2.2.2.2.2.2.2.2.2.2.2.2.2.2.2.2.2.2.2.2.2.2.2.2.2.2.2.2.2.2.2.2.2.2.2.2.2.2.2.2.2.2.2.2.2.2.2.2.2.2.1, h.2.2.2.2.2.2.2.2.2.2.2.2.2.2.2.2.2.2.2.2.2.2.2.2.2.2.2.2.2.2.2.2.2.2.2.2.2.2.2.2.2.2.2.2.2.2.2.2.2.2.2.1, h.2.2.2.2.2.2.2.2.2.2.2.2.2.2.2.2.2.2.2.2.2.2.2.2.2.2.2.2.2.2.2.2.2.2.2.2.2.2.2.2.2.2.2.2.2.2.2.2.2.2.2.2.1, trivial⟩
theorem Facts.One (h : _root_.Facts) : One.Facts := …  -- left out, as it's much like another proof
theorem Facts.Low (h : _root_.Facts) : Low.Facts :=
  ⟨h.2.2.2.2.2.2.2.2.2.2.2.2.2.2.2.2.2.2.2.2.2.2.2.2.2.2.2.2.2.2.2.2.2.2.2.2.2.2.2.2.2.2.2.2.2.2.2.2.2.2.2.2.2.2.2.2.2.2.2.2.2.2.1, trivial⟩
theorem Facts.Main (h : _root_.Facts) : Main.Facts :=
  ⟨h.2.2.2.2.2.2.2.2.2.2.2.2.2.2.2.2.2.2.2.2.2.2.2.2.2.2.2.2.2.2.2.2.2.2.2.2.2.2.2.2.2.2.2.2.2.2.2.2.2.2.2.2.2.2.2.2.2.2.2.2.2.2.2.1, h.2.2.2.2.2.2.2.2.2.2.2.2.2.2.2.2.2.2.2.2.2.2.2.2.2.2.2.2.2.2.2.2.2.2.2.2.2.2.2.2.2.2.2.2.2.2.2.2.2.2.2.2.2.2.2.2.2.2.2.2.2.2.2.2.1, trivial⟩
section
open QM

theorem main : Facts → Claim (-350.9036) ∧ ¬Claim (-340.4092) := fun h => by
  --> ⊢ Claim (-350.9036) ∧ ¬Claim (-340.4092)
  obtain ⟨ψ, a, n, e⟩ := UB.upper h.Cut h.Cou h.Up
  --> ψ : Config 46 → ℝ;  a : Admits ((molecule 46 23 nuclei).confine region).Allowed ψ
  --> n : ∫ (x : Config 46), ψ x ^ 2 = 1;  e : (molecule 46 23 nuclei).energy ψ ≤ Numerics.Eup
  have r : Regular ((molecule 46 23 nuclei).confine region) :=
    (regular_molecule 46 23 nuclei).restrict a (by rw [n]; exact one_pos) fun t f g _ _ hf hg x hx => by
      --> t : ℝ;  f g : Config 46 → ℝ;  x✝¹ : Test f;  x✝ : Test g
      --> hf : ∀ (x : Fin 46 → Space), f x ≠ 0 → ∀ (i : Fin 46), x i ∈ region
      --> hg : ∀ (x : Fin 46 → Space), g x ≠ 0 → ∀ (i : Fin 46), x i ∈ region;  x : Fin 46 → Space
      --> hx : (fun x => t * f x + g x) x ≠ 0  ⊢ ∀ (i : Fin 46), x i ∈ region
      by_cases z : f x = 0
      --> z : f x = 0
      · exact hg x (by simpa [z] using hx)
      --> z : ¬f x = 0
      · exact hf x z
  constructor
  --> ⊢ Claim (-350.9036)
  · exact r.le_groundEnergy_iff_states.2 fun φ s => h.Main.1.trans
      (G.lower h.Bas h.Pot h.Grid h.Flu h.Baz h.SiteC h.SiteO h.One h.Low ⟨φ, ⟨s.1, s.2.1⟩, s.2.2.1.1, s.2.2.2, s.2.2.1.2⟩)
  --> ⊢ ¬Claim (-340.4092)
  · exact not_le.2 (r.groundEnergy_lt a (by rw [n, mul_one]; /-> ⊢ ((molecule 46 23 nuclei).confine region).energy ψ < -340.4092 -/ exact e.trans_lt h.Main.2.1))
end
```
